# The second-order coefficient of neon-like ions: bounds proved in Lean

## Problem

I want a rigorous lower bound on the coefficient E₂ in the ground-state energy of highly charged neon-like ions, the ions in which soft X-ray lasers were first made to work. With 10 electrons and a large nuclear charge Z, that energy is −2Z² + E₁Z + E₂ + O(1/Z), where E₁ = 2455271/279936. E₂ holds both the relaxation of the orbitals and the electrons' correlation. I want one proof that the energy is at least −2Z² + E₁Z + bound for every large enough Z. The Hamiltonian is the nonrelativistic Coulomb one, with a fixed point nucleus. The known value, from my own second-order perturbation theory at the basis-set limit, is -15.908159 hartree.

## Result

The exact value is -15.9081592099802079529998617417295973787906464425246223125317790548935570707973… The proved lower and upper bounds agree to 95 decimal places. The bounds differ by 2.6e-97 of the size of the lower one. The known value quoted above is only approximate.

## The claim in Lean 4

```lean
import Mathlib

open MeasureTheory

abbrev Space := EuclideanSpace ℝ (Fin 3)

/-- The Coulomb energy of electrons at `x`, among nuclei given as (charge, position). -/
noncomputable def potential {N : ℕ} (nuclei : List (ℝ × Space)) (x : Fin N → Space) : ℝ :=
  ∑ i, ((∑ j ∈ Finset.Iio i, 1 / ‖x i - x j‖) - (nuclei.map fun n => n.1 / ‖x i - n.2‖).sum)

noncomputable def kinetic {N : ℕ} (ψ : (Fin N → Space) → ℝ) (x : Fin N → Space) : ℝ :=
  ∑ i, ∑ k, fderiv ℝ ψ x (Pi.single i (EuclideanSpace.single k 1)) ^ 2 / 2

/-- Every state of `N` electrons, of which the first `up` have spin up, has energy at least `E`. -/
def EnergyAtLeast (N up : ℕ) (nuclei : List (ℝ × Space)) (E : ℝ) : Prop :=
  ∀ ψ : (Fin N → Space) → ℝ, ContDiff ℝ (⊤ : ℕ∞) ψ → HasCompactSupport ψ →
    (∀ i j : Fin N, i ≠ j → (i.val < up ↔ j.val < up) → ∀ x, ψ (x ∘ Equiv.swap i j) = -ψ x) →
    E * ∫ x, ψ x ^ 2 ≤ ∫ x, (kinetic ψ x + potential nuclei x * ψ x ^ 2)

/-- The number of electrons. -/
abbrev electrons : ℕ := 10

/-- The electrons' ground-state energy around a nucleus of charge `Z`. -/
noncomputable def groundEnergy (Z : ℝ) : ℝ :=
  sSup {E | EnergyAtLeast electrons ((electrons + 1) / 2) [(Z, !₂[0, 0, 0])] E}

/-- Without their repulsion, the electrons' lowest energy would be `E₀ * Z ^ 2`: two fill the first
shell of hydrogen, and the rest are in the second. -/
noncomputable def E₀ : ℝ := -(1 + ((electrons : ℝ) - 2) / 8)

/-- The coefficient of `Z` in the energy at large `Z`. -/
noncomputable def E₁ : ℝ :=
  Filter.limUnder Filter.atTop fun Z : ℝ => (groundEnergy Z - E₀ * Z ^ 2) / Z

/-- For every large enough `Z`, the rest of the energy is at least `bound`. -/
def Claim (bound : ℝ) : Prop :=
  ∀ᶠ Z : ℝ in Filter.atTop, E₀ * Z ^ 2 + E₁ * Z + bound ≤ groundEnergy Z
```

## Numerical facts

These assertions were checked in ball arithmetic. The proof assumes them, as the proposition `Facts` about exact real numbers, with their definitions in the namespace `Numerics`. A body of `...` stands for an array in the certificate.

```python
bits = 1024
NE = 10

# ---------------------------------------------------------------------------------------------------------------
# Part 1 unpacks the trial functions. The proof holds for any coefficients, so it never looks inside this part.
def sizes(i: Nat) -> Nat: ...
def stream(i: Nat) -> Nat: ...
def steps(i: Nat) -> Nat: ...
def longer(i: Nat) -> Nat: ...
def rowlen(i: Nat) -> Nat: ...
def radexp(i: Nat) -> Nat: ...
def vecexp(u: Nat, i: Nat) -> Nat: ...
def chanOf(u: Nat) -> Nat: ...
def chanL(u: Nat) -> Nat: ...
def chanOdd(u: Nat) -> Nat: ...
def chanRows(u: Nat, h: Nat) -> Nat: ...
def mixCount(q: Nat) -> Nat: ...
def mixIndex(q: Nat, m: Nat, i: Nat) -> Nat: ...
def mixWeight(q: Nat, m: Nat) -> Real: ...
def fslot(ta: Nat, tb: Nat, c: Nat) -> Nat: ...
def fsign(ta: Nat, tb: Nat, c: Nat, k: Nat) -> Real: ...
def cenc(ta: Nat, tb: Nat, c: Nat) -> Nat: ...
def cdec(q: Nat, i: Nat) -> Nat: ...
def adec(m: Nat, i: Nat) -> Nat: ...
def lagAlpha(q: Nat) -> Nat: ...
def lagScale(q: Nat) -> Nat: ...
def lagExp(q: Nat) -> Nat: ...
def ySlot(te: Nat, ta: Nat, tb: Nat, m: Nat) -> Nat: ...
def pSlot(te: Nat, ta: Nat, tb: Nat, m: Nat) -> Nat: ...
def gSlot(ta: Nat, tb: Nat, m: Nat) -> Nat: ...

NR0 = sizes(0)  # powers of s
NR1 = sizes(1)  # powers of s with a logarithm
ND = sizes(2)  # degrees in a and b
NG = sizes(3)  # terms of the functions that remove 1s
NY = sizes(4)  # terms of the one-electron functions
NROWS = sizes(5)
NUMBERS = sizes(6)
NRAD = sizes(7)
NH = sizes(8)
NJ = sizes(9)
NLAG = sizes(10)
RANK = sizes(11)

# The data is rows of integers. Each has a length in bits, which is stored as a step, and that many bits of the stream.
@table(NUMBERS)
def width(i: Nat) -> Nat:
    return (steps(i) + (0 if i == 0 else width(i - 1))) % 256
@table(NUMBERS)
def position(i: Nat) -> Nat:
    return 0 if i == 0 else position(i - 1) + width(i - 1) + 256 * longer(i - 1)
@table(NROWS)
def rowStart(g: Nat) -> Nat:
    return 0 if g == 0 else rowStart(g - 1) + rowlen(g - 1)
def chunk(at: Nat, n: Nat) -> Nat:
    return sum(stream(at // 8 + i) * 256**i for i in range(7)) // 2**(at % 8) % 2**n
@table(NUMBERS)
def number(i: Nat) -> Real:
    w = width(i) + 256 * longer(i)
    return 0 if w == 0 else (-1)**chunk(position(i), 1) * (real(2)**(w - 1) + sum(chunk(position(i) + 1 + 48 * l, min(48, w - 1 - 48 * l)) * real(2)**(48 * l) for l in range((w + 46) // 48)))
def entry(row: Nat, i: Nat) -> Real:
    return number(rowStart(row) + i) if i < rowlen(row) else 0
@table(3, NR0 + NR1, NRAD)
def radBasis(l: Nat, r: Nat, i: Nat) -> Real:
    return entry(l * NRAD + i, r) / real(2)**radexp(r)
@table(11, NR0 + NR1, RANK)
def singular(c: Nat, r: Nat, i: Nat) -> Real:
    return sum(entry(3 * NRAD + NLAG + c * RANK + i, m) * radBasis(chanL(c), r, m) for m in range(NRAD)) / real(2)**vecexp(c, i)
@table(2 * NH, NJ, NJ)
def jacobi(k: Nat, i: Nat, j: Nat) -> Real:
    return (-1)**(i + j) * choose(j, i) * choose(j + 2 * k + 1 + i, j) * (k + 1 + j // 4)
@table(17, NH, NJ, RANK)
def stageA(u: Nat, h: Nat, i: Nat, m: Nat) -> Real:
    row = 3 * NRAD + NLAG + 11 * RANK + (u * NH + h) * RANK + m
    return sum(number(rowStart(row) + i + j) * jacobi(2 * h + chanOdd(u), i, i + j) for j in range(rowlen(row) - i))
@table(17, NH, NJ, RANK)
def rankUsed(u: Nat, h: Nat, i: Nat, m: Nat) -> Nat:
    return m + 1 if i < rowlen(3 * NRAD + NLAG + 11 * RANK + (u * NH + h) * RANK + m) else 0 if m == 0 else rankUsed(u, h, i, m - 1)
@table(17, NR0 + NR1, NH, NJ)
def stageB(u: Nat, r: Nat, h: Nat, i: Nat) -> Real:
    return sum(stageA(u, h, i, m) * singular(chanOf(u), r, m) for m in range(rankUsed(u, h, i, RANK - 1)))
@table(2 * NH, 2 * NH)
def legendre(k: Nat, i: Nat) -> Real:
    return (-1)**((k - i) // 2) * choose(k, (k - i) // 2) * choose(k + i, k) / real(2)**k
def stageC(u: Nat, r: Nat, j: Nat, k: Nat) -> Real:
    h = k // 2 + j // 2
    terms = sum(1 if j % 2 + 2 * i < chanRows(u, h - i) else 0 for i in range(j // 2 + 1))
    return 0 if terms == 0 else sum(stageB(u, r, h - i, j % 2 + 2 * i) * legendre(2 * (h - i) + k % 2, k) if j % 2 + 2 * i < chanRows(u, h - i) else 0 for i in range(j // 2 + 1))
def mixTerm(q: Nat, m: Nat, r: Nat, j: Nat, k: Nat) -> Real:
    u = mixIndex(q, m, 0)
    dn = mixIndex(q, m, 1)
    dj = mixIndex(q, m, 2)
    dk = mixIndex(q, m, 3)
    return mixWeight(q, m) * stageC(u, r - dn, j - dj, k - dk) if (k + dk) % 2 == chanOdd(u) and dn <= (r if r < NR0 else r - NR0) and dj <= j and dk <= k else 0
@table(11, NR0 + NR1, ND * (ND + 1) // 2)
def fTable(q: Nat, r: Nat, i: Nat) -> Real:
    return sum(mixTerm(q, m, r, adec(i, 0), adec(i, 1)) for m in range(mixCount(q)))
@table(NLAG, NY)
def lagCoef(q: Nat, i: Nat) -> Real:
    return entry(3 * NRAD + q, i) * factorial(i + lagAlpha(q)) / real(lagScale(q))**i
@table(NY)
def lagWeight(m: Nat) -> Real:
    return 1 / factorial(m)
@table(NLAG, NY)
def lagPoly(q: Nat, i: Nat) -> Real:
    return sum(lagCoef(q, i + m) * lagWeight(m) for m in range(rowlen(3 * NRAD + q) - i)) * (-2 * lagScale(q))**i / factorial(i) / factorial(i + lagAlpha(q)) / real(2)**lagExp(q)

# ---------------------------------------------------------------------------------------------------------------
# Part 2: orbitals 0..4 are 1s, 2s, 2px, 2py, 2pz. Each is (1 or a coordinate) * nc * (1 + rc r) * exp(-ex r / 2).
def ty(a: Nat) -> Nat:
    return min(a, 2)
def ex(t: Nat) -> Nat:
    return 2 if t == 0 else 1
def en(t: Nat) -> Real:
    return -(1 / 2) if t == 0 else -(1 / 8)
def rc(t: Nat) -> Real:
    return -(1 / 2) if t == 1 else 0
@table(3)
def nc(t: Nat) -> Real:
    return 1 / sqrt((real(1) if t == 0 else real(8) if t == 1 else real(32)) * pi)
def dp(a: Nat, b: Nat) -> Real:
    return real(1) if a == b and 2 <= a else 0
def core(a: Nat) -> Nat:
    return 1 if a == 0 else 0

# An array C(n, p, j, k) stands for the sum of C s^n (log s + gamma)^p a^j b^k times an exponential.
def NR(p: Nat) -> Nat:
    return NR0 if p == 0 else NR1
def aenc(j: Nat, k: Nat) -> Nat:
    return (j + k) * (j + k + 1) // 2 + k
def renc(x: Nat, n: Nat, p: Nat) -> Nat:
    return n + p * (NR0 + x)
def rdecP(x: Nat, r: Nat) -> Nat:
    return 0 if r < NR0 + x else 1
def rdecN(x: Nat, r: Nat) -> Nat:
    return r if r < NR0 + x else r - (NR0 + x)
def other(c: Nat) -> Nat:
    return 2 if c == 1 else 1 if c == 2 else c

# The five tensor components of the pair function of orbital types ta and tb.
def fU(ta: Nat, tb: Nat, c: Nat, n: Nat, p: Nat, j: Nat, k: Nat) -> Real:
    return fsign(ta, tb, c, k % 2) * fTable(fslot(ta, tb, c), renc(0, n, p), aenc(j, k)) if p < 2 and n < NR(p) and j + k < ND and (p < n or p + j + k == 0) and cenc(ta, tb, c) < 17 else 0
assert NR1 <= NR0 and NG <= NR0 and NG <= ND and NG <= NY
assert all(fslot(tb, ta, other(c)) == fslot(ta, tb, c) and fsign(tb, ta, other(c), 0) == fsign(ta, tb, c, 0) and fsign(tb, ta, other(c), 1) == -fsign(ta, tb, c, 1) and cenc(tb, ta, other(c)) // 17 == cenc(ta, tb, c) // 17 for ta in range(3) for tb in range(3) for c in range(5))

def gCoef(ta: Nat, tb: Nat, m: Nat, i: Nat) -> Real:
    return lagPoly(gSlot(ta, tb, m), i) if i < NG and ta != 0 and tb != 0 else 0
def gPart(ta: Nat, tb: Nat, c: Nat, i: Nat) -> Real:
    return gCoef(tb, ta, 0, i) if c == tb // 2 else gCoef(tb, ta, 1, i) if c == 4 else 0
@table(3, 3, 5, NG, NG)
def gTable(ta: Nat, tb: Nat, c: Nat, n: Nat, k: Nat) -> Real:
    return (gPart(ta, tb, c, n) + (-1)**k * gPart(tb, ta, other(c), n)) * choose(n, k) / real(2)**n
def fG(ta: Nat, tb: Nat, c: Nat, n: Nat, p: Nat, j: Nat, k: Nat) -> Real:
    return gTable(ta, tb, c, n, k) if p == 0 and j == 0 and n < NG and k < NG else 0

# hA is s^2 a (1 - b^2) (H0 - E0) fU, hG is the same multiple of fG, and sm0, sm1, sm2 are products of orbitals.
def lsum(ta: Nat, tb: Nat, c: Nat) -> Nat:
    return 0 if c == 4 else ta // 2 + tb // 2
@table(3, 3, 5)
def ldiff(ta: Nat, tb: Nat, c: Nat) -> Real:
    return 0 if c == 4 else (ta // 2) * (-1)**(c // 2) - (tb // 2) * (-1)**c
def g3(ta: Nat, tb: Nat, c: Nat, n: Nat, p: Nat, j: Nat, k: Nat) -> Real:
    return 0 if c == 4 else (ta // 2) * fU(ta, tb, (c + 2) % 4, n, p, j, k) + (tb // 2) * fU(ta, tb, (5 - c) % 4, n, p, j, k)
@table(3, 3)
def pairEn(ta: Nat, tb: Nat) -> Real:
    return en(ta) + en(tb)
def g4(ta: Nat, tb: Nat, c: Nat, n: Nat, p: Nat, j: Nat, k: Nat) -> Real:
    return fU(ta, tb, 1, n, p, j, k) + fU(ta, tb, 2, n, p, j, k) if c == 4 else 0
def unit(ta: Nat, tb: Nat, c: Nat, n: Nat, p: Nat, j: Nat, k: Nat) -> Real:
    return (real(1) if c == 0 else 0) if n == 0 and p == 0 and j == 0 and k == 0 else 0
def hL(ta: Nat, tb: Nat, c: Nat, n: Nat, p: Nat, j: Nat, k: Nat) -> Real:
    return ((real(n) - (j + (k))) * fU(ta, tb, c, n, p, j, k) + (fU(ta, tb, c, n, 1, j, k) if p == 0 else 0) - (0 if n == 0 else fU(ta, tb, c, n - 1, p, j, k)))
def hDa(ta: Nat, tb: Nat, c: Nat, n: Nat, p: Nat, j: Nat, k: Nat) -> Real:
    return ((j + 1) * fU(ta, tb, c, n, p, j + 1, k))
def hDb(ta: Nat, tb: Nat, c: Nat, n: Nat, p: Nat, j: Nat, k: Nat) -> Real:
    return ((k + 1) * fU(ta, tb, c, n, p, j, k + 1))
def hW0(ta: Nat, tb: Nat, c: Nat, n: Nat, p: Nat, j: Nat, k: Nat) -> Real:
    return (hL(ta, tb, c, n, p, j, k) - fU(ta, tb, c, n, p, j, k))
def hW1(ta: Nat, tb: Nat, c: Nat, n: Nat, p: Nat, j: Nat, k: Nat) -> Real:
    return ((((real(n) - (j + (k))) * hW0(ta, tb, c, n, p, j, k) + (hW0(ta, tb, c, n, 1, j, k) if p == 0 else 0) - (0 if n == 0 else hW0(ta, tb, c, n - 1, p, j, k))) + ((k + 1) * hDb(ta, tb, c, n, p, j, k + 1))) + ((j + 1) * hDa(ta, tb, c, n, p, j + 1, k)))
def hW2(ta: Nat, tb: Nat, c: Nat, n: Nat, p: Nat, j: Nat, k: Nat) -> Real:
    return (hW1(ta, tb, c, n, p, j, k) + (0 if n == 0 else (0 if n - 1 == 0 else (((pairEn(ta, tb)) * fU(ta, tb, c, n - 1 - 1, p, j, k)) + g4(ta, tb, c, n - 1 - 1, p, j, k)))))
def hW3(ta: Nat, tb: Nat, c: Nat, n: Nat, p: Nat, j: Nat, k: Nat) -> Real:
    return (((j + 1) * (g3(ta, tb, c, n, p, j + 1, k) - ((lsum(ta, tb, c) + 2) * fU(ta, tb, c, n, p, j + 1, k)))) - (0 if j == 0 else hW2(ta, tb, c, n, p, j - 1, k)))
def hX(ta: Nat, tb: Nat, c: Nat, n: Nat, p: Nat, j: Nat, k: Nat) -> Real:
    return ((j + 1) * hL(ta, tb, c, n, p, j + 1, k))
def hY(ta: Nat, tb: Nat, c: Nat, n: Nat, p: Nat, j: Nat, k: Nat) -> Real:
    return (0 if k == 0 else ((j + 1) * hDb(ta, tb, c, n, p, j + 1, k - 1)))
def hW4(ta: Nat, tb: Nat, c: Nat, n: Nat, p: Nat, j: Nat, k: Nat) -> Real:
    return (((lsum(ta, tb, c) + 2) * (hL(ta, tb, c, n, p, j, k) - (0 if k == 0 else hDb(ta, tb, c, n, p, j, k - 1)))) + ((ldiff(ta, tb, c)) * (hDb(ta, tb, c, n, p, j, k) - (0 if k == 0 else hL(ta, tb, c, n, p, j, k - 1)))))
def hW5(ta: Nat, tb: Nat, c: Nat, n: Nat, p: Nat, j: Nat, k: Nat) -> Real:
    return ((hW4(ta, tb, c, n, p, j, k) + ((2) * (0 if n == 0 else fU(ta, tb, c, n - 1, p, j, k)))) + (0 if j == 0 else (hX(ta, tb, c, n, p, j - 1, k) - hY(ta, tb, c, n, p, j - 1, k))))
def hA(ta: Nat, tb: Nat, c: Nat, n: Nat, p: Nat, j: Nat, k: Nat) -> Real:
    return ((hW3(ta, tb, c, n, p, j, k) - (0 if k == 0 else (0 if k - 1 == 0 else hW3(ta, tb, c, n, p, j, k - 1 - 1)))) - ((2) * ((hY(ta, tb, c, n, p, j, k) - (0 if k == 0 else (0 if k - 1 == 0 else hX(ta, tb, c, n, p, j, k - 1 - 1)))) + (0 if j == 0 else hW5(ta, tb, c, n, p, j - 1, k)))))
def hG0(ta: Nat, tb: Nat, c: Nat, n: Nat, p: Nat, j: Nat, k: Nat) -> Real:
    return (fG(ta, tb, c, n, p, j, k) - (0 if k == 0 else (0 if k - 1 == 0 else fG(ta, tb, c, n, p, j, k - 1 - 1))))
def hG(ta: Nat, tb: Nat, c: Nat, n: Nat, p: Nat, j: Nat, k: Nat) -> Real:
    return (0 if n == 0 else (0 if j == 0 else (0 if n - 1 == 0 else hG0(ta, tb, c, n - 1 - 1, p, j - 1, k))))
def smR(ta: Nat, tb: Nat, c: Nat, n: Nat, p: Nat, j: Nat, k: Nat) -> Real:
    return (unit(ta, tb, c, n, p, j, k) + ((rc(ta) / 2) * (0 if n == 0 else (unit(ta, tb, c, n - 1, p, j, k) + (0 if k == 0 else unit(ta, tb, c, n - 1, p, j, k - 1))))))
def sm0(ta: Nat, tb: Nat, c: Nat, n: Nat, p: Nat, j: Nat, k: Nat) -> Real:
    return (smR(ta, tb, c, n, p, j, k) + ((rc(tb) / 2) * (0 if n == 0 else (smR(ta, tb, c, n - 1, p, j, k) - (0 if k == 0 else smR(ta, tb, c, n - 1, p, j, k - 1))))))
def sm2(ta: Nat, tb: Nat, c: Nat, n: Nat, p: Nat, j: Nat, k: Nat) -> Real:
    return (0 if n == 0 else (sm0(ta, tb, c, n - 1, p, j, k) - (0 if k == 0 else (0 if k - 1 == 0 else sm0(ta, tb, c, n - 1, p, j, k - 1 - 1)))))
def sm1(ta: Nat, tb: Nat, c: Nat, n: Nat, p: Nat, j: Nat, k: Nat) -> Real:
    return (0 if n == 0 else (0 if j == 0 else sm2(ta, tb, c, n - 1, p, j - 1, k)))

# ---------------------------------------------------------------------------------------------------------------
# Part 3: two-electron integrals. A function named ...Get is its ...Raw function, read from a table where there is one.
@table(2 * max(NR0, NR1) + 30)
def harm1(n: Nat) -> Real:
    return sum(1 / (real(i) + 1) for i in range(n))
@table(2 * max(NR0, NR1) + 30, 3)
def radial(n: Nat, p: Nat) -> Real:
    return factorial(n) / real(2)**(n + 1) * ((harm1(n) - log(2))**p + (pi**2 / 6 - sum(1 / (real(i) + 1)**2 for i in range(n)) if p == 2 else 0))

# The integral over 0 < b < 1 of b^k log(c)^p / c^m, where c = (g (1 + b) + h (1 - b)) / 4.
@table(5, 5, 2, max(NR0, NR1) + 24, ND + 28)
def line(g: Nat, h: Nat, p: Nat, m: Nat, k: Nat) -> Real:
    return (0 if g < 2 or h < 2 else
        log(g / 2)**p / (g / 2)**m / (real(k) + 1) if g == h else
        (1 / (real(k) + 1) if p == 0 else
            (g / 2 * log(g / 2) - ((real(g) + h) / 4 * (log((real(g) + h) / 4) if k == 0 else k * line(g, h, p, m, k - 1)))) / ((real(g) - h) / 4) / (real(k) + 1) - 1 / (real(k) + 1)**2) if m == 0 else
        ((log(g / 2)**(p + 1) - log((real(g) + h) / 4)**(p + 1)) / (real(p) + 1) if m == 1 else
            ((log((real(g) + h) / 4)**p + p / (real(m) - 1)) / ((real(g) + h) / 4)**(m - 1) - (log(g / 2)**p + p / (real(m) - 1)) / (g / 2)**(m - 1)) / (real(m) - 1)) / ((real(g) - h) / 4) if k == 0 else
        (line(g, h, p, m - 1, k - 1) - (real(g) + h) / 4 * line(g, h, p, m, k - 1)) / ((real(g) - h) / 4))
@table(5, 5, max(NR0, NR1) + 23, 2, ND + 28)
def half(g: Nat, h: Nat, n: Nat, p: Nat, k: Nat) -> Real:
    return factorial(n) * (line(g, h, 0, n + 1, k) if p == 0 else harm1(n) * line(g, h, 0, n + 1, k) - line(g, h, 1, n + 1, k))

# Thirty times the average over rotations of a product of two tensors, as a polynomial in a^2 and b.
def cf(a: Nat, b: Nat, c: Nat) -> Real:
    return dp(a, b) if c == 4 else real(1) if c // 2 <= ty(a) // 2 and c % 2 <= ty(b) // 2 else 0
def kept(a: Nat, c: Nat) -> Nat:
    return 0 if c == 4 else a
def same(a: Nat, b: Nat) -> Real:
    return real(1) if a == b or (a < 2 and b < 2) else 0
def dotCoef(l: Nat, z: Nat, j: Nat, k: Nat) -> Real:
    return ((real(1) if j == 0 and k == 0 else 0) if l == 0 else
        (1 / 4 if k == 0 or k == 2 else (1 - real(z)) / 2 if k == 1 else 0) if j == 0 else -(1 / 2) if z == 1 and j == 1 and k == 0 else 0)
@table(2, 3, 2, 3, 3, 5)
def dotPair(l: Nat, z: Nat, m: Nat, w: Nat, j: Nat, k: Nat) -> Real:
    return sum(dotCoef(l, z, i, h) * dotCoef(m, w, j - i, k - h) for i in range(j + 1) for h in range(k + 1))
def weight(a: Nat, b: Nat, c: Nat, d: Nat) -> Real:
    return 4 * (same(a, b) * same(c, d)) - same(a, c) * same(b, d) - same(a, d) * same(b, c) if 2 <= a and 2 <= b and 2 <= c and 2 <= d else 10 * (same(a, b) * same(c, d))
def average(a: Nat, b: Nat, c: Nat, d: Nat, w: Nat, x: Nat, y: Nat, z: Nat, j: Nat, k: Nat) -> Real:
    return (weight(a, b, c, d) * dotPair(ty(a) // 2, w + x, ty(c) // 2, y + z, j, k) + weight(a, c, b, d) * dotPair(ty(a) // 2, w + y, ty(b) // 2, x + z, j, k)
        + weight(a, d, b, c) * dotPair(ty(a) // 2, w + z, ty(b) // 2, x + y, j, k))
@table(5, 5, 5, 5, 5, 5, 3, 5)
def av(a: Nat, b: Nat, c: Nat, d: Nat, u: Nat, v: Nat, j: Nat, k: Nat) -> Real:
    return cf(a, b, u) * cf(c, d, v) * average(kept(a, u), kept(b, u), kept(c, v), kept(d, v), u // 2 % 2, 1 - u % 2, v // 2 % 2, 1 - v % 2, j, k)
@table(3, 3, 5, 3, 3, 5, 3, 5)
def need(ta: Nat, tb: Nat, u: Nat, tc: Nat, td: Nat, v: Nat, j: Nat, k: Nat) -> Nat:
    return sum(0 if av(ta, tb + b, tc + c, td + d, u, v, j, k) == 0 else 1 for b in range(1 + tb // 2) for c in range(1 + tc // 2) for d in range(1 + td // 2))

def h2Raw(ta: Nat, tb: Nat, c: Nat, n: Nat, p: Nat, j: Nat, k: Nat) -> Real:
    return hA(ta, tb, c, n, p, j, k) - 2 * hG(ta, tb, c, n, p, j, k)
def h2Use(ta: Nat, tb: Nat, c: Nat, n: Nat, p: Nat, j: Nat, k: Nat) -> Nat:
    return 1 if 0 == 0 else 0
@table(12, NR0 + NR1 + 4, (ND + 3) * (ND + 4) // 2)
def h2Tab(i0: Nat, i1: Nat, i2: Nat) -> Real:
    return h2Raw(cdec(i0, 0), cdec(i0, 1), cdec(i0, 2), rdecN(2, i1), rdecP(2, i1), adec(i2, 0), adec(i2, 1)) if h2Use(cdec(i0, 0), cdec(i0, 1), cdec(i0, 2), rdecN(2, i1), rdecP(2, i1), adec(i2, 0), adec(i2, 1)) == 1 else 0
def h2Get(ta: Nat, tb: Nat, c: Nat, n: Nat, p: Nat, j: Nat, k: Nat) -> Real:
    return h2Tab(cenc(ta, tb, c), renc(2, n, p), aenc(j, k)) if cdec(cenc(ta, tb, c), 0) == ta and cdec(cenc(ta, tb, c), 1) == tb and cdec(cenc(ta, tb, c), 2) == c and rdecN(2, renc(2, n, p)) == n and rdecP(2, renc(2, n, p)) == p and adec(aenc(j, k), 0) == j and adec(aenc(j, k), 1) == k and h2Use(ta, tb, c, n, p, j, k) == 1 else h2Raw(ta, tb, c, n, p, j, k)
def h2Mul(ta: Nat, tb: Nat, c: Nat, n: Nat, p: Nat, j: Nat, k: Nat, x: Real) -> Real:
    return h2Tab(cenc(ta, tb, c), renc(2, n, p), aenc(j, k)) * x if cdec(cenc(ta, tb, c), 0) == ta and cdec(cenc(ta, tb, c), 1) == tb and cdec(cenc(ta, tb, c), 2) == c and rdecN(2, renc(2, n, p)) == n and rdecP(2, renc(2, n, p)) == p and adec(aenc(j, k), 0) == j and adec(aenc(j, k), 1) == k and h2Use(ta, tb, c, n, p, j, k) == 1 else h2Raw(ta, tb, c, n, p, j, k) * x
def g2Raw(ta: Nat, tb: Nat, c: Nat, n: Nat, p: Nat, j: Nat, k: Nat) -> Real:
    return hG(ta, tb, c, n, p, j, k)
def g2Use(ta: Nat, tb: Nat, c: Nat, n: Nat, p: Nat, j: Nat, k: Nat) -> Nat:
    return 1 if j == 1 else 0
@table(12, 2, ND + 3, NR0 + 2)
def g2Tab(i0: Nat, i1: Nat, i2: Nat, i3: Nat) -> Real:
    return g2Raw(cdec(i0, 0), cdec(i0, 1), cdec(i0, 2), rdecN(2, i3), rdecP(2, i3), i1, i2) if g2Use(cdec(i0, 0), cdec(i0, 1), cdec(i0, 2), rdecN(2, i3), rdecP(2, i3), i1, i2) == 1 else 0
def g2Get(ta: Nat, tb: Nat, c: Nat, n: Nat, p: Nat, j: Nat, k: Nat) -> Real:
    return g2Tab(cenc(ta, tb, c), j, k, renc(2, n, p)) if cdec(cenc(ta, tb, c), 0) == ta and cdec(cenc(ta, tb, c), 1) == tb and cdec(cenc(ta, tb, c), 2) == c and rdecN(2, renc(2, n, p)) == n and rdecP(2, renc(2, n, p)) == p and g2Use(ta, tb, c, n, p, j, k) == 1 else g2Raw(ta, tb, c, n, p, j, k)
def g2Mul(ta: Nat, tb: Nat, c: Nat, n: Nat, p: Nat, j: Nat, k: Nat, x: Real) -> Real:
    return g2Tab(cenc(ta, tb, c), j, k, renc(2, n, p)) * x if cdec(cenc(ta, tb, c), 0) == ta and cdec(cenc(ta, tb, c), 1) == tb and cdec(cenc(ta, tb, c), 2) == c and rdecN(2, renc(2, n, p)) == n and rdecP(2, renc(2, n, p)) == p and g2Use(ta, tb, c, n, p, j, k) == 1 else g2Raw(ta, tb, c, n, p, j, k) * x
def hS1Raw(ta: Nat, tb: Nat, c: Nat, n: Nat, p: Nat, j: Nat, k: Nat) -> Real:
    return sum(h2Mul(ta, tb, c, m, q, j, k, radial(m + n, q + p)) for q in range(2) for m in range(NR(q) + 2))
def hS1Use(ta: Nat, tb: Nat, c: Nat, n: Nat, p: Nat, j: Nat, k: Nat) -> Nat:
    return 1 if 0 == 0 else 0
@table(12, (ND + 3) * (ND + 4) // 2, NR0 + NR1 + 20)
def hS1Tab(i0: Nat, i1: Nat, i2: Nat) -> Real:
    return hS1Raw(cdec(i0, 0), cdec(i0, 1), cdec(i0, 2), rdecN(10, i2), rdecP(10, i2), adec(i1, 0), adec(i1, 1)) if hS1Use(cdec(i0, 0), cdec(i0, 1), cdec(i0, 2), rdecN(10, i2), rdecP(10, i2), adec(i1, 0), adec(i1, 1)) == 1 else 0
def hS1Div(ta: Nat, tb: Nat, c: Nat, n: Nat, p: Nat, j: Nat, k: Nat, x: Real) -> Real:
    return hS1Tab(cenc(ta, tb, c), aenc(j, k), renc(10, n, p)) / x if cdec(cenc(ta, tb, c), 0) == ta and cdec(cenc(ta, tb, c), 1) == tb and cdec(cenc(ta, tb, c), 2) == c and adec(aenc(j, k), 0) == j and adec(aenc(j, k), 1) == k and rdecN(10, renc(10, n, p)) == n and rdecP(10, renc(10, n, p)) == p and hS1Use(ta, tb, c, n, p, j, k) == 1 else hS1Raw(ta, tb, c, n, p, j, k) / x
def hS2Raw(ta: Nat, tb: Nat, c: Nat, n: Nat, p: Nat, d: Nat, k: Nat) -> Real:
    return sum(hS1Div(ta, tb, c, n, p, j, k, j + k + d + 2) for j in range(ND + 3 - k))
def hS2Use(ta: Nat, tb: Nat, c: Nat, n: Nat, p: Nat, d: Nat, k: Nat) -> Nat:
    return 1 if 0 == 0 else 0
@table(12, NR0 + NR1 + 20, ND + 7, ND + 3)
def hS2Tab(i0: Nat, i1: Nat, i2: Nat, i3: Nat) -> Real:
    return hS2Raw(cdec(i0, 0), cdec(i0, 1), cdec(i0, 2), rdecN(10, i1), rdecP(10, i1), i2, i3) if hS2Use(cdec(i0, 0), cdec(i0, 1), cdec(i0, 2), rdecN(10, i1), rdecP(10, i1), i2, i3) == 1 else 0
def hS2Div(ta: Nat, tb: Nat, c: Nat, n: Nat, p: Nat, d: Nat, k: Nat, x: Real) -> Real:
    return hS2Tab(cenc(ta, tb, c), renc(10, n, p), d, k) / x if cdec(cenc(ta, tb, c), 0) == ta and cdec(cenc(ta, tb, c), 1) == tb and cdec(cenc(ta, tb, c), 2) == c and rdecN(10, renc(10, n, p)) == n and rdecP(10, renc(10, n, p)) == p and hS2Use(ta, tb, c, n, p, d, k) == 1 else hS2Raw(ta, tb, c, n, p, d, k) / x
def hS3Raw(ta: Nat, tb: Nat, c: Nat, n: Nat, p: Nat, j: Nat, k: Nat) -> Real:
    return 2 * sum(hS2Div(ta, tb, c, n, p, j + k, 2 * i + k % 2, 2 * i + k % 2 + k + 1) for i in range((ND + 4 - k % 2) // 2))
def hS3Use(ta: Nat, tb: Nat, c: Nat, n: Nat, p: Nat, j: Nat, k: Nat) -> Nat:
    return 1 if 0 == 0 else 0
@table(12, NR0 + NR1 + 20, (ND + 7) * (ND + 8) // 2)
def hS3Tab(i0: Nat, i1: Nat, i2: Nat) -> Real:
    return hS3Raw(cdec(i0, 0), cdec(i0, 1), cdec(i0, 2), rdecN(10, i1), rdecP(10, i1), adec(i2, 0), adec(i2, 1)) if hS3Use(cdec(i0, 0), cdec(i0, 1), cdec(i0, 2), rdecN(10, i1), rdecP(10, i1), adec(i2, 0), adec(i2, 1)) == 1 else 0
def hS3Mul(ta: Nat, tb: Nat, c: Nat, n: Nat, p: Nat, j: Nat, k: Nat, x: Real) -> Real:
    return hS3Tab(cenc(ta, tb, c), renc(10, n, p), aenc(j, k)) * x if cdec(cenc(ta, tb, c), 0) == ta and cdec(cenc(ta, tb, c), 1) == tb and cdec(cenc(ta, tb, c), 2) == c and rdecN(10, renc(10, n, p)) == n and rdecP(10, renc(10, n, p)) == p and adec(aenc(j, k), 0) == j and adec(aenc(j, k), 1) == k and hS3Use(ta, tb, c, n, p, j, k) == 1 else hS3Raw(ta, tb, c, n, p, j, k) * x
def gS1Raw(ta: Nat, tb: Nat, c: Nat, n: Nat, p: Nat, j: Nat, k: Nat) -> Real:
    return sum((g2Mul(ta, tb, c, m, q, j, k, radial(m + n, q + p)) if q == 0 and j == 1 else 0) for q in range(2) for m in range(NR(q) + 2))
def gS1Use(ta: Nat, tb: Nat, c: Nat, n: Nat, p: Nat, j: Nat, k: Nat) -> Nat:
    return 1 if 0 == 0 else 0
@table(12, 2, ND + 3, NR0 + 10)
def gS1Tab(i0: Nat, i1: Nat, i2: Nat, i3: Nat) -> Real:
    return gS1Raw(cdec(i0, 0), cdec(i0, 1), cdec(i0, 2), rdecN(10, i3), rdecP(10, i3), i1, i2) if gS1Use(cdec(i0, 0), cdec(i0, 1), cdec(i0, 2), rdecN(10, i3), rdecP(10, i3), i1, i2) == 1 else 0
def gS1Div(ta: Nat, tb: Nat, c: Nat, n: Nat, p: Nat, j: Nat, k: Nat, x: Real) -> Real:
    return gS1Tab(cenc(ta, tb, c), j, k, renc(10, n, p)) / x if cdec(cenc(ta, tb, c), 0) == ta and cdec(cenc(ta, tb, c), 1) == tb and cdec(cenc(ta, tb, c), 2) == c and rdecN(10, renc(10, n, p)) == n and rdecP(10, renc(10, n, p)) == p and gS1Use(ta, tb, c, n, p, j, k) == 1 else gS1Raw(ta, tb, c, n, p, j, k) / x
def gS2Div(ta: Nat, tb: Nat, c: Nat, n: Nat, p: Nat, d: Nat, k: Nat, x: Real) -> Real:
    return (gS1Div(ta, tb, c, n, p, 1, k, 1 + k + d + 2) if 1 < ND + 3 - k else 0) / x
def gS3Raw(ta: Nat, tb: Nat, c: Nat, n: Nat, p: Nat, j: Nat, k: Nat) -> Real:
    return 2 * sum(gS2Div(ta, tb, c, n, p, j + k, 2 * i + k % 2, 2 * i + k % 2 + k + 1) for i in range((ND + 4 - k % 2) // 2))
def gS3Use(ta: Nat, tb: Nat, c: Nat, n: Nat, p: Nat, j: Nat, k: Nat) -> Nat:
    return 1 if j % 2 == 1 and j + k < ND + 7 else 0
@table(12, NR0 + 10, 6, ND + 7)
def gS3Tab(i0: Nat, i1: Nat, i2: Nat, i3: Nat) -> Real:
    return gS3Raw(cdec(i0, 0), cdec(i0, 1), cdec(i0, 2), rdecN(10, i1), rdecP(10, i1), i2, i3) if gS3Use(cdec(i0, 0), cdec(i0, 1), cdec(i0, 2), rdecN(10, i1), rdecP(10, i1), i2, i3) == 1 else 0
def gS3Mul(ta: Nat, tb: Nat, c: Nat, n: Nat, p: Nat, j: Nat, k: Nat, x: Real) -> Real:
    return gS3Tab(cenc(ta, tb, c), renc(10, n, p), j, k) * x if cdec(cenc(ta, tb, c), 0) == ta and cdec(cenc(ta, tb, c), 1) == tb and cdec(cenc(ta, tb, c), 2) == c and rdecN(10, renc(10, n, p)) == n and rdecP(10, renc(10, n, p)) == p and gS3Use(ta, tb, c, n, p, j, k) == 1 else gS3Raw(ta, tb, c, n, p, j, k) * x
def big(kind: Nat, w: Real, ta: Nat, tb: Nat, c: Nat, n: Nat, p: Nat, j: Nat, k: Nat) -> Real:
    return fU(ta, tb, c, n, p, j, k) if kind == 0 else h2Get(ta, tb, c, n, p, j, k) + g2Mul(ta, tb, c, n, p, j, k, w) if p == 0 and j == 1 else h2Get(ta, tb, c, n, p, j, k)
@table(3, 3, 3, 5, 5, 6, 6)
def small(kind: Nat, ta: Nat, tb: Nat, c: Nat, n: Nat, j: Nat, k: Nat) -> Real:
    return sm0(ta, tb, c, n, 0, j, k) if kind == 0 else sm1(ta, tb, c, n, 0, j, k) if kind == 1 else sm2(ta, tb, c, n, 0, j, k)
@table(2)
def sign(i: Nat) -> Real:
    return (-1)**i
def flatRaw(kind: Nat, ta: Nat, tb: Nat, c: Nat, n: Nat, p: Nat, i: Nat, z: Nat, d: Nat) -> Real:
    return sign(z * d % 2) * sum(big(kind, 1, ta, tb, c, n, p, j, d) / (j + i + 1) for j in range(ND + 3 - d)) - sum(big(kind, 1, ta, tb, c, n, p, d - i - 1 - k, k) / (sign(z * k % 2) * (d - k)) for k in range(d - i))
def flatUse(kind: Nat, ta: Nat, tb: Nat, c: Nat, n: Nat, p: Nat, i: Nat, z: Nat, d: Nat) -> Nat:
    return 1 if cenc(ta, tb, c) + 5 * kind < 17 and d < ND + 4 + i and i < 4 + lsum(ta, tb, c) // 2 * 2 else 0
@table(2, 17, NR0 + NR1 + 4, 6, 2, ND + 9)
def flatTab(i0: Nat, i1: Nat, i2: Nat, i3: Nat, i4: Nat, i5: Nat) -> Real:
    return flatRaw(i0, cdec(i1, 0), cdec(i1, 1), cdec(i1, 2), rdecN(2, i2), rdecP(2, i2), i3, i4, i5) if flatUse(i0, cdec(i1, 0), cdec(i1, 1), cdec(i1, 2), rdecN(2, i2), rdecP(2, i2), i3, i4, i5) == 1 else 0
def flatMul(kind: Nat, ta: Nat, tb: Nat, c: Nat, n: Nat, p: Nat, i: Nat, z: Nat, d: Nat, x: Real) -> Real:
    return flatTab(kind, cenc(ta, tb, c), renc(2, n, p), i, z, d) * x if cdec(cenc(ta, tb, c), 0) == ta and cdec(cenc(ta, tb, c), 1) == tb and cdec(cenc(ta, tb, c), 2) == c and rdecN(2, renc(2, n, p)) == n and rdecP(2, renc(2, n, p)) == p and flatUse(kind, ta, tb, c, n, p, i, z, d) == 1 else flatRaw(kind, ta, tb, c, n, p, i, z, d) * x
def bigMoment(kind: Nat, ta: Nat, tb: Nat, c: Nat, g: Nat, h: Nat, m: Nat, i: Nat, k: Nat) -> Real:
    return sum(flatMul(kind, ta, tb, c, n, p, i, 0, d, half(g, h, n + m, p, d + k)) for p in range(2) for n in range(NR(p) + 2) for d in range(ND + 4 + i)) + (-1)**k * sum(flatMul(kind, ta, tb, c, n, p, i, 1, d, half(h, g, n + m, p, d + k)) for p in range(2) for n in range(NR(p) + 2) for d in range(ND + 4 + i))
def moment(g: Nat, h: Nat, n: Nat, j: Nat, k: Nat) -> Real:
    return (half(g, h, n, 0, k) - half(g, h, n, 0, k + j + 1) + (-1)**k * (half(h, g, n, 0, k) - half(h, g, n, 0, k + j + 1))) / (real(j) + 1)
def smallMoment(kind: Nat, ta: Nat, tb: Nat, c: Nat, g: Nat, h: Nat, m: Nat, i: Nat, l: Nat) -> Real:
    return sum(0 if small(kind, ta, tb, c, n, j, k) == 0 else small(kind, ta, tb, c, n, j, k) * moment(g, h, n + m, j + i, k + l) for n in range(5) for k in range(6) for j in range(6 - k))
def bbRaw(k1: Nat, k2: Nat, w: Nat, ta: Nat, tb: Nat, u: Nat, tc: Nat, td: Nat, v: Nat, dj: Nat, dk: Nat) -> Real:
    return sum(hS3Mul(tc, td, v, n + (w + lsum(ta, tb, u) + lsum(tc, td, v)), p, j + 2 * dj, k + dk, big(k1, 2, ta, tb, u, n, p, j, k)) for p in range(2) for n in range(NR(p) + 2) for k in range(ND + 3) for j in range(ND + 3 - k))
def bbUse(k1: Nat, k2: Nat, w: Nat, ta: Nat, tb: Nat, u: Nat, tc: Nat, td: Nat, v: Nat, dj: Nat, dk: Nat) -> Nat:
    return 1 if 2 <= w and need(ta, tb, u, tc, td, v, dj, dk) != 0 and (w == 3 and tc <= td and core(ta) + core(tb) == core(tc) + core(td) if k1 == 0 else w != 3 and ta == tc and tb == td and ta <= tb) else 0
@table(5, 5, 3, 5, 2, 1, 5, 3, 3, 3, 3)
def bbTab(i0: Nat, i1: Nat, i2: Nat, i3: Nat, i4: Nat, i5: Nat, i6: Nat, i7: Nat, i8: Nat, i9: Nat, i10: Nat) -> Real:
    return bbRaw(i4, i5, i6, i7, i8, i0, i9, i10, i1, i2, i3) if bbUse(i4, i5, i6, i7, i8, i0, i9, i10, i1, i2, i3) == 1 else 0
def bbGet(k1: Nat, k2: Nat, w: Nat, ta: Nat, tb: Nat, u: Nat, tc: Nat, td: Nat, v: Nat, dj: Nat, dk: Nat) -> Real:
    return bbTab(u, v, dj, dk, k1, k2, w, ta, tb, tc, td) if bbUse(k1, k2, w, ta, tb, u, tc, td, v, dj, dk) == 1 else bbRaw(k1, k2, w, ta, tb, u, tc, td, v, dj, dk)
def bbPair(k1: Nat, k2: Nat, w: Nat, a: Nat, b: Nat, c: Nat, d: Nat) -> Real:
    return pi**2 / 30 * sum(0 if av(a, b, c, d, u, v, j, k) == 0 else av(a, b, c, d, u, v, j, k) * bbGet(k1, k2, w, ty(a), ty(b), u, ty(c), ty(d), v, j, k) for u in range(5) for v in range(5) for j in range(3) for k in range(5))
def ggRaw(k1: Nat, k2: Nat, w: Nat, ta: Nat, tb: Nat, u: Nat, tc: Nat, td: Nat, v: Nat, dj: Nat, dk: Nat) -> Real:
    return sum(gS3Mul(tc, td, v, n + (w + lsum(ta, tb, u) + lsum(tc, td, v)), p, j + 2 * dj, k + dk, g2Get(ta, tb, u, n, p, j, k)) if p == 0 and j == 1 else 0 for p in range(2) for n in range(NR(p) + 2) for k in range(ND + 3) for j in range(ND + 3 - k))
def ggUse(k1: Nat, k2: Nat, w: Nat, ta: Nat, tb: Nat, u: Nat, tc: Nat, td: Nat, v: Nat, dj: Nat, dk: Nat) -> Nat:
    return 1 if 2 <= w and need(ta, tb, u, tc, td, v, dj, dk) != 0 and w != 3 and ta == tc and tb == td and ta <= tb else 0
@table(5, 5, 3, 5, 1, 1, 5, 3, 3, 3, 3)
def ggTab(i0: Nat, i1: Nat, i2: Nat, i3: Nat, i4: Nat, i5: Nat, i6: Nat, i7: Nat, i8: Nat, i9: Nat, i10: Nat) -> Real:
    return ggRaw(i4, i5, i6, i7, i8, i0, i9, i10, i1, i2, i3) if ggUse(i4, i5, i6, i7, i8, i0, i9, i10, i1, i2, i3) == 1 else 0
def ggGet(k1: Nat, k2: Nat, w: Nat, ta: Nat, tb: Nat, u: Nat, tc: Nat, td: Nat, v: Nat, dj: Nat, dk: Nat) -> Real:
    return ggTab(u, v, dj, dk, k1, k2, w, ta, tb, tc, td) if ggUse(k1, k2, w, ta, tb, u, tc, td, v, dj, dk) == 1 else ggRaw(k1, k2, w, ta, tb, u, tc, td, v, dj, dk)
def ggPair(k1: Nat, k2: Nat, w: Nat, a: Nat, b: Nat, c: Nat, d: Nat) -> Real:
    return pi**2 / 30 * sum(0 if av(a, b, c, d, u, v, j, k) == 0 else av(a, b, c, d, u, v, j, k) * ggGet(k1, k2, w, ty(a), ty(b), u, ty(c), ty(d), v, j, k) for u in range(5) for v in range(5) for j in range(3) for k in range(5))
def bsRaw(k1: Nat, k2: Nat, w: Nat, ta: Nat, tb: Nat, u: Nat, tc: Nat, td: Nat, v: Nat, dj: Nat, dk: Nat) -> Real:
    return sum(0 if small(k2, tc, td, v, n, j, k) == 0 else small(k2, tc, td, v, n, j, k) * bigMoment(k1, ta, tb, u, 2 + ex(tc), 2 + ex(td), n + (w + lsum(ta, tb, u) + lsum(tc, td, v)), j + 2 * dj, k + dk) for n in range(5) for k in range(6) for j in range(6 - k))
def bsUse(k1: Nat, k2: Nat, w: Nat, ta: Nat, tb: Nat, u: Nat, tc: Nat, td: Nat, v: Nat, dj: Nat, dk: Nat) -> Nat:
    return 1 if 2 <= w and need(ta, tb, u, tc, td, v, dj, dk) != 0 and k2 != 0 and (w == 3 and (k2 == 1 or core(ta) + core(tb) == core(tc) + core(td)) if k1 == 0 else w != 3 and ta <= tb and core(ta) + core(tb) == core(tc) + core(td)) else 0
@table(5, 5, 3, 5, 2, 3, 5, 3, 3, 3, 3)
def bsTab(i0: Nat, i1: Nat, i2: Nat, i3: Nat, i4: Nat, i5: Nat, i6: Nat, i7: Nat, i8: Nat, i9: Nat, i10: Nat) -> Real:
    return bsRaw(i4, i5, i6, i7, i8, i0, i9, i10, i1, i2, i3) if bsUse(i4, i5, i6, i7, i8, i0, i9, i10, i1, i2, i3) == 1 else 0
def bsGet(k1: Nat, k2: Nat, w: Nat, ta: Nat, tb: Nat, u: Nat, tc: Nat, td: Nat, v: Nat, dj: Nat, dk: Nat) -> Real:
    return bsTab(u, v, dj, dk, k1, k2, w, ta, tb, tc, td) if bsUse(k1, k2, w, ta, tb, u, tc, td, v, dj, dk) == 1 else bsRaw(k1, k2, w, ta, tb, u, tc, td, v, dj, dk)
def bsPair(k1: Nat, k2: Nat, w: Nat, a: Nat, b: Nat, c: Nat, d: Nat) -> Real:
    return pi**2 / 30 * sum(0 if av(a, b, c, d, u, v, j, k) == 0 else av(a, b, c, d, u, v, j, k) * bsGet(k1, k2, w, ty(a), ty(b), u, ty(c), ty(d), v, j, k) for u in range(5) for v in range(5) for j in range(3) for k in range(5))
def ssRaw(k1: Nat, k2: Nat, w: Nat, ta: Nat, tb: Nat, u: Nat, tc: Nat, td: Nat, v: Nat, dj: Nat, dk: Nat) -> Real:
    return sum(0 if small(k2, tc, td, v, n, j, k) == 0 else small(k2, tc, td, v, n, j, k) * smallMoment(k1, ta, tb, u, ex(ta) + ex(tc), ex(tb) + ex(td), n + (w + lsum(ta, tb, u) + lsum(tc, td, v)), j + 2 * dj, k + dk) for n in range(5) for k in range(6) for j in range(6 - k))
def ssUse(k1: Nat, k2: Nat, w: Nat, ta: Nat, tb: Nat, u: Nat, tc: Nat, td: Nat, v: Nat, dj: Nat, dk: Nat) -> Nat:
    return 1 if 2 <= w and need(ta, tb, u, tc, td, v, dj, dk) != 0 and k2 != 0 else 0
@table(5, 5, 3, 5, 3, 3, 5, 3, 3, 3, 3)
def ssTab(i0: Nat, i1: Nat, i2: Nat, i3: Nat, i4: Nat, i5: Nat, i6: Nat, i7: Nat, i8: Nat, i9: Nat, i10: Nat) -> Real:
    return ssRaw(i4, i5, i6, i7, i8, i0, i9, i10, i1, i2, i3) if ssUse(i4, i5, i6, i7, i8, i0, i9, i10, i1, i2, i3) == 1 else 0
def ssGet(k1: Nat, k2: Nat, w: Nat, ta: Nat, tb: Nat, u: Nat, tc: Nat, td: Nat, v: Nat, dj: Nat, dk: Nat) -> Real:
    return ssTab(u, v, dj, dk, k1, k2, w, ta, tb, tc, td) if ssUse(k1, k2, w, ta, tb, u, tc, td, v, dj, dk) == 1 else ssRaw(k1, k2, w, ta, tb, u, tc, td, v, dj, dk)
def ssPair(k1: Nat, k2: Nat, w: Nat, a: Nat, b: Nat, c: Nat, d: Nat) -> Real:
    return pi**2 / 30 * sum(0 if av(a, b, c, d, u, v, j, k) == 0 else av(a, b, c, d, u, v, j, k) * ssGet(k1, k2, w, ty(a), ty(b), u, ty(c), ty(d), v, j, k) for u in range(5) for v in range(5) for j in range(3) for k in range(5))

# ---------------------------------------------------------------------------------------------------------------
# Part 4: the pair equations' residuals, and the pair functions' matrix elements.
def nn(a: Nat, b: Nat) -> Real:
    return nc(ty(a)) * nc(ty(b))
@table(5, 5, 5, 5)
def coulomb(a: Nat, b: Nat, c: Nat, d: Nat) -> Real:
    return nn(a, b) * nn(c, d) * ssPair(0, 2, 3, a, b, c, d)
@table(5, 5, 5, 5)
def onShell(a: Nat, b: Nat, c: Nat, d: Nat) -> Real:
    return coulomb(c, d, a, b) if core(a) + core(b) == core(c) + core(d) else 0
@table(5, 5, 5, 5)
def overlapU(a: Nat, b: Nat, c: Nat, d: Nat) -> Real:
    return nn(c, d) * bsPair(0, 1, 3, a, b, c, d)
def smallKind(q: Nat) -> Nat:
    return 2 if q == 25 else 1
def smallA(a: Nat, q: Nat) -> Nat:
    return a if q == 25 else q // 5
def smallB(b: Nat, q: Nat) -> Nat:
    return b if q == 25 else q % 5
@table(5, 5, 26)
def smallCoef(a: Nat, b: Nat, q: Nat) -> Real:
    return nn(a, b) if q == 25 else -(onShell(a, b, q // 5, q % 5) * nn(q // 5, q % 5))
def withSource(kind: Nat, w: Nat, a: Nat, b: Nat, c: Nat, d: Nat) -> Real:
    return sum(0 if smallCoef(c, d, q) == 0 else smallCoef(c, d, q) * bsPair(kind, smallKind(q), w, a, b, smallA(c, q), smallB(d, q)) for q in range(26))
def normPart(w: Nat, a: Nat, b: Nat) -> Real:
    return (bbPair(1, 0, w, a, b, a, b) + ggPair(0, 0, w, a, b, a, b) + 2 * withSource(1, w, a, b, a, b)
        + sum(smallCoef(a, b, q) * smallCoef(a, b, r) * ssPair(smallKind(q), smallKind(r), w, smallA(a, q), smallB(b, q), smallA(a, r), smallB(b, r)) for q in range(26) for r in range(26)))
@table(5, 5)
def pairResidual(a: Nat, b: Nat) -> Real:
    return 90 * normPart(2, a, b) + normPart(4, a, b) if a <= b else 0
pairError = 1.001 * exp(log(sum(pairResidual(a, b)**64 for a in range(5) for b in range(5))) / 64)
assert 0 < pairError and all(pairResidual(a, b) <= pairError for a in range(5) for b in range(5))
@table(5, 5, 5, 5)
def twoBody(a: Nat, b: Nat, c: Nat, d: Nat) -> Real:
    return (bbPair(0, 0, 3, a, b, c, d) if c <= d else bbPair(0, 0, 3, b, a, d, c)) + 2 * withSource(0, 3, a, b, c, d) if core(a) + core(b) == core(c) + core(d) else 0

# ---------------------------------------------------------------------------------------------------------------
# Part 5: one-electron functions, which approximate the pair functions' projections on an orbital.
@table(2 * NY + 24, 200)
def fac(n: Nat, c: Nat) -> Real:
    return 0 if c == 0 else factorial(n) / (c / 32)**(n + 1)

# The potentials of products of orbitals, and polynomial approximations to them.
def density(te: Nat, ta: Nat, i: Nat) -> Real:
    return nc(te) * nc(ta) * (1 if i == 0 else rc(te) + rc(ta) if i == 1 else rc(te) * rc(ta) if i == 2 else 0)
def tail1(te: Nat, ta: Nat, i: Nat) -> Real:
    return sum(density(te, ta, j) * factorial(j + 1) / factorial(i) / ((ex(te) + ex(ta)) / 2)**(j + 2 - i) if i <= j + 1 else 0 for j in range(4))
def tail2(te: Nat, ta: Nat, i: Nat) -> Real:
    return sum(tail1(te, ta, j) * factorial(j + 1) / factorial(i) / ((ex(te) + ex(ta)) / 2)**(j + 2 - i) if i <= j + 1 else 0 for j in range(4))
@table(3, 3, 3, 5)
def tails(te: Nat, ta: Nat, q: Nat, i: Nat) -> Real:
    return 4 * pi * (tail1(te, ta, i) if q == 0 else tail2(te, ta, i))
def order(te: Nat, ta: Nat, q: Nat) -> Nat:
    return 2 * (te // 2 + ta // 2) if q == 0 else 2 * (q - 1)
def pCoef(te: Nat, ta: Nat, tb: Nat, q: Nat, i: Nat) -> Real:
    return lagPoly(pSlot(te, ta, tb, q), i) if i < NY else 0
@table(3, 3, 3, 3, NY + 1)
def qCoef(te: Nat, ta: Nat, tb: Nat, q: Nat, i: Nat) -> Real:
    return (real(i) + order(te, ta, q) + 1) * pCoef(te, ta, tb, q, i) - (3 / 2 - ex(tb) / 2) * (0 if i == 0 else pCoef(te, ta, tb, q, i - 1))
@table(3, 3, 3, 3)
def potentialResidual(te: Nat, ta: Nat, tb: Nat, q: Nat) -> Real:
    return (sum(tails(te, ta, q, i) * sum(tails(te, ta, q, j) * fac(i + j, 32 * (ex(te) + ex(ta) + ex(tb)) - 1) for j in range(5)) for i in range(5))
        - 2 * sum(tails(te, ta, q, i) * sum(qCoef(te, ta, tb, q, j) * fac(i + j, 16 * (ex(te) + ex(ta) + ex(tb)) + 47) for j in range(NY + 1)) for i in range(5))
        + sum(qCoef(te, ta, tb, q, i) * sum(qCoef(te, ta, tb, q, j) * fac(i + j, 95) for j in range(NY + 1)) for i in range(NY + 1))) if q == 0 or (te == 2 and ta == 2) else 0
potentialError = 1.001 * sum(potentialResidual(te, ta, tb, q) for te in range(3) for ta in range(3) for tb in range(3) for q in range(3))
assert all(potentialResidual(te, ta, tb, q) <= potentialError for te in range(3) for ta in range(3) for tb in range(3) for q in range(3))

def degree(te: Nat, ta: Nat, tb: Nat, m: Nat) -> Nat:
    return te // 2 + ta // 2 + tb // 2 if m == 0 else tb // 2 if m == 1 else ta // 2 if m == 2 else te // 2
def yCoef(te: Nat, ta: Nat, tb: Nat, m: Nat, i: Nat) -> Real:
    return lagPoly(ySlot(te, ta, tb, m), i) if i < NY else 0
def hyCoef(te: Nat, ta: Nat, tb: Nat, m: Nat, i: Nat) -> Real:
    return ((3 / 2 * (real(i) + degree(te, ta, tb, m)) + 1 / 2) * yCoef(te, ta, tb, m, i) - (real(i) + 1) * (i / 2 + degree(te, ta, tb, m) + 1) * yCoef(te, ta, tb, m, i + 1)
        - (9 / 8 + (en(ta) + en(tb) - en(te))) * (0 if i == 0 else yCoef(te, ta, tb, m, i - 1)) - (real(0) if m == 0 else 1) * (0 if i == 0 else yCoef(te, ta, tb, 0, i - 1)))
def uCoef(te: Nat, ta: Nat, tb: Nat, m: Nat, i: Nat) -> Real:
    return pCoef(te, ta, tb, 0, i) if m == 0 else pCoef(te, ta, tb, 1, i) - pCoef(te, ta, tb, 2, i) if m == 1 else 0
def augerCoef(te: Nat, ta: Nat, tb: Nat, m: Nat, i: Nat) -> Real:
    return (1 / nc(0) if te == 0 else 0) * (gCoef(ta, tb, 0, i) if m == 0 else gCoef(ta, tb, 1, i) if m == 3 else 0)
def sourceCoef(te: Nat, ta: Nat, tb: Nat, m: Nat, i: Nat) -> Real:
    return nc(tb) * (uCoef(te, ta, tb, m, i) + rc(tb) * (0 if i == 0 else uCoef(te, ta, tb, m, i - 1)))
# The kinds are an orbital, y, r (h - omega) y, that plus r times the source, and the function that removes 1s.
@table(5, 3, 3, 3, 4, NY + 2)
def oneCoef(kind: Nat, te: Nat, ta: Nat, tb: Nat, m: Nat, i: Nat) -> Real:
    return (nc(tb) * (1 if i == 0 else rc(tb)) if kind == 0 else yCoef(te, ta, tb, m, i) if kind == 1 else hyCoef(te, ta, tb, m, i) if kind == 2 else
        hyCoef(te, ta, tb, m, i) + (0 if i == 0 else sourceCoef(te, ta, tb, m, i - 1)) if kind == 3 else augerCoef(te, ta, tb, m, i))
def oneLen(kind: Nat) -> Nat:
    return 2 if kind == 0 else NY + 2
def oneExp(kind: Nat, tb: Nat) -> Nat:
    return ex(tb) - 1 if kind == 0 else 1 if kind == 4 else 2
def oneMomentRaw(kind: Nat, te: Nat, ta: Nat, tb: Nat, m: Nat, g: Nat, n: Nat) -> Real:
    return sum(oneCoef(kind, te, ta, tb, m, i) * fac(n + i, 16 * (g + oneExp(kind, tb) + 2)) for i in range(oneLen(kind)))
def oneMomentUse(kind: Nat, te: Nat, ta: Nat, tb: Nat, m: Nat, g: Nat, n: Nat) -> Nat:
    return 1 if (m == 0 or (te + ta if m == 1 else te + tb if m == 2 else ta + tb) == 4) and (n < 14 or g == 2 or (g == 1 and 3 <= kind)) else 0
@table(5, 3, 3, 3, 4, 3, NY + 14)
def oneMomentTab(i0: Nat, i1: Nat, i2: Nat, i3: Nat, i4: Nat, i5: Nat, i6: Nat) -> Real:
    return oneMomentRaw(i0, i1, i2, i3, i4, i5, i6) if oneMomentUse(i0, i1, i2, i3, i4, i5, i6) == 1 else 0
def oneMomentGet(kind: Nat, te: Nat, ta: Nat, tb: Nat, m: Nat, g: Nat, n: Nat) -> Real:
    return oneMomentTab(kind, te, ta, tb, m, g, n) if oneMomentUse(kind, te, ta, tb, m, g, n) == 1 else oneMomentRaw(kind, te, ta, tb, m, g, n)
@table(8)
def gm(n: Nat) -> Real:
    return 1 if n == 0 else 0 if n == 1 else (real(n) - 1) * gm(n - 2)
@table(8)
def df(n: Nat) -> Real:
    return 1 if n < 2 else (real(n) + 1) * df(n - 2)
def dl(e: Nat, a: Nat, b: Nat, m: Nat) -> Real:
    return 1 if m == 0 else dp(e, a) if m == 1 else dp(e, b) if m == 2 else dp(a, b)
def along(a: Nat, i: Nat) -> Nat:
    return 1 if a == i + 2 else 0
def expo(e: Nat, a: Nat, b: Nat, m: Nat, i: Nat) -> Nat:
    return along(e, i) + along(a, i) + along(b, i) if m == 0 else along(b, i) if m == 1 else along(a, i) if m == 2 else along(e, i)
def sphere(e: Nat, a: Nat, b: Nat, m: Nat, f: Nat, c: Nat, d: Nat, n: Nat) -> Real:
    return dl(e, a, b, m) * dl(f, c, d, n) * (4 * pi * prod(gm(expo(e, a, b, m, i) + expo(f, c, d, n, i)) for i in range(3)) / df(degree(ty(e), ty(a), ty(b), m) + degree(ty(f), ty(c), ty(d), n)))
def onePair(w: Nat, k1: Nat, e: Nat, a: Nat, b: Nat, k2: Nat, f: Nat, c: Nat, d: Nat) -> Real:
    return sum(0 if sphere(e, a, b, m, f, c, d, n) == 0 else sphere(e, a, b, m, f, c, d, n) * sum(oneCoef(k1, ty(e), ty(a), ty(b), m, i)
        * oneMomentGet(k2, ty(f), ty(c), ty(d), n, oneExp(k1, ty(b)), degree(ty(e), ty(a), ty(b), m) + degree(ty(f), ty(c), ty(d), n) + w + i) for i in range(oneLen(k1))) for m in range(4) for n in range(4))

@table(5, 5, 5)
def overlapG(a: Nat, b: Nat, d: Nat) -> Real:
    return onePair(2, 0, 0, 0, d, 4, 0, a, b)
def orbitalPart(e: Nat, a: Nat, b: Nat, d: Nat) -> Real:
    return onShell(a, b, e, d) + (overlapG(b, a, e) if d == 0 else 0)
def onePart(w: Nat, e: Nat, a: Nat, b: Nat) -> Real:
    return (onePair(w, 3, e, a, b, 3, e, a, b) - 2 * onePair(w + 1, 4, e, a, b, 3, e, a, b) + onePair(w + 2, 4, e, a, b, 4, e, a, b)
        - 2 * sum(orbitalPart(e, a, b, d) * (onePair(w + 1, 0, 0, 0, d, 3, e, a, b) - onePair(w + 2, 0, 0, 0, d, 4, e, a, b)) for d in range(5))
        + sum(orbitalPart(e, a, b, c) * orbitalPart(e, a, b, d) * onePair(w + 2, 0, 0, 0, c, 0, 0, 0, d) for c in range(5) for d in range(5)))
@table(5, 5, 5)
def oneResidual(e: Nat, a: Nat, b: Nat) -> Real:
    return 2 * (16 * onePart(1, e, a, b) + onePart(2, e, a, b)) + 32 * (real(10)**24 * potentialError)
@table(5, 5, 5)
def mismatch(e: Nat, a: Nat, b: Nat) -> Real:
    return sum((overlapU(a, b, e, d) - onePair(2, 0, 0, 0, d, 1, e, a, b))**2 for d in range(5))
def scale(e: Nat, a: Nat, b: Nat) -> Real:
    return 1 if core(a) + core(b) < core(e) else pairError
@table(5, 5, 5)
def channelError(e: Nat, a: Nat, b: Nat) -> Real:
    return 18 * (pairError + oneResidual(e, a, b)) + mismatch(e, a, b) + scale(e, a, b) * onePair(1, 1, e, a, b, 1, e, a, b) + oneResidual(e, a, b) / scale(e, a, b)
@table(125)
def largest(i: Nat) -> Real:
    return max(channelError(i // 25, i // 5 % 5, i % 5), 0 if i == 0 else largest(i - 1))
threeError = 1.001 * largest(124)
assert all(channelError(e, a, b) <= threeError for e in range(5) for a in range(5) for b in range(5))
@table(5, 5, 5, 5, 5, 5)
def threeBody(e: Nat, a: Nat, b: Nat, f: Nat, c: Nat, d: Nat) -> Real:
    return -onePair(1, 1, e, a, b, 2, f, c, d) if core(a) + core(b) + core(f) == core(c) + core(d) + core(e) else 0
@table(5, 5, 5, 5)
def overlapZ(a: Nat, b: Nat, c: Nat, d: Nat) -> Real:
    return (en(c) + en(d) - (en(a) + en(b))) * overlapU(a, b, c, d) + 2 * (coulomb(c, d, a, b) - onShell(a, b, c, d) - ((overlapG(a, b, d) if c == 0 else 0) + (overlapG(b, a, c) if d == 0 else 0)))

# ---------------------------------------------------------------------------------------------------------------
# Part 6: the effective Hamiltonian among determinants. A number's digits in base 5 are the electrons' orbitals.
def dets() -> Nat: ...
def detOf(mask: Nat) -> Nat: ...
def detRep(i: Nat) -> Nat: ...
def digit(m: Nat, i: Nat) -> Nat:
    return m // 5**i % 5
def spinOrbital(m: Nat, i: Nat) -> Nat:
    return digit(m, i) + (0 if i < (NE + 1) // 2 else 5)
def occupied(m: Nat) -> Nat:
    return sum(2**spinOrbital(m, i) for i in range(NE))
def cores(m: Nat) -> Nat:
    return sum(core(digit(m, i)) for i in range(NE))
def vandermonde(m: Nat) -> Real:
    return prod(real(spinOrbital(m, j)) - spinOrbital(m, i) if i < j else 1 for i in range(NE) for j in range(NE))
def repeats(m: Nat) -> Nat:
    @table(NE)
    def o(i: Nat) -> Nat:
        return spinOrbital(m, i)
    return sum(1 if o(i) == o(j) else 0 for i in range(NE) for j in range(i))
assert all(cores(m) != 2 or repeats(m) != 0 or (detOf(occupied(m)) < dets() and occupied(detRep(detOf(occupied(m)))) == occupied(m)) for m in range(5**NE))
assert all(vandermonde(detRep(i)) != 0 for i in range(dets()))
def kernel(kind: Nat, m: Nat, n: Nat) -> Real:
    @table(NE)
    def a(i: Nat) -> Nat:
        return digit(m, i)
    @table(NE)
    def b(i: Nat) -> Nat:
        return digit(n, i)
    def off(i: Nat, j: Nat, k: Nat, l: Nat) -> Nat:
        return sum(0 if a(h) == b(h) or h == i or h == j or h == k or h == l else 1 for h in range(NE))
    return ((real(1) if sum(0 if a(h) == b(h) else 1 for h in range(NE)) == 0 else 0) if kind == 0 else
        sum(coulomb(a(i), a(j), b(i), b(j)) if i != j and off(i, j, i, j) == 0 else 0 for i in range(NE) for j in range(NE)) / 2 if kind == 1 else
        sum(twoBody(a(i), a(j), b(i), b(j)) if i != j and off(i, j, i, j) == 0 else 0 for i in range(NE) for j in range(NE)) / 2 if kind == 2 else
        sum(threeBody(b(j), a(j), a(i), a(k), b(k), b(i)) if i != j and i != k and j != k and off(i, j, i, k) == 0 else 0 for i in range(NE) for j in range(NE) for k in range(NE)) if kind == 3 else
        sum(real(1) if i != j and i != k and j != k and off(i, j, i, k) == 0 else 0 for i in range(NE) for j in range(NE) for k in range(NE)) if kind == 5 else
        sum(overlapU(a(i), a(j), b(i), b(j)) * overlapZ(b(k), b(l), a(k), a(l)) if i != j and i != k and j != k and i != l and j != l and k != l and off(i, j, k, l) == 0 else 0
            for i in range(NE) for j in range(NE) for k in range(NE) for l in range(NE)) / 4)
# How many three-electron terms a row of the effective Hamiltonian can have.
@table(dets())
def triples(i: Nat) -> Real:
    return sum(kernel(5, detRep(i), m) if detOf(occupied(m)) < dets() else 0 for m in range(5**NE))
tripleCount = 1.001 * exp(log(sum(triples(i)**64 for i in range(dets()))) / 64)
assert all(triples(i) <= tripleCount for i in range(dets()))
# Kind 0 is the overlap, kind 1 is the first order, and kinds 2, 3 and 4 add up to the second order.
@table(5, dets(), dets())
def matrix(kind: Nat, i: Nat, j: Nat) -> Real:
    return (sum(vandermonde(m)**2 if detOf(occupied(m)) == i and cores(m) == 2 else 0 for m in range(5**NE)) / vandermonde(detRep(i))
        * sum(kernel(kind, detRep(i), m) * vandermonde(m) if detOf(occupied(m)) == j and cores(m) == 2 else 0 for m in range(5**NE)))

# Repeated squaring finds a trial vector, whose first-order energy is just above E1.
@table(24, dets(), dets())
def squared(t: Nat, i: Nat, j: Nat) -> Real:
    return (NE if i == j else 0) - matrix(1, i, j) / matrix(0, i, i) if t == 0 else sum(squared(t - 1, i, k) * squared(t - 1, k, j) for k in range(dets())) / sum(squared(t - 1, k, k) for k in range(dets()))**2
@table(dets())
def trial(i: Nat) -> Real:
    return sum(squared(23, i, j) * sin(j * j + 1) for j in range(dets()))
@table(5)
def expected(kind: Nat) -> Real:
    return sum(trial(i) * matrix(kind, i, j) * trial(j) for i in range(dets()) for j in range(dets()))
assert 0 < expected(0)
firstOrder = expected(1) / expected(0)
upperError = tripleCount * threeError
lowerError = upperError + 56 * real(NE)**3 * pairError
def secondOrder(i: Nat, j: Nat) -> Real:
    return matrix(2, i, j) + matrix(3, i, j) + matrix(4, i, j)
lower = -15.908159209980207952999861741729597378790646442524622312531779054893557070797362775510681288675729820
upper = -15.908159209980207952999861741729597378790646442524622312531779054893557070797362775510681288675725636
large = real(10)**107
assert psd(dets(), lambda i, j: large * (matrix(1, i, j) - firstOrder * matrix(0, i, j)) + secondOrder(i, j) - (lower + lowerError) * matrix(0, i, j))
assert psd(dets(), lambda i, j: large * (matrix(1, i, j) - firstOrder * matrix(0, i, j)) - secondOrder(i, j) + (upper - upperError) * matrix(0, i, j))
```

The certificate's arrays, by value or by size: ySlot: 3 × 3 × 3 × 4; pSlot: 3 × 3 × 3 × 3; gSlot = [[[0, 0], [0, 0], [0, 0]], [[0, 0], [9, 0], [10, 0]], [[0, 0], [14, 0], [15, 16]]]; lagAlpha: 53; lagScale: 53; lagExp: 53; stream: 17916502; steps: 3579727; longer: 3579727; rowlen: 177986; fslot: 3 × 3 × 5; fsign: 3 × 3 × 5 × 2; cenc: 3 × 3 × 5; cdec: 18 × 3; mixCount = [1, 2, 4, 4, 1, 4, 4, 3, 3, 3, 6]; mixIndex: 11 × 6 × 4; mixWeight: 11 × 6; chanRows: 17 × 65; chanL = [0, 0, 0, 1, 1, 0, 0, 1, 1, 2, 2]; chanOf = [0, 1, 2, 3, 3, 4, 4, 5, 6, 7, 7, 8, 8, 9, 10, 10, 10]; vecexp: 11 × 159; chanOdd = [0, 0, 1, 0, 1, 1, 0, 0, 0, 0, 1, 1, 0, 0, 0, 1, 0]; adec: 11026 × 2; radexp: 165; sizes = [133, 32, 129, 129, 572, 177986, 3579727, 163, 65, 77, 53, 159]; dets = 1; detRep = [9159180]; detOf: 2700.

## Proof

Comments that start with `-->` or `/->` are Lean's own output: what is new in the first goal and its hypotheses before the next tactic, apart from very long entries. In them, … is a subterm that hasn't changed since that goal or hypothesis was last shown.

```lean
/-! Functions that are smooth away from finitely many subspaces of codimension three. -/
noncomputable section
namespace Ne2
open MeasureTheory Filter Topology Asymptotics

variable {E E' : Type} [NormedAddCommGroup E] [NormedSpace ℝ E] [NormedAddCommGroup E'] [NormedSpace ℝ E']

variable (E) in
abbrev Sur := {L : E →L[ℝ] Space // Function.Surjective L}

variable (E) in
/-- A point, with an upper bound on its inverse distances to the singular subspaces. -/
def FW : Filter (E × ℝ) where
  sets := {s | ∃ S : Finset (Sur E), ∀ p : E × ℝ, 1 ≤ p.2 → (∀ L ∈ S, 1 ≤ p.2 * ‖L.1 p.1‖) → p ∈ s}
  univ_sets := ⟨∅, by simp⟩
  sets_of_superset := fun ⟨S, h⟩ h' => ⟨S, fun p a b => h' (h p a b)⟩
  inter_sets := by
    --> ⊢ ∀ {x y : Set (E × ℝ)}, x ∈ {s | ∃ S, ∀ (p : E × ℝ), 1 ≤ p.2 → (∀ L ∈ S, 1 ≤ p.2 * ‖↑L p.1‖) → p ∈ s} → y ∈ {s | ∃ S, ∀ (p : E × ℝ), 1 ≤ p.2 → (∀ L ∈ S, 1 ≤ p.2 * ‖↑L p.1‖) → p ∈ s} → x ∩ y ∈ {s | ∃ S, ∀ (p : E × ℝ), 1 ≤ p.2 → (∀ L ∈ S, 1 ≤ p.2 * ‖↑L p.1‖) → p ∈ s}
    classical
    rintro s t ⟨S, h⟩ ⟨T, h'⟩
    --> s t : Set (E × ℝ);  S : Finset (Sur E)
    --> h : ∀ (p : E × ℝ), 1 ≤ p.2 → (∀ L ∈ S, 1 ≤ p.2 * ‖↑L p.1‖) → p ∈ s;  T : Finset (Sur E)
    --> h' : ∀ (p : E × ℝ), 1 ≤ p.2 → (∀ L ∈ T, 1 ≤ p.2 * ‖↑L p.1‖) → p ∈ t
    --> ⊢ s ∩ t ∈ {s | ∃ S, ∀ (p : E × ℝ), 1 ≤ p.2 → (∀ L ∈ S, 1 ≤ p.2 * ‖↑L p.1‖) → p ∈ s}
    exact ⟨S ∪ T, fun p a b => ⟨h p a fun L hL => b L (by simp [hL]), h' p a fun L hL => b L (by simp [hL])⟩⟩

variable (E) in
def gen : Filter E := (FW E).map Prod.fst

def WS (S : Finset (Sur E)) (x : E) : ℝ := 1 + ∑ L ∈ S, ‖L.1 x‖⁻¹

lemma FW_one : ∀ᶠ p in FW E, 1 ≤ p.2 := ⟨∅, fun _ h _ => h⟩
lemma FW_L (L : E →L[ℝ] Space) (h : Function.Surjective L) : ∀ᶠ p in FW E, L p.1 ≠ 0 ∧ ‖L p.1‖⁻¹ ≤ p.2 := by
  refine ⟨{⟨L, h⟩}, fun p _ h => ?_⟩
  --> p : E × ℝ;  x✝ : 1 ≤ p.2;  h : ∀ L_1 ∈ {⟨L, h✝⟩}, 1 ≤ p.2 * ‖↑L_1 p.1‖
  --> ⊢ p ∈ {x | (fun p => L p.1 ≠ 0 ∧ ‖L p.1‖⁻¹ ≤ p.2) x}
  have h1 : 1 ≤ p.2 * ‖L p.1‖ := by simpa using h
  have : L p.1 ≠ 0 := by intro h; /-> h✝ : ∀ L_1 ∈ {⟨L, h✝¹⟩}, 1 ≤ p.2 * ‖↑L_1 p.1‖;  h : L p.1 = 0  ⊢ False -/ norm_num [h] at h1
  exact ⟨this, (inv_le_iff_one_le_mul₀ (norm_pos_iff.2 this)).2 h1⟩
lemma gen_L (L : E →L[ℝ] Space) (h : Function.Surjective L) : ∀ᶠ x in gen E, L x ≠ 0 :=
  (FW_L L h).mono fun _ h => h.1
lemma FW_gen {P : E → Prop} (h : ∀ᶠ x in gen E, P x) : ∀ᶠ p in FW E, P p.1 := h

lemma FW_elim {P : E × ℝ → Prop} (h : ∀ᶠ p in FW E, P p) :
    ∃ S : Finset (Sur E), ∀ x, (∀ L ∈ S, L.1 x ≠ 0) → P (x, WS S x) := by
  obtain ⟨S, h⟩ := h
  --> S : Finset (Sur E)
  --> h : ∀ (p : E × ℝ), 1 ≤ p.2 → (∀ L ∈ S, 1 ≤ p.2 * ‖↑L p.1‖) → p ∈ {x | (fun p => P p) x}
  refine ⟨S, fun x hx => h (x, WS S x) (le_add_of_nonneg_right (by positivity)) fun L hL => ?_⟩
  --> x : E;  hx : ∀ L ∈ S, ↑L x ≠ 0;  L : Sur E;  hL : L ∈ S  ⊢ 1 ≤ (x, WS S x).2 * ‖↑L (x, WS S x).1‖
  rw [← inv_le_iff_one_le_mul₀ (norm_pos_iff.2 (hx L hL))]
  --> ⊢ ‖↑L x‖⁻¹ ≤ (x, WS S x).2
  exact le_add_of_nonneg_of_le zero_le_one (Finset.single_le_sum (f := fun L : Sur E => ‖L.1 x‖⁻¹) (fun _ _ => by positivity) hL)

lemma gen_S (S : Finset (Sur E)) : ∀ᶠ x in gen E, ∀ L ∈ S, L.1 x ≠ 0 :=
  S.eventually_all.2 fun L _ => gen_L L.1 L.2

lemma gen_nhds {P : E → Prop} (h : ∀ᶠ x in gen E, P x) : ∀ᶠ x in gen E, ∀ᶠ y in 𝓝 x, P y := by
  obtain ⟨S, h⟩ := FW_elim (FW_gen h)
  --> S : Finset (Sur E);  h : ∀ (x : E), (∀ L ∈ S, ↑L x ≠ 0) → P (x, WS S x).1
  filter_upwards [gen_S S] with x hx
  --> x : E;  hx : ∀ L ∈ S, ↑L x ≠ 0
  exact (S.eventually_all.2 fun L hL => L.1.continuous.continuousAt.eventually_ne (hx L hL)).mono h

lemma FW_comp (P : E →L[ℝ] E') (h : Function.Surjective P) :
    Tendsto (fun p : E × ℝ => (P p.1, p.2)) (FW E) (FW E') := by
  classical
  rintro s ⟨S, hS⟩
  --> s : Set (E' × ℝ);  S : Finset (Sur E')
  --> hS : ∀ (p : E' × ℝ), 1 ≤ p.2 → (∀ L ∈ S, 1 ≤ p.2 * ‖↑L p.1‖) → p ∈ s
  --> ⊢ s ∈ map (fun p => (P p.1, p.2)) (FW E)
  let F : Sur E' → Sur E := fun L => ⟨L.1.comp P, L.2.comp h⟩
  exact ⟨S.image F, fun p a b => hS (P p.1, p.2) a fun L hL => b (F L) (Finset.mem_image_of_mem F hL)⟩

lemma gen_comp (P : E →L[ℝ] E') (h : Function.Surjective P) {Q : E' → Prop} (hQ : ∀ᶠ x in gen E', Q x) :
    ∀ᶠ x in gen E, Q (P x) := (FW_comp P h).eventually (FW_gen hQ)

def D (v : E) (f : E → ℝ) (x : E) : ℝ := deriv (fun t : ℝ => f (x + t • v)) 0
def Sm (f : E → ℝ) : Prop := ∀ᶠ x in gen E, ContDiffAt ℝ (⊤ : ℕ∞) f x
structure HD (v : E) (f g : E → ℝ) : Prop where
  ev : ∀ᶠ x in gen E, HasDerivAt (fun t : ℝ => f (x + t • v)) (g x) 0

variable {f g f' g' q q' : E → ℝ} {v : E} {w w' σ : E × ℝ → ℝ}

lemma D_fderiv {x : E} (h : DifferentiableAt ℝ f x) : D v f x = fderiv ℝ f x v := h.lineDeriv_eq_fderiv
lemma D_nhds {x : E} (h : f =ᶠ[𝓝 x] g) : D v f x = D v g x := h.lineDeriv_eq (𝕜 := ℝ)
lemma D_congr (h : ∀ᶠ x in gen E, f x = g x) (v : E) : ∀ᶠ x in gen E, D v f x = D v g x :=
  (gen_nhds h).mono fun _ h => D_nhds h
lemma D_comp (P : E →L[ℝ] E') (f : E' → ℝ) : D v (fun x => f (P x)) = fun x => D (P v) f (P x) := by
  ext x; /-> x : E  ⊢ D v (fun x => f (P x)) x = D (P v) f (P x) -/ simp [D]
lemma DD_eq (x : E) : D v (D v f) x = deriv (deriv fun t : ℝ => f (x + t • v)) 0 := by
  unfold D; congr 1; ext t
  --> t : ℝ  ⊢ deriv (fun t_1 => f (x + t • v + t_1 • v)) 0 = deriv (fun t => f (x + t • v)) t
  have := deriv_comp_const_add (fun t : ℝ => f (x + t • v)) t 0
  --> this : deriv (fun x_1 => f (x + (t + x_1) • v)) 0 = deriv (fun t => f (x + t • v)) (t + 0)
  simpa [add_smul, add_assoc] using this
lemma DD_line {x : E} {g : E' → ℝ} {y u : E'} {c : ℝ} (h : ∀ t : ℝ, f (x + t • v) = c * g (y + t • u)) :
    D v (D v f) x = c * D u (D u g) y := by
  simp only [DD_eq, h, deriv_const_mul_field']

lemma Sm.hd (h : Sm f) (v : E) : HD v f (D v f) :=
  ⟨Eventually.mono h fun _ h => (h.differentiableAt (by simp)).lineDifferentiableAt.hasLineDerivAt⟩
lemma Sm.congr (h : Sm f) (e : ∀ᶠ x in gen E, g x = f x) : Sm g := by
  filter_upwards [h, gen_nhds e] with x a b using a.congr_of_eventuallyEq b
lemma HD.eq (h : HD v f g) : ∀ᶠ x in gen E, D v f x = g x := h.ev.mono fun _ h => h.deriv
lemma HD.eq2 (h : HD v f g) (h' : HD v g g') : ∀ᶠ x in gen E, D v (D v f) x = g' x := by
  filter_upwards [D_congr h.eq v, h'.eq] with x a b using a.trans b
lemma HD.congr (h : HD v f g) (e : ∀ᶠ x in gen E, g x = g' x) : HD v f g' :=
  ⟨by filter_upwards [h.ev, e] with x a b using b ▸ a⟩
lemma HD.cast (h : HD v f g) (e : ∀ x, g x = g' x) : HD v f g' := h.congr (.of_forall e)
lemma HD.const (v : E) (c : ℝ) : HD v (fun _ => c) fun _ => 0 := ⟨.of_forall fun _ => hasDerivAt_const _ _⟩
lemma HD.add (h : HD v f f') (k : HD v g g') : HD v (fun x => f x + g x) fun x => f' x + g' x :=
  ⟨by filter_upwards [h.ev, k.ev] with x a b using a.add b⟩
lemma HD.sub (h : HD v f f') (k : HD v g g') : HD v (fun x => f x - g x) fun x => f' x - g' x :=
  ⟨by filter_upwards [h.ev, k.ev] with x a b using a.sub b⟩
lemma HD.mul (h : HD v f f') (k : HD v g g') : HD v (fun x => f x * g x) fun x => f' x * g x + f x * g' x :=
  ⟨by filter_upwards [h.ev, k.ev] with x a b; /-> x : E;  a : HasDerivAt (fun t => f (x + t • v)) (f' x) 0;  b : HasDerivAt (fun t => g (x + t • v)) (g' x) 0  ⊢ HasDerivAt (fun t => f (x + t • v) * g (x + t • v)) (f' x * g x + f x * g' x) 0 -/ simpa using a.fun_mul b⟩
lemma HD.sum {ι : Type} (s : Finset ι) {f g : ι → E → ℝ} (h : ∀ i ∈ s, HD v (f i) (g i)) :
    HD v (fun x => ∑ i ∈ s, f i x) fun x => ∑ i ∈ s, g i x :=
  ⟨(s.eventually_all.2 fun i hi => (h i hi).ev).mono fun _ h => HasDerivAt.fun_sum h⟩
lemma HD.comp (h : HD v f f') {F : ℝ → ℝ} (k : ∀ᶠ x in gen E, HasDerivAt F (g x) (f x)) :
    HD v (fun x => F (f x)) fun x => g x * f' x :=
  ⟨by filter_upwards [h.ev, k] with x a b using b.comp_of_eq 0 a (by simp)⟩
lemma HD.smul (h : HD v f f') (c : ℝ) : HD v (fun x => c * f x) fun x => c * f' x :=
  ((HD.const v c).mul h).cast (by simp)
lemma HD.inv (h : HD v f f') (k : ∀ᶠ x in gen E, f x ≠ 0) :
    HD v (fun x => (f x)⁻¹) fun x => -1 * ((f x)⁻¹ * (f x)⁻¹ * f' x) :=
  (h.comp (k.mono fun _ h => hasDerivAt_inv h)).cast fun x => by ring
lemma HD.exp (h : HD v f f') : HD v (fun x => Real.exp (f x)) fun x => Real.exp (f x) * f' x :=
  h.comp (.of_forall fun _ => Real.hasDerivAt_exp _)
lemma HD.lin (v : E) (L : E →L[ℝ] ℝ) : HD v (fun x => L x) fun _ => L v :=
  ⟨.of_forall fun x => L.hasFDerivAt.hasLineDerivAt v⟩
lemma hasDerivAt_normLine (y v : Space) (h : y ≠ 0) :
    HasDerivAt (fun t : ℝ => ‖y + t • v‖) (inner ℝ v y * ‖y‖⁻¹) 0 := by
  have := (((hasDerivAt_id (0 : ℝ)).smul_const v).const_add y).norm_sq.sqrt (by simpa using h)
  --> this : HasDerivAt (fun y_1 => √(‖y + id y_1 • v‖ ^ 2)) (2 * inner ℝ (y + id 0 • v) (1 • v) / (2 * √(‖y + id 0 • v‖ ^ 2))) 0
  simp only [Real.sqrt_sq (norm_nonneg _)] at this
  --> this : HasDerivAt (fun y_1 => ‖y + id y_1 • v‖) (2 * inner ℝ (y + id 0 • v) (1 • v) / (2 * ‖y + id 0 • v‖)) 0
  refine this.congr_deriv ?_
  --> ⊢ 2 * inner ℝ (y + id 0 • v) (1 • v) / (2 * ‖y + id 0 • v‖) = inner ℝ v y * ‖y‖⁻¹
  simp [real_inner_comm]; /-> ⊢ 2 * inner ℝ y v / (2 * ‖y‖) = inner ℝ y v * ‖y‖⁻¹ -/ field_simp
lemma HD.norm (v : E) (L : E →L[ℝ] Space) (h : Function.Surjective L) :
    HD v (fun x => ‖L x‖) fun x => inner ℝ (L v) (L x) * ‖L x‖⁻¹ :=
  ⟨(gen_L L h).mono fun x hx => by simpa using hasDerivAt_normLine (L x) (L v) hx⟩

variable (E) in
structure Cls where
  mem : (E → ℝ) → Prop
  sm : ∀ {f}, mem f → Sm f
  congr : ∀ {f g}, mem f → (∀ᶠ x in gen E, g x = f x) → mem g
  zero : mem fun _ => 0
  add : ∀ {f g}, mem f → mem g → mem fun x => f x + g x
  smul : ∀ {f} (c : ℝ), mem f → mem fun x => c * f x

lemma Cls.cast (A : Cls E) (h : A.mem f) (e : ∀ x, g x = f x) : A.mem g := A.congr h (.of_forall e)
lemma Cls.sub (A : Cls E) (h : A.mem f) (k : A.mem g) : A.mem fun x => f x - g x :=
  A.cast (A.add h (A.smul (-1) k)) fun x => by ring
lemma Cls.sum (A : Cls E) {ι : Type} (s : Finset ι) {f : ι → E → ℝ} (h : ∀ i ∈ s, A.mem (f i)) :
    A.mem fun x => ∑ i ∈ s, f i x := by
  induction s using Finset.cons_induction with
  --> h : ∀ i ∈ ∅, A.mem (f i)  ⊢ A.mem fun x => ∑ i ∈ ∅, f i x
  | empty => exact A.zero
  | cons a s ha ih =>
    --> a : ι;  ha : a ∉ s;  ih : (∀ i ∈ s, A.mem (f i)) → A.mem fun x => ∑ i ∈ s, f i x
    --> h : ∀ i ∈ Finset.cons a s ha, A.mem (f i)  ⊢ A.mem fun x => ∑ i ∈ Finset.cons a s ha, f i x
    simp only [Finset.sum_cons]
    --> ⊢ A.mem fun x => f a x + ∑ i ∈ s, f i x
    exact A.add (h a (by simp)) (ih fun i hi => h i (by simp [hi]))

def Cls.step (A B : Cls E) : Cls E where
  mem f := A.mem f ∧ ∀ v, B.mem (D v f)
  sm h := A.sm h.1
  congr h e := ⟨A.congr h.1 e, fun v => B.congr (h.2 v) (D_congr e v)⟩
  zero := ⟨A.zero, fun v => B.congr B.zero (HD.const v 0).eq⟩
  add h k := ⟨A.add h.1 k.1, fun v => B.congr (B.add (h.2 v) (k.2 v)) (((A.sm h.1).hd v).add ((A.sm k.1).hd v)).eq⟩
  smul c h := ⟨A.smul c h.1, fun v => B.congr (B.smul c (h.2 v)) (((A.sm h.1).hd v).smul c).eq⟩

/-- At most the weight `w`, times exponential decay in `q` and subexponential growth. -/
def K0 (q : E → ℝ) (w : E × ℝ → ℝ) : Cls E where
  mem f := Sm f ∧ ∀ᶠ c in 𝓝[>] (0 : ℝ), ∀ ε > 0, (fun p => f p.1) =O[FW E] fun p => Real.exp (ε * ‖p.1‖ - c * q p.1) * w p
  sm h := h.1
  congr h e := ⟨h.1.congr e, h.2.mono fun _ h ε hε => EventuallyEq.trans_isBigO (FW_gen e) (h ε hε)⟩
  zero := ⟨.of_forall fun _ => contDiffAt_const, .of_forall fun _ _ _ => isBigO_zero _ _⟩
  add h k := ⟨(h.1.and k.1).mono fun _ h => h.1.add h.2, (h.2.and k.2).mono fun _ h ε hε => (h.1 ε hε).add (h.2 ε hε)⟩
  smul c h := ⟨Eventually.mono h.1 fun _ h => contDiffAt_const.mul h, h.2.mono fun _ h ε hε => (h ε hε).const_mul_left c⟩
def K1 (q : E → ℝ) (w : E × ℝ → ℝ) : Cls E := (K0 q w).step (K0 q (w * Prod.snd))
def K2 (q : E → ℝ) (σ w : E × ℝ → ℝ) : Cls E := (K0 q w).step (K1 q (w * σ))

lemma K0_mono (h : (K0 q w).mem f) (hq : ∀ x, q' x ≤ q x) (hw : w =O[FW E] w') : (K0 q' w').mem f := by
  refine ⟨h.1, ?_⟩
  --> ⊢ ∀ᶠ (c : ℝ) in 𝓝[>] 0, ∀ ε > 0, (fun p => f p.1) =O[FW E] fun p => Real.exp (ε * ‖p.1‖ - c * q' p.1) * w' p
  filter_upwards [h.2, self_mem_nhdsWithin] with c h (hc : 0 < c) ε hε
  --> c : ℝ;  h : ∀ ε > 0, (fun p => f p.1) =O[FW E] fun p => Real.exp (ε * ‖p.1‖ - c * q p.1) * w p
  --> hc : 0 < c;  ε : ℝ;  hε : ε > 0
  refine (h ε hε).trans (IsBigO.mul (isBigO_of_le _ fun p => ?_) hw)
  --> p : E × ℝ  ⊢ ‖Real.exp (ε * ‖p.1‖ - c * q p.1)‖ ≤ ‖Real.exp (ε * ‖p.1‖ - c * q' p.1)‖
  simp only [Real.norm_eq_abs, Real.abs_exp]; gcongr; /-> ⊢ q' p.1 ≤ q p.1 -/ exact hq _
lemma K1_mono (h : (K1 q w).mem f) (hq : ∀ x, q' x ≤ q x) (hw : w =O[FW E] w') : (K1 q' w').mem f :=
  ⟨K0_mono h.1 hq hw, fun v => K0_mono (h.2 v) hq (hw.mul (isBigO_refl _ _))⟩
lemma K2_mono (h : (K2 q σ w).mem f) (hq : ∀ x, q' x ≤ q x) (hw : w =O[FW E] w') : (K2 q' σ w').mem f :=
  ⟨K0_mono h.1 hq hw, fun v => K1_mono (h.2 v) hq (hw.mul (isBigO_refl _ _))⟩

lemma K0_mul (h : (K0 q w).mem f) (k : (K0 q' w').mem g) : (K0 (q + q') (w * w')).mem fun x => f x * g x := by
  refine ⟨(h.1.and k.1).mono fun _ h => h.1.mul h.2, ?_⟩
  --> ⊢ ∀ᶠ (c : ℝ) in 𝓝[>] 0, ∀ ε > 0, (fun p => (fun x => f x * g x) p.1) =O[FW E] fun p => Real.exp (ε * ‖p.1‖ - c * (q + q') p.1) * (w * w') p
  filter_upwards [h.2, k.2] with c h k ε hε
  --> c : ℝ;  h : ∀ ε > 0, (fun p => f p.1) =O[FW E] fun p => Real.exp (ε * ‖p.1‖ - c * q p.1) * w p
  --> k : ∀ ε > 0, (fun p => g p.1) =O[FW E] fun p => Real.exp (ε * ‖p.1‖ - c * q' p.1) * w' p;  ε : ℝ
  --> hε : ε > 0
  --> ⊢ (fun p => f p.1 * g p.1) =O[FW E] fun p => Real.exp (ε * ‖p.1‖ - c * (q + q') p.1) * (w * w') p
  refine ((h (ε / 2) (by positivity)).mul (k (ε / 2) (by positivity))).congr_right fun p => ?_
  --> p : E × ℝ
  --> ⊢ Real.exp (ε / 2 * ‖p.1‖ - c * q p.1) * w p * (Real.exp (ε / 2 * ‖p.1‖ - c * q' p.1) * w' p) = …
  rw [mul_mul_mul_comm, ← Real.exp_add]; congr 2; simp; /-> ⊢ ε / 2 * ‖p.1‖ - c * q p.1 + (ε / 2 * ‖p.1‖ - c * q' p.1) = ε * ‖p.1‖ - c * (q p.1 + q' p.1) -/ ring
lemma K1_mul (h : (K1 q w).mem f) (k : (K1 q' w').mem g) : (K1 (q + q') (w * w')).mem fun x => f x * g x := by
  refine ⟨K0_mul h.1 k.1, fun v => Cls.congr _ (Cls.add _ ?_ ?_) ((h.1.1.hd v).mul (k.1.1.hd v)).eq⟩
  --> v : E  ⊢ (K0 (q + q') (w * w' * Prod.snd)).mem fun x => D v f x * g x
  · rw [mul_right_comm]; /-> ⊢ (K0 (q + q') (w * Prod.snd * w')).mem fun x => D v f x * g x -/ exact K0_mul (h.2 v) k.1
  --> v : E  ⊢ (K0 (q + q') (w * w' * Prod.snd)).mem fun x => f x * D v g x
  · rw [mul_assoc]; /-> ⊢ (K0 (q + q') (w * (w' * Prod.snd))).mem fun x => f x * D v g x -/ exact K0_mul h.1 (k.2 v)
lemma K2_K1 (hσ : σ =O[FW E] Prod.snd) (h : (K2 q σ w).mem f) : (K1 q w).mem f :=
  ⟨h.1, fun v => K0_mono (h.2 v).1 (fun _ => le_rfl) ((isBigO_refl _ _).mul hσ)⟩
lemma K2_mul (hσ : σ =O[FW E] Prod.snd) (h : (K2 q σ w).mem f) (k : (K2 q' σ w').mem g) :
    (K2 (q + q') σ (w * w')).mem fun x => f x * g x := by
  refine ⟨K0_mul h.1 k.1, fun v => Cls.congr _ (Cls.add _ ?_ ?_) ((h.1.1.hd v).mul (k.1.1.hd v)).eq⟩
  --> v : E  ⊢ (K1 (q + q') (w * w' * σ)).mem fun x => D v f x * g x
  · rw [mul_right_comm]; /-> ⊢ (K1 (q + q') (w * σ * w')).mem fun x => D v f x * g x -/ exact K1_mul (h.2 v) (K2_K1 hσ k)
  --> v : E  ⊢ (K1 (q + q') (w * w' * σ)).mem fun x => f x * D v g x
  · rw [mul_assoc]; /-> ⊢ (K1 (q + q') (w * (w' * σ))).mem fun x => f x * D v g x -/ exact K1_mul (K2_K1 hσ h) (k.2 v)

lemma K0_comp (P : E' →L[ℝ] E) (hP : Function.Surjective P) (h : (K0 q w).mem f) :
    (K0 (fun x => q (P x)) fun p => w (P p.1, p.2)).mem fun x => f (P x) := by
  refine ⟨(gen_comp P hP h.1).mono fun x h => h.comp x P.contDiff.contDiffAt, ?_⟩
  --> ⊢ ∀ᶠ (c : ℝ) in 𝓝[>] 0, ∀ ε > 0, (fun p => (fun x => f (P x)) p.1) =O[FW E'] fun p => Real.exp (ε * ‖p.1‖ - c * (fun x => q (P x)) p.1) * (fun p => w (P p.1, p.2)) p
  filter_upwards [h.2] with c h ε hε
  --> c : ℝ;  h : ∀ ε > 0, (fun p => f p.1) =O[FW E] fun p => Real.exp (ε * ‖p.1‖ - c * q p.1) * w p;  ε : ℝ
  --> hε : ε > 0
  --> ⊢ (fun p => f (P p.1)) =O[FW E'] fun p => Real.exp (ε * ‖p.1‖ - c * q (P p.1)) * w (P p.1, p.2)
  obtain ⟨C, hC, hb⟩ := P.bound
  --> C : ℝ;  hC : 0 < C;  hb : ∀ (x : E'), ‖P x‖ ≤ C * ‖x‖
  refine ((h (ε / C) (by positivity)).comp_tendsto (FW_comp P hP)).trans (IsBigO.mul (isBigO_of_le _ fun p => ?_) (isBigO_refl _ _))
  --> p : E' × ℝ
  --> ⊢ ‖Real.exp (ε / C * ‖((fun p => (P p.1, p.2)) p).1‖ - c * q ((fun p => (P p.1, p.2)) p).1)‖ ≤ ‖…‖
  simp only [Real.norm_eq_abs, Real.abs_exp, Real.exp_le_exp, sub_le_sub_iff_right]
  --> ⊢ ε / C * ‖P p.1‖ ≤ ε * ‖p.1‖
  calc _ ≤ ε / C * (C * ‖p.1‖) := by gcongr; /-> ⊢ ‖P p.1‖ ≤ C * ‖p.1‖ -/ exact hb _
    _ = _ := by field_simp
lemma K1_comp (P : E' →L[ℝ] E) (hP : Function.Surjective P) (h : (K1 q 1).mem f) :
    (K1 (fun x => q (P x)) 1).mem fun x => f (P x) :=
  ⟨K0_comp P hP h.1, fun v => by rw [D_comp]; /-> ⊢ (K0 (fun x => q (P x)) (1 * Prod.snd)).mem fun x => D (P v) f (P x) -/ exact K0_comp P hP (h.2 _)⟩

lemma one_O : (1 : E × ℝ → ℝ) =O[FW E] Prod.snd :=
  IsBigO.of_bound' (FW_one.mono fun p h => by simpa using h.trans (le_abs_self _))

/-- Lipschitz, with second derivatives no worse than the Coulomb potential. -/
abbrev L2c (q : E → ℝ) : Cls E := K2 q 1 1
lemma L2c_D (h : (L2c q).mem f) (v : E) : (K1 q 1).mem (D v f) := by simpa using h.2 v
lemma L2c_K1 (h : (L2c q).mem f) : (K1 q 1).mem f := K2_K1 one_O h
lemma L2c_mk (h : (K0 q 1).mem f) (k : ∀ v, (K1 q 1).mem (D v f)) : (L2c q).mem f := ⟨h, by simpa using k⟩
lemma L2c_mul (h : (L2c q).mem f) (k : (L2c q').mem g) : (L2c (q + q')).mem fun x => f x * g x := by
  simpa using K2_mul one_O h k
lemma L2c_tmul (h : (L2c 0).mem f) (k : (L2c q).mem g) : (L2c q).mem fun x => f x * g x := by
  simpa using L2c_mul h k
lemma K1_tmul (h : (K1 0 1).mem f) (k : (K1 q w).mem g) : (K1 q w).mem fun x => f x * g x := by
  simpa using K1_mul h k
lemma K0_tmul (h : (K0 0 1).mem f) (k : (K0 q w).mem g) : (K0 q w).mem fun x => f x * g x := by
  simpa using K0_mul h k
lemma L2c_mono (h : (L2c q).mem f) (hq : ∀ x, q' x ≤ q x) : (L2c q').mem f := K2_mono h hq (isBigO_refl _ _)
lemma L2c_comp (P : E' →L[ℝ] E) (hP : Function.Surjective P) (h : (L2c q).mem f) :
    (L2c fun x => q (P x)).mem fun x => f (P x) :=
  L2c_mk (K0_comp P hP h.1) fun v => by rw [D_comp]; /-> ⊢ (K1 (fun x => q (P x)) 1).mem fun x => D (P v) f (P x) -/ exact K1_comp P hP (L2c_D h _)

lemma K0_of (h : Sm f) (C : ℝ) (hb : ∀ᶠ p in FW E, |f p.1| ≤ C * ((1 + ‖p.1‖) * |w p|)) : (K0 0 w).mem f := by
  refine ⟨h, .of_forall fun c ε hε => IsBigO.trans (g := fun p => (1 + ‖p.1‖) * w p) (IsBigO.of_bound C (hb.mono fun p h => ?_))
    (IsBigO.mul (IsBigO.of_bound (1 + ε⁻¹) (.of_forall fun p => ?_)) (isBigO_refl _ _))⟩
  --> c ε : ℝ;  hε : ε > 0;  p : E × ℝ;  h : |f p.1| ≤ C * ((1 + ‖p.1‖) * |w p|)
  --> ⊢ ‖f p.1‖ ≤ C * ‖(1 + ‖p.1‖) * w p‖
  · rwa [norm_mul, Real.norm_of_nonneg (r := 1 + _) (by positivity)]
  --> c ε : ℝ;  hε : ε > 0;  p : E × ℝ  ⊢ ‖1 + ‖p.1‖‖ ≤ (1 + ε⁻¹) * ‖Real.exp (ε * ‖p.1‖ - c * 0 p.1)‖
  · rw [Real.norm_of_nonneg (by positivity), Real.norm_of_nonneg (by positivity)]
    --> ⊢ 1 + ‖p.1‖ ≤ (1 + ε⁻¹) * Real.exp (ε * ‖p.1‖ - c * 0 p.1)
    simp only [Pi.zero_apply, mul_zero, sub_zero]
    --> ⊢ 1 + ‖p.1‖ ≤ (1 + ε⁻¹) * Real.exp (ε * ‖p.1‖)
    calc _ ≤ 1 + ‖p.1‖ + (ε * ‖p.1‖ + ε⁻¹) := le_add_of_nonneg_right (by positivity)
      _ = (1 + ε⁻¹) * (ε * ‖p.1‖ + 1) := by field_simp; /-> ⊢ (1 + ‖p.1‖) * ε + (‖p.1‖ * ε ^ 2 + 1) = (ε + 1) * (‖p.1‖ * ε + 1) -/ ring
      _ ≤ _ := by gcongr; /-> ⊢ ε * ‖p.1‖ + 1 ≤ Real.exp (ε * ‖p.1‖) -/ exact Real.add_one_le_exp _
lemma K0_of' (h : Sm f) (C : ℝ) (hb : ∀ᶠ p in FW E, |f p.1| ≤ C * |w p|) : (K0 0 w).mem f :=
  K0_of h |C| (hb.mono fun p h => h.trans (mul_le_mul (le_abs_self _) (le_mul_of_one_le_left (abs_nonneg _) (by simp)) (abs_nonneg _) (abs_nonneg _)))

lemma K2_const (c : ℝ) : (K2 0 σ 1).mem fun _ : E => c :=
  ⟨K0_of' (.of_forall fun _ => contDiffAt_const) |c| (by simp), fun v => Cls.congr _ (Cls.zero _) (HD.const v c).eq⟩
lemma L2c_lin (L : E →L[ℝ] ℝ) : (L2c 0).mem fun x => L x :=
  L2c_mk (K0_of (.of_forall fun _ => L.contDiff.contDiffAt) ‖L‖ (.of_forall fun p => (L.le_opNorm p.1).trans (by simp; gcongr; /-> ⊢ ‖p.1‖ ≤ 1 + ‖p.1‖ -/ simp)))
    fun v => Cls.congr _ (L2c_K1 (K2_const _)) (HD.lin v L).eq
lemma K2_pow (hσ : σ =O[FW E] Prod.snd) (h : (K2 0 σ 1).mem f) (n : ℕ) : (K2 0 σ 1).mem fun x => f x ^ n := by
  induction n with
  --> ⊢ (K2 0 σ 1).mem fun x => f x ^ 0
  | zero => simpa using K2_const 1
  --> ih : (K2 0 σ 1).mem fun x => f x ^ n  ⊢ (K2 0 σ 1).mem fun x => f x ^ (n + 1)
  | succ n ih => simpa [pow_succ] using K2_mul hσ ih h

section dist
variable (L : E →L[ℝ] Space) (hL : Function.Surjective L)
include hL
lemma gen_norm : ∀ᶠ x in gen E, ‖L x‖ ≠ 0 := (gen_L L hL).mono fun _ h => by simpa using h
lemma Sm_norm : Sm fun x => ‖L x‖ := (gen_L L hL).mono fun _ h => L.contDiff.contDiffAt.norm ℝ h
lemma K0_inv : (K0 0 Prod.snd).mem fun x => ‖L x‖⁻¹ :=
  K0_of' (((Sm_norm L hL).and (gen_norm L hL)).mono fun _ h => h.1.inv h.2) 1
    ((FW_L L hL).mono fun p h => by simpa using h.2.trans (le_abs_self _))
lemma HD.unit (v : E) (u : Space) : HD v (fun x => inner ℝ u (L x) * ‖L x‖⁻¹)
    fun x => (inner ℝ u (L v) - inner ℝ u (L x) * ‖L x‖⁻¹ * (inner ℝ (L v) (L x) * ‖L x‖⁻¹)) * ‖L x‖⁻¹ :=
  ((HD.lin v ((innerSL ℝ u).comp L)).mul ((HD.norm v L hL).inv (gen_norm L hL))).cast fun x => by simp; /-> ⊢ inner ℝ u (L v) * ‖L x‖⁻¹ + -(inner ℝ u (L x) * (‖L x‖⁻¹ * ‖L x‖⁻¹ * (inner ℝ (L v) (L x) * ‖L x‖⁻¹))) = (inner ℝ u (L v) - inner ℝ u (L x) * ‖L x‖⁻¹ * (inner ℝ (L v) (L x) * ‖L x‖⁻¹)) * ‖L x‖⁻¹ -/ ring
lemma K1_unit (u : Space) : (K1 0 1).mem fun x => inner ℝ u (L x) * ‖L x‖⁻¹ := by
  have h (u : Space) : (K0 0 1).mem fun x => inner ℝ u (L x) * ‖L x‖⁻¹ := by
    refine K0_of' (K0_mul (L2c_lin ((innerSL ℝ u).comp L)).1 (K0_inv L hL)).1 ‖u‖ (.of_forall fun p => ?_)
    --> p : E × ℝ  ⊢ |inner ℝ u (L p.1) * ‖L p.1‖⁻¹| ≤ ‖u‖ * |1 p|
    simp only [abs_mul, abs_inv, abs_norm, Pi.one_apply, abs_one, mul_one]
    --> ⊢ |inner ℝ u (L p.1)| * ‖L p.1‖⁻¹ ≤ ‖u‖
    exact mul_inv_le_of_le_mul₀ (by simp) (by simp) (abs_real_inner_le_norm _ _)
  exact ⟨h u, fun v => Cls.congr _ (K0_tmul (Cls.sub _ (K2_const (σ := 1) _).1 (K0_tmul (h _) (h _))) (by simpa using K0_inv L hL)) (HD.unit L hL v u).eq⟩
lemma L2c_norm : (L2c 0).mem fun x => ‖L x‖ :=
  L2c_mk (K0_of (Sm_norm L hL) ‖L‖ (.of_forall fun p => by rw [abs_norm]; /-> ⊢ ‖L p.1‖ ≤ ‖L‖ * ((1 + ‖p.1‖) * |1 p|) -/ exact (L.le_opNorm p.1).trans (by simp; gcongr; simp)))
    fun v => Cls.congr _ (K1_unit L hL _) (HD.norm v L hL).eq
end dist

lemma L2c_exp (h : (L2c 0).mem q) (h0 : ∀ x, 0 ≤ q x) {κ : ℝ} (hκ : 0 < κ) : (L2c q).mem fun x => Real.exp (-κ * q x) := by
  have a : (K0 q 1).mem fun x => Real.exp (-κ * q x) := by
    refine ⟨Eventually.mono h.1.1 fun _ h => (contDiffAt_const.mul h).exp, ?_⟩
    --> ⊢ ∀ᶠ (c : ℝ) in 𝓝[>] 0, ∀ ε > 0, (fun p => (fun x => Real.exp (-κ * q x)) p.1) =O[FW E] fun p => Real.exp (ε * ‖p.1‖ - c * q p.1) * 1 p
    filter_upwards [Ioo_mem_nhdsGT hκ] with c hc ε hε
    --> c : ℝ;  hc : c ∈ Set.Ioo 0 κ;  ε : ℝ;  hε : ε > 0
    --> ⊢ (fun p => Real.exp (-κ * q p.1)) =O[FW E] fun p => Real.exp (ε * ‖p.1‖ - c * q p.1) * 1 p
    refine isBigO_of_le _ fun p => ?_
    --> p : E × ℝ  ⊢ ‖Real.exp (-κ * q p.1)‖ ≤ ‖Real.exp (ε * ‖p.1‖ - c * q p.1) * 1 p‖
    simp only [Real.norm_eq_abs, Real.abs_exp, Real.exp_le_exp, Pi.one_apply, mul_one]
    --> ⊢ -κ * q p.1 ≤ ε * ‖p.1‖ - c * q p.1
    nlinarith [h0 p.1, hc.2, norm_nonneg p.1]
  have d (v : E) := ((((h.1.1.hd v).smul (-κ)).exp).cast fun x => mul_comm _ _).eq
  --> d : ∀ (v : E), ∀ᶠ (x : E) in gen E, D v (fun x => Real.exp (-κ * q x)) x = -κ * D v q x * Real.exp (-κ * q x)
  have b : (K1 q 1).mem fun x => Real.exp (-κ * q x) :=
    ⟨a, fun v => Cls.congr _ (K0_tmul (Cls.smul _ _ (L2c_D h v).1) (K0_mono a (fun _ => le_rfl) (by simpa using one_O))) (d v)⟩
  exact L2c_mk a fun v => Cls.congr _ (K1_tmul (Cls.smul _ _ (L2c_D h v)) b) (d v)

lemma L2c_prod {ι : Type} (s : Finset ι) {f q : ι → E → ℝ} (h : ∀ i, (L2c (q i)).mem (f i)) :
    (L2c (∑ i ∈ s, q i)).mem fun x => ∏ i ∈ s, f i x := by
  induction s using Finset.cons_induction with
  --> ⊢ (L2c (∑ i ∈ ∅, q i)).mem fun x => ∏ i ∈ ∅, f i x
  | empty => simpa using K2_const 1
  --> a : ι;  ha : a ∉ s;  ih : (L2c (∑ i ∈ s, q i)).mem fun x => ∏ i ∈ s, f i x
  --> ⊢ (L2c (∑ i ∈ Finset.cons a s ha, q i)).mem fun x => ∏ i ∈ Finset.cons a s ha, f i x
  | cons a s ha ih => simpa only [Finset.sum_cons, Finset.prod_cons] using L2c_mul (h a) ih

end Ne2
end
/-! Bookkeeping for integrals. -/
noncomputable section
namespace Ne2
open MeasureTheory Filter Topology

variable {α : Type} [MeasurableSpace α] {μ : Measure α} {f g h : α → ℝ} {a b : ℝ}

/-- `f` is integrable, with integral `a`. -/
structure HI (μ : Measure α) (f : α → ℝ) (a : ℝ) : Prop where
  int : Integrable f μ
  eq : ∫ x, f x ∂μ = a

lemma HI.of (h : Integrable f μ) : HI μ f (∫ x, f x ∂μ) := ⟨h, rfl⟩
lemma HI.zero : HI μ (fun _ => 0) 0 := ⟨by simp, by simp⟩
lemma HI.add (h : HI μ f a) (k : HI μ g b) : HI μ (fun x => f x + g x) (a + b) :=
  ⟨h.1.add k.1, by rw [integral_add h.1 k.1, h.2, k.2]⟩
lemma HI.sub (h : HI μ f a) (k : HI μ g b) : HI μ (fun x => f x - g x) (a - b) :=
  ⟨h.1.sub k.1, by rw [integral_sub h.1 k.1, h.2, k.2]⟩
lemma HI.smul (h : HI μ f a) (c : ℝ) : HI μ (fun x => c * f x) (c * a) :=
  ⟨h.1.const_mul c, by rw [integral_const_mul, h.2]⟩
lemma HI.sum {ι : Type} (s : Finset ι) {f : ι → α → ℝ} {a : ι → ℝ} (h : ∀ i ∈ s, HI μ (f i) (a i)) :
    HI μ (fun x => ∑ i ∈ s, f i x) (∑ i ∈ s, a i) := …  -- left out, as it's much like another proof
lemma HI.univ {ι : Type} [Fintype ι] {f : ι → α → ℝ} {a : ι → ℝ} (h : ∀ i, HI μ (f i) (a i)) :
    HI μ (fun x => ∑ i, f i x) (∑ i, a i) := HI.sum _ fun i _ => h i
lemma HI.congr (h : HI μ f a) (e : ∀ᵐ x ∂μ, g x = f x) : HI μ g a :=
  ⟨h.1.congr (EventuallyEq.symm e), (integral_congr_ae e).trans h.2⟩
lemma HI.cast (h : HI μ f a) (e : ∀ x, g x = f x) : HI μ g a := h.congr (.of_forall e)
lemma HI.val (h : HI μ f a) (e : b = a) : HI μ f b := e ▸ h
lemma HI.to (h : HI μ f a) (e : ∀ x, g x = f x) (e' : b = a) : HI μ g b := (h.cast e).val e'
lemma HI.le (h : HI μ f a) (k : HI μ g b) (e : ∀ᵐ x ∂μ, f x ≤ g x) : a ≤ b := by
  rw [← h.2, ← k.2]; exact integral_mono_ae h.1 k.1 e
lemma HI.uniq (h : HI μ f a) (k : HI μ g b) (e : ∀ᵐ x ∂μ, f x = g x) : a = b := by
  rw [← h.2, ← k.2]; exact integral_congr_ae e
lemma HI.same (h : HI μ f a) (k : HI μ g b) (e : ∀ x, f x = g x) : a = b := h.uniq k (.of_forall e)
lemma HI.nonneg (h : HI μ f a) (e : ∀ x, 0 ≤ f x) : 0 ≤ a := HI.zero.le h (.of_forall e)
lemma HI.prod {β : Type} [MeasurableSpace β] {ν : Measure β} [SFinite μ] [SFinite ν] {g : β → ℝ}
    (h : HI μ f a) (k : HI ν g b) : HI (μ.prod ν) (fun p => f p.1 * g p.2) (a * b) :=
  ⟨h.1.mul_prod k.1, by rw [integral_prod_mul, h.2, k.2]⟩

section
variable {X : Type} [MeasureSpace X] {f g h : X → ℝ}
def ip (f g : X → ℝ) : ℝ := ∫ x, f x * g x
structure Sq (f : X → ℝ) : Prop where
  mem : MemLp f 2
lemma Sq.hi (h : Sq f) (k : Sq g) : HI volume (fun x => f x * g x) (ip f g) := ⟨h.1.integrable_mul k.1, rfl⟩
lemma Sq.of (m : AEStronglyMeasurable f) (h : Integrable fun x => f x * f x) : Sq f :=
  ⟨(memLp_two_iff_integrable_sq m).2 (by simpa [sq] using h)⟩
lemma Sq.add (h : Sq f) (k : Sq g) : Sq fun x => f x + g x := ⟨h.1.add k.1⟩
lemma Sq.sub (h : Sq f) (k : Sq g) : Sq fun x => f x - g x := ⟨h.1.sub k.1⟩
lemma Sq.smul (h : Sq f) (c : ℝ) : Sq fun x => c * f x := ⟨h.1.const_mul c⟩
lemma Sq.congr (h : Sq f) (e : ∀ᵐ x, g x = f x) : Sq g := ⟨h.1.ae_eq (EventuallyEq.symm e)⟩
lemma Sq.cast (h : Sq f) (e : ∀ x, g x = f x) : Sq g := h.congr (.of_forall e)
lemma Sq.sum {ι : Type} (s : Finset ι) {f : ι → X → ℝ} (h : ∀ i ∈ s, Sq (f i)) : Sq fun x => ∑ i ∈ s, f i x :=
  ⟨memLp_finsetSum s fun i hi => (h i hi).1⟩
lemma Sq.comb {ι : Type} [Fintype ι] {f : ι → X → ℝ} (h : ∀ i, Sq (f i)) (c : ι → ℝ) : Sq fun x => ∑ i, c i * f i x :=
  Sq.sum _ fun i _ => (h i).smul _
lemma ip_comm (f g : X → ℝ) : ip f g = ip g f := by simp only [ip, mul_comm]
lemma ip_nonneg (f : X → ℝ) : 0 ≤ ip f f := integral_nonneg fun _ => mul_self_nonneg _
lemma ip_congr (e : ∀ᵐ x, g x = h x) : ip f g = ip f h := integral_congr_ae (e.mono fun x e => by simp only [e])
lemma ip_smul (c : ℝ) : ip f (fun x => c * g x) = c * ip f g := by
  simp only [ip, mul_left_comm (f _), integral_const_mul]
lemma ip_add (a : Sq f) (b : Sq g) (c : Sq h) : ip f (fun x => g x + h x) = ip f g + ip f h :=
  (((a.hi b).add (a.hi c)).cast fun _ => by ring).eq
lemma ip_sub (a : Sq f) (b : Sq g) (c : Sq h) : ip f (fun x => g x - h x) = ip f g - ip f h :=
  (((a.hi b).sub (a.hi c)).cast fun _ => by ring).eq
lemma ip_sum {ι : Type} (s : Finset ι) {g : ι → X → ℝ} (a : Sq f) (b : ∀ i ∈ s, Sq (g i)) :
    ip f (fun x => ∑ i ∈ s, g i x) = ∑ i ∈ s, ip f (g i) :=
  ((HI.sum s fun i hi => a.hi (b i hi)).cast fun _ => Finset.mul_sum ..).eq
lemma ip_comb {ι : Type} [Fintype ι] {g : ι → X → ℝ} (a : Sq f) (b : ∀ i, Sq (g i)) (c : ι → ℝ) :
    ip f (fun x => ∑ i, c i * g i x) = ∑ i, c i * ip f (g i) := by
  rw [ip_sum _ a fun i _ => (b i).smul _]; /-> ⊢ (∑ i, ip f fun x => c i * g i x) = ∑ i, c i * ip f (g i) -/ simp only [ip_smul]
lemma ip_cs (a : Sq f) (b : Sq g) : ip f g ^ 2 ≤ ip f f * ip g g := by
  have := discrim_le_zero (a := ip f f) (b := 2 * ip f g) (c := ip g g) fun t => by
    --> t : ℝ  ⊢ 0 ≤ ip f f * (t * t) + 2 * ip f g * t + ip g g
    have := ((((a.hi a).smul (t * t)).add ((a.hi b).smul (2 * t))).add (b.hi b)).nonneg fun x => by
      --> x : X  ⊢ 0 ≤ t * t * (f x * f x) + 2 * t * (f x * g x) + g x * g x
      nlinarith [sq_nonneg (t * f x + g x)]
    --> this : 0 ≤ t * t * ip f f + 2 * t * ip f g + ip g g
    linarith
  --> this : discrim (ip f f) (2 * ip f g) (ip g g) ≤ 0
  unfold discrim at this; /-> this : (2 * ip f g) ^ 2 - 4 * ip f f * ip g g ≤ 0 -/ linarith
end

/-- The unit vectors. -/
def ee (k : Fin 3) : Space := EuclideanSpace.single k 1
lemma ee_apply (k i : Fin 3) : ee k i = if i = k then 1 else 0 := by simp [ee]
@[simp] lemma inner_ee (k : Fin 3) (x : Space) : inner ℝ (ee k) x = x k := by simp [ee, EuclideanSpace.inner_single_left]
lemma norm_sq3 (x : Space) : ‖x‖ ^ 2 = x 0 ^ 2 + x 1 ^ 2 + x 2 ^ 2 := by
  simp [EuclideanSpace.norm_sq_eq, Fin.sum_univ_three]

abbrev pos : Measure ℝ := volume.restrict (Set.Ioi 0)
lemma ae_pos {P : ℝ → Prop} (h : ∀ r, 0 < r → P r) : ∀ᵐ r ∂pos, P r := ae_restrict_of_forall_mem measurableSet_Ioi h

lemma hi_gamma (n : ℕ) {c : ℝ} (hc : 0 < c) : HI pos (fun r => r ^ n * Real.exp (-c * r)) (n.factorial / c ^ (n + 1)) := by
  have : ∫ r, r ^ n * Real.exp (-c * r) ∂pos = n.factorial / c ^ (n + 1) := by
    have := Real.integral_rpow_mul_exp_neg_mul_Ioi (a := n + 1) (by positivity) hc
    --> this : ∫ (t : ℝ) in Set.Ioi 0, t ^ (↑n + 1 - 1) * Real.exp (-(c * t)) = (1 / c) ^ (↑n + 1) * Real.Gamma (↑n + 1)
    rw [Real.Gamma_nat_eq_factorial, add_sub_cancel_right] at this
    --> this : ∫ (t : ℝ) in Set.Ioi 0, t ^ ↑n * Real.exp (-(c * t)) = (1 / c) ^ (↑n + 1) * ↑n.factorial
    norm_cast at this
    --> this : ∫ (t : ℝ) in Set.Ioi 0, t ^ n * Real.exp (-(c * t)) = (1 / c) ^ (n + 1) * ↑n.factorial
    simp only [neg_mul, this]; simp; /-> ⊢ (c ^ (n + 1))⁻¹ * ↑n.factorial = ↑n.factorial / c ^ (n + 1) -/ ring
  exact ⟨.of_integral_ne_zero (by rw [this]; positivity), this⟩

lemma hi_radial {f : ℝ → ℝ} (h : HI pos (fun r => r ^ 2 * f r) a) : HI volume (fun x : Space => f ‖x‖) (4 * Real.pi * a) := by
  refine ⟨(integrable_fun_norm_addHaar _).2 (by simpa [IntegrableOn] using h.1), ?_⟩
  --> ⊢ ∫ (x : Space), f ‖x‖ = 4 * Real.pi * a
  rw [integral_fun_norm_addHaar, ← h.2]
  --> ⊢ Module.finrank ℝ Space • volume.real (Metric.ball 0 1) • ∫ (y : ℝ) in Set.Ioi 0, y ^ (Module.finrank ℝ Space - 1) • f y = 4 * Real.pi * ∫ (x : ℝ), x ^ 2 * f x ∂pos
  simp [Measure.real, ENNReal.toReal_ofReal (show 0 ≤ Real.pi * 4 / 3 by positivity)]; /-> ⊢ 3 * (Real.pi * 4 / 3 * ∫ (y : ℝ) in Set.Ioi 0, y ^ 2 * f y) = 4 * Real.pi * ∫ (y : ℝ), y ^ 2 * f y ∂pos -/ ring

end Ne2
end
/-! Integrability, cutoffs and integration by parts. -/
noncomputable section
namespace Ne2
open MeasureTheory Filter Topology Asymptotics

lemma int_exp {E : Type} [NormedAddCommGroup E] [NormedSpace ℝ E] [FiniteDimensional ℝ E] [MeasurableSpace E] [BorelSpace E]
    (μ : Measure E) [μ.IsAddHaarMeasure] {c : ℝ} (hc : 0 < c) : Integrable (fun x : E => Real.exp (-c * ‖x‖)) μ := by
  cases subsingleton_or_nontrivial E
  --> h✝ : Subsingleton E
  · exact Continuous.integrable_of_hasCompactSupport (by fun_prop) (HasCompactSupport.of_compactSpace _)
  --> h✝ : Nontrivial E
  · exact (integrable_fun_norm_addHaar μ (f := fun r => Real.exp (-c * r))).2 (hi_gamma _ hc).1

variable {E : Type} [NormedAddCommGroup E] [NormedSpace ℝ E] [FiniteDimensional ℝ E] {f g q : E → ℝ} {w : E × ℝ → ℝ}

structure Cut (θ : ℕ → E → ℝ) : Prop where
  sm : ∀ n, ContDiff ℝ (⊤ : ℕ∞) (θ n)
  le : ∀ n x, |θ n x| ≤ 1
  der : ∀ v, ∃ C, ∀ᶠ p in FW E, ∀ n, |D v (θ n) p.1| ≤ C * p.2
  one : ∀ᶠ x in gen E, ∀ᶠ n in atTop, ∀ᶠ y in 𝓝 x, θ n y = 1

lemma D_mul {x : E} (v : E) (h : DifferentiableAt ℝ f x) (k : DifferentiableAt ℝ g x) :
    D v (fun x => f x * g x) x = D v f x * g x + f x * D v g x := by
  rw [D_fderiv h, D_fderiv k, D_fderiv (h.fun_mul k), fderiv_fun_mul h k]; simp; /-> ⊢ f x * (fderiv ℝ g x) v + g x * (fderiv ℝ f x) v = (fderiv ℝ f x) v * g x + f x * (fderiv ℝ g x) v -/ ring

lemma Cut.mul {θ η : ℕ → E → ℝ} (h : Cut θ) (k : Cut η) : Cut fun n x => θ n x * η n x := by
  refine ⟨fun n => (h.sm n).mul (k.sm n), fun n x => ?_, fun v => ?_, ?_⟩
  --> n : ℕ;  x : E  ⊢ |θ n x * η n x| ≤ 1
  · rw [abs_mul]; /-> ⊢ |θ n x| * |η n x| ≤ 1 -/ exact mul_le_one₀ (h.le _ _) (abs_nonneg _) (k.le _ _)
  --> v : E  ⊢ ∃ C, ∀ᶠ (p : E × ℝ) in FW E, ∀ (n : ℕ), |D v (fun x => θ n x * η n x) p.1| ≤ C * p.2
  · obtain ⟨C, hC⟩ := h.der v
    --> C : ℝ;  hC : ∀ᶠ (p : E × ℝ) in FW E, ∀ (n : ℕ), |D v (θ n) p.1| ≤ C * p.2
    obtain ⟨C', hC'⟩ := k.der v
    --> C' : ℝ;  hC' : ∀ᶠ (p : E × ℝ) in FW E, ∀ (n : ℕ), |D v (η n) p.1| ≤ C' * p.2
    refine ⟨C + C', ?_⟩
    --> ⊢ ∀ᶠ (p : E × ℝ) in FW E, ∀ (n : ℕ), |D v (fun x => θ n x * η n x) p.1| ≤ (C + C') * p.2
    filter_upwards [hC, hC'] with p a b n
    --> p : E × ℝ;  a : ∀ (n : ℕ), |D v (θ n) p.1| ≤ C * p.2;  b : ∀ (n : ℕ), |D v (η n) p.1| ≤ C' * p.2
    --> n : ℕ
    rw [D_mul v ((h.sm n).differentiable (by simp) _) ((k.sm n).differentiable (by simp) _), add_mul]
    --> ⊢ |D v (θ n) p.1 * η n p.1 + θ n p.1 * D v (η n) p.1| ≤ C * p.2 + C' * p.2
    refine (abs_add_le _ _).trans (add_le_add ?_ ?_) <;> rw [abs_mul]
    --> ⊢ |D v (θ n) p.1| * |η n p.1| ≤ C * p.2
    · exact (mul_le_of_le_one_right (abs_nonneg _) (k.le _ _)).trans (a n)
    --> ⊢ |θ n p.1| * |D v (η n) p.1| ≤ C' * p.2
    · exact (mul_le_of_le_one_left (abs_nonneg _) (h.le _ _)).trans (b n)
  --> ⊢ ∀ᶠ (x : E) in gen E, ∀ᶠ (n : ℕ) in atTop, ∀ᶠ (y : E) in 𝓝 x, θ n y * η n y = 1
  · filter_upwards [h.one, k.one] with x a b
    --> x : E;  a : ∀ᶠ (n : ℕ) in atTop, ∀ᶠ (y : E) in 𝓝 x, θ n y = 1
    --> b : ∀ᶠ (n : ℕ) in atTop, ∀ᶠ (y : E) in 𝓝 x, η n y = 1
    filter_upwards [a, b] with n a b
    --> n : ℕ;  a : ∀ᶠ (y : E) in 𝓝 x, θ n y = 1;  b : ∀ᶠ (y : E) in 𝓝 x, η n y = 1
    filter_upwards [a, b] with y a b using by simp [a, b]

lemma Cut.prod {ι : Type} (s : Finset ι) {θ : ι → ℕ → E → ℝ} (h : ∀ i, Cut (θ i)) : Cut fun n x => ∏ i ∈ s, θ i n x := by
  induction s using Finset.cons_induction with
  --> ⊢ Cut fun n x => ∏ i ∈ ∅, θ i n x
  | empty => exact ⟨fun _ => contDiff_const (c := (1 : ℝ)), by simp, fun v => ⟨0, by simp [D]⟩, by simp⟩
  --> a : ι;  ha : a ∉ s;  ih : Cut fun n x => ∏ i ∈ s, θ i n x
  --> ⊢ Cut fun n x => ∏ i ∈ Finset.cons a s ha, θ i n x
  | cons a s ha ih => simpa only [Finset.prod_cons] using (h a).mul ih

lemma Cut.comp {E' : Type} [NormedAddCommGroup E'] [NormedSpace ℝ E'] {θ : ℕ → E → ℝ} (h : Cut θ)
    (P : E' →L[ℝ] E) (hP : Function.Surjective P) : Cut fun n x => θ n (P x) := by
  refine ⟨fun n => (h.sm n).comp P.contDiff, fun n x => h.le _ _, fun v => ?_, ?_⟩
  --> v : E'  ⊢ ∃ C, ∀ᶠ (p : E' × ℝ) in FW E', ∀ (n : ℕ), |D v (fun x => θ n (P x)) p.1| ≤ C * p.2
  · obtain ⟨C, hC⟩ := h.der (P v)
    --> C : ℝ;  hC : ∀ᶠ (p : E × ℝ) in FW E, ∀ (n : ℕ), |D (P v) (θ n) p.1| ≤ C * p.2
    exact ⟨C, by simpa only [D_comp] using (FW_comp P hP).eventually hC⟩
  --> ⊢ ∀ᶠ (x : E') in gen E', ∀ᶠ (n : ℕ) in atTop, ∀ᶠ (y : E') in 𝓝 x, θ n (P y) = 1
  · exact (gen_comp P hP h.one).mono fun x h => h.mono fun n h => P.continuous.continuousAt.eventually h

def bump : ContDiffBump (0 : E) := ⟨1, 2, by norm_num, by norm_num⟩
lemma bump_one {x : E} (h : ‖x‖ < 1) : (bump (E := E)) x = 1 := bump.one_of_mem_closedBall (by simpa [bump] using h.le)
lemma bump_zero {x : E} (h : 2 < ‖x‖) : (bump (E := E)) x = 0 := bump.zero_of_le_dist (by simpa [bump] using h.le)
lemma bump_D (v : E) (c : ℝ) (x : E) : D v (fun x => (bump (E := E)) (c • x)) x = c * fderiv ℝ (bump (E := E)) (c • x) v := by
  have := congrFun (D_comp (v := v) (c • ContinuousLinearMap.id ℝ E) (bump (E := E))) x
  --> this : D v (fun x => ↑bump ((c • ContinuousLinearMap.id ℝ E) x)) x = D ((c • ContinuousLinearMap.id ℝ E) v) (↑bump) ((c • ContinuousLinearMap.id ℝ E) x)
  rw [D_fderiv ((bump.contDiff (n := 1)).differentiable (by simp) _)] at this
  --> this : … = (fderiv ℝ (↑bump) …) ((c • ContinuousLinearMap.id ℝ E) v)
  simpa using this
lemma bump_bound (v : E) (h : Continuous f) : ∃ C, ∀ x, |f x * fderiv ℝ (bump (E := E)) x v| ≤ C :=
  (h.mul (((bump.contDiff (n := 1)).continuous_fderiv (by simp)).clm_apply continuous_const)).bounded_above_of_compact_support
    (bump.hasCompactSupport.fderiv_apply ℝ v).mul_left

lemma cut_far : Cut fun n (x : E) => (bump (E := E)) (((n : ℝ) + 1)⁻¹ • x) := by
  refine ⟨fun n => bump.contDiff.comp (contDiff_const_smul _), fun n x => by rw [abs_of_nonneg bump.nonneg]; exact bump.le_one, fun v => ?_, .of_forall fun x => ?_⟩
  --> v : E
  --> ⊢ ∃ C, ∀ᶠ (p : E × ℝ) in FW E, ∀ (n : ℕ), |D v (fun x => ↑bump ((↑n + 1)⁻¹ • x)) p.1| ≤ C * p.2
  · obtain ⟨C, hC⟩ := bump_bound v (continuous_const (y := (1 : ℝ)))
    --> C : ℝ;  hC : ∀ (x : E), |1 * (fderiv ℝ (↑bump) x) v| ≤ C
    refine ⟨C, FW_one.mono fun p hp n => ?_⟩
    --> p : E × ℝ;  hp : 1 ≤ p.2;  n : ℕ
    rw [bump_D, mul_comm, abs_mul]
    --> ⊢ |(fderiv ℝ (↑bump) ((↑n + 1)⁻¹ • p.1)) v| * |(↑n + 1)⁻¹| ≤ C * p.2
    refine mul_le_mul (by simpa using hC _) (le_trans ?_ hp) (abs_nonneg _) ((abs_nonneg _).trans (hC 0))
    --> ⊢ |(↑n + 1)⁻¹| ≤ 1
    rw [abs_of_nonneg (by positivity)]; /-> ⊢ (↑n + 1)⁻¹ ≤ 1 -/ exact inv_le_one_of_one_le₀ (by simp)
  --> x : E  ⊢ ∀ᶠ (n : ℕ) in atTop, ∀ᶠ (y : E) in 𝓝 x, ↑bump ((↑n + 1)⁻¹ • y) = 1
  · filter_upwards [tendsto_natCast_atTop_atTop.eventually_ge_atTop ‖x‖] with n hn
    --> n : ℕ;  hn : ‖x‖ ≤ ↑n
    filter_upwards [(continuous_norm.tendsto x).eventually_lt_const (show ‖x‖ < n + 1 by linarith)] with y hy
    --> y : E;  hy : ‖y‖ < ↑n + 1
    apply bump_one
    --> ⊢ ‖(↑n + 1)⁻¹ • y‖ < 1
    rwa [norm_smul, Real.norm_of_nonneg (by positivity), inv_mul_lt_one₀ (by positivity)]

lemma cut_near : Cut fun n (x : Space) => 1 - (bump (E := Space)) ((n : ℝ) • x) := by
  refine ⟨fun n => contDiff_const.sub (bump.contDiff.comp (contDiff_const_smul _)), fun n x => ?_, fun v => ?_, ?_⟩
  --> n : ℕ;  x : Space  ⊢ |1 - ↑bump (↑n • x)| ≤ 1
  · rw [abs_of_nonneg (sub_nonneg.2 bump.le_one)]; /-> ⊢ 1 - ↑bump (↑n • x) ≤ 1 -/ exact sub_le_self _ bump.nonneg
  --> v : Space
  --> ⊢ ∃ C, ∀ᶠ (p : Space × ℝ) in FW Space, ∀ (n : ℕ), |D v (fun x => 1 - ↑bump (↑n • x)) p.1| ≤ C * p.2
  · obtain ⟨C, hC⟩ := bump_bound v continuous_norm
    --> C : ℝ;  hC : ∀ (x : Space), |‖x‖ * (fderiv ℝ (↑bump) x) v| ≤ C
    refine ⟨C, (FW_L (.id ℝ Space) Function.surjective_id).mono fun p hp n => ?_⟩
    --> p : Space × ℝ
    --> hp : (ContinuousLinearMap.id ℝ Space) p.1 ≠ 0 ∧ ‖(ContinuousLinearMap.id ℝ Space) p.1‖⁻¹ ≤ p.2;  n : ℕ
    have h0 : ‖p.1‖ ≠ 0 := by simpa using hp.1
    have := bump_D v n p.1
    --> this : D v (fun x => ↑bump (↑n • x)) p.1 = ↑n * (fderiv ℝ (↑bump) (↑n • p.1)) v
    refine le_trans (le_of_eq ?_) (mul_le_mul (hC ((n : ℝ) • p.1)) hp.2 (by positivity) ((abs_nonneg _).trans (hC 0)))
    --> ⊢ … = |‖↑n • p.1‖ * (fderiv ℝ (↑bump) (↑n • p.1)) v| * ‖(ContinuousLinearMap.id ℝ Space) p.1‖⁻¹
    unfold D at this ⊢
    --> this : deriv (fun t => (fun x => ↑bump (↑n • x)) (p.1 + t • v)) 0 = ↑n * (fderiv ℝ (↑bump) (↑n • p.1)) v
    --> ⊢ |deriv (fun t => (fun x => 1 - ↑bump (↑n • x)) (p.1 + t • v)) 0| = …
    rw [deriv_const_sub, this]; simp [norm_smul]; /-> ⊢ ↑n * |(fderiv ℝ (↑bump) (↑n • p.1)) v| = ↑n * ‖p.1‖ * |(fderiv ℝ (↑bump) (↑n • p.1)) v| * ‖p.1‖⁻¹ -/ field_simp
  --> ⊢ ∀ᶠ (x : Space) in gen Space, ∀ᶠ (n : ℕ) in atTop, ∀ᶠ (y : Space) in 𝓝 x, 1 - ↑bump (↑n • y) = 1
  · filter_upwards [gen_L (.id ℝ Space) Function.surjective_id] with x (hx : x ≠ 0)
    --> x : Space;  hx : x ≠ 0
    filter_upwards [(tendsto_natCast_atTop_atTop.atTop_mul_const (norm_pos_iff.2 hx)).eventually_gt_atTop 2] with n hn
    --> n : ℕ;  hn : 2 < ↑n * ‖x‖
    filter_upwards [((continuous_norm.tendsto x).const_mul (n : ℝ)).eventually_const_lt hn] with y hy
    --> y : Space;  hy : 2 < ↑n * ‖y‖
    rw [bump_zero (by simpa [norm_smul] using hy), sub_zero]

lemma exists_cut (h : Sm f) : ∃ θ : ℕ → E → ℝ, Cut θ ∧ ∀ n, ContDiff ℝ (⊤ : ℕ∞) (fun x => θ n x * f x) ∧ HasCompactSupport fun x => θ n x * f x := by
  obtain ⟨S, hS⟩ := FW_elim (FW_gen h)
  --> S : Finset (Sur E);  hS : ∀ (x : E), (∀ L ∈ S, ↑L x ≠ 0) → ContDiffAt ℝ (↑⊤) f (x, WS S x).1
  have c := cut_far.mul (Cut.prod S fun L : Sur E => cut_near.comp L.1 L.2)
  --> c : Cut fun n x => ↑bump ((↑n + 1)⁻¹ • x) * ∏ i ∈ S, (1 - ↑bump (↑n • ↑i x))
  refine ⟨_, c, fun n => ⟨contDiff_iff_contDiffAt.2 fun x => ?_, (bump.hasCompactSupport.comp_smul (by positivity)).mul_right.mul_right⟩⟩
  --> n : ℕ;  x : E
  --> ⊢ ContDiffAt ℝ (↑⊤) (fun x => (↑bump ((↑n + 1)⁻¹ • x) * ∏ i ∈ S, (1 - ↑bump (↑n • ↑i x))) * f x) x
  by_cases hx : ∀ L ∈ S, L.1 x ≠ 0
  --> hx : ∀ L ∈ S, ↑L x ≠ 0
  · exact (c.sm n).contDiffAt.mul (hS x hx)
  --> hx : ¬∀ L ∈ S, ↑L x ≠ 0
  · push Not at hx
    --> hx : ∃ L ∈ S, ↑L x = 0
    obtain ⟨L, hL, h0⟩ := hx
    --> L : Sur E;  hL : L ∈ S;  h0 : ↑L x = 0
    refine (contDiffAt_const (c := 0)).congr_of_eventuallyEq ?_
    --> ⊢ (fun x => (↑bump ((↑n + 1)⁻¹ • x) * ∏ i ∈ S, (1 - ↑bump (↑n • ↑i x))) * f x) =ᶠ[𝓝 x] fun x => 0
    have : Continuous fun y => ‖(n : ℝ) • L.1 y‖ := by fun_prop
    filter_upwards [(this.tendsto x).eventually_lt_const (u := 1) (by simp [h0])] with y hy
    --> y : E;  hy : ‖↑n • ↑L y‖ < 1  ⊢ (↑bump ((↑n + 1)⁻¹ • y) * ∏ i ∈ S, (1 - ↑bump (↑n • ↑i y))) * f y = 0
    rw [Finset.prod_eq_zero hL (by rw [bump_one hy, sub_self])]; /-> ⊢ ↑bump ((↑n + 1)⁻¹ • y) * 0 * f y = 0 -/ simp

variable [MeasureSpace E] [BorelSpace E] [(volume : Measure E).IsAddHaarMeasure]

lemma gen_ae {P : E → Prop} (h : ∀ᶠ x in gen E, P x) : ∀ᵐ x, P x := by
  obtain ⟨S, h⟩ := FW_elim (FW_gen h)
  --> S : Finset (Sur E);  h : ∀ (x : E), (∀ L ∈ S, ↑L x ≠ 0) → P (x, WS S x).1
  refine (S.eventually_all.2 fun L _ => ?_).mono h
  --> L : Sur E;  x✝ : L ∈ S  ⊢ ∀ᵐ (x : E), ↑L x ≠ 0
  refine measure_eq_zero_iff_ae_notMem.1 (Measure.addHaar_submodule volume (LinearMap.ker L.1.toLinearMap) fun h => ?_)
  --> h : (↑↑L).ker = ⊤  ⊢ False
  obtain ⟨y, hy⟩ := exists_ne (0 : Space)
  --> y : Space;  hy : y ≠ 0
  obtain ⟨x, rfl⟩ := L.2 y
  --> x : E;  hy : ↑L x ≠ 0
  exact hy (Submodule.eq_top_iff'.1 h x)

lemma Sm.meas (h : Sm f) : AEStronglyMeasurable f := by
  have : ∀ᵐ x, x ∈ {x | ContinuousAt f x} := (gen_ae h).mono fun _ h => h.continuousAt
  rw [← Measure.restrict_eq_self_of_ae_mem this]
  --> ⊢ AEStronglyMeasurable f (volume.restrict {x | ContinuousAt f x})
  exact ContinuousOn.aestronglyMeasurable (fun _ h => ContinuousAt.continuousWithinAt h) (measurableSet_of_continuousAt f)

lemma int_sing (L : Sur E) {c : ℝ} (hc : 0 < c) : Integrable fun x : E => ‖L.1 x‖⁻¹ ^ 2 * Real.exp (-c * ‖x‖) := by
  obtain ⟨R, hR⟩ := L.1.exists_rightInverse_of_surjective (LinearMap.range_eq_top.2 L.2)
  --> R : Space →L[ℝ] E;  hR : ↑L ∘SL R = ContinuousLinearMap.id ℝ Space
  let e := ContinuousLinearEquiv.equivOfRightInverse L.1 R fun x => congrArg (· x) hR
  obtain ⟨C, hC, hb⟩ := e.toContinuousLinearMap.bound
  --> C : ℝ;  hC : 0 < C;  hb : ∀ (x : E), ‖↑e x‖ ≤ C * ‖x‖
  have hd : 0 < c / (2 * C) := by positivity
  have h1 := (hi_radial (f := fun r => r⁻¹ ^ 2 * Real.exp (-(c / (2 * C)) * r)) ((hi_gamma 0 hd).congr (ae_pos fun r hr => by field_simp))).1
  --> h1 : Integrable (fun x => ‖x‖⁻¹ ^ 2 * Real.exp (-(c / (2 * C)) * ‖x‖)) volume
  have h2 := h1.mul_prod (int_exp (Measure.addHaar : Measure L.1.ker) hd)
  --> h2 : Integrable (fun z => ‖z.1‖⁻¹ ^ 2 * Real.exp (-(c / (2 * C)) * ‖z.1‖) * Real.exp (-(c / (2 * C)) * ‖z.2‖)) (volume.prod Measure.addHaar)
  have h3 := h2.smul_measure_nnreal (c := Measure.addHaarScalarFactor (volume.map e) (volume.prod Measure.addHaar))
  --> h3 : Integrable (fun z => ‖z.1‖⁻¹ ^ 2 * Real.exp (-(c / (2 * C)) * ‖z.1‖) * Real.exp (-(c / (2 * C)) * ‖z.2‖)) ((Measure.map (⇑e) volume).addHaarScalarFactor (volume.prod Measure.addHaar) • volume.prod Measure.addHaar)
  rw [← Measure.isAddLeftInvariant_eq_smul] at h3
  --> h3 : Integrable … (Measure.map (⇑e) volume)
  refine (h3.comp_measurable e.continuous.measurable).mono' (Measurable.aestronglyMeasurable (by fun_prop)) (.of_forall fun x => ?_)
  --> x : E
  --> ⊢ ‖‖↑L x‖⁻¹ ^ 2 * Real.exp (-c * ‖x‖)‖ ≤ ((fun z => ‖z.1‖⁻¹ ^ 2 * Real.exp (-(c / (2 * C)) * ‖z.1‖) * Real.exp (-(c / (2 * C)) * ‖z.2‖)) ∘ ⇑e) x
  rw [Real.norm_of_nonneg (by positivity)]
  --> ⊢ ‖↑L x‖⁻¹ ^ 2 * Real.exp (-c * ‖x‖) ≤ …
  simp only [Function.comp, mul_assoc, ← Real.exp_add]
  --> ⊢ ‖↑L x‖⁻¹ ^ 2 * Real.exp (-c * ‖x‖) ≤ ‖(e x).1‖⁻¹ ^ 2 * Real.exp (-(c / (2 * C)) * ‖(e x).1‖ + -(c / (2 * C)) * ‖(e x).2‖)
  refine mul_le_mul_of_nonneg_left (Real.exp_le_exp.2 ?_) (by positivity)
  --> ⊢ -c * ‖x‖ ≤ -(c / (2 * C)) * ‖(e x).1‖ + -(c / (2 * C)) * ‖(e x).2‖
  have a := mul_le_mul_of_nonneg_left ((norm_fst_le (e x)).trans (hb x)) hd.le
  --> a : c / (2 * C) * ‖(e x).1‖ ≤ c / (2 * C) * (C * ‖x‖)
  have b := mul_le_mul_of_nonneg_left ((norm_snd_le (e x)).trans (hb x)) hd.le
  --> b : c / (2 * C) * ‖(e x).2‖ ≤ c / (2 * C) * (C * ‖x‖)
  have : c / (2 * C) * (C * ‖x‖) = c * ‖x‖ / 2 := by field_simp
  linarith

lemma int_WS (S : Finset (Sur E)) {c : ℝ} (hc : 0 < c) : Integrable fun x : E => WS S x ^ 2 * Real.exp (-c * ‖x‖) := by
  refine (((int_exp volume hc).const_mul 2).add ((integrable_finsetSum S fun L _ => int_sing L hc).const_mul (2 * S.card))).mono'
    (Measurable.aestronglyMeasurable (by unfold WS; fun_prop)) (.of_forall fun x => ?_)
  --> x : E
  --> ⊢ ‖WS S x ^ 2 * Real.exp (-c * ‖x‖)‖ ≤ ((fun x => 2 * Real.exp (-c * ‖x‖)) + fun x => 2 * ↑S.card * ∑ i ∈ S, ‖↑i x‖⁻¹ ^ 2 * Real.exp (-c * ‖x‖)) x
  rw [Real.norm_of_nonneg (by positivity)]
  --> ⊢ WS S x ^ 2 * Real.exp (-c * ‖x‖) ≤ …
  simp only [Pi.add_apply, ← Finset.sum_mul, ← mul_assoc, ← add_mul]
  --> ⊢ WS S x ^ 2 * Real.exp (-c * ‖x‖) ≤ (2 + 2 * ↑S.card * ∑ i ∈ S, ‖↑i x‖⁻¹ ^ 2) * Real.exp (-c * ‖x‖)
  gcongr
  --> ⊢ WS S x ^ 2 ≤ 2 + 2 * ↑S.card * ∑ i ∈ S, ‖↑i x‖⁻¹ ^ 2
  have := sq_sum_le_card_mul_sum_sq (s := S) (f := fun L => ‖L.1 x‖⁻¹)
  --> this : (∑ i ∈ S, ‖↑i x‖⁻¹) ^ 2 ≤ ↑S.card * ∑ i ∈ S, ‖↑i x‖⁻¹ ^ 2
  unfold WS; /-> ⊢ (1 + ∑ L ∈ S, ‖↑L x‖⁻¹) ^ 2 ≤ 2 + 2 * ↑S.card * ∑ i ∈ S, ‖↑i x‖⁻¹ ^ 2 -/ nlinarith [sq_nonneg (1 - ∑ L ∈ S, ‖L.1 x‖⁻¹)]

/-- Decaying functions: bounded, as singular as Coulomb, with one derivative, and with two. -/
abbrev N0 : Cls E := K0 norm 1
abbrev NW : Cls E := K0 norm Prod.snd
abbrev N1 : Cls E := K1 norm 1
abbrev N2 : Cls E := L2c norm

lemma NW_sq (h : NW.mem f) : Sq f := by
  obtain ⟨c, h1, (hc : 0 < c)⟩ := (h.2.and self_mem_nhdsWithin).exists
  --> c : ℝ;  h1 : ∀ ε > 0, (fun p => f p.1) =O[FW E] fun p => Real.exp (ε * ‖p.1‖ - c * ‖p.1‖) * p.2
  --> hc : 0 < c
  obtain ⟨C, hC⟩ := (h1 (c / 2) (by positivity)).bound
  --> C : ℝ;  hC : ∀ᶠ (x : E × ℝ) in FW E, ‖f x.1‖ ≤ C * ‖Real.exp (c / 2 * ‖x.1‖ - c * ‖x.1‖) * x.2‖
  obtain ⟨S, hS⟩ := FW_elim hC
  --> S : Finset (Sur E)
  --> hS : ∀ (x : E), (∀ L ∈ S, ↑L x ≠ 0) → ‖f (x, WS S x).1‖ ≤ C * ‖Real.exp (c / 2 * ‖(x, WS S x).1‖ - c * ‖(x, WS S x).1‖) * (x, WS S x).2‖
  refine Sq.of h.1.meas (((int_WS S hc).const_mul (C ^ 2)).mono' (h.1.meas.mul h.1.meas) ((gen_ae (gen_S S)).mono fun x hx => ?_))
  --> x : E;  hx : ∀ L ∈ S, ↑L x ≠ 0  ⊢ ‖f x * f x‖ ≤ C ^ 2 * (WS S x ^ 2 * Real.exp (-c * ‖x‖))
  rw [norm_mul, ← sq]
  --> ⊢ ‖f x‖ ^ 2 ≤ C ^ 2 * (WS S x ^ 2 * Real.exp (-c * ‖x‖))
  refine (pow_le_pow_left₀ (norm_nonneg _) (hS x hx) 2).trans (le_of_eq ?_)
  --> ⊢ (C * ‖Real.exp (c / 2 * ‖(x, WS S x).1‖ - c * ‖(x, WS S x).1‖) * (x, WS S x).2‖) ^ 2 = …
  simp only [mul_pow, Real.norm_eq_abs, sq_abs, ← Real.exp_nat_mul]; /-> ⊢ C ^ 2 * (Real.exp (↑2 * (c / 2 * ‖x‖ - c * ‖x‖)) * WS S x ^ 2) = C ^ 2 * (WS S x ^ 2 * Real.exp (-c * ‖x‖)) -/ ring_nf

lemma N0_W (h : N0.mem f) : NW.mem f := K0_mono h (fun _ => le_rfl) one_O
lemma N1_DW (h : N1.mem f) (v : E) : NW.mem (D v f) := by simpa using h.2 v
lemma N1_sq (h : N1.mem f) : Sq f := NW_sq (N0_W h.1)
lemma N1_sqD (h : N1.mem f) (v : E) : Sq (D v f) := NW_sq (N1_DW h v)
lemma N2_sq (h : N2.mem f) : Sq f := NW_sq (N0_W h.1)
lemma N0_sqW (h : N0.mem f) (k : (K0 0 Prod.snd).mem g) : Sq fun x => g x * f x := NW_sq (by simpa using K0_mul k h)
lemma N1_mul (h : N1.mem f) (k : N1.mem g) : N1.mem fun x => f x * g x :=
  K1_tmul (K1_mono h (fun _ => norm_nonneg _) (isBigO_refl _ _)) k

/-- Dominated, eventually constant convergence. -/
def Conv (F : ℕ → E → ℝ) (f : E → ℝ) : Prop :=
  (∀ n, AEStronglyMeasurable (F n)) ∧ (∃ B, Sq B ∧ ∀ᵐ x, ∀ n, |F n x| ≤ B x) ∧ ∀ᵐ x, ∀ᶠ n in atTop, F n x = f x

lemma Sq.abs (h : Sq f) : Sq fun x => |f x| := ⟨h.1.abs⟩
lemma Conv.const (h : Sq f) : Conv (fun _ => f) f := ⟨fun _ => h.1.1, ⟨_, h.abs, by simp⟩, by simp⟩
lemma Conv.ip {F G : ℕ → E → ℝ} (h : Conv F f) (k : Conv G g) : Tendsto (fun n => ip (F n) (G n)) atTop (𝓝 (ip f g)) := by
  obtain ⟨m, ⟨B, hB, b⟩, e⟩ := h
  --> m : ∀ (n : ℕ), AEStronglyMeasurable (F n) volume;  e : ∀ᵐ (x : E), ∀ᶠ (n : ℕ) in atTop, F n x = f x
  --> B : E → ℝ;  hB : Sq B;  b : ∀ᵐ (x : E), ∀ (n : ℕ), |F n x| ≤ B x
  obtain ⟨m', ⟨B', hB', b'⟩, e'⟩ := k
  --> m' : ∀ (n : ℕ), AEStronglyMeasurable (G n) volume;  e' : ∀ᵐ (x : E), ∀ᶠ (n : ℕ) in atTop, G n x = g x
  --> B' : E → ℝ;  hB' : Sq B';  b' : ∀ᵐ (x : E), ∀ (n : ℕ), |G n x| ≤ B' x
  refine tendsto_integral_of_dominated_convergence _ (fun n => (m n).mul (m' n)) (hB.hi hB').1 (fun n => ?_) ?_
  --> n : ℕ  ⊢ ∀ᵐ (a : E), ‖F n a * G n a‖ ≤ B a * B' a
  · filter_upwards [b, b'] with x b b'
    --> x : E;  b : ∀ (n : ℕ), |F n x| ≤ B x;  b' : ∀ (n : ℕ), |G n x| ≤ B' x  ⊢ ‖F n x * G n x‖ ≤ B x * B' x
    rw [norm_mul]; /-> ⊢ ‖F n x‖ * ‖G n x‖ ≤ B x * B' x -/ exact mul_le_mul (b n) (b' n) (abs_nonneg _) ((abs_nonneg _).trans (b n))
  --> ⊢ ∀ᵐ (a : E), Tendsto (fun n => F n a * G n a) atTop (𝓝 (f a * g a))
  · filter_upwards [e, e'] with x e e'
    --> x : E;  e : ∀ᶠ (n : ℕ) in atTop, F n x = f x;  e' : ∀ᶠ (n : ℕ) in atTop, G n x = g x
    --> ⊢ Tendsto (fun n => F n x * G n x) atTop (𝓝 (f x * g x))
    exact tendsto_const_nhds.congr' (by filter_upwards [e, e'] with n e e'; /-> n : ℕ;  e : F n x = f x;  e' : G n x = g x  ⊢ f x * g x = F n x * G n x -/ rw [e, e'])

lemma Cut.conv {θ : ℕ → E → ℝ} (c : Cut θ) (h : Sq f) : Conv (fun n x => θ n x * f x) f :=
  ⟨fun n => (c.sm n).continuous.aestronglyMeasurable.mul h.1.1,
    ⟨_, h.abs, .of_forall fun x n => by rw [abs_mul]; /-> ⊢ |θ n x| * |f x| ≤ |f x| -/ exact mul_le_of_le_one_left (abs_nonneg _) (c.le _ _)⟩,
    (gen_ae c.one).mono fun x h => h.mono fun n h => by simp [h.self_of_nhds]⟩

lemma Cut.convD {θ : ℕ → E → ℝ} (c : Cut θ) (h : N1.mem f) (v : E) : Conv (fun n => D v fun x => θ n x * f x) (D v f) := by
  have e : ∀ᵐ x, ∀ n, D v (fun x => θ n x * f x) x = D v (θ n) x * f x + θ n x * D v f x :=
    (gen_ae h.1.1).mono fun x hx n => D_mul v ((c.sm n).differentiable (by simp) _) (hx.differentiableAt (by simp))
  refine ⟨fun n => ?_, ?_, (gen_ae c.one).mono fun x h => h.mono fun n h => D_nhds (h.mono fun y h => by simp [h])⟩
  --> n : ℕ  ⊢ AEStronglyMeasurable ((fun n => D v fun x => θ n x * f x) n) volume
  · refine AEStronglyMeasurable.congr (((Continuous.aestronglyMeasurable ?_).mul h.1.1.meas).add
      ((c.sm n).continuous.aestronglyMeasurable.mul (h.2 v).1.meas)) (e.mono fun x h => (h n).symm)
    --> ⊢ Continuous[PseudoMetricSpace.toUniformSpace.toTopologicalSpace, _] (D v (θ n))
    exact (((c.sm n).continuous_fderiv (by simp)).clm_apply continuous_const).congr fun x => (D_fderiv ((c.sm n).differentiable (by simp) _)).symm
  --> ⊢ ∃ B, Sq B ∧ ∀ᵐ (x : E), ∀ (n : ℕ), |(fun n => D v fun x => θ n x * f x) n x| ≤ B x
  · obtain ⟨C, hC⟩ := c.der v
    --> C : ℝ;  hC : ∀ᶠ (p : E × ℝ) in FW E, ∀ (n : ℕ), |D v (θ n) p.1| ≤ C * p.2
    obtain ⟨S, hS⟩ := FW_elim hC
    --> S : Finset (Sur E)
    --> hS : ∀ (x : E), (∀ L ∈ S, ↑L x ≠ 0) → ∀ (n : ℕ), |D v (θ n) (x, WS S x).1| ≤ C * (x, WS S x).2
    have W : (K0 0 Prod.snd).mem (WS S) :=
      Cls.add _ (K0_mono (K2_const (σ := 1) 1).1 (fun _ => le_rfl) one_O) (Cls.sum _ _ fun L _ => K0_inv L.1 L.2)
    refine ⟨_, (N0_sqW h.1 (Cls.smul _ C W)).abs.add (N1_sqD h v).abs, ?_⟩
    --> ⊢ ∀ᵐ (x : E), ∀ (n : ℕ), |(fun n => D v fun x => θ n x * f x) n x| ≤ |C * WS S x * f x| + |D v f x|
    filter_upwards [e, gen_ae (gen_S S)] with x e hx n
    --> x : E;  e : ∀ (n : ℕ), D v (fun x => θ n x * f x) x = D v (θ n) x * f x + θ n x * D v f x
    --> hx : ∀ L ∈ S, ↑L x ≠ 0;  n : ℕ  ⊢ |D v (fun x => θ n x * f x) x| ≤ |C * WS S x * f x| + |D v f x|
    rw [e]
    --> ⊢ |D v (θ n) x * f x + θ n x * D v f x| ≤ |C * WS S x * f x| + |D v f x|
    refine (abs_add_le _ _).trans (add_le_add ?_ ?_) <;> rw [abs_mul]
    --> ⊢ |D v (θ n) x| * |f x| ≤ |C * WS S x * f x|
    · rw [abs_mul]; /-> ⊢ |D v (θ n) x| * |f x| ≤ |C * WS S x| * |f x| -/ exact mul_le_mul_of_nonneg_right ((hS x hx n).trans (le_abs_self _)) (abs_nonneg _)
    --> ⊢ |θ n x| * |D v f x| ≤ |D v f x|
    · exact mul_le_of_le_one_left (abs_nonneg _) (c.le _ _)

/-- Integration by parts. -/
theorem ibp (h : N1.mem f) (k : N1.mem g) (v : E) : ip f (D v g) = -ip (D v f) g := by
  obtain ⟨θ, c, hc⟩ := exists_cut h.1.1
  --> θ : ℕ → E → ℝ;  c : Cut θ
  --> hc : ∀ (n : ℕ), (ContDiff ℝ ↑⊤ fun x => θ n x * f x) ∧ HasCompactSupport fun x => θ n x * f x
  obtain ⟨η, d, hd⟩ := exists_cut k.1.1
  --> η : ℕ → E → ℝ;  d : Cut η
  --> hd : ∀ (n : ℕ), (ContDiff ℝ ↑⊤ fun x => η n x * g x) ∧ HasCompactSupport fun x => η n x * g x
  refine tendsto_nhds_unique ((c.conv (N1_sq h)).ip (d.convD k v)) (((c.convD h v).ip (d.conv (N1_sq k))).neg.congr fun n => ?_)
  --> n : ℕ
  --> ⊢ (-ip (D v fun x => θ n x * f x) fun x => η n x * g x) = ip (fun x => θ n x * f x) (D v fun x => η n x * g x)
  have key (F G : E → ℝ) (a : ContDiff ℝ (⊤ : ℕ∞) F) (s : HasCompactSupport F) (b : ContDiff ℝ (⊤ : ℕ∞) G) : ip F (D v G) = -ip (D v F) G := by
    simp only [ip, D_fderiv (a.differentiable (by simp) _), D_fderiv (b.differentiable (by simp) _)]
    --> ⊢ ∫ (x : E), F x * (fderiv ℝ G x) v = -∫ (x : E), (fderiv ℝ F x) v * G x
    exact integral_mul_fderiv_eq_neg_fderiv_mul_of_integrable
      ((((a.continuous_fderiv (by simp)).clm_apply continuous_const).mul b.continuous).integrable_of_hasCompactSupport (s.fderiv_apply ℝ v).mul_right)
      ((a.continuous.mul ((b.continuous_fderiv (by simp)).clm_apply continuous_const)).integrable_of_hasCompactSupport s.mul_right)
      ((a.continuous.mul b.continuous).integrable_of_hasCompactSupport s.mul_right)
      (fun x _ => a.differentiable (by simp) x) fun x _ => b.differentiable (by simp) x
  exact (key _ _ (hc n).1 (hc n).2 (hd n).1).symm

lemma ibp2 (h : N2.mem f) (k : N2.mem g) (v : E) : ip f (D v (D v g)) = ip (D v (D v f)) g := by
  rw [ibp (L2c_K1 h) (L2c_D k v), ibp (L2c_D h v) (L2c_K1 k), neg_neg]

end Ne2
end
/-! The five orbitals, and integrals of explicit one-electron functions. -/
noncomputable section
namespace Ne2
open MeasureTheory Filter Topology
open Numerics (ty ex en rc nc dp core gm df along)

abbrev Orb := Fin 5
def lap (f : Space → ℝ) (x : Space) : ℝ := ∑ k, D (ee k) (D (ee k) f) x
def h1 (f : Space → ℝ) (x : Space) : ℝ := -(1 / 2) * lap f x - ‖x‖⁻¹ * f x
def mon (i j k : ℕ) (x : Space) : ℝ := x 0 ^ i * x 1 ^ j * x 2 ^ k

lemma gen_ne : ∀ᶠ x in gen Space, ‖x‖ ≠ 0 := gen_norm (.id ℝ Space) Function.surjective_id
lemma T_norm : (L2c 0).mem fun x : Space => ‖x‖ := L2c_norm (.id ℝ Space) Function.surjective_id
lemma T_inv : (K0 0 Prod.snd).mem fun x : Space => ‖x‖⁻¹ := K0_inv (.id ℝ Space) Function.surjective_id
lemma T_coord (k : Fin 3) : (L2c 0).mem fun x : Space => x k := L2c_lin (EuclideanSpace.proj k)
lemma T_mon (i j k : ℕ) : (L2c 0).mem (mon i j k) :=
  L2c_tmul (L2c_tmul (K2_pow one_O (T_coord 0) i) (K2_pow one_O (T_coord 1) j)) (K2_pow one_O (T_coord 2) k)
lemma N2_exp {c : ℝ} (hc : 0 < c) : N2.mem fun x : Space => Real.exp (-c * ‖x‖) := L2c_exp T_norm (fun _ => norm_nonneg _) hc

def slater (i j k n : ℕ) (c : ℝ) (x : Space) : ℝ := mon i j k x * (‖x‖ ^ n * Real.exp (-c * ‖x‖))
lemma N2_slater (i j k n : ℕ) {c : ℝ} (hc : 0 < c) : N2.mem (slater i j k n c) :=
  L2c_tmul (T_mon i j k) (L2c_tmul (K2_pow one_O T_norm n) (N2_exp hc))

section
variable {E : Type} [NormedAddCommGroup E] [NormedSpace ℝ E] {f g : E → ℝ} {v : E}
lemma HD.pow (h : HD v f g) (n : ℕ) : HD v (fun x => f x ^ n) fun x => n * f x ^ (n - 1) * g x :=
  h.comp (.of_forall fun _ => hasDerivAt_pow n _)
lemma DD_add (h : Sm f) (k : Sm g) (v : E) : ∀ᶠ x in gen E, D v (D v fun x => f x + g x) x = D v (D v f) x + D v (D v g) x := by
  filter_upwards [h, k] with x a b
  --> x : E;  a : ContDiffAt ℝ (↑⊤) f x;  b : ContDiffAt ℝ (↑⊤) g x
  have l {f : E → ℝ} (a : ContDiffAt ℝ (⊤ : ℕ∞) f x) : ContDiffAt ℝ (2 : ℕ) (fun t : ℝ => f (x + t • v)) 0 :=
    (ContDiffAt.comp (g := f) (n := (⊤ : ℕ∞)) 0 (by simpa using a) (by fun_prop)).of_le (WithTop.coe_le_coe.2 le_top)
  simpa only [DD_eq, iteratedDeriv_succ, iteratedDeriv_zero, Pi.add_def] using iteratedDeriv_add (l a) (l b)
lemma DD_smul (c : ℝ) (x : E) : D v (D v fun x => c * f x) x = c * D v (D v f) x := DD_line fun _ => rfl
lemma Sm.add (h : Sm f) (k : Sm g) : Sm fun x => f x + g x := (h.and k).mono fun _ h => h.1.add h.2
lemma Sm.mul (h : Sm f) (k : Sm g) : Sm fun x => f x * g x := (h.and k).mono fun _ h => h.1.mul h.2
lemma Sm.smul (h : Sm f) (c : ℝ) : Sm fun x => c * f x := Sm.mul (.of_forall fun _ => contDiffAt_const) h
lemma Sm.sum {ι : Type} (s : Finset ι) {f : ι → E → ℝ} (h : ∀ i ∈ s, Sm (f i)) : Sm fun x => ∑ i ∈ s, f i x :=
  (s.eventually_all.2 h).mono fun _ h => ContDiffAt.sum h

/-- An operator that is linear at generic points. -/
structure Lin (H : (E → ℝ) → E → ℝ) : Prop where
  add : ∀ {f g}, Sm f → Sm g → ∀ᶠ x in gen E, H (fun x => f x + g x) x = H f x + H g x
  smul : ∀ (c : ℝ) f x, H (fun x => c * f x) x = c * H f x
lemma Lin.sum {H : (E → ℝ) → E → ℝ} (l : Lin H) {ι : Type} (s : Finset ι) {f g : ι → E → ℝ} (h : ∀ i ∈ s, Sm (f i))
    (e : ∀ i ∈ s, ∀ᶠ x in gen E, H (f i) x = g i x) : ∀ᶠ x in gen E, H (fun x => ∑ i ∈ s, f i x) x = ∑ i ∈ s, g i x := by
  induction s using Finset.cons_induction with
  --> h : ∀ i ∈ ∅, Sm (f i);  e : ∀ i ∈ ∅, ∀ᶠ (x : E) in gen E, H (f i) x = g i x
  --> ⊢ ∀ᶠ (x : E) in gen E, H (fun x => ∑ i ∈ ∅, f i x) x = ∑ i ∈ ∅, g i x
  | empty => exact .of_forall fun x => by simpa using l.smul 0 0 x
  | cons a s ha ih =>
    --> a : ι;  ha : a ∉ s
    --> ih : (∀ i ∈ s, Sm (f i)) → (∀ i ∈ s, ∀ᶠ (x : E) in gen E, H (f i) x = g i x) → ∀ᶠ (x : E) in gen E, H (fun x => ∑ i ∈ s, f i x) x = ∑ i ∈ s, g i x
    --> h : ∀ i ∈ Finset.cons a s ha, Sm (f i)
    --> e : ∀ i ∈ Finset.cons a s ha, ∀ᶠ (x : E) in gen E, H (f i) x = g i x
    --> ⊢ ∀ᶠ (x : E) in gen E, H (fun x => ∑ i ∈ Finset.cons a s ha, f i x) x = ∑ i ∈ Finset.cons a s ha, g i x
    simp only [Finset.sum_cons]
    --> ⊢ ∀ᶠ (x : E) in gen E, H (fun x => f a x + ∑ i ∈ s, f i x) x = g a x + ∑ i ∈ s, g i x
    rw [Finset.forall_mem_cons] at h e
    --> h : Sm (f a) ∧ ∀ x ∈ s, Sm (f x)
    --> e : (∀ᶠ (x : E) in gen E, H (f a) x = g a x) ∧ ∀ x ∈ s, ∀ᶠ (x_1 : E) in gen E, H (f x) x_1 = g x x_1
    filter_upwards [l.add h.1 (Sm.sum s h.2), ih h.2 e.2, e.1] with x a b c
    --> ha : a✝ ∉ s;  h : Sm (f a✝) ∧ ∀ x ∈ s, Sm (f x)
    --> e : (∀ᶠ (x : E) in gen E, H (f a✝) x = g a✝ x) ∧ ∀ x ∈ s, ∀ᶠ (x_1 : E) in gen E, H (f x) x_1 = g x x_1
    --> x : E;  a : H (fun x => f a✝ x + ∑ i ∈ s, f i x) x = H (f a✝) x + H (fun x => ∑ i ∈ s, f i x) x
    --> b : H (fun x => ∑ i ∈ s, f i x) x = ∑ i ∈ s, g i x;  c : H (f a✝) x = g a✝ x
    --> ⊢ H (fun x => f a✝ x + ∑ i ∈ s, f i x) x = g a✝ x + ∑ i ∈ s, g i x
    rw [a, b, c]
lemma Lin.comb {H : (E → ℝ) → E → ℝ} (l : Lin H) {ι : Type} (s : Finset ι) (c : ι → ℝ) {f g : ι → E → ℝ} (h : ∀ i ∈ s, Sm (f i))
    (e : ∀ i ∈ s, ∀ᶠ x in gen E, H (f i) x = g i x) : ∀ᶠ x in gen E, H (fun x => ∑ i ∈ s, c i * f i x) x = ∑ i ∈ s, c i * g i x :=
  l.sum s (fun i hi => (h i hi).smul _) fun i hi => (e i hi).mono fun x h => by rw [l.smul, h]
lemma lin_schr {ι : Type} [Fintype ι] (v : ι → E) (V : E → ℝ) : Lin fun f x => -(1 / 2) * ∑ k, D (v k) (D (v k) f) x - V x * f x :=
  ⟨fun h k => (eventually_all.2 fun i => DD_add h k (v i)).mono fun x h => by simp only [h, Finset.sum_add_distrib]; /-> ⊢ -(1 / 2) * (∑ x_1, D (v x_1) (D (v x_1) f✝) x + ∑ x_1, D (v x_1) (D (v x_1) g✝) x) - V x * (f✝ x + g✝ x) = -(1 / 2) * ∑ x_1, D (v x_1) (D (v x_1) f✝) x - V x * f✝ x + (-(1 / 2) * ∑ x_1, D (v x_1) (D (v x_1) g✝) x - V x * g✝ x) -/ ring,
    fun c f x => by simp only [DD_smul, ← Finset.mul_sum]; /-> ⊢ -(1 / 2) * (c * ∑ i, D (v i) (D (v i) f) x) - V x * (c * f x) = c * (-(1 / 2) * ∑ i, D (v i) (D (v i) f) x - V x * f x) -/ ring⟩
end

lemma h1_lin : Lin h1 := lin_schr ee _

lemma h1_slater (i j k n : ℕ) (c : ℝ) : ∀ᶠ x in gen Space, h1 (slater i j k n c) x =
    (mon i j k x * (-c ^ 2 / 2 + (c * (n + i + j + k + 1) - 1) / ‖x‖ - n * (n + 1 + 2 * (i + j + k)) / 2 / ‖x‖ ^ 2)
      - (i * (i - 1 : ℕ) * mon (i - 2) j k x + j * (j - 1 : ℕ) * mon i (j - 2) k x + k * (k - 1 : ℕ) * mon i j (k - 2) x) / 2)
      * (‖x‖ ^ n * Real.exp (-c * ‖x‖)) := by
  have pw (n : ℕ) (t : ℝ) : n * t ^ (n - 1) * t = n * t ^ n := by cases n <;> simp [pow_succ, mul_assoc]
  have r (m : Fin 3) : HD (ee m) (fun x : Space => ‖x‖) fun x => x m * ‖x‖⁻¹ := by simpa using HD.norm (ee m) (.id ℝ Space) Function.surjective_id
  have co (m l : Fin 3) : HD (ee m) (fun x : Space => x l) fun _ => ee m l := HD.lin (ee m) (EuclideanSpace.proj l)
  --> co : ∀ (m l : Fin 3), HD (ee m) (fun x => x.ofLp l) fun x => (ee m).ofLp l
  have g (m : Fin 3) : HD (ee m) (fun x : Space => ‖x‖ ^ n * Real.exp (-c * ‖x‖)) fun x => (n * ‖x‖⁻¹ - c) * (x m * ‖x‖⁻¹) * (‖x‖ ^ n * Real.exp (-c * ‖x‖)) :=
    (((r m).pow n).mul ((r m).smul (-c)).exp).congr (gen_ne.mono fun x hx => by
      --> m : Fin 3;  x : Space;  hx : ‖x‖ ≠ 0
      --> ⊢ ↑n * ‖x‖ ^ (n - 1) * (x.ofLp m * ‖x‖⁻¹) * Real.exp (-c * ‖x‖) + ‖x‖ ^ n * (Real.exp (-c * ‖x‖) * (-c * (x.ofLp m * ‖x‖⁻¹))) = (↑n * ‖x‖⁻¹ - c) * (x.ofLp m * ‖x‖⁻¹) * (‖x‖ ^ n * Real.exp (-c * ‖x‖))
      rw [eq_div_of_mul_eq hx (pw n ‖x‖)]; /-> ⊢ ↑n * ‖x‖ ^ n / ‖x‖ * (x.ofLp m * ‖x‖⁻¹) * Real.exp (-c * ‖x‖) + … = … -/ ring)
  have p2 (m l : Fin 3) (i : ℕ) := (((co m l).pow (i - 1)).smul i).mul (HD.const (ee m) (ee m l))
  --> p2 : ∀ (m l : Fin 3) (i : ℕ), HD (ee m) (fun x => ↑i * x.ofLp l ^ (i - 1) * (ee m).ofLp l) fun x => ↑i * (↑(i - 1) * x.ofLp l ^ (i - 1 - 1) * (ee m).ofLp l) * (ee m).ofLp l + ↑i * x.ofLp l ^ (i - 1) * 0
  have p1 (m l : Fin 3) (i : ℕ) := (co m l).pow i
  --> p1 : ∀ (m l : Fin 3) (i : ℕ), HD (ee m) (fun x => x.ofLp l ^ i) fun x => ↑i * x.ofLp l ^ (i - 1) * (ee m).ofLp l
  have P1 (m : Fin 3) := ((p1 m 0 i).mul (p1 m 1 j)).mul (p1 m 2 k)
  --> P1 : ∀ (m : Fin 3), HD (ee m) (fun x => x.ofLp 0 ^ i * x.ofLp 1 ^ j * x.ofLp 2 ^ k) fun x => (↑i * x.ofLp 0 ^ (i - 1) * (ee m).ofLp 0 * x.ofLp 1 ^ j + x.ofLp 0 ^ i * (↑j * x.ofLp 1 ^ (j - 1) * (ee m).ofLp 1)) * x.ofLp 2 ^ k + x.ofLp 0 ^ i * x.ofLp 1 ^ j * (↑k * x.ofLp 2 ^ (k - 1) * (ee m).ofLp 2)
  have P2 (m : Fin 3) := ((((p2 m 0 i).mul (p1 m 1 j)).add ((p1 m 0 i).mul (p2 m 1 j))).mul (p1 m 2 k)).add (((p1 m 0 i).mul (p1 m 1 j)).mul (p2 m 2 k))
  have g2 (m : Fin 3) := (((((r m).inv gen_ne).smul n).sub (HD.const _ c)).mul ((co m m).mul ((r m).inv gen_ne))).mul (g m)
  have all (m : Fin 3) := ((P1 m).mul (g m)).eq2 (((P2 m).mul (g m)).add ((P1 m).mul (g2 m)))
  filter_upwards [all 0, all 1, all 2, gen_ne] with x a0 a1 a2 hx
  --> x : Space;  hx : ‖x‖ ≠ 0
  unfold h1 lap slater mon
  rw [Fin.sum_univ_three, a0, a1, a2]
  generalize ‖x‖ ^ n * Real.exp (-c * ‖x‖) = G
  --> G : ℝ  ⊢ (long)
  have s : (x 0 ^ 2 + x 1 ^ 2 + x 2 ^ 2) * ‖x‖⁻¹ ^ 2 = 1 := by rw [← norm_sq3]; /-> ⊢ ‖x‖ ^ 2 * ‖x‖⁻¹ ^ 2 = 1 -/ field_simp
  simp only [ee_apply, Fin.reduceEq, if_true, if_false, Nat.sub_sub]
  linear_combination (-G * (n * ‖x‖⁻¹ - c) * ‖x‖⁻¹) * (x 1 ^ j * x 2 ^ k * pw i (x 0) + x 0 ^ i * x 2 ^ k * pw j (x 1) + x 0 ^ i * x 1 ^ j * pw k (x 2))
    - (G * x 0 ^ i * x 1 ^ j * x 2 ^ k / 2 * ((n * ‖x‖⁻¹ - c) ^ 2 - 2 * n * ‖x‖⁻¹ ^ 2 + c * ‖x‖⁻¹)) * s

lemma polar {P : Space → ℝ} {L : ℕ} (h : ∀ (r : ℝ) x, P (r • x) = r ^ L * P x) :
    ∃ c : ℝ, ∀ f : ℝ → ℝ, ∫ x, P x * f ‖x‖ = c * ∫ r, r ^ (L + 2) * f r ∂pos := by
  have key (P : Space → ℝ) (f : ℝ → ℝ) : ∫ x, P (‖x‖⁻¹ • x) * f ‖x‖ =
      (∫ u, P u.1 ∂(volume : Measure Space).toSphere) * ∫ r, f r.1 ∂(Measure.volumeIoiPow (Module.finrank ℝ Space - 1)) := by
    rw [← integral_prod_mul, ← (Measure.measurePreserving_homeomorphUnitSphereProd volume).integral_comp (Homeomorph.measurableEmbedding _)]
    --> ⊢ … = ∫ (x : ↑{0}ᶜ), P ↑((homeomorphUnitSphereProd Space) x).1 * f ↑((homeomorphUnitSphereProd Space) x).2 ∂Measure.comap Subtype.val volume
    conv_lhs => rw [← restrict_compl_singleton (μ := volume) (0 : Space), ← integral_subtype_comap (measurableSet_singleton _).compl]
    --> ⊢ ∫ (x : ↑{0}ᶜ), P (‖↑x‖⁻¹ • ↑x) * f ‖↑x‖ ∂Measure.comap Subtype.val volume = …
    simp
  have one := key fun _ => 1
  --> one : ∀ (f : ℝ → ℝ), ∫ (x : Space), 1 * f ‖x‖ = (∫ (u : ↑(Metric.sphere 0 1)), 1 ∂volume.toSphere) * ∫ (r : ↑(Set.Ioi 0)), f ↑r ∂Measure.volumeIoiPow (Module.finrank ℝ Space - 1)
  have ne : ∫ u, (1 : ℝ) ∂(volume : Measure Space).toSphere ≠ 0 := by
    intro h
    --> h : ∫ (u : ↑(Metric.sphere 0 1)), 1 ∂volume.toSphere = 0  ⊢ False
    have := (hi_radial (hi_gamma 2 one_pos)).2.symm.trans (by simpa only [h, zero_mul, one_mul] using one fun r => Real.exp (-1 * r) : _ = (0 : ℝ))
    --> this : 4 * Real.pi * (↑(Nat.factorial 2) / 1 ^ (2 + 1)) = 0
    simp [Real.pi_ne_zero] at this
  refine ⟨(∫ u, P u.1 ∂(volume : Measure Space).toSphere) / (∫ u, (1 : ℝ) ∂(volume : Measure Space).toSphere) * (3 * volume.real (Metric.ball (0 : Space) 1)), fun f => ?_⟩
  --> f : ℝ → ℝ
  --> ⊢ ∫ (x : Space), P x * f ‖x‖ = ((∫ (u : ↑(Metric.sphere 0 1)), P ↑u ∂volume.toSphere) / ∫ (u : ↑(Metric.sphere 0 1)), 1 ∂volume.toSphere) * (3 * volume.real (Metric.ball 0 1)) * ∫ (r : ℝ), r ^ (L + 2) * f r ∂pos
  have a := one fun r => r ^ L * f r
  --> a : ∫ (x : Space), 1 * (‖x‖ ^ L * f ‖x‖) = (∫ (u : ↑(Metric.sphere 0 1)), 1 ∂volume.toSphere) * ∫ (r : ↑(Set.Ioi 0)), ↑r ^ L * f ↑r ∂Measure.volumeIoiPow (Module.finrank ℝ Space - 1)
  simp only [one_mul] at a
  --> a : ∫ (x : Space), ‖x‖ ^ L * f ‖x‖ = …
  rw [integral_fun_norm_addHaar volume fun r => r ^ L * f r] at a
  --> a : Module.finrank ℝ Space • volume.real (Metric.ball 0 1) • ∫ (y : ℝ) in Set.Ioi 0, y ^ (Module.finrank ℝ Space - 1) • (y ^ L * f y) = …
  have b : ∫ x, P x * f ‖x‖ = ∫ x, P (‖x‖⁻¹ • x) * (‖x‖ ^ L * f ‖x‖) :=
    integral_congr_ae ((gen_ae gen_ne).mono fun x hx => by simp only [h, inv_pow]; /-> x : Space;  hx : ‖x‖ ≠ 0  ⊢ P x * f ‖x‖ = (‖x‖ ^ L)⁻¹ * P x * (‖x‖ ^ L * f ‖x‖) -/ field_simp)
  rw [b, key P fun r => r ^ L * f r, ← (div_eq_iff ne).2 (a.trans (mul_comm _ _))]
  --> ⊢ … * ((Module.finrank ℝ Space • volume.real (Metric.ball 0 1) • ∫ (y : ℝ) in Set.Ioi 0, y ^ (Module.finrank ℝ Space - 1) • (y ^ L * f y)) / …) = ((∫ (u : ↑(Metric.sphere 0 1)), P ↑u ∂volume.toSphere) / ∫ (u : ↑(Metric.sphere 0 1)), 1 ∂volume.toSphere) * (3 * volume.real (Metric.ball 0 1)) * ∫ (r : ℝ), r ^ (L + 2) * f r ∂pos
  simp only [finrank_euclideanSpace_fin, smul_eq_mul, nsmul_eq_mul, ← mul_assoc, ← pow_add, add_comm L]; push_cast; /-> ⊢ … * ((3 * volume.real (Metric.ball 0 1) * ∫ (y : ℝ) in Set.Ioi 0, y ^ (2 + L) * f y) / …) = … * 3 * volume.real (Metric.ball 0 1) * ∫ (r : ℝ), r ^ (2 + L) * f r ∂pos -/ ring

def hm (n : ℕ) : ℝ := ∫ t, t ^ n * Real.exp (-(1 / 2) * t ^ 2) ∂pos
lemma hm_rec (n : ℕ) : hm (n + 2) = (n + 1) * hm n := by
  have e (n : ℕ) := integral_rpow_mul_exp_neg_mul_rpow (p := 2) (q := n) (b := 1 / 2) two_pos (by linarith [n.cast_nonneg (α := ℝ)]) (by norm_num)
  --> e : ∀ (n : ℕ), ∫ (x : ℝ) in Set.Ioi 0, x ^ ↑n * Real.exp (-(1 / 2) * x ^ 2) = (1 / 2) ^ (-(↑n + 1) / 2) * (1 / 2) * Real.Gamma ((↑n + 1) / 2)
  simp only [Real.rpow_natCast, Real.rpow_two] at e
  --> e : ∀ (n : ℕ), ∫ (x : ℝ) in Set.Ioi 0, x ^ n * Real.exp (-(1 / 2) * x ^ 2) = …
  rw [hm, hm, e, e, show (((n + 2 : ℕ) : ℝ) + 1) / 2 = (n + 1) / 2 + 1 by push_cast; ring, Real.Gamma_add_one (by positivity),
    show -(((n + 2 : ℕ) : ℝ) + 1) / 2 = -(n + 1) / 2 - 1 by push_cast; ring, Real.rpow_sub_one (by norm_num)]
  --> ⊢ (1 / 2) ^ (-(↑n + 1) / 2) / (1 / 2) * (1 / 2) * ((↑n + 1) / 2 * Real.Gamma ((↑n + 1) / 2)) = (↑n + 1) * ((1 / 2) ^ (-(↑n + 1) / 2) * (1 / 2) * Real.Gamma ((↑n + 1) / 2))
  ring
lemma gm_rec (n : ℕ) : gm (n + 2) = (n + 1) * gm n := by rw [gm]; simp; left; ring
@[simp] lemma gm0 : gm 0 = 1 := by rw [gm]; simp
@[simp] lemma gm1 : gm 1 = 0 := by rw [gm]; simp
lemma df_rec (n : ℕ) : df (n + 2) = (n + 3) * df n := by rw [df]; simp; left; ring
@[simp] lemma df0 : df 0 = 1 := by rw [df]; simp

def sph (i j k : ℕ) : ℝ := 4 * Real.pi * (gm i * gm j * gm k) / df (i + j + k)

lemma int_mon (i j k : ℕ) (f : ℝ → ℝ) : ∫ x, mon i j k x * f ‖x‖ = sph i j k * ∫ r, r ^ (i + j + k + 2) * f r ∂pos := by
  obtain ⟨c, hc⟩ := polar (P := mon i j k) (L := i + j + k) fun r x => by simp [mon]; /-> r : ℝ;  x : Space  ⊢ (r * x.ofLp 0) ^ i * (r * x.ofLp 1) ^ j * (r * x.ofLp 2) ^ k = r ^ (i + j + k) * (x.ofLp 0 ^ i * x.ofLp 1 ^ j * x.ofLp 2 ^ k) -/ ring
  --> c : ℝ
  --> hc : ∀ (f : ℝ → ℝ), ∫ (x : Space), mon i j k x * f ‖x‖ = c * ∫ (r : ℝ), r ^ (i + j + k + 2) * f r ∂pos
  rw [hc]; congr 1
  --> ⊢ c = sph i j k
  have h0 : hm 0 = √(2 * Real.pi) / 2 := by simp only [hm, pow_zero, one_mul]; rw [integral_gaussian_Ioi]; congr 2; /-> ⊢ Real.pi / (1 / 2) = 2 * Real.pi -/ ring
  have hp (n : ℕ) : 0 < hm n := by
    have e := integral_rpow_mul_exp_neg_mul_rpow (p := 2) (q := n) (b := 1 / 2) two_pos (by linarith [n.cast_nonneg (α := ℝ)]) (by norm_num)
    --> e : ∫ (x : ℝ) in Set.Ioi 0, x ^ ↑n * Real.exp (-(1 / 2) * x ^ 2) = (1 / 2) ^ (-(↑n + 1) / 2) * (1 / 2) * Real.Gamma ((↑n + 1) / 2)
    simp only [Real.rpow_natCast, Real.rpow_two] at e
    --> e : ∫ (x : ℝ) in Set.Ioi 0, x ^ n * Real.exp (-(1 / 2) * x ^ 2) = …
    rw [hm, e]; /-> ⊢ 0 < (1 / 2) ^ (-(↑n + 1) / 2) * (1 / 2) * Real.Gamma ((↑n + 1) / 2) -/ positivity
  have full (n : ℕ) : ∫ t : ℝ, t ^ n * Real.exp (-(1 / 2) * t ^ 2) = 2 * hm 0 * gm n := by
    have I : Integrable fun t : ℝ => t ^ n * Real.exp (-(1 / 2) * t ^ 2) := by
      simpa only [Real.rpow_natCast] using integrable_rpow_mul_exp_neg_mul_sq (b := 1 / 2) (by norm_num) (s := n) (by linarith [n.cast_nonneg (α := ℝ)])
    have e := integral_comp_neg_Ioi 0 fun t : ℝ => t ^ n * Real.exp (-(1 / 2) * t ^ 2)
    --> e : ∫ (x : ℝ) in Set.Ioi 0, (-x) ^ n * Real.exp (-(1 / 2) * (-x) ^ 2) = ∫ (x : ℝ) in Set.Iic (-0), x ^ n * Real.exp (-(1 / 2) * x ^ 2)
    rw [neg_zero] at e
    --> e : … = ∫ (x : ℝ) in Set.Iic 0, x ^ n * Real.exp (-(1 / 2) * x ^ 2)
    rw [← intervalIntegral.integral_Iic_add_Ioi (b := 0) I.integrableOn I.integrableOn, ← e]
    --> ⊢ (∫ (x : ℝ) in Set.Ioi 0, (-x) ^ n * Real.exp (-(1 / 2) * (-x) ^ 2)) + ∫ (x : ℝ) in Set.Ioi 0, x ^ n * Real.exp (-(1 / 2) * x ^ 2) ∂volume = 2 * hm 0 * gm n
    have ng (t : ℝ) : (-t) ^ n * Real.exp (-(1 / 2) * (-t) ^ 2) = (-1) ^ n * (t ^ n * Real.exp (-(1 / 2) * t ^ 2)) := by ring_nf
    simp only [ng, integral_const_mul]
    --> ⊢ ((-1) ^ n * ∫ (a : ℝ) in Set.Ioi 0, a ^ n * Real.exp (-(1 / 2) * a ^ 2)) + ∫ (a : ℝ) in Set.Ioi 0, a ^ n * Real.exp (-(1 / 2) * a ^ 2) ∂volume = 2 * hm 0 * gm n
    change (-1) ^ n * hm n + hm n = _
    --> ⊢ (-1) ^ n * hm n + hm n = 2 * hm 0 * gm n
    clear I e ng
    induction n using Nat.twoStepInduction with
    --> ⊢ (-1) ^ 0 * hm 0 + hm 0 = 2 * hm 0 * gm 0
    | zero => simp; /-> ⊢ hm 0 + hm 0 = 2 * hm 0 -/ ring
    --> ⊢ (-1) ^ 1 * hm 1 + hm 1 = 2 * hm 0 * gm 1
    | one => simp
    --> ih : (-1) ^ n * hm n + hm n = 2 * hm 0 * gm n
    --> a✝ : (-1) ^ (n + 1) * hm (n + 1) + hm (n + 1) = 2 * hm 0 * gm (n + 1)
    --> ⊢ (-1) ^ (n + 2) * hm (n + 2) + hm (n + 2) = 2 * hm 0 * gm (n + 2)
    | more n ih _ => rw [hm_rec, gm_rec]; /-> ⊢ (-1) ^ (n + 2) * ((↑n + 1) * hm n) + (↑n + 1) * hm n = 2 * hm 0 * ((↑n + 1) * gm n) -/ linear_combination (n + 1) * ih
  have e : c * hm (i + j + k + 2) = 4 * Real.pi * hm 0 * (gm i * gm j * gm k) := by
    rw [hm, ← hc fun t => Real.exp (-(1 / 2) * t ^ 2), ← (PiLp.volume_preserving_toLp (Fin 3)).integral_comp (MeasurableEquiv.toLp 2 _).measurableEmbedding]
    --> ⊢ ∫ (x : Fin 3 → ℝ), mon i j k (WithLp.toLp 2 x) * Real.exp (-(1 / 2) * ‖WithLp.toLp 2 x‖ ^ 2) ∂volume = …
    have := integral_fintype_prod_volume_eq_prod fun (m : Fin 3) (t : ℝ) => t ^ (![i, j, k] m) * Real.exp (-(1 / 2) * t ^ 2)
    --> this : ∫ (x : Fin 3 → ℝ), ∏ i_1, x i_1 ^ ![i, j, k] i_1 * Real.exp (-(1 / 2) * x i_1 ^ 2) = ∏ i_1, ∫ (x : ℝ), x ^ ![i, j, k] i_1 * Real.exp (-(1 / 2) * x ^ 2)
    simp only [Fin.prod_univ_three, full] at this
    --> this : ∫ (x : Fin 3 → ℝ), x 0 ^ ![i, j, k] 0 * Real.exp (-(1 / 2) * x 0 ^ 2) * (x 1 ^ ![i, j, k] 1 * Real.exp (-(1 / 2) * x 1 ^ 2)) * (x 2 ^ ![i, j, k] 2 * Real.exp (-(1 / 2) * x 2 ^ 2)) = 2 * hm 0 * gm (![i, j, k] 0) * (2 * hm 0 * gm (![i, j, k] 1)) * (2 * hm 0 * gm (![i, j, k] 2))
    refine Eq.trans (integral_congr_ae (.of_forall fun x => ?_)) (this.trans ?_)
    --> x : Fin 3 → ℝ
    --> ⊢ (fun x => …) x = x 0 ^ ![i, j, k] 0 * Real.exp (-(1 / 2) * x 0 ^ 2) * (x 1 ^ ![i, j, k] 1 * Real.exp (-(1 / 2) * x 1 ^ 2)) * (x 2 ^ ![i, j, k] 2 * Real.exp (-(1 / 2) * x 2 ^ 2))
    · simp [mon, norm_sq3, mul_add, Real.exp_add]; /-> ⊢ x 0 ^ i * x 1 ^ j * x 2 ^ k * (Real.exp (-(2⁻¹ * x 0 ^ 2)) * Real.exp (-(2⁻¹ * x 1 ^ 2)) * Real.exp (-(2⁻¹ * x 2 ^ 2))) = x 0 ^ i * Real.exp (-(2⁻¹ * x 0 ^ 2)) * (x 1 ^ j * Real.exp (-(2⁻¹ * x 1 ^ 2))) * (x 2 ^ k * Real.exp (-(2⁻¹ * x 2 ^ 2))) -/ ring
    --> ⊢ 2 * hm 0 * gm (![i, j, k] 0) * (2 * hm 0 * gm (![i, j, k] 1)) * (2 * hm 0 * gm (![i, j, k] 2)) = …
    · have : hm 0 ^ 2 = Real.pi / 2 := by rw [h0, div_pow, Real.sq_sqrt (by positivity)]; /-> ⊢ 2 * Real.pi / 2 ^ 2 = Real.pi / 2 -/ ring
      simp; /-> ⊢ 2 * hm 0 * gm i * (2 * hm 0 * gm j) * (2 * hm 0 * gm k) = 4 * Real.pi * hm 0 * (gm i * gm j * gm k) -/ linear_combination 8 * hm 0 * gm i * gm j * gm k * this
  have od (n : ℕ) (h : n % 2 = 1) : gm n = 0 := by
    induction n using Nat.twoStepInduction with
    --> h : 0 % 2 = 1  ⊢ gm 0 = 0
    | zero => simp at h
    --> h : 1 % 2 = 1  ⊢ gm 1 = 0
    | one => simp
    --> ih : n % 2 = 1 → gm n = 0;  a✝ : (n + 1) % 2 = 1 → gm (n + 1) = 0;  h : (n + 2) % 2 = 1
    --> ⊢ gm (n + 2) = 0
    | more n ih _ => rw [gm_rec, ih (by omega), mul_zero]
  have ev (n : ℕ) (h : n % 2 = 0) : hm (n + 2) = df n * hm 0 := by
    induction n using Nat.twoStepInduction with
    --> h : 0 % 2 = 0  ⊢ hm (0 + 2) = df 0 * hm 0
    | zero => rw [hm_rec]; /-> ⊢ (↑0 + 1) * hm 0 = df 0 * hm 0 -/ simp
    --> h : 1 % 2 = 0  ⊢ hm (1 + 2) = df 1 * hm 0
    | one => simp at h
    --> ih : n % 2 = 0 → hm (n + 2) = df n * hm 0;  a✝ : (n + 1) % 2 = 0 → hm (n + 1 + 2) = df (n + 1) * hm 0
    --> h : (n + 2) % 2 = 0  ⊢ hm (n + 2 + 2) = df (n + 2) * hm 0
    | more n ih _ => rw [hm_rec, ih (by omega), df_rec]; push_cast; /-> ⊢ (↑n + 2 + 1) * (df n * hm 0) = (↑n + 3) * df n * hm 0 -/ ring
  rw [eq_div_of_mul_eq (hp _).ne' e, sph]
  --> ⊢ 4 * Real.pi * hm 0 * (gm i * gm j * gm k) / hm (i + j + k + 2) = 4 * Real.pi * (gm i * gm j * gm k) / df (i + j + k)
  rcases (by omega : (i + j + k) % 2 = 0 ∨ i % 2 = 1 ∨ j % 2 = 1 ∨ k % 2 = 1) with h | h | h | h
  --> h : (i + j + k) % 2 = 0
  · have := (hp 0).ne'; rw [ev _ h]; /-> this : hm 0 ≠ 0  ⊢ … / (df (i + j + k) * hm 0) = … -/ field_simp
  --> h : i % 2 = 1
  all_goals simp [od _ h]

lemma hi_slater (i j k n : ℕ) {c : ℝ} (hc : 0 < c) :
    HI volume (fun x => ‖x‖⁻¹ * slater i j k n c x) (sph i j k * ((i + j + k + n + 1).factorial / c ^ (i + j + k + n + 1 + 1))) := by
  constructor
  --> ⊢ Integrable (fun x => ‖x‖⁻¹ * slater i j k n c x) volume
  · refine (((N0_sqW (N2_slater i j k n (half_pos hc)).1 T_inv).hi (N2_sq (N2_exp (half_pos hc)))).cast fun x => ?_).1
    --> x : Space
    --> ⊢ ‖x‖⁻¹ * slater i j k n c x = ‖x‖⁻¹ * slater i j k n (c / 2) x * Real.exp (-(c / 2) * ‖x‖)
    simp only [slater, mul_assoc, ← Real.exp_add]; /-> ⊢ ‖x‖⁻¹ * (mon i j k x * (‖x‖ ^ n * Real.exp (-c * ‖x‖))) = ‖x‖⁻¹ * (mon i j k x * (‖x‖ ^ n * Real.exp (-(c / 2) * ‖x‖ + -(c / 2) * ‖x‖))) -/ ring_nf
  --> ⊢ ∫ (x : Space), ‖x‖⁻¹ * slater i j k n c x = sph i j k * …
  · simp only [slater, mul_left_comm _ (mon i j k _)]
    --> ⊢ ∫ (x : Space), mon i j k x * (‖x‖⁻¹ * (‖x‖ ^ n * Real.exp (-c * ‖x‖))) = …
    rw [int_mon i j k fun r => r⁻¹ * (r ^ n * Real.exp (-c * r))]
    --> ⊢ sph i j k * ∫ (r : ℝ), r ^ (i + j + k + 2) * (r⁻¹ * (r ^ n * Real.exp (-c * r))) ∂pos = …
    congr 1
    --> ⊢ … = ↑(i + j + k + n + 1).factorial / c ^ (i + j + k + n + 1 + 1)
    exact ((hi_gamma _ hc).congr (ae_pos fun r hr => by field_simp; ring)).2

def X (a : Orb) (x : Space) : ℝ := mon (along a 0) (along a 1) (along a 2) x
def Rad (t : ℕ) (r : ℝ) : ℝ := nc t * (1 + rc t * r) * Real.exp (-(ex t / 2) * r)
def φ (a : Orb) (x : Space) : ℝ := X a x * Rad (ty a) ‖x‖

lemma X_eq (a : Orb) (x : Space) : X a x = ![1, 1, x 0, x 1, x 2] a := by fin_cases a <;> simp [X, mon, along]
lemma ex_pos (t : ℕ) : (0 : ℝ) < ex t / 2 := by unfold ex; /-> ⊢ 0 < ↑(if t = 0 then 2 else 1) / 2 -/ split_ifs <;> norm_num
lemma φ_eq (a : Orb) : φ a = fun x => ∑ n ∈ Finset.range 2, nc (ty a) * rc (ty a) ^ n * slater (along a 0) (along a 1) (along a 2) n (ex (ty a) / 2) x := by
  ext x; simp only [φ, X, Rad, slater, Finset.sum_range_succ, Finset.sum_range_zero]; ring
lemma N2_φ (a : Orb) : N2.mem (φ a) := by
  rw [φ_eq]; /-> ⊢ N2.mem fun x => ∑ n ∈ Finset.range 2, nc (ty ↑a) * rc (ty ↑a) ^ n * slater (along (↑a) 0) (along (↑a) 1) (along (↑a) 2) n (↑(ex (ty ↑a)) / 2) x -/ exact Cls.sum _ _ fun n _ => Cls.smul _ _ (N2_slater _ _ _ _ (ex_pos _))
lemma sq_φ (a : Orb) : Sq (φ a) := N2_sq (N2_φ a)

lemma h1_φ (a : Orb) : ∀ᶠ x in gen Space, h1 (φ a) x = en a * φ a x := by
  rw [φ_eq]
  --> ⊢ ∀ᶠ (x : Space) in gen Space, h1 (fun x => ∑ n ∈ Finset.range 2, nc (ty ↑a) * rc (ty ↑a) ^ n * slater (along (↑a) 0) (along (↑a) 1) (along (↑a) 2) n (↑(ex (ty ↑a)) / 2) x) x = en ↑a * (fun x => ∑ n ∈ Finset.range 2, nc (ty ↑a) * rc (ty ↑a) ^ n * slater (along (↑a) 0) (along (↑a) 1) (along (↑a) 2) n (↑(ex (ty ↑a)) / 2) x) x
  filter_upwards [h1_lin.comb (Finset.range 2) (fun n => nc (ty a) * rc (ty a) ^ n) (fun n _ => (N2_slater (along a 0) (along a 1) (along a 2) n (ex_pos (ty a))).1.1)
    fun n _ => h1_slater _ _ _ _ _, gen_ne] with x h hx
  --> x : Space;  hx : ‖x‖ ≠ 0  ⊢ … = en ↑a * …
  rw [h]
  fin_cases a <;> simp [Finset.sum_range_succ, slater, along, ty, rc, ex, en] <;> field_simp <;> ring

lemma nc_sq (t : ℕ) : nc t ^ 2 * Real.pi = 1 / (if t = 0 then 1 else if t = 1 then 8 else 32) := by
  unfold nc; rw [div_pow, Real.sq_sqrt (by split_ifs <;> positivity)]; /-> ⊢ 1 ^ 2 / ((if t = 0 then 1 else if t = 1 then 8 else 32) * Real.pi) * Real.pi = … -/ field_simp

lemma φ_orth (a b : Orb) : ip (φ a) (φ b) = if a = b then 1 else 0 := by
  refine (((HI.sum (Finset.range 2) fun n _ => HI.sum (Finset.range 2) fun m _ =>
    (hi_slater (along a 0 + along b 0) (along a 1 + along b 1) (along a 2 + along b 2) (n + m + 1) (add_pos (ex_pos (ty a)) (ex_pos (ty b)))).smul
      (nc (ty a) * rc (ty a) ^ n * (nc (ty b) * rc (ty b) ^ m))).congr ((gen_ae gen_ne).mono fun x hx => ?_)).2).trans ?_
  --> x : Space;  hx : ‖x‖ ≠ 0
  --> ⊢ φ a x * φ b x = ∑ i ∈ Finset.range 2, ∑ i_1 ∈ Finset.range 2, nc (ty ↑a) * rc (ty ↑a) ^ i * (nc (ty ↑b) * rc (ty ↑b) ^ i_1) * (‖x‖⁻¹ * slater (along (↑a) 0 + along (↑b) 0) (along (↑a) 1 + along (↑b) 1) (along (↑a) 2 + along (↑b) 2) (i + i_1 + 1) (↑(ex (ty ↑a)) / 2 + ↑(ex (ty ↑b)) / 2) x)
  · simp only [φ_eq, Finset.sum_mul_sum]
    --> ⊢ ∑ i ∈ Finset.range 2, ∑ j ∈ Finset.range 2, nc (ty ↑a) * rc (ty ↑a) ^ i * slater (along (↑a) 0) (along (↑a) 1) (along (↑a) 2) i (↑(ex (ty ↑a)) / 2) x * (nc (ty ↑b) * rc (ty ↑b) ^ j * slater (along (↑b) 0) (along (↑b) 1) (along (↑b) 2) j (↑(ex (ty ↑b)) / 2) x) = …
    refine Finset.sum_congr rfl fun n _ => Finset.sum_congr rfl fun m _ => ?_
    --> n : ℕ;  x✝¹ : n ∈ Finset.range 2;  m : ℕ;  x✝ : m ∈ Finset.range 2
    --> ⊢ nc (ty ↑a) * rc (ty ↑a) ^ n * slater (along (↑a) 0) (along (↑a) 1) (along (↑a) 2) n (↑(ex (ty ↑a)) / 2) x * (nc (ty ↑b) * rc (ty ↑b) ^ m * slater (along (↑b) 0) (along (↑b) 1) (along (↑b) 2) m (↑(ex (ty ↑b)) / 2) x) = nc (ty ↑a) * rc (ty ↑a) ^ n * (nc (ty ↑b) * rc (ty ↑b) ^ m) * (‖x‖⁻¹ * slater (along (↑a) 0 + along (↑b) 0) (along (↑a) 1 + along (↑b) 1) (along (↑a) 2 + along (↑b) 2) (n + m + 1) … x)
    simp only [slater, mon, neg_add, add_mul, Real.exp_add]; field_simp; ring
  · have n0 := nc_sq 0; have n1 := nc_sq 1; have n2 := nc_sq 2
    --> n0 : nc 0 ^ 2 * Real.pi = 1 / if 0 = 0 then 1 else if 0 = 1 then 8 else 32
    --> n1 : nc 1 ^ 2 * Real.pi = 1 / if 1 = 0 then 1 else if 1 = 1 then 8 else 32
    --> n2 : nc 2 ^ 2 * Real.pi = 1 / if 2 = 0 then 1 else if 2 = 1 then 8 else 32  ⊢ (long)
    have g2 := gm_rec 0; have d2 := df_rec 0
    --> g2 : gm (0 + 2) = (↑0 + 1) * gm 0;  d2 : df (0 + 2) = (↑0 + 3) * df 0  ⊢ (long)
    norm_num at n0 n1 n2 g2 d2
    --> n0 : nc 0 ^ 2 * Real.pi = 1;  n1 : nc 1 ^ 2 * Real.pi = 1 / 8;  n2 : nc 2 ^ 2 * Real.pi = 1 / 32
    --> g2 : gm 2 = 1;  d2 : df 2 = 3  ⊢ (long)
    fin_cases a <;> fin_cases b <;> norm_num [Finset.sum_range_succ, sph, along, ty, rc, ex, g2, d2, Nat.factorial] <;> linarith

lemma sq_lap {f : Space → ℝ} (h : N2.mem f) : Sq (lap f) := Sq.sum _ fun _ _ => N1_sqD (L2c_D h _) _
lemma sq_h1 {f : Space → ℝ} (h : N2.mem f) : Sq (h1 f) := ((sq_lap h).smul _).sub (N0_sqW h.1 T_inv)

section
variable {E : Type} [NormedAddCommGroup E] [NormedSpace ℝ E] [FiniteDimensional ℝ E] [MeasureSpace E] [BorelSpace E] [(volume : Measure E).IsAddHaarMeasure]
  {f g V : E → ℝ} {ι : Type} [Fintype ι]
lemma sq_schr (v : ι → E) (hV : (K0 0 Prod.snd).mem V) (h : N2.mem f) : Sq fun x => -(1 / 2) * ∑ k, D (v k) (D (v k) f) x - V x * f x :=
  ((Sq.sum _ fun _ _ => N1_sqD (L2c_D h _) _).smul _).sub (N0_sqW h.1 hV)
lemma ip_schr (v : ι → E) (hV : (K0 0 Prod.snd).mem V) (h : N1.mem f) (k : N2.mem g) :
    ip f (fun x => -(1 / 2) * ∑ k, D (v k) (D (v k) g) x - V x * g x) = 1 / 2 * ∑ k, ip (D (v k) f) (D (v k) g) - ip f fun x => V x * g x := by
  rw [ip_sub (N1_sq h) ((Sq.sum _ fun _ _ => N1_sqD (L2c_D k _) _).smul _) (N0_sqW k.1 hV), ip_smul, ip_sum _ (N1_sq h) fun _ _ => N1_sqD (L2c_D k _) _]
  --> ⊢ (-(1 / 2) * ∑ i, ip f (D (v i) (D (v i) g)) - ip f fun x => V x * g x) = …
  simp only [ibp h (L2c_D k _), Finset.sum_neg_distrib]; /-> ⊢ (-(1 / 2) * -∑ x, ip (D (v x) f) (D (v x) g) - ip f fun x => V x * g x) = 1 / 2 * ∑ x, ip (D (v x) f) (D (v x) g) - ip f fun x => V x * g x -/ ring
lemma ip_mult {X : Type} [MeasureSpace X] (f g V : X → ℝ) : ip f (fun x => V x * g x) = ip g fun x => V x * f x := by
  unfold ip; congr 1; ext x; /-> x : X  ⊢ f x * (fun x => V x * g x) x = g x * (fun x => V x * f x) x -/ ring
lemma symm_schr (v : ι → E) (hV : (K0 0 Prod.snd).mem V) (h : N2.mem f) (k : N2.mem g) :
    ip f (fun x => -(1 / 2) * ∑ k, D (v k) (D (v k) g) x - V x * g x) = ip g (fun x => -(1 / 2) * ∑ k, D (v k) (D (v k) f) x - V x * f x) := by
  rw [ip_schr v hV (L2c_K1 h) k, ip_schr v hV (L2c_K1 k) h, ip_mult]; /-> ⊢ (1 / 2 * ∑ k, ip (D (v k) f) (D (v k) g) - ip g fun x => V x * f x) = 1 / 2 * ∑ k, ip (D (v k) g) (D (v k) f) - ip g fun x => V x * f x -/ simp only [ip_comm (D _ f)]
end
lemma h1_symm {f g : Space → ℝ} (h : N2.mem f) (k : N2.mem g) : ip f (h1 g) = ip g (h1 f) := symm_schr ee T_inv h k

end Ne2
end
/-! Two general facts behind the spectral gap of hydrogen. -/
noncomputable section
namespace Ne2
open MeasureTheory Filter Topology

open ProbabilityTheory in
/-- A function with an exponential moment is determined by its moments. -/
lemma moments_zero {g : Space → ℝ} (m : Measurable g) {c : ℝ} (hc : 0 < c) (hi : Integrable fun x => g x * Real.exp (c * ‖x‖))
    (h : ∀ (ξ : Space) (n : ℕ), ∫ x, g x * inner ℝ x ξ ^ n = 0) : ∀ᵐ x, g x = 0 := …  -- left out, as it's proved elsewhere

/-- A symmetric operator that is triangular on a complete flag has the diagonal as its spectrum. -/
lemma flag_bound {H : Type} [NormedAddCommGroup H] [InnerProductSpace ℝ H] [CompleteSpace H] (V : ℕ → Submodule ℝ H)
    [∀ n, FiniteDimensional ℝ (V n)] (mono : Monotone V) (dense : ∀ h : H, (∀ n, h ∈ (V n)ᗮ) → h = 0) (Γ : Submodule ℝ (H × H))
    (symm : ∀ p ∈ Γ, ∀ q ∈ Γ, inner ℝ p.1 q.2 = inner ℝ q.1 p.2)
    (tri : ∀ n : ℕ, ∀ v ∈ V (n + 1), ∃ w ∈ V n, (v, (((n : ℝ) + 1) / 3) • v + w) ∈ Γ)
    {ψ : H} (orth : ψ ∈ (V 2)ᗮ) {e : ℝ} (he : ∀ p ∈ Γ, 2 * inner ℝ ψ p.2 - inner ℝ p.1 p.2 ≤ e) : inner ℝ ψ ψ ≤ e := by
  have inv (n : ℕ) (v : H) (hv : v ∈ V (n + 1)) : ∃ w ∈ V (n + 1), (v, w) ∈ Γ := by
    obtain ⟨w, a, b⟩ := tri n v hv
    --> w : H;  a : w ∈ V n;  b : (v, ((↑n + 1) / 3) • v + w) ∈ Γ
    exact ⟨_, add_mem (Submodule.smul_mem _ _ hv) (mono n.le_succ a), b⟩
  have key (n : ℕ) : ∀ v ∈ V (n + 2), v ∈ (V 2)ᗮ → ∃ w ∈ V (n + 2), (v, w) ∈ Γ ∧ inner ℝ v v ≤ inner ℝ v w := by
    induction n with
    --> ⊢ ∀ v ∈ V (0 + 2), v ∈ (V 2)ᗮ → ∃ w ∈ V (0 + 2), (v, w) ∈ Γ ∧ inner ℝ v v ≤ inner ℝ v w
    | zero => intro v a b; obtain rfl : v = 0 := inner_self_eq_zero.1 (b v a); /-> ⊢ ∃ w ∈ V (0 + 2), (0, w) ∈ Γ ∧ inner ℝ 0 0 ≤ inner ℝ 0 w -/ exact ⟨0, zero_mem _, zero_mem _, le_rfl⟩
    | succ n ih =>
      --> ih : ∀ v ∈ V (n + 2), v ∈ (V 2)ᗮ → ∃ w ∈ V (n + 2), (v, w) ∈ Γ ∧ inner ℝ v v ≤ inner ℝ v w
      --> ⊢ ∀ v ∈ V (n + 1 + 2), v ∈ (V 2)ᗮ → ∃ w ∈ V (n + 1 + 2), (v, w) ∈ Γ ∧ inner ℝ v v ≤ inner ℝ v w
      intro v a b
      --> v : H;  a : v ∈ V (n + 1 + 2);  b : v ∈ (V 2)ᗮ
      obtain ⟨y, hy, z, hz, rfl⟩ := (V (n + 2)).exists_add_mem_mem_orthogonal v
      --> y : H;  hy : y ∈ V (n + 2);  z : H;  hz : z ∈ (V (n + 2))ᗮ;  a : y + z ∈ V (n + 1 + 2)
      --> b : y + z ∈ (V 2)ᗮ
      --> ⊢ ∃ w ∈ V (n + 1 + 2), (y + z, w) ∈ Γ ∧ inner ℝ (y + z) (y + z) ≤ inner ℝ (y + z) w
      obtain ⟨w, w1, w2, w3⟩ := ih y hy ((add_mem_cancel_right (Submodule.orthogonal_le (mono (by omega)) hz)).1 b)
      --> w : H;  w1 : w ∈ V (n + 2);  w2 : (y, w) ∈ Γ;  w3 : inner ℝ y y ≤ inner ℝ y w
      have z1 := (add_mem_cancel_left (mono (by omega : n + 2 ≤ n + 1 + 2) hy)).1 a
      --> z1 : z ∈ V (n + 1 + 2)
      obtain ⟨u, u1, u2⟩ := tri (n + 2) z z1
      --> u : H;  u1 : u ∈ V (n + 2);  u2 : (z, ((↑(n + 2) + 1) / 3) • z + u) ∈ Γ
      refine ⟨_, add_mem (mono (by omega) w1) (add_mem (Submodule.smul_mem _ _ z1) (mono (by omega) u1)), add_mem w2 u2, ?_⟩
      --> ⊢ inner ℝ (y + z) (y + z) ≤ inner ℝ (y + z) (w + (((↑(n + 2) + 1) / 3) • z + u))
      have s := symm _ w2 _ u2
      --> s : inner ℝ (y, w).1 (z, ((↑(n + 2) + 1) / 3) • z + u).2 = inner ℝ (z, ((↑(n + 2) + 1) / 3) • z + u).1 (y, w).2
      simp only [inner_add_left, inner_add_right, inner_smul_right, hz y hy, Submodule.inner_left_of_mem_orthogonal hy hz,
        Submodule.inner_left_of_mem_orthogonal w1 hz, Submodule.inner_left_of_mem_orthogonal u1 hz] at s ⊢
      --> s : (↑(n + 2) + 1) / 3 * 0 + inner ℝ y u = 0
      --> ⊢ inner ℝ y y + 0 + (0 + inner ℝ z z) ≤ inner ℝ y w + 0 + ((↑(n + 2) + 1) / 3 * (0 + inner ℝ z z) + (inner ℝ y u + 0))
      push_cast
      --> ⊢ inner ℝ y y + 0 + (0 + inner ℝ z z) ≤ inner ℝ y w + 0 + ((↑n + 2 + 1) / 3 * (0 + inner ℝ z z) + (inner ℝ y u + 0))
      nlinarith [real_inner_self_nonneg (x := z), n.cast_nonneg (α := ℝ)]
  have lim := Submodule.starProjection_tendsto_self V mono ψ (by
    --> ⊢ ⊤ ≤ (⨆ t, V t).topologicalClosure
    rw [top_le_iff, Submodule.topologicalClosure_eq_top_iff, ← Submodule.iInf_orthogonal, Submodule.eq_bot_iff]
    --> ⊢ ∀ x ∈ ⨅ i, (V i)ᗮ, x = 0
    exact fun h hh => dense h ((Submodule.mem_iInf _).1 hh))
  --> lim : Tendsto (fun t => (V t).starProjection ψ) atTop (𝓝 ψ)
  refine le_of_tendsto' ((lim.inner lim).comp (tendsto_add_atTop_nat 2)) fun n => ?_
  --> n : ℕ
  --> ⊢ ((fun t => inner ℝ ((V t).starProjection ψ) ((V t).starProjection ψ)) ∘ fun a => a + 2) n ≤ e
  have o := (V (n + 2)).sub_starProjection_mem_orthogonal ψ
  --> o : ψ - (V (n + 2)).starProjection ψ ∈ (V (n + 2))ᗮ
  obtain ⟨w, w1, w2, w3⟩ := key n _ ((V (n + 2)).starProjection_apply_mem ψ) (by simpa using sub_mem orth (Submodule.orthogonal_le (mono (by omega)) o))
  --> w : H;  w1 : w ∈ V (n + 2);  w2 : ((V (n + 2)).starProjection ψ, w) ∈ Γ
  --> w3 : inner ℝ ((V (n + 2)).starProjection ψ) ((V (n + 2)).starProjection ψ) ≤ inner ℝ ((V (n + 2)).starProjection ψ) w
  have a := Submodule.inner_left_of_mem_orthogonal w1 o
  --> a : inner ℝ (ψ - (V (n + 2)).starProjection ψ) w = 0
  have b := he _ w2
  --> b : 2 * inner ℝ ψ ((V (n + 2)).starProjection ψ, w).2 - inner ℝ ((V (n + 2)).starProjection ψ, w).1 ((V (n + 2)).starProjection ψ, w).2 ≤ e
  simp only [inner_sub_left, Function.comp] at a b ⊢
  --> b : 2 * inner ℝ ψ w - inner ℝ ((V (n + 2)).starProjection ψ) w ≤ e
  --> a : inner ℝ ψ w - inner ℝ ((V (n + 2)).starProjection ψ) w = 0
  --> ⊢ inner ℝ ((V (n + 2)).starProjection ψ) ((V (n + 2)).starProjection ψ) ≤ e
  linarith

end Ne2
end
/-! Apart from its five lowest orbitals, hydrogen has energy at least `-1/18`. -/
noncomputable section
namespace Ne2
open MeasureTheory Filter Topology
open Numerics (en)

section
variable {E : Type} [NormedAddCommGroup E] [NormedSpace ℝ E]
lemma D_smooth {f : E → ℝ} (h : ContDiff ℝ (⊤ : ℕ∞) f) (v : E) : D v f = fun x => fderiv ℝ f x v :=
  funext fun x => D_fderiv (h.differentiable (by simp) x)
lemma N1_test {f : E → ℝ} (h : ContDiff ℝ (⊤ : ℕ∞) f) (s : HasCompactSupport f) : (K1 norm 1).mem f := by
  have key {f : E → ℝ} (h : ContDiff ℝ (⊤ : ℕ∞) f) (s : HasCompactSupport f) : (K0 norm 1).mem f := by
    refine ⟨.of_forall fun _ => h.contDiffAt, .of_forall fun c ε _ => ?_⟩
    --> c ε : ℝ;  x✝ : ε > 0  ⊢ (fun p => f p.1) =O[FW E] fun p => Real.exp (ε * ‖p.1‖ - c * ‖p.1‖) * 1 p
    obtain ⟨C, hC⟩ := (h.continuous.mul (by fun_prop : Continuous fun x : E => Real.exp (-(ε * ‖x‖ - c * ‖x‖)))).bounded_above_of_compact_support s.mul_right
    --> C : ℝ;  hC : ∀ (x : E), ‖(f * fun x => Real.exp (-(ε * ‖x‖ - c * ‖x‖))) x‖ ≤ C
    refine .of_bound C (.of_forall fun p => ?_)
    --> p : E × ℝ  ⊢ ‖f p.1‖ ≤ C * ‖Real.exp (ε * ‖p.1‖ - c * ‖p.1‖) * 1 p‖
    have := hC p.1
    --> this : ‖(f * fun x => Real.exp (-(ε * ‖x‖ - c * ‖x‖))) p.1‖ ≤ C
    rw [Pi.mul_apply, Real.exp_neg, norm_mul, norm_inv, mul_inv_le_iff₀ (by simp [Real.exp_pos])] at this
    --> this : ‖f p.1‖ ≤ C * ‖Real.exp (ε * ‖p.1‖ - c * ‖p.1‖)‖
    simpa using this
  refine ⟨key h s, fun v => ?_⟩
  --> v : E  ⊢ (K0 norm (1 * Prod.snd)).mem (D v f)
  rw [D_smooth h, one_mul]
  --> ⊢ (K0 norm Prod.snd).mem fun x => (fderiv ℝ f x) v
  exact K0_mono (key ((h.fderiv_right (by simp)).clm_apply contDiff_const) (s.fderiv_apply ℝ v)) (fun _ => le_rfl) one_O
end

def TT (v : Space → ℝ) (x : Space) : ℝ := -(1 / 2) * ∑ k, D (ee k) (D (ee k) v) x - -(1 / 18) * v x
lemma W_const {E : Type} [NormedAddCommGroup E] [NormedSpace ℝ E] (c : ℝ) : (K0 0 Prod.snd).mem fun _ : E => c :=
  K0_mono (K2_const (σ := 1) c).1 (fun _ => le_rfl) one_O
lemma TT_eq (v : Space → ℝ) (x : Space) : TT v x = h1 v x + ‖x‖⁻¹ * v x + v x / 18 := by unfold TT h1 lap; /-> ⊢ -(1 / 2) * ∑ k, D (ee k) (D (ee k) v) x - -(1 / 18) * v x = -(1 / 2) * ∑ k, D (ee k) (D (ee k) v) x - ‖x‖⁻¹ * v x + ‖x‖⁻¹ * v x + v x / 18 -/ ring
lemma TT_lin : Lin TT := lin_schr ee _
lemma TT_sq {v : Space → ℝ} (h : N2.mem v) : Sq (TT v) := sq_schr ee (W_const _) h
lemma TT_symm {v w : Space → ℝ} (h : N2.mem v) (k : N2.mem w) : ip v (TT w) = ip w (TT v) := symm_schr ee (W_const _) h k

def low (a : Orb) : Space → ℝ := slater (![0, 0, 1, 0, 0] a) (![0, 0, 0, 1, 0] a) (![0, 0, 0, 0, 1] a) (![0, 1, 0, 0, 0] a) (1 / 3)
lemma N2_low (a : Orb) : N2.mem (low a) := N2_slater _ _ _ _ (by norm_num)

lemma sturm {ψ : Space → ℝ} (s0 : Sq ψ) (s1 : Sq fun x => ‖x‖⁻¹ * ψ x) (orth : ∀ a, ip (fun x => ‖x‖⁻¹ * low a x) ψ = 0) {e : ℝ}
    (he : ∀ v, N2.mem v → 2 * ip ψ (TT v) - ip v (TT v) ≤ e) : ip ψ (fun x => ‖x‖⁻¹ * ψ x) ≤ e := by
  obtain ⟨ρ, mρ, hρ⟩ : ∃ ρ : Space → ℝ, Measurable ρ ∧ ∀ x, ‖x‖⁻¹ = ρ x * ρ x :=
    ⟨fun x => √(‖x‖⁻¹), by fun_prop, fun x => (Real.mul_self_sqrt (by positivity)).symm⟩
  have sρ {f : Space → ℝ} (a : Sq f) (b : Sq fun x => ‖x‖⁻¹ * f x) : Sq fun x => ρ x * f x :=
    Sq.of (mρ.aestronglyMeasurable.mul a.1.1) ((a.hi b).cast fun x => by rw [hρ]; ring).1
  have sN {f : Space → ℝ} (a : N2.mem f) := sρ (N2_sq a) (N0_sqW a.1 T_inv)
  --> sN : ∀ {f : Space → ℝ}, N2.mem f → Sq fun x => ρ x * f x
  have third : (0 : ℝ) < 1 / 3 := by norm_num
  let H := Lp ℝ 2 (volume : Measure Space)
  have inn (a b : H) : inner ℝ a b = ∫ x, a x * b x := by rw [L2.inner_def]; /-> ⊢ ∫ (a_1 : Space), inner ℝ (↑↑a a_1) (↑↑b a_1) = ∫ (x : Space), ↑↑a x * ↑↑b x -/ simp [mul_comm]
  obtain ⟨b, hb⟩ : ∃ b : ℕ × ℕ × ℕ × ℕ → H, ∀ i j k n, ∀ᵐ x, b (i, j, k, n) x = ρ x * slater i j k n (1 / 3) x :=
    ⟨fun p => (sN (N2_slater p.1 p.2.1 p.2.2.1 p.2.2.2 third)).1.toLp, fun _ _ _ _ => MemLp.coeFn_toLp _⟩
  let V (m : ℕ) : Submodule ℝ H := Submodule.span ℝ (b '' {p | p.1 + p.2.1 + p.2.2.1 + p.2.2.2 < m})
  have bV (i j k n m : ℕ) (h : i + j + k + n < m) : b (i, j, k, n) ∈ V m := Submodule.subset_span ⟨_, h, rfl⟩
  have (m : ℕ) : FiniteDimensional ℝ (V m) := FiniteDimensional.span_of_finite ℝ (((Set.finite_Iic (m, m, m, m)).subset fun p h => by
    --> m : ℕ;  p : ℕ × ℕ × ℕ × ℕ;  h : p ∈ {p | p.1 + p.2.1 + p.2.2.1 + p.2.2.2 < m}
    --> ⊢ p ∈ Set.Iic (m, m, m, m)
    simp only [Set.mem_ofPred, Set.mem_Iic, Prod.le_def] at h ⊢; omega).image b)
  let Γ : Submodule ℝ (H × H) :=
    { carrier := {p | ∃ v, N2.mem v ∧ ∀ᵐ x, p.1 x = ρ x * v x ∧ TT v x = ρ x * p.2 x}
      zero_mem' := ⟨_, Cls.zero _, (Lp.coeFn_zero ℝ 2 (volume : Measure Space)).mono fun x h => by
        --> x : Space;  h : ↑↑0 x = 0 x  ⊢ ↑↑0.1 x = ρ x * 0 ∧ TT (fun x => 0) x = ρ x * ↑↑0.2 x
        rw [Prod.fst_zero, Prod.snd_zero, h]; /-> ⊢ 0 x = ρ x * 0 ∧ TT (fun x => 0) x = ρ x * 0 x -/ simpa using TT_lin.smul 0 0 x⟩
      add_mem' := by
        --> ⊢ ∀ {a b : ↥H × ↥H}, a ∈ {p | ∃ v, N2.mem v ∧ ∀ᵐ (x : Space), ↑↑p.1 x = ρ x * v x ∧ TT v x = ρ x * ↑↑p.2 x} → b ∈ {p | ∃ v, N2.mem v ∧ ∀ᵐ (x : Space), ↑↑p.1 x = ρ x * v x ∧ TT v x = ρ x * ↑↑p.2 x} → a + b ∈ {p | ∃ v, N2.mem v ∧ ∀ᵐ (x : Space), ↑↑p.1 x = ρ x * v x ∧ TT v x = ρ x * ↑↑p.2 x}
        rintro p q ⟨v, a, b⟩ ⟨w, c, d⟩
        --> hb : ∀ (i j k n : ℕ), ∀ᵐ (x : Space), ↑↑(b✝ (i, j, k, n)) x = ρ x * slater i j k n (1 / 3) x
        --> bV : ∀ (i j k n m : ℕ), i + j + k + n < m → b✝ (i, j, k, n) ∈ V m;  p q : ↥H × ↥H;  v : Space → ℝ
        --> a : N2.mem v;  b : ∀ᵐ (x : Space), ↑↑p.1 x = ρ x * v x ∧ TT v x = ρ x * ↑↑p.2 x;  w : Space → ℝ
        --> c : N2.mem w;  d : ∀ᵐ (x : Space), ↑↑q.1 x = ρ x * w x ∧ TT w x = ρ x * ↑↑q.2 x
        --> ⊢ p + q ∈ {p | ∃ v, N2.mem v ∧ ∀ᵐ (x : Space), ↑↑p.1 x = ρ x * v x ∧ TT v x = ρ x * ↑↑p.2 x}
        refine ⟨_, Cls.add _ a c, ?_⟩
        --> ⊢ ∀ᵐ (x : Space), ↑↑(p + q).1 x = ρ x * (v x + w x) ∧ TT (fun x => v x + w x) x = ρ x * ↑↑(p + q).2 x
        filter_upwards [b, d, Lp.coeFn_add p.1 q.1, Lp.coeFn_add p.2 q.2, gen_ae (TT_lin.add a.1.1 c.1.1)] with x b d e f g
        --> he : ∀ (v : Space → ℝ), N2.mem v → 2 * ip ψ (TT v) - ip v (TT v) ≤ e✝
        --> hb : ∀ (i j k n : ℕ), ∀ᵐ (x : Space), ↑↑(b✝¹ (i, j, k, n)) x = ρ x * slater i j k n (1 / 3) x
        --> bV : ∀ (i j k n m : ℕ), i + j + k + n < m → b✝¹ (i, j, k, n) ∈ V m;  x : Space
        --> b : ↑↑p.1 x = ρ x * v x ∧ TT v x = ρ x * ↑↑p.2 x;  d : ↑↑q.1 x = ρ x * w x ∧ TT w x = ρ x * ↑↑q.2 x
        --> e : ↑↑(p.1 + q.1) x = (↑↑p.1 + ↑↑q.1) x;  f : ↑↑(p.2 + q.2) x = (↑↑p.2 + ↑↑q.2) x
        --> g : TT (fun x => v x + w x) x = TT v x + TT w x
        rw [Prod.fst_add, Prod.snd_add, e, f, g]; /-> ⊢ (↑↑p.1 + ↑↑q.1) x = ρ x * (v x + w x) ∧ TT v x + TT w x = ρ x * (↑↑p.2 + ↑↑q.2) x -/ simp [b, d, mul_add]
      smul_mem' := by
        --> ⊢ ∀ (c : ℝ) {x : ↥H × ↥H}, x ∈ {p | ∃ v, N2.mem v ∧ ∀ᵐ (x : Space), ↑↑p.1 x = ρ x * v x ∧ TT v x = ρ x * ↑↑p.2 x} → c • x ∈ {p | ∃ v, N2.mem v ∧ ∀ᵐ (x : Space), ↑↑p.1 x = ρ x * v x ∧ TT v x = ρ x * ↑↑p.2 x}
        rintro c p ⟨v, a, b⟩
        --> hb : ∀ (i j k n : ℕ), ∀ᵐ (x : Space), ↑↑(b✝ (i, j, k, n)) x = ρ x * slater i j k n (1 / 3) x
        --> bV : ∀ (i j k n m : ℕ), i + j + k + n < m → b✝ (i, j, k, n) ∈ V m;  c : ℝ;  p : ↥H × ↥H
        --> v : Space → ℝ;  a : N2.mem v;  b : ∀ᵐ (x : Space), ↑↑p.1 x = ρ x * v x ∧ TT v x = ρ x * ↑↑p.2 x
        --> ⊢ c • p ∈ {p | ∃ v, N2.mem v ∧ ∀ᵐ (x : Space), ↑↑p.1 x = ρ x * v x ∧ TT v x = ρ x * ↑↑p.2 x}
        refine ⟨_, Cls.smul _ c a, ?_⟩
        --> ⊢ ∀ᵐ (x : Space), ↑↑(c • p).1 x = ρ x * (c * v x) ∧ TT (fun x => c * v x) x = ρ x * ↑↑(c • p).2 x
        filter_upwards [b, Lp.coeFn_smul c p.1, Lp.coeFn_smul c p.2] with x b e f
        --> he : ∀ (v : Space → ℝ), N2.mem v → 2 * ip ψ (TT v) - ip v (TT v) ≤ e✝
        --> hb : ∀ (i j k n : ℕ), ∀ᵐ (x : Space), ↑↑(b✝¹ (i, j, k, n)) x = ρ x * slater i j k n (1 / 3) x
        --> bV : ∀ (i j k n m : ℕ), i + j + k + n < m → b✝¹ (i, j, k, n) ∈ V m;  x : Space
        --> b : ↑↑p.1 x = ρ x * v x ∧ TT v x = ρ x * ↑↑p.2 x;  e : ↑↑(c • p.1) x = (c • ↑↑p.1) x
        --> f : ↑↑(c • p.2) x = (c • ↑↑p.2) x
        rw [Prod.smul_fst, Prod.smul_snd, e, f, TT_lin.smul]; simp [b, mul_left_comm] }
  obtain ⟨Ψ, hΨ⟩ : ∃ Ψ : H, ∀ᵐ x, Ψ x = ρ x * ψ x := ⟨(sρ s0 s1).1.toLp, MemLp.coeFn_toLp _⟩
  refine le_trans (le_of_eq ?_) (flag_bound V (fun m n h => Submodule.span_mono (Set.image_mono fun p hp => lt_of_lt_of_le hp h)) ?_ Γ ?_ ?_ (ψ := Ψ) ?_ (e := e) ?_)
  --> ⊢ (ip ψ fun x => ‖x‖⁻¹ * ψ x) = inner ℝ Ψ Ψ
  · rw [inn]; /-> ⊢ (ip ψ fun x => ‖x‖⁻¹ * ψ x) = ∫ (x : Space), ↑↑Ψ x * ↑↑Ψ x -/ exact integral_congr_ae (hΨ.mono fun x h => by simp only [h, hρ]; /-> x : Space;  h : ↑↑Ψ x = ρ x * ψ x  ⊢ ψ x * (ρ x * ρ x * ψ x) = ρ x * ψ x * (ρ x * ψ x) -/ ring)
  --> ⊢ ∀ (h : ↥H), (∀ (n : ℕ), h ∈ (V n)ᗮ) → h = 0
  · intro h hh
    --> h : ↥H;  hh : ∀ (n : ℕ), h ∈ (V n)ᗮ
    have sh : Sq h := ⟨Lp.memLp h⟩
    have z (ξ : Space) (n : ℕ) : ∀ i j k, HI volume (fun x => h x * (ρ x * slater i j k 0 (1 / 3) x) * inner ℝ x ξ ^ n) 0 := by
      induction n with
      | zero =>
        --> ⊢ ∀ (i j k : ℕ), HI volume (fun x => ↑↑h x * (ρ x * slater i j k 0 (1 / 3) x) * inner ℝ x ξ ^ 0) 0
        intro i j k
        --> i j k : ℕ
        refine (sh.hi (sN (N2_slater i j k 0 third))).to (by simp) ?_
        --> ⊢ 0 = ip ↑↑h fun x => ρ x * slater i j k 0 (1 / 3) x
        rw [← Submodule.inner_left_of_mem_orthogonal (bV i j k 0 _ (Nat.lt_succ_self _)) (hh _), inn]
        --> ⊢ ∫ (x : Space), ↑↑h x * ↑↑(b (i, j, k, 0)) x = ip ↑↑h fun x => ρ x * slater i j k 0 (1 / 3) x
        exact ip_congr (hb i j k 0)
      | succ n ih =>
        --> ih : ∀ (i j k : ℕ), HI volume (fun x => ↑↑h x * (ρ x * slater i j k 0 (1 / 3) x) * inner ℝ x ξ ^ n) 0
        --> ⊢ ∀ (i j k : ℕ), HI volume (fun x => ↑↑h x * (ρ x * slater i j k 0 (1 / 3) x) * inner ℝ x ξ ^ (n + 1)) 0
        intro i j k
        --> i j k : ℕ
        refine ((((ih (i + 1) j k).smul (ξ 0)).add ((ih i (j + 1) k).smul (ξ 1))).add ((ih i j (k + 1)).smul (ξ 2))).to (fun x => ?_) (by simp)
        --> x : Space
        --> ⊢ … = ξ.ofLp 0 * (↑↑h x * (ρ x * slater (i + 1) j k 0 (1 / 3) x) * inner ℝ x ξ ^ n) + ξ.ofLp 1 * (↑↑h x * (ρ x * slater i (j + 1) k 0 (1 / 3) x) * inner ℝ x ξ ^ n) + ξ.ofLp 2 * (↑↑h x * (ρ x * slater i j (k + 1) 0 (1 / 3) x) * inner ℝ x ξ ^ n)
        rw [pow_succ]; generalize inner ℝ x ξ ^ n = t
        --> t : ℝ  ⊢ … * (t * inner ℝ x ξ) = ξ.ofLp 0 * (… * t) + ξ.ofLp 1 * (… * t) + ξ.ofLp 2 * (… * t)
        simp [slater, mon, PiLp.inner_apply, Fin.sum_univ_three]; ring
    have mh : Measurable h := (Lp.stronglyMeasurable h).measurable
    have := moments_zero (g := fun x => h x * (ρ x * Real.exp (-(1 / 3) * ‖x‖))) (by fun_prop) (c := 1 / 6) (by norm_num)
      ((sh.hi (sN (N2_exp (c := 1 / 6) (by norm_num)))).cast fun x => by simp only [mul_assoc, ← Real.exp_add]; ring_nf).1
      fun ξ n => ((z ξ n 0 0 0).cast fun x => by simp [slater, mon]).2
    --> this : ∀ᵐ (x : Space), ↑↑h x * (ρ x * Real.exp (-(1 / 3) * ‖x‖)) = 0
    rw [Lp.eq_zero_iff_ae_eq_zero]
    --> ⊢ ↑↑h =ᵐ[volume] 0
    filter_upwards [this, gen_ae gen_ne] with x a b
    --> hb : ∀ (i j k n : ℕ), ∀ᵐ (x : Space), ↑↑(b✝ (i, j, k, n)) x = ρ x * slater i j k n (1 / 3) x
    --> bV : ∀ (i j k n m : ℕ), i + j + k + n < m → b✝ (i, j, k, n) ∈ V m;  x : Space
    --> a : ↑↑h x * (ρ x * Real.exp (-(1 / 3) * ‖x‖)) = 0;  b : ‖x‖ ≠ 0  ⊢ ↑↑h x = 0 x
    have : ρ x ≠ 0 := fun h => b (by simpa [h] using hρ x)
    simpa [this] using a
  --> ⊢ ∀ p ∈ Γ, ∀ q ∈ Γ, inner ℝ p.1 q.2 = inner ℝ q.1 p.2
  · rintro p ⟨v, a, b⟩ q ⟨w, c, d⟩
    --> hb : ∀ (i j k n : ℕ), ∀ᵐ (x : Space), ↑↑(b✝ (i, j, k, n)) x = ρ x * slater i j k n (1 / 3) x
    --> bV : ∀ (i j k n m : ℕ), i + j + k + n < m → b✝ (i, j, k, n) ∈ V m;  p : ↥H × ↥H;  v : Space → ℝ
    --> a : N2.mem v;  b : ∀ᵐ (x : Space), ↑↑p.1 x = ρ x * v x ∧ TT v x = ρ x * ↑↑p.2 x;  q : ↥H × ↥H
    --> w : Space → ℝ;  c : N2.mem w;  d : ∀ᵐ (x : Space), ↑↑q.1 x = ρ x * w x ∧ TT w x = ρ x * ↑↑q.2 x
    rw [inn, inn]
    --> ⊢ ∫ (x : Space), ↑↑p.1 x * ↑↑q.2 x = ∫ (x : Space), ↑↑q.1 x * ↑↑p.2 x
    refine Eq.trans ?_ ((TT_symm a c).trans ?_) <;> refine integral_congr_ae ?_ <;> filter_upwards [b, d] with x b d <;> simp only [b, d] <;> ring
  --> ⊢ ∀ (n : ℕ), ∀ v ∈ V (n + 1), ∃ w ∈ V n, (v, ((↑n + 1) / 3) • v + w) ∈ Γ
  · have gen (i j k n : ℕ) : ∃ w ∈ V (i + j + k + n), (b (i, j, k, n), ((((i + j + k + n : ℕ) : ℝ) + 1) / 3) • b (i, j, k, n) + w) ∈ Γ := by
      have sm (c : ℝ) (i' j' k' n' : ℕ) (h : i + j + k + n ≤ i' + j' + k' + n' → c = 0) :
          ∃ w ∈ V (i + j + k + n), ∀ᵐ x, w x = c * (ρ x * slater i' j' k' n' (1 / 3) x) := by
        refine ⟨c • b (i', j', k', n'), ?_, by filter_upwards [hb i' j' k' n', Lp.coeFn_smul c (b (i', j', k', n'))] with x p q; rw [q, ← p]; /-> x : Space;  p : ↑↑(b (i', j', k', n')) x = ρ x * slater i' j' k' n' (1 / 3) x;  q : ↑↑(c • b (i', j', k', n')) x = (c • ↑↑(b (i', j', k', n'))) x  ⊢ (c • ↑↑(b (i', j', k', n'))) x = c * ↑↑(b (i', j', k', n')) x -/ rfl⟩
        --> ⊢ c • b (i', j', k', n') ∈ V (i + j + k + n)
        rcases le_or_gt (i + j + k + n) (i' + j' + k' + n') with l | l
        --> l : i + j + k + n ≤ i' + j' + k' + n'
        · rw [h l, zero_smul]; /-> ⊢ 0 ∈ V (i + j + k + n) -/ exact zero_mem _
        --> l : i' + j' + k' + n' < i + j + k + n
        · exact Submodule.smul_mem _ _ (bV _ _ _ _ _ l)
      obtain ⟨w0, m0, e0⟩ := sm (-n * (n + 1 + 2 * (i + j + k)) / 2) i j k (n - 1) fun h => by simp [show n = 0 by omega]
      --> w0 : ↥H;  m0 : w0 ∈ V (i + j + k + n)
      --> e0 : ∀ᵐ (x : Space), ↑↑w0 x = -↑n * (↑n + 1 + 2 * (↑i + ↑j + ↑k)) / 2 * (ρ x * slater i j k (n - 1) (1 / 3) x)
      obtain ⟨w1, m1, e1⟩ := sm (-i * (i - 1 : ℕ) / 2) (i - 2) j k (n + 1) fun h => by simp [show i - 1 = 0 by omega]
      --> w1 : ↥H;  m1 : w1 ∈ V (i + j + k + n)
      --> e1 : ∀ᵐ (x : Space), ↑↑w1 x = -↑i * ↑(i - 1) / 2 * (ρ x * slater (i - 2) j k (n + 1) (1 / 3) x)
      obtain ⟨w2, m2, e2⟩ := sm (-j * (j - 1 : ℕ) / 2) i (j - 2) k (n + 1) fun h => by simp [show j - 1 = 0 by omega]
      --> w2 : ↥H;  m2 : w2 ∈ V (i + j + k + n)
      --> e2 : ∀ᵐ (x : Space), ↑↑w2 x = -↑j * ↑(j - 1) / 2 * (ρ x * slater i (j - 2) k (n + 1) (1 / 3) x)
      obtain ⟨w3, m3, e3⟩ := sm (-k * (k - 1 : ℕ) / 2) i j (k - 2) (n + 1) fun h => by simp [show k - 1 = 0 by omega]
      --> w3 : ↥H;  m3 : w3 ∈ V (i + j + k + n)
      --> e3 : ∀ᵐ (x : Space), ↑↑w3 x = -↑k * ↑(k - 1) / 2 * (ρ x * slater i j (k - 2) (n + 1) (1 / 3) x)
      refine ⟨_, add_mem (add_mem m0 m1) (add_mem m2 m3), _, N2_slater i j k n third, ?_⟩
      --> ⊢ ∀ᵐ (x : Space), ↑↑(b (i, j, k, n), … + (w0 + w1 + (w2 + w3))).1 x = ρ x * slater i j k n (1 / 3) x ∧ TT (slater i j k n (1 / 3)) x = ρ x * ↑↑(b (i, j, k, n), ((↑(i + j + k + n) + 1) / 3) • b (i, j, k, n) + (w0 + w1 + (w2 + w3))).2 x
      filter_upwards [e0, e1, e2, e3, hb i j k n, Lp.coeFn_add w0 w1, Lp.coeFn_add w2 w3, Lp.coeFn_add (w0 + w1) (w2 + w3),
        Lp.coeFn_add (((((i + j + k + n : ℕ) : ℝ) + 1) / 3) • b (i, j, k, n)) (w0 + w1 + (w2 + w3)), Lp.coeFn_smul ((((i + j + k + n : ℕ) : ℝ) + 1) / 3) (b (i, j, k, n)),
        gen_ae (h1_slater i j k n (1 / 3)), gen_ae gen_ne] with x e0 e1 e2 e3 e4 a0 a1 a2 a3 a4 h hx
      --> x : Space
      --> e0 : ↑↑w0 x = -↑n * (↑n + 1 + 2 * (↑i + ↑j + ↑k)) / 2 * (ρ x * slater i j k (n - 1) (1 / 3) x)
      --> e1 : ↑↑w1 x = -↑i * ↑(i - 1) / 2 * (ρ x * slater (i - 2) j k (n + 1) (1 / 3) x)
      --> e2 : ↑↑w2 x = -↑j * ↑(j - 1) / 2 * (ρ x * slater i (j - 2) k (n + 1) (1 / 3) x)
      --> e3 : ↑↑w3 x = -↑k * ↑(k - 1) / 2 * (ρ x * slater i j (k - 2) (n + 1) (1 / 3) x)
      --> e4 : ↑↑(b (i, j, k, n)) x = ρ x * slater i j k n (1 / 3) x;  a0 : ↑↑(w0 + w1) x = (↑↑w0 + ↑↑w1) x
      --> a1 : ↑↑(w2 + w3) x = (↑↑w2 + ↑↑w3) x;  a2 : ↑↑(w0 + w1 + (w2 + w3)) x = (↑↑(w0 + w1) + ↑↑(w2 + w3)) x
      --> a3 : ↑↑(((↑(i + j + k + n) + 1) / 3) • b (i, j, k, n) + (w0 + w1 + (w2 + w3))) x = (↑↑(((↑(i + j + k + n) + 1) / 3) • b (i, j, k, n)) + ↑↑(w0 + w1 + (w2 + w3))) x
      --> a4 : ↑↑(((↑(i + j + k + n) + 1) / 3) • b (i, j, k, n)) x = (((↑(i + j + k + n) + 1) / 3) • ↑↑(b (i, j, k, n))) x
      --> h : h1 (slater i j k n (1 / 3)) x = (mon i j k x * (-(1 / 3) ^ 2 / 2 + (1 / 3 * (↑n + ↑i + ↑j + ↑k + 1) - 1) / ‖x‖ - ↑n * (↑n + 1 + 2 * (↑i + ↑j + ↑k)) / 2 / ‖x‖ ^ 2) - (↑i * ↑(i - 1) * mon (i - 2) j k x + ↑j * ↑(j - 1) * mon i (j - 2) k x + ↑k * ↑(k - 1) * mon i j (k - 2) x) / 2) * (‖x‖ ^ n * Real.exp (-(1 / 3) * ‖x‖))
      --> hx : ‖x‖ ≠ 0
      --> ⊢ ↑↑(b (i, j, k, n)) x = ρ x * slater i j k n (1 / 3) x ∧ TT (slater i j k n (1 / 3)) x = ρ x * ↑↑(… + (w0 + w1 + (w2 + w3))) x
      refine ⟨e4, ?_⟩
      --> ⊢ TT (slater i j k n (1 / 3)) x = ρ x * ↑↑(((↑(i + j + k + n) + 1) / 3) • b (i, j, k, n) + (w0 + w1 + (w2 + w3))) x
      simp only [a3, Pi.add_apply, a2, a1, a0, a4, Pi.smul_apply, smul_eq_mul, e0, e1, e2, e3, e4, TT_eq, h]
      simp only [mul_left_comm _ (ρ x), ← mul_add, ← mul_assoc (ρ x) (ρ x), ← hρ, slater]
      rcases n with _ | n <;> push_cast [Nat.add_sub_cancel] <;> field_simp <;> ring
    intro m v hv
    --> m : ℕ;  v : ↥H;  hv : v ∈ V (m + 1)  ⊢ ∃ w ∈ V m, (v, ((↑m + 1) / 3) • v + w) ∈ Γ
    induction hv using Submodule.span_induction with
    | mem v h =>
      --> h : v ∈ b '' {p | p.1 + p.2.1 + p.2.2.1 + p.2.2.2 < m + 1}
      obtain ⟨⟨i, j, k, n⟩, (h : i + j + k + n < m + 1), rfl⟩ := h
      --> i j k n : ℕ;  h : i + j + k + n < m + 1
      --> ⊢ ∃ w ∈ V m, (b (i, j, k, n), ((↑m + 1) / 3) • b (i, j, k, n) + w) ∈ Γ
      obtain ⟨w, p, q⟩ := gen i j k n
      --> w : ↥H;  p : w ∈ V (i + j + k + n)
      --> q : (b (i, j, k, n), ((↑(i + j + k + n) + 1) / 3) • b (i, j, k, n) + w) ∈ Γ
      rcases Nat.lt_succ_iff_lt_or_eq.1 h with l | rfl
      --> l : i + j + k + n < m
      · refine ⟨((((i + j + k + n : ℕ) : ℝ) - m) / 3) • b (i, j, k, n) + w, add_mem (Submodule.smul_mem _ _ (bV _ _ _ _ _ l))
          (Submodule.span_mono (Set.image_mono fun p hp => lt_trans hp l) p), ?_⟩
        --> ⊢ (b (i, j, k, n), ((↑m + 1) / 3) • b (i, j, k, n) + (((↑(i + j + k + n) - ↑m) / 3) • b (i, j, k, n) + w)) ∈ Γ
        convert q using 2; /-> ⊢ … = ((↑(i + j + k + n) + 1) / 3) • b (i, j, k, n) + w -/ module
      --> h : i + j + k + n < i + j + k + n + 1
      --> ⊢ ∃ w ∈ V (i + j + k + n), (b (i, j, k, n), ((↑(i + j + k + n) + 1) / 3) • b (i, j, k, n) + w) ∈ Γ
      · exact ⟨w, p, q⟩
    --> ⊢ ∃ w ∈ V m, (0, ((↑m + 1) / 3) • 0 + w) ∈ Γ
    | zero => exact ⟨0, zero_mem _, by rw [smul_zero, add_zero]; /-> ⊢ (0, 0) ∈ Γ -/ exact zero_mem _⟩
    | add x y _ _ a b =>
      --> hb : ∀ (i j k n : ℕ), ∀ᵐ (x : Space), ↑↑(b✝ (i, j, k, n)) x = ρ x * slater i j k n (1 / 3) x
      --> bV : ∀ (i j k n m : ℕ), i + j + k + n < m → b✝ (i, j, k, n) ∈ V m
      --> gen : ∀ (i j k n : ℕ), ∃ w ∈ V (i + j + k + n), (b✝ (i, j, k, n), ((↑(i + j + k + n) + 1) / 3) • b✝ (i, j, k, n) + w) ∈ Γ
      --> x y : ↥H;  hx✝ : x ∈ Submodule.span ℝ (b✝ '' {p | p.1 + p.2.1 + p.2.2.1 + p.2.2.2 < m + 1})
      --> hy✝ : y ∈ Submodule.span ℝ (b✝ '' {p | p.1 + p.2.1 + p.2.2.1 + p.2.2.2 < m + 1})
      --> a : ∃ w ∈ V m, (x, ((↑m + 1) / 3) • x + w) ∈ Γ;  b : ∃ w ∈ V m, (y, ((↑m + 1) / 3) • y + w) ∈ Γ
      --> ⊢ ∃ w ∈ V m, (x + y, ((↑m + 1) / 3) • (x + y) + w) ∈ Γ
      obtain ⟨w, p, q⟩ := a; obtain ⟨w', p', q'⟩ := b
      --> b : ℕ × ℕ × ℕ × ℕ → ↥H
      --> hb : ∀ (i j k n : ℕ), ∀ᵐ (x : Space), ↑↑(b (i, j, k, n)) x = ρ x * slater i j k n (1 / 3) x
      --> bV : ∀ (i j k n m : ℕ), i + j + k + n < m → b (i, j, k, n) ∈ V m
      --> gen : ∀ (i j k n : ℕ), ∃ w ∈ V (i + j + k + n), (b (i, j, k, n), ((↑(i + j + k + n) + 1) / 3) • b (i, j, k, n) + w) ∈ Γ
      --> hx✝ : x ∈ Submodule.span ℝ (b '' {p | p.1 + p.2.1 + p.2.2.1 + p.2.2.2 < m + 1})
      --> hy✝ : y ∈ Submodule.span ℝ (b '' {p | p.1 + p.2.1 + p.2.2.1 + p.2.2.2 < m + 1});  w : ↥H;  p : w ∈ V m
      --> q : (x, ((↑m + 1) / 3) • x + w) ∈ Γ;  w' : ↥H;  p' : w' ∈ V m;  q' : (y, ((↑m + 1) / 3) • y + w') ∈ Γ
      refine ⟨_, add_mem p p', ?_⟩
      --> ⊢ (x + y, ((↑m + 1) / 3) • (x + y) + (w + w')) ∈ Γ
      convert add_mem q q' using 1; rw [Prod.mk_add_mk]; congr 1; /-> ⊢ ((↑m + 1) / 3) • (x + y) + (w + w') = ((↑m + 1) / 3) • x + w + (((↑m + 1) / 3) • y + w') -/ module
    | smul c x _ a =>
      --> c : ℝ;  x : ↥H;  hx✝ : x ∈ Submodule.span ℝ (b '' {p | p.1 + p.2.1 + p.2.2.1 + p.2.2.2 < m + 1})
      --> a : ∃ w ∈ V m, (x, ((↑m + 1) / 3) • x + w) ∈ Γ  ⊢ ∃ w ∈ V m, (c • x, ((↑m + 1) / 3) • c • x + w) ∈ Γ
      obtain ⟨w, p, q⟩ := a
      --> w : ↥H;  p : w ∈ V m;  q : (x, ((↑m + 1) / 3) • x + w) ∈ Γ
      refine ⟨_, Submodule.smul_mem _ c p, ?_⟩
      --> ⊢ (c • x, ((↑m + 1) / 3) • c • x + c • w) ∈ Γ
      convert Submodule.smul_mem _ c q using 1; rw [Prod.smul_mk]; congr 1; /-> ⊢ ((↑m + 1) / 3) • c • x + c • w = c • (((↑m + 1) / 3) • x + w) -/ module
  --> ⊢ Ψ ∈ (V 2)ᗮ
  · intro u hu
    --> u : ↥H;  hu : u ∈ V 2  ⊢ inner ℝ u Ψ = 0
    induction hu using Submodule.span_induction with
    | mem v h =>
      --> v : ↥H;  h : v ∈ b '' {p | p.1 + p.2.1 + p.2.2.1 + p.2.2.2 < 2}  ⊢ inner ℝ v Ψ = 0
      obtain ⟨⟨i, j, k, n⟩, (h : i + j + k + n < 2), rfl⟩ := h
      --> i j k n : ℕ;  h : i + j + k + n < 2  ⊢ inner ℝ (b (i, j, k, n)) Ψ = 0
      obtain ⟨a, rfl, rfl, rfl, rfl⟩ : ∃ a : Orb, i = ![0, 0, 1, 0, 0] a ∧ j = ![0, 0, 0, 1, 0] a ∧ k = ![0, 0, 0, 0, 1] a ∧ n = ![0, 1, 0, 0, 0] a := by
        simp [Fin.exists_fin_succ]; /-> ⊢ i = 0 ∧ j = 0 ∧ k = 0 ∧ n = 0 ∨ i = 0 ∧ j = 0 ∧ k = 0 ∧ n = 1 ∨ i = 1 ∧ j = 0 ∧ k = 0 ∧ n = 0 ∨ i = 0 ∧ j = 1 ∧ k = 0 ∧ n = 0 ∨ i = 0 ∧ j = 0 ∧ k = 1 ∧ n = 0 -/ omega
      --> ⊢ inner ℝ (b (![0, 0, 1, 0, 0] a, ![0, 0, 0, 1, 0] a, ![0, 0, 0, 0, 1] a, ![0, 1, 0, 0, 0] a)) Ψ = 0
      rw [inn, ← orth a]
      --> ⊢ ∫ (x : Space), ↑↑… x * ↑↑Ψ x = ip (fun x => ‖x‖⁻¹ * low a x) ψ
      refine integral_congr_ae ?_
      --> ⊢ (fun x => …) =ᵐ[volume] fun x => (fun x => ‖x‖⁻¹ * low a x) x * ψ x
      filter_upwards [hΨ, hb (![0, 0, 1, 0, 0] a) (![0, 0, 0, 1, 0] a) (![0, 0, 0, 0, 1] a) (![0, 1, 0, 0, 0] a)] with x p q
      --> x : Space;  p : ↑↑Ψ x = ρ x * ψ x
      --> q : ↑↑(b (![0, 0, 1, 0, 0] a, ![0, 0, 0, 1, 0] a, ![0, 0, 0, 0, 1] a, ![0, 1, 0, 0, 0] a)) x = ρ x * slater (![0, 0, 1, 0, 0] a) (![0, 0, 0, 1, 0] a) (![0, 0, 0, 0, 1] a) (![0, 1, 0, 0, 0] a) (1 / 3) x
      --> ⊢ … = ‖x‖⁻¹ * low a x * ψ x
      rw [p, q, hρ, low]; /-> ⊢ ρ x * slater (![0, 0, 1, 0, 0] a) (![0, 0, 0, 1, 0] a) (![0, 0, 0, 0, 1] a) (![0, 1, 0, 0, 0] a) (1 / 3) x * (ρ x * ψ x) = ρ x * ρ x * slater (![0, 0, 1, 0, 0] a) (![0, 0, 0, 1, 0] a) (![0, 0, 0, 0, 1] a) (![0, 1, 0, 0, 0] a) (1 / 3) x * ψ x -/ ring
    --> ⊢ inner ℝ 0 Ψ = 0
    | zero => simp
    --> hb : ∀ (i j k n : ℕ), ∀ᵐ (x : Space), ↑↑(b✝ (i, j, k, n)) x = ρ x * slater i j k n (1 / 3) x
    --> bV : ∀ (i j k n m : ℕ), i + j + k + n < m → b✝ (i, j, k, n) ∈ V m;  x y : ↥H
    --> hx✝ : x ∈ Submodule.span ℝ (b✝ '' {p | p.1 + p.2.1 + p.2.2.1 + p.2.2.2 < 2})
    --> hy✝ : y ∈ Submodule.span ℝ (b✝ '' {p | p.1 + p.2.1 + p.2.2.1 + p.2.2.2 < 2});  a : inner ℝ x Ψ = 0
    --> b : inner ℝ y Ψ = 0  ⊢ inner ℝ (x + y) Ψ = 0
    | add x y _ _ a b => rw [inner_add_left, a, b, add_zero]
    --> c : ℝ;  x : ↥H;  hx✝ : x ∈ Submodule.span ℝ (b '' {p | p.1 + p.2.1 + p.2.2.1 + p.2.2.2 < 2})
    --> a : inner ℝ x Ψ = 0  ⊢ inner ℝ (c • x) Ψ = 0
    | smul c x _ a => rw [inner_smul_left, a, mul_zero]
  --> ⊢ ∀ p ∈ Γ, 2 * inner ℝ Ψ p.2 - inner ℝ p.1 p.2 ≤ e
  · rintro p ⟨v, a, b⟩
    --> hb : ∀ (i j k n : ℕ), ∀ᵐ (x : Space), ↑↑(b✝ (i, j, k, n)) x = ρ x * slater i j k n (1 / 3) x
    --> bV : ∀ (i j k n m : ℕ), i + j + k + n < m → b✝ (i, j, k, n) ∈ V m;  p : ↥H × ↥H;  v : Space → ℝ
    --> a : N2.mem v;  b : ∀ᵐ (x : Space), ↑↑p.1 x = ρ x * v x ∧ TT v x = ρ x * ↑↑p.2 x
    rw [inn, inn]
    --> ⊢ (2 * ∫ (x : Space), ↑↑Ψ x * ↑↑p.2 x) - ∫ (x : Space), ↑↑p.1 x * ↑↑p.2 x ≤ e
    refine le_trans (le_of_eq (congrArg₂ (2 * · - ·) ?_ ?_)) (he v a) <;> refine integral_congr_ae ?_ <;> filter_upwards [b, hΨ] with x b d <;> simp only [b, d] <;> ring

/-- `ψ` has the weak gradient `g`. -/
structure Wk (ψ : Space → ℝ) (g : Fin 3 → Space → ℝ) : Prop where
  s0 : Sq ψ
  s1 : Sq fun x => ‖x‖⁻¹ * ψ x
  sg : ∀ k, Sq (g k)
  ibp : ∀ k t, N1.mem t → ip ψ (D (ee k) t) = -ip (g k) t

lemma N1_wk {ψ : Space → ℝ} (h : N1.mem ψ) : Wk ψ fun k => D (ee k) ψ :=
  ⟨N1_sq h, N0_sqW h.1 T_inv, fun _ => N1_sqD h _, fun _ _ k => ibp h k _⟩

lemma Wk.shift {ψ : Space → ℝ} {g : Fin 3 → Space → ℝ} (h : Wk ψ g) (c : Orb → ℝ)
    (orth : ∀ a, ∑ b, c b * ip (fun x => ‖x‖⁻¹ * low a x) (φ b) = ip (fun x => ‖x‖⁻¹ * low a x) ψ) :
    0 ≤ 1 / 2 * ∑ k, ip (g k) (g k) - ip ψ (fun x => ‖x‖⁻¹ * ψ x) + 1 / 18 * ip ψ ψ + ∑ a : Orb, (en a + 1 / 18) * c a * (c a - 2 * ip (φ a) ψ) := by
  have dom (v : Space → ℝ) (hv : N2.mem v) : 2 * ip ψ (TT v) - ip v (TT v) ≤ 1 / 2 * ∑ k, ip (g k) (g k) + 1 / 18 * ip ψ ψ := by
    have e {ψ g} (h : Wk ψ g) : ip ψ (TT v) = 1 / 2 * ∑ k, ip (g k) (D (ee k) v) + 1 / 18 * ip ψ v := by
      unfold TT
      --> ⊢ (ip ψ fun x => -(1 / 2) * ∑ k, D (ee k) (D (ee k) v) x - -(1 / 18) * v x) = …
      rw [ip_sub h.s0 ((Sq.sum _ fun _ _ => N1_sqD (L2c_D hv _) _).smul _) ((N2_sq hv).smul _), ip_smul, ip_smul, ip_sum _ h.s0 fun _ _ => N1_sqD (L2c_D hv _) _]
      --> ⊢ -(1 / 2) * ∑ i, ip ψ (D (ee i) (D (ee i) v)) - -(1 / 18) * ip ψ v = …
      simp only [h.ibp _ _ (L2c_D hv _), Finset.sum_neg_distrib]; /-> ⊢ -(1 / 2) * -∑ x, ip (g x) (D (ee x) v) - -(1 / 18) * ip ψ v = 1 / 2 * ∑ x, ip (g x) (D (ee x) v) + 1 / 18 * ip ψ v -/ ring
    have am {f g : Space → ℝ} (a : Sq f) (b : Sq g) : 2 * ip f g ≤ ip f f + ip g g :=
      ((a.hi b).smul 2).le ((a.hi a).add (b.hi b)) (.of_forall fun x => by nlinarith [sq_nonneg (f x - g x)])
    have k (k : Fin 3) := am (h.sg k) (N1_sqD (L2c_K1 hv) (ee k))
    --> k : ∀ (k : Fin 3), 2 * ip (g k) (D (ee k) v) ≤ ip (g k) (g k) + ip (D (ee k) v) (D (ee k) v)
    rw [e h, e (N1_wk (L2c_K1 hv))]
    --> ⊢ 2 * (1 / 2 * ∑ k, ip (g k) (D (ee k) v) + 1 / 18 * ip ψ v) - (1 / 2 * ∑ k, ip (D (ee k) v) (D (ee k) v) + 1 / 18 * ip v v) ≤ …
    simp only [Fin.sum_univ_three]
    --> ⊢ 2 * (1 / 2 * (ip (g 0) (D (ee 0) v) + ip (g 1) (D (ee 1) v) + ip (g 2) (D (ee 2) v)) + 1 / 18 * ip ψ v) - (1 / 2 * (ip (D (ee 0) v) (D (ee 0) v) + ip (D (ee 1) v) (D (ee 1) v) + ip (D (ee 2) v) (D (ee 2) v)) + 1 / 18 * ip v v) ≤ 1 / 2 * (ip (g 0) (g 0) + ip (g 1) (g 1) + ip (g 2) (g 2)) + 1 / 18 * ip ψ ψ
    linarith [k 0, k 1, k 2, am h.s0 (N2_sq hv)]
  have n : N2.mem fun x => ∑ a, c a * φ a x := Cls.sum _ _ fun a _ => Cls.smul _ _ (N2_φ a)
  have eig := gen_ae (h1_lin.comb Finset.univ c (fun a _ => (N2_φ a).1.1) fun a _ => h1_φ a)
  --> eig : ∀ᵐ (x : Space), h1 (fun x => ∑ i, c i * φ i x) x = ∑ i, c i * (en ↑i * φ i x)
  have co (a : Orb) : ip (φ a) (fun x => ∑ a, c a * φ a x) = c a := by simp [ip_comb (sq_φ a) sq_φ, φ_orth]
  simp only [← ip_comb (N0_sqW (N2_low _).1 T_inv) sq_φ] at orth
  --> orth : ∀ (a : Orb), (ip (fun x => ‖x‖⁻¹ * low a x) fun x => ∑ i, c i * φ i x) = ip (fun x => ‖x‖⁻¹ * low a x) ψ
  generalize hΦ : (fun x => ∑ a, c a * φ a x) = Φ at *
  --> Φ : Space → ℝ;  hΦ : (fun x => ∑ a, c a * φ a x) = Φ;  n : N2.mem Φ
  --> eig : ∀ᵐ (x : Space), h1 Φ x = ∑ i, c i * (en ↑i * φ i x);  co : ∀ (a : Orb), ip (φ a) Φ = c a
  --> orth : ∀ (a : Orb), ip (fun x => ‖x‖⁻¹ * low a x) Φ = ip (fun x => ‖x‖⁻¹ * low a x) ψ
  have s0 := h.s0.sub (N2_sq n)
  --> s0 : Sq fun x => ψ x - Φ x
  have s1 : Sq fun x => ‖x‖⁻¹ * (ψ x - Φ x) := (h.s1.sub (N0_sqW n.1 T_inv)).cast fun x => by ring
  have main := sturm s0 s1 (fun a => by rw [ip_sub (N0_sqW (N2_low _).1 T_inv) h.s0 (N2_sq n), orth, sub_self])
    (e := 1 / 2 * ∑ k, ip (g k) (g k) + 1 / 18 * ip ψ ψ - 2 * ip ψ (TT Φ) + ip Φ (TT Φ)) fun v hv => by
      --> v : Space → ℝ;  hv : N2.mem v
      --> ⊢ 2 * ip (fun x => ψ x - Φ x) (TT v) - ip v (TT v) ≤ 1 / 2 * ∑ k, ip (g k) (g k) + 1 / 18 * ip ψ ψ - 2 * ip ψ (TT Φ) + ip Φ (TT Φ)
      have := dom _ (Cls.add _ hv n)
      --> this : 2 * ip ψ (TT fun x => v x + Φ x) - ip (fun x => v x + Φ x) (TT fun x => v x + Φ x) ≤ 1 / 2 * ∑ k, ip (g k) (g k) + 1 / 18 * ip ψ ψ
      have s := TT_symm hv n
      --> s : ip v (TT Φ) = ip Φ (TT v)
      simp only [ip_congr (gen_ae (TT_lin.add hv.1.1 n.1.1)), ip_add h.s0 (TT_sq hv) (TT_sq n), ip_add (N2_sq (Cls.add _ hv n)) (TT_sq hv) (TT_sq n)] at this
      --> this : 2 * (ip ψ (TT v) + ip ψ (TT Φ)) - (ip (fun x => v x + Φ x) (TT v) + ip (fun x => v x + Φ x) (TT Φ)) ≤ …
      rw [ip_comm (fun x => _) (TT v), ip_comm (fun x => v x + Φ x) (TT Φ), ip_add (TT_sq n) (N2_sq hv) (N2_sq n)] at this
      --> this : 2 * ((ip (TT v) fun x => ψ x) + ip ψ (TT Φ)) - (ip (fun x => v x + Φ x) (TT v) + (ip (TT Φ) v + ip (TT Φ) Φ)) ≤ …
      rw [ip_comm _ (TT v), ip_sub (TT_sq hv) h.s0 (N2_sq n)]
      --> ⊢ 2 * (ip (TT v) ψ - ip (TT v) Φ) - ip v (TT v) ≤ …
      linarith [ip_add (TT_sq hv) (N2_sq hv) (N2_sq n), ip_comm (fun x => v x + Φ x) (TT v), ip_comm ψ (TT v), ip_comm v (TT v), ip_comm Φ (TT v), ip_comm v (TT Φ), ip_comm Φ (TT Φ)]
  --> main : (ip (fun x => ψ x - Φ x) fun x => ‖x‖⁻¹ * (ψ x - Φ x)) ≤ 1 / 2 * ∑ k, ip (g k) (g k) + 1 / 18 * ip ψ ψ - 2 * ip ψ (TT Φ) + ip Φ (TT Φ)
  have := (((s0.hi s1).add ((h.s0.hi (TT_sq n)).smul 2)).sub ((N2_sq n).hi (TT_sq n))).uniq
    ((h.s0.hi h.s1).sub (HI.univ fun a : Orb => (((sq_φ a).hi (N2_sq n)).sub (((sq_φ a).hi h.s0).smul 2)).smul ((en a + 1 / 18) * c a)))
    (eig.mono fun x hx => by rw [TT_eq, hx, ← hΦ]; simp only [Fin.sum_univ_five]; /-> x : Space;  hx : h1 Φ x = ∑ i, c i * (en ↑i * φ i x)  ⊢ (long) -/ ring)
  --> this : (ip (fun x => ψ x - Φ x) fun x => ‖x‖⁻¹ * (ψ x - Φ x)) + 2 * ip ψ (TT Φ) - ip Φ (TT Φ) = (ip ψ fun x => ‖x‖⁻¹ * ψ x) - ∑ i, (en ↑i + 1 / 18) * c i * (ip (φ i) Φ - 2 * ip (φ i) ψ)
  simp only [co] at this
  --> this : … = (ip ψ fun x => ‖x‖⁻¹ * ψ x) - ∑ x, (en ↑x + 1 / 18) * c x * (c x - 2 * ip (φ x) ψ)
  linarith

theorem Wk.gap {ψ : Space → ℝ} {g : Fin 3 → Space → ℝ} (h : Wk ψ g) :
    ∑ a : Orb, (en a + 1 / 18) * ip (φ a) ψ ^ 2 ≤ 1 / 2 * ∑ k, ip (g k) (g k) - ip ψ (fun x => ‖x‖⁻¹ * ψ x) + 1 / 18 * ip ψ ψ := by
  have neg (a : Orb) : en a + 1 / 18 < 0 := by unfold en; /-> ⊢ (if ↑a = 0 then -(1 / 2) else -(1 / 8)) + 1 / 18 < 0 -/ split_ifs <;> norm_num
  let M := Matrix.vecMulLinear (Matrix.of fun b a => ip (fun x => ‖x‖⁻¹ * low a x) (φ b))
  obtain ⟨c, hc⟩ := LinearMap.surjective_of_injective (f := M) ((injective_iff_map_eq_zero M).2 fun c hc => by
    --> c : Orb → ℝ;  hc : M c = 0  ⊢ c = 0
    have := (N1_wk (Cls.zero _)).shift c fun a => (congrFun hc a).trans (by simp [ip])
    --> this : 0 ≤ ((1 / 2 * ∑ k, ip (D (ee k) fun x => 0) (D (ee k) fun x => 0) - ip (fun x => 0) fun x => ‖x‖⁻¹ * 0) + 1 / 18 * ip (fun x => 0) fun x => 0) + ∑ a, (en ↑a + 1 / 18) * c a * (c a - 2 * ip (φ a) fun x => 0)
    simp only [ip, D, mul_zero, integral_zero, deriv_const', Finset.sum_const_zero, sub_zero, zero_add, mul_assoc] at this
    --> this : 0 ≤ ∑ x, (en ↑x + 1 / 18) * (c x * c x)
    have l (a : Orb) (_ : a ∈ Finset.univ) := mul_nonpos_of_nonpos_of_nonneg (neg a).le (mul_self_nonneg (c a))
    --> l : ∀ a ∈ Finset.univ, (en ↑a + 1 / 18) * (c a * c a) ≤ 0
    ext a
    --> a : Orb  ⊢ c a = 0 a
    exact mul_self_eq_zero.1 ((mul_eq_zero.1 ((Finset.sum_eq_zero_iff_of_nonpos l).1 (le_antisymm (Finset.sum_nonpos l) this) a (by simp))).resolve_left (neg a).ne))
    fun a => ip (fun x => ‖x‖⁻¹ * low a x) ψ
  --> c : Orb → ℝ;  hc : M c = fun a => ip (fun x => ‖x‖⁻¹ * low a x) ψ
  have a := h.shift c (congrFun hc)
  --> a : 0 ≤ (1 / 2 * ∑ k, ip (g k) (g k) - ip ψ fun x => ‖x‖⁻¹ * ψ x) + 1 / 18 * ip ψ ψ + ∑ a, (en ↑a + 1 / 18) * c a * (c a - 2 * ip (φ a) ψ)
  have b : ∑ a : Orb, ((en a + 1 / 18) * ip (φ a) ψ ^ 2 + (en a + 1 / 18) * c a * (c a - 2 * ip (φ a) ψ)) ≤ 0 :=
    Finset.sum_nonpos fun a _ => by nlinarith [neg a, sq_nonneg (c a - ip (φ a) ψ)]
  rw [Finset.sum_add_distrib] at b
  --> b : ∑ x, (en ↑x + 1 / 18) * ip (φ x) ψ ^ 2 + ∑ x, (en ↑x + 1 / 18) * c x * (c x - 2 * ip (φ x) ψ) ≤ 0
  linarith

end Ne2
end
/-! Products of orbitals, and the projections on an orbital in one variable. -/
noncomputable section
namespace Ne2
open MeasureTheory Filter Topology Function
open Numerics (en core)

abbrev Conf (N : ℕ) := Fin N → Space
variable {N : ℕ}

def Φ (a : Fin N → Orb) (x : Conf N) : ℝ := ∏ i, φ (a i) (x i)
def cor (a : Fin N → Orb) : ℕ := ∑ i, core (a i)
def Same (i j : Fin N) : Prop := (i.val < (N + 1) / 2 ↔ j.val < (N + 1) / 2)
instance (i j : Fin N) : Decidable (Same i j) := by unfold Same; /-> ⊢ Decidable (↑i < (N + 1) / 2 ↔ ↑j < (N + 1) / 2) -/ infer_instance
def Anti {T : Type} (f : (Fin N → T) → ℝ) : Prop := ∀ i j : Fin N, i ≠ j → Same i j → ∀ x, f (x ∘ Equiv.swap i j) = -f x

@[fun_prop] lemma φ_cont (a : Orb) : Continuous (φ a) := by unfold φ X mon Rad; /-> ⊢ Continuous fun x => x.ofLp 0 ^ Numerics.along (↑a) 0 * x.ofLp 1 ^ Numerics.along (↑a) 1 * x.ofLp 2 ^ Numerics.along (↑a) 2 * (Numerics.nc (Numerics.ty ↑a) * (1 + Numerics.rc (Numerics.ty ↑a) * ‖x‖) * Real.exp (-(↑(Numerics.ex (Numerics.ty ↑a)) / 2) * ‖x‖)) -/ fun_prop

lemma Φ_orth (a b : Fin N → Orb) : ip (Φ a) (Φ b) = if a = b then 1 else 0 := by
  simp only [ip, Φ, ← Finset.prod_mul_distrib]
  --> ⊢ ∫ (x : Conf N), ∏ x_1, φ (a x_1) (x x_1) * φ (b x_1) (x x_1) = if a = b then 1 else 0
  rw [integral_fintype_prod_volume_eq_prod fun i x => φ (a i) x * φ (b i) x]
  --> ⊢ ∏ i, ∫ (x : Space), φ (a i) x * φ (b i) x = if a = b then 1 else 0
  have := φ_orth; unfold ip at this
  --> this : ∀ (a b : Orb), ∫ (x : Space), φ a x * φ b x = if a = b then 1 else 0
  simp [this, Fintype.prod_boole, funext_iff]

lemma sq_prod {f : Fin N → Space → ℝ} (c : ∀ i, Continuous (f i)) (h : ∀ i, Sq (f i)) : Sq fun x : Conf N => ∏ i, f i (x i) :=
  Sq.of (Continuous.aestronglyMeasurable (by fun_prop)) (by
    --> ⊢ Integrable (fun x => (∏ i, f i (x i)) * ∏ i, f i (x i)) volume
    simp only [← Finset.prod_mul_distrib]; /-> ⊢ Integrable (fun x => ∏ x_1, f x_1 (x x_1) * f x_1 (x x_1)) volume -/ exact Integrable.fintype_prod fun i => ((h i).hi (h i)).1)
lemma sq_Φ (a : Fin N → Orb) : Sq (Φ a) := sq_prod (fun _ => φ_cont _) fun _ => sq_φ _

def exch (i : Fin N) : Conf N × Space ≃ᵐ Conf N × Space :=
  MeasurableEquiv.ofInvolutive (fun p => (update p.1 i p.2, p.1 i)) (fun p => by simp) (by fun_prop)
lemma exch_apply (i : Fin N) (p : Conf N × Space) : exch i p = (update p.1 i p.2, p.1 i) := rfl

lemma exch_mp (i : Fin N) : MeasurePreserving (exch i) (volume.prod volume) (volume.prod volume) := by
  have a := volume_preserving_piFinSuccAbove (fun _ : Fin (N + 1) => Space) 0
  --> a : MeasurePreserving (⇑(MeasurableEquiv.piFinSuccAbove (fun x => Space) 0)) volume volume
  have b := volume_measurePreserving_piCongrLeft (fun _ : Fin (N + 1) => Space) (Equiv.swap 0 i.succ)
  --> b : MeasurePreserving (⇑(MeasurableEquiv.piCongrLeft (fun x => Space) (Equiv.swap 0 i.succ))) volume volume
  convert Measure.measurePreserving_swap.comp (a.comp (b.symm.comp (a.symm.comp Measure.measurePreserving_swap))) using 1
  --> ⊢ ⇑(exch i) = Prod.swap ∘ ⇑(MeasurableEquiv.piFinSuccAbove (fun x => Space) 0) ∘ ⇑(MeasurableEquiv.piCongrLeft (fun x => Space) (Equiv.swap 0 i.succ)).symm ∘ ⇑(MeasurableEquiv.piFinSuccAbove (fun x => Space) 0).symm ∘ Prod.swap
  ext p : 1
  --> p : Conf N × Space  ⊢ (exch i) p = (Prod.swap ∘ …) p
  simp only [exch_apply, comp_apply, MeasurableEquiv.piCongrLeft, MeasurableEquiv.symm_mk, MeasurableEquiv.coe_mk]
  --> ⊢ (update p.1 i p.2, p.1 i) = (… ((Equiv.piCongrLeft (fun x => Space) (Equiv.swap 0 i.succ)).symm (… p.swap))).swap
  refine Prod.ext (funext fun j => ?_) (by simp)
  --> j : Fin N  ⊢ (update p.1 i p.2, p.1 i).1 j = ….1 j
  by_cases h : j = i <;> simp [h, Fin.tail, Equiv.swap_apply_def]

lemma slice_nonneg (i : Fin N) {F : Conf N → ℝ} {c : ℝ} (h : HI volume F c) (k : ∀ x, 0 ≤ ∫ y, F (update x i y)) : 0 ≤ c := by
  have a := h.prod ((sq_φ 0).hi (sq_φ 0))
  --> a : HI (volume.prod volume) (fun p => F p.1 * (φ 0 p.2 * φ 0 p.2)) (c * ip (φ 0) (φ 0))
  rw [φ_orth, if_pos rfl, mul_one] at a
  --> a : HI (volume.prod volume) (fun p => F p.1 * (φ 0 p.2 * φ 0 p.2)) c
  rw [← a.2, ← (exch_mp i).integral_comp', integral_prod]
  --> ⊢ 0 ≤ ∫ (x : Conf N) (y : Space), F ((exch i) (x, y)).1 * (φ 0 ((exch i) (x, y)).2 * φ 0 ((exch i) (x, y)).2)
  · refine integral_nonneg fun x => ?_
    --> x : Conf N
    --> ⊢ 0 x ≤ ∫ (y : Space), F ((exch i) (x, y)).1 * (φ 0 ((exch i) (x, y)).2 * φ 0 ((exch i) (x, y)).2)
    simp only [exch_apply, integral_mul_const]
    --> ⊢ 0 x ≤ (∫ (a : Space), F (update x i a)) * (φ 0 (x i) * φ 0 (x i))
    exact mul_nonneg (k x) (mul_self_nonneg _)
  --> ⊢ Integrable (fun x => F ((exch i) x).1 * (φ 0 ((exch i) x).2 * φ 0 ((exch i) x).2)) (volume.prod volume)
  · exact (exch_mp i).integrable_comp_of_integrable a.1

def env (x : Space) : ℝ := ∑ a, |φ a x|
@[fun_prop] lemma env_cont : Continuous env := by unfold env; /-> ⊢ Continuous fun x => ∑ a, |φ a x| -/ fun_prop
lemma env_sq : Sq env := Sq.sum _ fun a _ => (sq_φ a).abs
lemma env_le (a : Orb) (x : Space) : |φ a x| ≤ env x := Finset.single_le_sum (f := fun a => |φ a x|) (fun _ _ => abs_nonneg _) (by simp)
lemma env_pos (x : Space) : 0 < env x := by
  refine lt_of_lt_of_le (abs_pos.2 ?_) (env_le 0 x)
  --> ⊢ φ 0 x ≠ 0
  simp [φ, X_eq, Rad, Numerics.ty, Numerics.rc, Numerics.nc]; /-> ⊢ ¬√Real.pi = 0 -/ positivity

variable (N) in
def Bdd : Submodule ℝ (Conf N → ℝ) where
  carrier := {f | Measurable f ∧ ∃ C, ∀ x, |f x| ≤ C * ∏ i, env (x i)}
  zero_mem' := ⟨measurable_const, 0, by simp⟩
  add_mem' := fun ⟨m, C, h⟩ ⟨m', C', h'⟩ => ⟨m.add m', C + C', fun x => (abs_add_le _ _).trans (by linarith [h x, h' x])⟩
  smul_mem' := fun c f ⟨m, C, h⟩ => ⟨m.const_mul c, |c| * C, fun x => by
    --> ⊢ |(c • f) x| ≤ |c| * C * ∏ i, env (x i)
    rw [Pi.smul_apply, smul_eq_mul, abs_mul, mul_assoc]; /-> ⊢ |c| * |f x| ≤ |c| * (C * ∏ i, env (x i)) -/ exact mul_le_mul_of_nonneg_left (h x) (abs_nonneg _)⟩

lemma Bdd_sq (f : Bdd N) : Sq f.1 := by
  obtain ⟨m, C, h⟩ := f.2
  --> m : Measurable ↑f;  C : ℝ;  h : ∀ (x : Conf N), |↑f x| ≤ C * ∏ i, env (x i)
  exact ⟨((sq_prod (fun _ => env_cont) fun _ => env_sq).smul C).1.mono' m.aestronglyMeasurable (.of_forall h)⟩

lemma env_update (x : Conf N) (i : Fin N) (y : Space) : ∏ j, env (update x i y j) = (∏ j, env (x j)) / env (x i) * env y := by
  rw [← Finset.mul_prod_erase _ _ (Finset.mem_univ i), ← Finset.mul_prod_erase _ (fun j => env (x j)) (Finset.mem_univ i), update_self,
    Finset.prod_congr rfl fun j hj => by rw [update_of_ne (Finset.ne_of_mem_erase hj)], mul_div_cancel_left₀ _ (env_pos _).ne', mul_comm]

lemma Bdd_slice (f : Bdd N) (x : Conf N) (i : Fin N) : Sq fun y => f.1 (update x i y) := by
  obtain ⟨m, C, h⟩ := f.2
  --> m : Measurable ↑f;  C : ℝ;  h : ∀ (x : Conf N), |↑f x| ≤ C * ∏ i, env (x i)
  exact ⟨((env_sq.smul _).smul C).1.mono' (m.comp (measurable_update x)).aestronglyMeasurable (.of_forall fun y => env_update x i y ▸ h _)⟩

def Pa (i : Fin N) (a : Orb) : Module.End ℝ (Bdd N) where
  toFun f := ⟨fun x => ip (φ a) (fun y => f.1 (update x i y)) * φ a (x i), by
    --> ⊢ (fun x => (ip (φ a) fun y => ↑f (update x i y)) * φ a (x i)) ∈ Bdd N
    obtain ⟨m, C, h⟩ := f.2
    --> m : Measurable ↑f;  C : ℝ;  h : ∀ (x : Conf N), |↑f x| ≤ C * ∏ i, env (x i)
    refine ⟨Measurable.mul (StronglyMeasurable.integral_prod_right' (f := fun p : Conf N × Space => φ a p.2 * f.1 (update p.1 i p.2))
      (Measurable.stronglyMeasurable (by fun_prop))).measurable (by fun_prop), C * ip env env, fun x => ?_⟩
    --> x : Conf N
    --> ⊢ |(fun x => (ip (φ a) fun y => ↑f (update x i y)) * φ a (x i)) x| ≤ C * ip env env * ∏ i, env (x i)
    have I := (env_sq.hi env_sq).smul (C * ((∏ j, env (x j)) / env (x i)))
    --> I : HI volume (fun x_1 => C * ((∏ j, env (x j)) / env (x i)) * (env x_1 * env x_1)) (C * ((∏ j, env (x j)) / env (x i)) * ip env env)
    have : |ip (φ a) fun y => f.1 (update x i y)| ≤ _ := (norm_integral_le_of_norm_le (f := fun y => φ a y * f.1 (update x i y)) I.1 (.of_forall fun y => by
      --> y : Space  ⊢ ‖φ a y * ↑f (update x i y)‖ ≤ C * ((∏ j, env (x j)) / env (x i)) * (env y * env y)
      rw [norm_mul]
      --> ⊢ ‖φ a y‖ * ‖↑f (update x i y)‖ ≤ C * ((∏ j, env (x j)) / env (x i)) * (env y * env y)
      refine (mul_le_mul (env_le a y) (h _) (abs_nonneg _) (env_pos _).le).trans (le_of_eq ?_)
      --> ⊢ env y * (C * ∏ i_1, env (update x i y i_1)) = C * ((∏ j, env (x j)) / env (x i)) * (env y * env y)
      rw [env_update]; ring)).trans I.2.le
    --> this : |ip (φ a) fun y => ↑f (update x i y)| ≤ C * ((∏ j, env (x j)) / env (x i)) * ip env env
    rw [abs_mul]
    --> ⊢ |ip (φ a) fun y => ↑f (update x i y)| * |φ a (x i)| ≤ C * ip env env * ∏ i, env (x i)
    refine (mul_le_mul this (env_le a _) (abs_nonneg _) ((abs_nonneg _).trans this)).trans (le_of_eq ?_)
    --> ⊢ C * ((∏ j, env (x j)) / env (x i)) * ip env env * env (x i) = C * ip env env * ∏ i, env (x i)
    have := env_pos (x i); /-> this : 0 < env (x i) -/ field_simp⟩
  map_add' f g := by ext x; /-> x : Conf N  ⊢ ↑⟨fun x => (ip (φ a) fun y => ↑(f + g) (update x i y)) * φ a (x i), ⋯⟩ x = ↑(⟨fun x => (ip (φ a) fun y => ↑f (update x i y)) * φ a (x i), ⋯⟩ + ⟨fun x => (ip (φ a) fun y => ↑g (update x i y)) * φ a (x i), ⋯⟩) x -/ simp [ip_add (sq_φ a) (Bdd_slice f x i) (Bdd_slice g x i), add_mul]
  map_smul' c f := by ext x; /-> x : Conf N  ⊢ ↑⟨fun x => (ip (φ a) fun y => ↑(c • f) (update x i y)) * φ a (x i), ⋯⟩ x = ↑((RingHom.id ℝ) c • ⟨fun x => (ip (φ a) fun y => ↑f (update x i y)) * φ a (x i), ⋯⟩) x -/ simp [ip_smul, mul_assoc]

lemma Pa_apply (i : Fin N) (a : Orb) (f : Bdd N) (x : Conf N) : (Pa i a f).1 x = ip (φ a) (fun y => f.1 (update x i y)) * φ a (x i) := rfl

lemma Pa_mul (i : Fin N) (a b : Orb) : Pa i a * Pa i b = if a = b then Pa i a else 0 := by
  ext f x
  --> f : ↥(Bdd N);  x : Conf N  ⊢ ↑((Pa i a * Pa i b) f) x = ↑((if a = b then Pa i a else 0) f) x
  split_ifs with h <;> simp [Pa_apply, ip_smul, φ_orth, h]

lemma Pa_two {i j : Fin N} (h : i ≠ j) (a b : Orb) (f : Bdd N) (x : Conf N) :
    (Pa i a (Pa j b f)).1 x = (∫ y, ∫ z, φ a y * (φ b z * f.1 (update (update x i y) j z))) * φ b (x j) * φ a (x i) := by
  simp only [Pa_apply, ip, update_of_ne h.symm, integral_const_mul]
  --> ⊢ (∫ (x_1 : Space), φ a x_1 * ((∫ (x_2 : Space), φ b x_2 * ↑f (update (update x i x_1) j x_2)) * φ b (x j))) * φ a (x i) = (∫ (y : Space), φ a y * ∫ (a : Space), φ b a * ↑f (update (update x i y) j a)) * φ b (x j) * φ a (x i)
  simp only [← mul_assoc, integral_mul_const]

lemma Pa_comm {i j : Fin N} (h : i ≠ j) (a b : Orb) : Commute (Pa i a) (Pa j b) := by
  ext f x
  --> f : ↥(Bdd N);  x : Conf N  ⊢ ↑((Pa i a * Pa j b) f) x = ↑((Pa j b * Pa i a) f) x
  simp only [Module.End.mul_apply]
  --> ⊢ ↑((Pa i a) ((Pa j b) f)) x = ↑((Pa j b) ((Pa i a) f)) x
  rw [Pa_two h, Pa_two h.symm, integral_integral_swap, mul_right_comm]
  --> ⊢ (∫ (y : Space) (x_1 : Space), φ a x_1 * (φ b y * ↑f (update (update x i x_1) j y))) * φ a (x i) * φ b (x j) = (∫ (y : Space) (z : Space), φ b y * (φ a z * ↑f (update (update x j y) i z))) * φ a (x i) * φ b (x j)
  · simp only [update_comm h, mul_left_comm]
  --> ⊢ Integrable (uncurry fun y z => φ a y * (φ b z * ↑f (update (update x i y) j z))) (volume.prod volume)
  obtain ⟨m, C, k⟩ := f.2
  --> m : Measurable ↑f;  C : ℝ;  k : ∀ (x : Conf N), |↑f x| ≤ C * ∏ i, env (x i)
  refine (((env_sq.hi env_sq).prod (env_sq.hi env_sq)).smul (C * ((∏ j, env (x j)) / env (x i) / env (x j)))).1.mono'
    (Measurable.aestronglyMeasurable (by unfold uncurry; fun_prop)) (.of_forall fun p => ?_)
  --> p : Space × Space
  --> ⊢ ‖uncurry (fun y z => …) p‖ ≤ C * ((∏ j, env (x j)) / env (x i) / env (x j)) * (env p.1 * env p.1 * (env p.2 * env p.2))
  simp only [uncurry, norm_mul]
  --> ⊢ ‖φ a p.1‖ * (‖φ b p.2‖ * ‖↑f (update (update x i p.1) j p.2)‖) ≤ …
  refine (mul_le_mul (env_le a _) (mul_le_mul (env_le b _) (k _) (abs_nonneg _) (env_pos _).le) (by positivity) (env_pos _).le).trans (le_of_eq ?_)
  --> ⊢ env p.1 * (env p.2 * (C * ∏ i_1, env (update (update x i p.1) j p.2 i_1))) = …
  rw [env_update, env_update, update_of_ne h.symm]; /-> ⊢ env p.1 * (env p.2 * (C * ((∏ j, env (x j)) / env (x i) * env p.1 / env (x j) * env p.2))) = … -/ ring

def bip : LinearMap.BilinForm ℝ (Bdd N) := LinearMap.mk₂ ℝ (fun f g => ip f.1 g.1)
  (fun f g h => by simp only [ip_comm _ h.1]; /-> ⊢ ip ↑h ↑(f + g) = ip ↑h ↑f + ip ↑h ↑g -/ exact ip_add (Bdd_sq h) (Bdd_sq f) (Bdd_sq g))
  (fun c f h => by simp only [ip_comm _ h.1]; /-> ⊢ ip ↑h ↑(c • f) = c • ip ↑h ↑f -/ exact ip_smul c)
  (fun f g h => ip_add (Bdd_sq f) (Bdd_sq g) (Bdd_sq h)) fun c f g => ip_smul c
lemma bip_apply (f g : Bdd N) : bip f g = ip f.1 g.1 := rfl

lemma Pa_adj (i : Fin N) (a : Orb) (f g : Bdd N) : bip (Pa i a f) g = bip f (Pa i a g) := by
  have s (f : Bdd N) : Sq fun p : Conf N × Space => f.1 p.1 * φ a p.2 :=
    Sq.of ((Bdd_sq f).1.1.comp_fst.mul (sq_φ a).1.1.comp_snd) ((((Bdd_sq f).hi (Bdd_sq f)).prod ((sq_φ a).hi (sq_φ a))).cast fun p => by ring).1
  have e (f g : Bdd N) : ip f.1 (Pa i a g).1 = ∫ p : Conf N × Space, f.1 p.1 * φ a p.2 * (g.1 (exch i p).1 * φ a (exch i p).2) ∂volume.prod volume := by
    rw [integral_prod]
    --> ⊢ ip ↑f ↑((Pa i a) g) = ∫ (x : Conf N) (y : Space), ↑f (x, y).1 * φ a (x, y).2 * (↑g ((exch i) (x, y)).1 * φ a ((exch i) (x, y)).2)
    · simp only [ip, Pa_apply, exch_apply, ← integral_mul_const, ← integral_const_mul]
      --> ⊢ ∫ (x : Conf N) (a_1 : Space), ↑f x * (φ a a_1 * ↑g (update x i a_1) * φ a (x i)) = ∫ (x : Conf N) (y : Space), ↑f x * φ a y * (↑g (update x i y) * φ a (x i))
      congr 1; ext x; congr 1; ext y; /-> x : Conf N;  y : Space  ⊢ ↑f x * (φ a y * ↑g (update x i y) * φ a (x i)) = ↑f x * φ a y * (↑g (update x i y) * φ a (x i)) -/ ring
    --> ⊢ Integrable (fun p => ↑f p.1 * φ a p.2 * (↑g ((exch i) p).1 * φ a ((exch i) p).2)) (volume.prod volume)
    · exact ((s f).hi ⟨(s g).1.comp_measurePreserving (exch_mp i)⟩).1
  rw [bip_apply, bip_apply, ip_comm, e, e, ← (exch_mp i).integral_comp']
  --> ⊢ ∫ (x : Conf N × Space), ↑g ((exch i) x).1 * φ a ((exch i) x).2 * (↑f ((exch i) ((exch i) x)).1 * φ a ((exch i) ((exch i) x)).2) ∂volume.prod volume = ∫ (p : Conf N × Space), ↑f p.1 * φ a p.2 * (↑g ((exch i) p).1 * φ a ((exch i) p).2) ∂volume.prod volume
  congr 1; ext p; simp [exch_apply]; /-> p : Conf N × Space  ⊢ ↑g (update p.1 i p.2) * φ a (p.1 i) * (↑f p.1 * φ a p.2) = ↑f p.1 * φ a p.2 * (↑g (update p.1 i p.2) * φ a (p.1 i)) -/ ring

def Po (i : Fin N) : Option Orb → Module.End ℝ (Bdd N)
  | none => 1 - ∑ a, Pa i a
  | some a => Pa i a

lemma Po_sum (i : Fin N) (f : Bdd N) : ∑ o, Po i o f = f := by simp [Fintype.sum_option, Po]
lemma Po_mul (i : Fin N) (a b : Option Orb) (f : Bdd N) : Po i a (Po i b f) = if a = b then Po i b f else 0 := by
  have (a b : Orb) : Pa i a (Pa i b f) = if a = b then Pa i b f else 0 := by
    rw [← Module.End.mul_apply, Pa_mul]; /-> ⊢ (if a = b then Pa i a else 0) f = if a = b then (Pa i b) f else 0 -/ split_ifs with h <;> simp [h]
  cases a <;> cases b <;> simp [Po, this]
lemma Po_comm {i j : Fin N} (h : i ≠ j) (a b : Option Orb) (f : Bdd N) : Po i a (Po j b f) = Po j b (Po i a f) := by
  have (a b : Orb) : Pa i a (Pa j b f) = Pa j b (Pa i a f) := LinearMap.congr_fun (Pa_comm h a b) f
  cases a <;> cases b <;> simp [Po, this]
  --> ⊢ f - ∑ c, (Pa j c) f - (∑ x, (Pa i x) f - ∑ x, ∑ x_1, (Pa j x_1) ((Pa i x) f)) = f - ∑ x, (Pa i x) f - (∑ c, (Pa j c) f - ∑ x, ∑ x_1, (Pa j x) ((Pa i x_1) f))
  rw [Finset.sum_comm]; /-> ⊢ f - ∑ c, (Pa j c) f - (∑ x, (Pa i x) f - ∑ y, ∑ x, (Pa j y) ((Pa i x) f)) = … -/ abel
lemma Po_adj (i : Fin N) (a : Option Orb) (f g : Bdd N) : bip (Po i a f) g = bip f (Po i a g) := by
  cases a <;> simp [Po, Pa_adj]

lemma joint (f : Bdd N) : ∃ F : (Fin N → Option Orb) → Bdd N, ∑ a, F a = f ∧ ∀ a i o, Po i o (F a) = if o = a i then F a else 0 := by
  suffices ∀ S : Finset (Fin N), ∃ F : (Fin N → Option Orb) → Bdd N, ∑ a, F a = f ∧ ∀ a, ∀ i ∈ S, ∀ o, Po i o (F a) = if o = a i then F a else 0 by
    --> this : ∀ (S : Finset (Fin N)), ∃ F, ∑ a, F a = f ∧ ∀ (a : Fin N → Option Orb), ∀ i ∈ S, ∀ (o : Option Orb), (Po i o) (F a) = if o = a i then F a else 0
    simpa using this Finset.univ
  intro S
  --> S : Finset (Fin N)
  induction S using Finset.induction with
  --> ⊢ ∃ F, ∑ a, F a = f ∧ ∀ (a : Fin N → Option Orb), ∀ i ∈ ∅, …
  | empty => exact ⟨fun a => if a = fun _ => none then f else 0, by simp, by simp⟩
  | insert i S hi ih =>
    --> i : Fin N;  hi : i ∉ S
    --> ih : ∃ F, ∑ a, F a = f ∧ ∀ (a : Fin N → Option Orb), ∀ i ∈ S, ∀ (o : Option Orb), (Po i o) (F a) = if o = a i then F a else 0
    --> ⊢ ∃ F, ∑ a, F a = f ∧ ∀ (a : Fin N → Option Orb), ∀ i_1 ∈ insert i S, ∀ (o : Option Orb), (Po i_1 o) (F a) = if o = a i_1 then F a else 0
    obtain ⟨F, s, e⟩ := ih
    --> F : (Fin N → Option Orb) → ↥(Bdd N);  s : ∑ a, F a = f
    --> e : ∀ (a : Fin N → Option Orb), ∀ i ∈ S, ∀ (o : Option Orb), (Po i o) (F a) = if o = a i then F a else 0
    refine ⟨fun a => Po i (a i) (∑ o, F (update a i o)), ?_, fun a j hj o => ?_⟩
    --> ⊢ ∑ a, (fun a => (Po i (a i)) (∑ o, F (update a i o))) a = f
    · have inv : Involutive fun p : (Fin N → Option Orb) × Option Orb => (update p.1 i p.2, p.1 i) := fun p => by simp
      simp only [map_sum]
      --> ⊢ ∑ x, ∑ x_1, (Po i (x i)) (F (update x i x_1)) = f
      rw [← Fintype.sum_prod_type', ← inv.bijective.sum_comp, Fintype.sum_prod_type]
      --> ⊢ ∑ x, ∑ y, (Po i ((update (x, y).1 i (x, y).2, (x, y).1 i).1 i)) (F (update (update (x, y).1 i (x, y).2, (x, y).1 i).1 i (update (x, y).1 i (x, y).2, (x, y).1 i).2)) = f
      simp only [update_self, update_idem, update_eq_self, Po_sum, s]
    --> a : Fin N → Option Orb;  j : Fin N;  hj : j ∈ insert i S;  o : Option Orb
    --> ⊢ (Po j o) ((fun a => (Po i (a i)) (∑ o, F (update a i o))) a) = if o = a j then (fun a => (Po i (a i)) (∑ o, F (update a i o))) a else 0
    · rcases Finset.mem_insert.1 hj with rfl | hj
      --> hi : j ∉ S;  hj : j ∈ insert j S
      --> ⊢ (Po j o) ((fun a => (Po j (a j)) (∑ o, F (update a j o))) a) = if o = a j then (fun a => (Po j (a j)) (∑ o, F (update a j o))) a else 0
      · exact Po_mul ..
      --> hj : j ∈ S
      have ne : j ≠ i := fun h => hi (h ▸ hj)
      rw [Po_comm ne, map_sum]
      --> ⊢ (Po i (a i)) (∑ x, (Po j o) (F (update a i x))) = …
      simp only [e _ j hj, update_of_ne ne]
      --> ⊢ (Po i (a i)) (∑ x, if o = a j then F (update a i x) else 0) = if o = a j then … else 0
      split_ifs <;> simp

lemma pauli_count (S : Finset (Fin N)) (h : ∀ i ∈ S, ∀ j ∈ S, Same i j → i = j) : S.card ≤ 2 :=
  (Finset.card_le_card_of_injOn (t := Finset.univ) (fun i : Fin N => decide (i.val < (N + 1) / 2)) (fun _ _ => Finset.mem_coe.2 (Finset.mem_univ _))
    fun i hi j hj e => h i hi j hj (by simpa [Same] using e)).trans (by simp)

def E0 (N : ℕ) : ℝ := -(1 + ((N : ℝ) - 2) / 8)

lemma occupation (f : Bdd N) (anti : Anti f.1) : 5 / 72 * (ip f.1 f.1 - ∑ a, if cor a = 2 then ip (Φ a) f.1 ^ 2 else 0) + E0 N * ip f.1 f.1 ≤
    ∑ i, (∑ a : Orb, (en a + 1 / 18) * ip f.1 (Pa i a f).1 - 1 / 18 * ip f.1 f.1) := by
  obtain ⟨F, s, e⟩ := joint f
  --> F : (Fin N → Option Orb) → ↥(Bdd N);  s : ∑ a, F a = f
  --> e : ∀ (a : Fin N → Option Orb) (i : Fin N) (o : Option Orb), (Po i o) (F a) = if o = a i then F a else 0
  have fix (a i) : Po i (a i) (F a) = F a := by simp [e]
  have w (a) : bip f (F a) = bip (F a) (F a) := by
    conv_lhs => rw [← s]
    --> ⊢ (bip (∑ a, F a)) (F a) = (bip (F a)) (F a)
    simp only [map_sum, LinearMap.sum_apply]
    --> ⊢ ∑ d, (bip (F d)) (F a) = (bip (F a)) (F a)
    refine Fintype.sum_eq_single a fun b hb => ?_
    --> b : Fin N → Option Orb;  hb : b ≠ a  ⊢ (bip (F b)) (F a) = 0
    obtain ⟨i, hi⟩ := Function.ne_iff.1 hb
    --> i : Fin N;  hi : b i ≠ a i
    rw [← fix b i, Po_adj, e, if_neg hi, map_zero]
  have n : ip f.1 f.1 = ∑ a, bip f (F a) := by rw [← map_sum, s]; /-> ⊢ ip ↑f ↑f = (bip f) f -/ rfl
  have p (i : Fin N) (o : Orb) : ip f.1 (Pa i o f).1 = ∑ a, (if some o = a i then 1 else 0) * bip f (F a) := by
    have : Po i (some o) f = ∑ a, (if some o = a i then (1 : ℝ) else 0) • F a := by rw [← s, map_sum]; /-> ⊢ ∑ x, (Po i (some o)) (F x) = ∑ a, (if some o = a i then 1 else 0) • F a -/ simp [e]
    change bip f (Po i (some o) f) = _
    --> ⊢ (bip f) ((Po i (some o)) f) = ∑ a, (if some o = a i then 1 else 0) * (bip f) (F a)
    rw [this, map_sum]; /-> ⊢ ∑ x, (bip f) ((if some o = x i then 1 else 0) • F x) = ∑ a, (if some o = a i then 1 else 0) * (bip f) (F a) -/ simp only [map_smul, smul_eq_mul]
  have pauli (a) (i j : Fin N) (h : i ≠ j) (sp : Same i j) (hi : a i = some 0) (hj : a j = some 0) : bip f (F a) = 0 := by
    have z : Pa j 0 (Pa i 0 f) = 0 := by
      ext x
      --> x : Conf N  ⊢ ↑((Pa j 0) ((Pa i 0) f)) x = ↑0 x
      have c := congrArg (fun g : Bdd N => g.1 x) (LinearMap.congr_fun (Pa_comm h 0 0) f)
      --> c : ↑((Pa i 0 * Pa j 0) f) x = ↑((Pa j 0 * Pa i 0) f) x
      have sw (y z : Space) : f.1 (update (update x i y) j z) = -f.1 (update (update x j y) i z) := by
        rw [← anti i j h sp]; refine congrArg f.1 (funext fun k => ?_)
        --> k : Fin N  ⊢ update (update x i y) j z k = (update (update x j y) i z ∘ ⇑(Equiv.swap i j)) k
        simp only [comp_apply, update_apply, Equiv.swap_apply_def]; /-> ⊢ (if k = j then z else if k = i then y else x k) = if (if k = i then j else if k = j then i else k) = i then z else if (if k = i then j else if k = j then i else k) = j then y else x (if k = i then j else if k = j then i else k) -/ grind
      simp only [Module.End.mul_apply, Pa_two h, Pa_two h.symm, sw, mul_neg, integral_neg] at c ⊢
      --> c : (-∫ (a : Space) (a_1 : Space), φ 0 a * (φ 0 a_1 * ↑f (update (update x j a) i a_1))) * φ 0 (x j) * φ 0 (x i) = (∫ (y : Space) (z : Space), φ 0 y * (φ 0 z * ↑f (update (update x j y) i z))) * φ 0 (x i) * φ 0 (x j)
      --> ⊢ (∫ (y : Space) (z : Space), φ 0 y * (φ 0 z * ↑f (update (update x j y) i z))) * φ 0 (x i) * φ 0 (x j) = ↑0 x
      simp only [ZeroMemClass.coe_zero, Pi.zero_apply]; /-> ⊢ (∫ (y : Space) (z : Space), φ 0 y * (φ 0 z * ↑f (update (update x j y) i z))) * φ 0 (x i) * φ 0 (x j) = 0 -/ linarith
    rw [← fix a i, ← Po_adj, ← fix a j, ← Po_adj, hi, hj]; /-> ⊢ (bip ((Po j (some 0)) ((Po i (some 0)) f))) (F a) = 0 -/ simp [Po, z]
  have full (a : Fin N → Orb) : bip f (F (some ∘ a)) ≤ ip (Φ a) f.1 ^ 2 := by
    have (S : Finset (Fin N)) : ∃ g : Conf N → ℝ, (∀ x y, (∀ i ∉ S, x i = y i) → g x = g y) ∧ ∀ x, (F (some ∘ a)).1 x = (∏ i ∈ S, φ (a i) (x i)) * g x := by
      induction S using Finset.induction with
      --> ⊢ ∃ g, (∀ (x y : Conf N), (∀ i ∉ ∅, x i = y i) → g x = g y) ∧ ∀ (x : Conf N), ↑(F (some ∘ a)) x = (∏ i ∈ ∅, φ (a i) (x i)) * g x
      | empty => exact ⟨(F (some ∘ a)).1, fun x y h => congrArg _ (funext fun i => h i (by simp)), by simp⟩
      | insert i S hi ih =>
        --> i : Fin N;  hi : i ∉ S
        --> ih : ∃ g, (∀ (x y : Conf N), (∀ i ∉ S, x i = y i) → g x = g y) ∧ ∀ (x : Conf N), ↑(F (some ∘ a)) x = (∏ i ∈ S, φ (a i) (x i)) * g x
        --> ⊢ ∃ g, (∀ (x y : Conf N), (∀ i_1 ∉ insert i S, x i_1 = y i_1) → g x = g y) ∧ ∀ (x : Conf N), ↑(F (some ∘ a)) x = (∏ i ∈ insert i S, φ (a i) (x i)) * g x
        obtain ⟨g, g1, g2⟩ := ih
        --> g : Conf N → ℝ;  g1 : ∀ (x y : Conf N), (∀ i ∉ S, x i = y i) → g x = g y
        --> g2 : ∀ (x : Conf N), ↑(F (some ∘ a)) x = (∏ i ∈ S, φ (a i) (x i)) * g x
        refine ⟨fun x => ip (φ (a i)) fun y => g (update x i y), fun x y h => congrArg _ (funext fun z => g1 _ _ fun j hj => ?_), fun x => ?_⟩
        --> x y : Conf N;  h : ∀ i_1 ∉ insert i S, x i_1 = y i_1;  z : Space;  j : Fin N;  hj : j ∉ S
        --> ⊢ update x i z j = update y i z j
        · by_cases c : j = i <;> simp [c, h j, hj]
        --> x : Conf N
        --> ⊢ ↑(F (some ∘ a)) x = (∏ i ∈ insert i S, φ (a i) (x i)) * (fun x => ip (φ (a i)) fun y => g (update x i y)) x
        · rw [← fix _ i, Finset.prod_insert hi]
          --> ⊢ ↑((Po i ((some ∘ a) i)) (F (some ∘ a))) x = (φ (a i) (x i) * ∏ x_1 ∈ S, φ (a x_1) (x x_1)) * …
          have (y : Space) : ∏ j ∈ S, φ (a j) (update x i y j) = ∏ j ∈ S, φ (a j) (x j) :=
            Finset.prod_congr rfl fun j hj => by rw [update_of_ne fun h : j = i => hi (h ▸ hj)]
          simp only [comp_apply, Po, Pa_apply, g2, this, ip_smul]; /-> ⊢ ((∏ j ∈ S, φ (a j) (x j)) * ip (φ (a i)) fun x_1 => g (update x i x_1)) * φ (a i) (x i) = (φ (a i) (x i) * ∏ j ∈ S, φ (a j) (x j)) * ip (φ (a i)) fun x_1 => g (update x i x_1) -/ ring
    obtain ⟨g, g1, g2⟩ := this Finset.univ
    --> g : Conf N → ℝ;  g1 : ∀ (x y : Conf N), (∀ i ∉ Finset.univ, x i = y i) → g x = g y
    --> g2 : ∀ (x : Conf N), ↑(F (some ∘ a)) x = (∏ i, φ (a i) (x i)) * g x
    have : (F (some ∘ a)).1 = fun x => g 0 * Φ a x := funext fun x => by rw [g2, g1 x 0 (by simp), mul_comm]; /-> x : Conf N  ⊢ g 0 * ∏ i, φ (a i) (x i) = g 0 * Φ a x -/ rfl
    have k := w (some ∘ a)
    --> k : (bip f) (F (some ∘ a)) = (bip (F (some ∘ a))) (F (some ∘ a))
    simp only [bip_apply, this, ip_smul, ip_comm (fun x => g 0 * Φ a x) (Φ a), Φ_orth, if_true, ip_comm f.1 (Φ a)] at k ⊢
    --> k : g 0 * ip (Φ a) ↑f = g 0 * (g 0 * 1)  ⊢ g 0 * ip (Φ a) ↑f ≤ ip (Φ a) ↑f ^ 2
    nlinarith [sq_nonneg (g 0 - ip (Φ a) f.1)]
  have G : ∑ a, (∑ b : Fin N → Orb, if a = some ∘ b ∧ cor b = 2 then 1 else 0) * bip f (F a) ≤ ∑ a, if cor a = 2 then ip (Φ a) f.1 ^ 2 else 0 := by
    simp only [Finset.sum_mul]
    --> ⊢ ∑ x, ∑ i, (if x = some ∘ i ∧ cor i = 2 then 1 else 0) * (bip f) (F x) ≤ …
    rw [Finset.sum_comm]
    --> ⊢ ∑ y, ∑ x, (if x = some ∘ y ∧ cor y = 2 then 1 else 0) * (bip f) (F x) ≤ …
    refine Finset.sum_le_sum fun b _ => ?_
    --> b : Fin N → Orb;  x✝ : b ∈ Finset.univ
    --> ⊢ ∑ x, (if x = some ∘ b ∧ cor b = 2 then 1 else 0) * (bip f) (F x) ≤ if cor b = 2 then ip (Φ b) ↑f ^ 2 else 0
    by_cases h : cor b = 2 <;> simp [h, full]
  have K (a : Fin N → Option Orb) : (5 / 72 * (1 - ∑ b : Fin N → Orb, if a = some ∘ b ∧ cor b = 2 then 1 else 0) + E0 N) * bip f (F a) ≤
      (∑ i, (∑ o : Orb, (en o + 1 / 18) * (if some o = a i then 1 else 0) - 1 / 18)) * bip f (F a) := by
    by_cases z : bip f (F a) = 0
    --> z : (bip f) (F a) = 0
    · simp [z]
    --> z : ¬(bip f) (F a) = 0
    refine mul_le_mul_of_nonneg_right ?_ (w a ▸ ip_nonneg _)
    --> ⊢ … + E0 N ≤ ∑ i, …
    have c := pauli_count (Finset.univ.filter fun i => a i = some 0) fun i hi j hj sp => by_contra fun h => z (pauli a i j h sp (by simpa using hi) (by simpa using hj))
    --> c : {i | a i = some 0}.card ≤ 2
    have l (t : Option Orb) : ∑ o : Orb, (en o + 1 / 18) * (if some o = t then 1 else 0) - 1 / 18 =
        -1 / 8 - 3 / 8 * (if t = some 0 then 1 else 0) + 5 / 72 * (if t = none then 1 else 0) := by
      rcases t with _ | t
      --> ⊢ (∑ o, (en ↑o + 1 / 18) * if some o = none then 1 else 0) - 1 / 18 = (-1 / 8 - 3 / 8 * if none = some 0 then 1 else 0) + 5 / 72 * if none = none then 1 else 0
      · simp; /-> ⊢ -18⁻¹ = -1 / 8 + 5 / 72 -/ norm_num
      --> t : Orb
      --> ⊢ (∑ o, (en ↑o + 1 / 18) * if some o = some t then 1 else 0) - 1 / 18 = (-1 / 8 - 3 / 8 * if some t = some 0 then 1 else 0) + 5 / 72 * if some t = none then 1 else 0
      · by_cases h : t = 0 <;> simp [en, h] <;> norm_num
    simp only [l]
    --> ⊢ … ≤ ∑ x, ((-1 / 8 - 3 / 8 * if a x = some 0 then 1 else 0) + 5 / 72 * if a x = none then 1 else 0)
    simp only [Finset.sum_add_distrib, Finset.sum_sub_distrib, ← Finset.mul_sum, Finset.sum_boole, Finset.sum_const, Finset.card_univ, Fintype.card_fin, nsmul_eq_mul, E0]
    --> ⊢ 5 / 72 * (1 - ↑{x | a = some ∘ x ∧ cor x = 2}.card) + -(1 + (↑N - 2) / 8) ≤ ↑N * (-1 / 8) - 3 / 8 * ↑{x | a x = some 0}.card + 5 / 72 * ↑{x | a x = none}.card
    have : 27 * (Finset.univ.filter fun i => a i = some 0).card ≤ 49 + 5 * (Finset.univ.filter fun i => a i = none).card + 5 * (Finset.univ.filter fun b => a = some ∘ b ∧ cor b = 2).card := by
      by_cases h : ∃ i, a i = none
      --> h : ∃ i, a i = none
      · have : 0 < (Finset.univ.filter fun i => a i = none).card := Finset.card_pos.2 (by simpa [Finset.Nonempty] using h)
        omega
      --> h : ¬∃ i, a i = none
      choose b hb using fun i => Option.ne_none_iff_exists'.1 (not_exists.1 h i)
      --> b : Fin N → Orb;  hb : ∀ (i : Fin N), a i = some (b i)
      have cb : cor b = (Finset.univ.filter fun i => a i = some 0).card := by simp [cor, core, hb]
      by_cases h2 : cor b = 2
      --> h2 : cor b = 2
      · have : 0 < (Finset.univ.filter fun b => a = some ∘ b ∧ cor b = 2).card := Finset.card_pos.2 ⟨b, Finset.mem_filter.2 ⟨by simp, funext hb, h2⟩⟩
        omega
      --> h2 : ¬cor b = 2
      omega
    have := (Nat.cast_le (α := ℝ)).2 this
    --> this : ↑(27 * {i | a i = some 0}.card) ≤ ↑(49 + 5 * {i | a i = none}.card + 5 * {b | a = some ∘ b ∧ cor b = 2}.card)
    push_cast at this; /-> this : 27 * ↑{i | a i = some 0}.card ≤ 49 + 5 * ↑{i | a i = none}.card + 5 * ↑{b | a = some ∘ b ∧ cor b = 2}.card -/ linarith
  have := Finset.sum_le_sum (s := Finset.univ) fun a _ => K a
  --> this : ∑ i, (5 / 72 * (1 - ∑ b, if i = some ∘ b ∧ cor b = 2 then 1 else 0) + E0 N) * (bip f) (F i) ≤ ∑ i, (∑ i_1, ((∑ o, (en ↑o + 1 / 18) * if some o = i i_1 then 1 else 0) - 1 / 18)) * (bip f) (F i)
  refine le_trans ?_ (this.trans (le_of_eq ?_))
  --> ⊢ … ≤ ∑ i, (5 / 72 * (1 - ∑ b, if i = some ∘ b ∧ cor b = 2 then 1 else 0) + E0 N) * (bip f) (F i)
  · simp only [add_mul, mul_assoc, sub_mul, one_mul, Finset.sum_add_distrib, ← Finset.mul_sum, Finset.sum_sub_distrib, ← n]; /-> ⊢ … ≤ 5 / 72 * (ip ↑f ↑f - ∑ x, (∑ b, if x = some ∘ b ∧ cor b = 2 then 1 else 0) * (bip f) (F x)) + E0 N * ip ↑f ↑f -/ linarith
  --> ⊢ ∑ i, (∑ i_1, ((∑ o, (en ↑o + 1 / 18) * if some o = i i_1 then 1 else 0) - 1 / 18)) * (bip f) (F i) = …
  · simp only [Finset.sum_mul]
    --> ⊢ ∑ x, ∑ i, ((∑ o, (en ↑o + 1 / 18) * if some o = x i then 1 else 0) - 1 / 18) * (bip f) (F x) = …
    rw [Finset.sum_comm]
    --> ⊢ ∑ y, ∑ x, ((∑ o, (en ↑o + 1 / 18) * if some o = x y then 1 else 0) - 1 / 18) * (bip f) (F x) = …
    refine Finset.sum_congr rfl fun i _ => ?_
    --> i : Fin N;  x✝ : i ∈ Finset.univ
    --> ⊢ ∑ x, ((∑ o, (en ↑o + 1 / 18) * if some o = x i then 1 else 0) - 1 / 18) * (bip f) (F x) = … - 1 / 18 * ip ↑f ↑f
    simp only [n, p, sub_mul, Finset.sum_sub_distrib, Finset.mul_sum, Finset.sum_mul, mul_assoc]
    --> ⊢ ∑ x, ∑ x_1, (en ↑x_1 + 1 / 18) * ((if some x_1 = x i then 1 else 0) * (bip f) (F x)) - ∑ x, 1 / 18 * (bip f) (F x) = ∑ x, ∑ i_1, (en ↑x + 1 / 18) * ((if some x = i_1 i then 1 else 0) * (bip f) (F i_1)) - ∑ x, 1 / 18 * (bip f) (F x)
    rw [Finset.sum_comm]

end Ne2
end
/-! The quadratic forms, the many-electron gap, and the ground-state energy as an infimum. -/
noncomputable section
namespace Ne2
open MeasureTheory Filter Topology Function
open Numerics (en core)

variable {N : ℕ} {f g U : Conf N → ℝ}

instance : (volume : Measure (Conf N)).IsAddHaarMeasure := Measure.pi.isAddHaarMeasure _

def dir (p : Fin N × Fin 3) : Conf N := Pi.single p.1 (ee p.2)
def Vn (x : Conf N) : ℝ := ∑ i, ‖x i‖⁻¹
def Ve (x : Conf N) : ℝ := 1 / 2 * ∑ i, ∑ j, ‖x i - x j‖⁻¹
def kin (f g : Conf N → ℝ) : ℝ := 1 / 2 * ∑ p, ip (D (dir p) f) (D (dir p) g)
def pot (U f g : Conf N → ℝ) : ℝ := ip f fun x => U x * g x
def fa (f g : Conf N → ℝ) : ℝ := kin f g - pot Vn f g - E0 N * ip f g

def pj (i : Fin N) : Conf N →L[ℝ] Space := ContinuousLinearMap.proj i
@[simp] lemma pj_apply (i : Fin N) (x : Conf N) : pj i x = x i := rfl
lemma pj_sur (i : Fin N) : Surjective (pj i) := fun y => ⟨fun _ => y, rfl⟩
lemma pj_sur2 {i j : Fin N} (h : i ≠ j) : Surjective (pj i - pj j) := fun y => ⟨Pi.single i y, by simp [h.symm]⟩
lemma W_i (i : Fin N) : (K0 0 Prod.snd).mem fun x : Conf N => ‖x i‖⁻¹ := K0_inv (pj i) (pj_sur i)
lemma W_ij (i j : Fin N) : (K0 0 Prod.snd).mem fun x : Conf N => ‖x i - x j‖⁻¹ := by
  by_cases h : i = j
  --> h : i = j
  · simpa [h] using Cls.zero _
  --> h : ¬i = j
  · simpa using K0_inv _ (pj_sur2 h)
lemma W_Vn : (K0 0 Prod.snd).mem (Vn (N := N)) := Cls.sum _ _ fun i _ => W_i i
lemma W_Ve : (K0 0 Prod.snd).mem (Ve (N := N)) := Cls.smul _ _ (Cls.sum _ _ fun i _ => Cls.sum _ _ fun j _ => W_ij i j)

/-- Admissible states. -/
structure Adm (f : Conf N → ℝ) : Prop where
  n1 : N1.mem f
  anti : Anti f
lemma Adm.sq (h : Adm f) : Sq f := N1_sq h.1
lemma Adm.comb (h : Adm f) (k : Adm g) (c : ℝ) : Adm fun x => f x + c * g x :=
  ⟨Cls.add _ h.1 (Cls.smul _ c k.1), fun i j a b x => by simp only [h.2 i j a b, k.2 i j a b]; /-> ⊢ -f x + c * -g x = -(f x + c * g x) -/ ring⟩

lemma ip_expand {X : Type} [MeasureSpace X] {f g : X → ℝ} (h : Sq f) (k : Sq g) (c : ℝ) :
    ip (fun x => f x + c * g x) (fun x => f x + c * g x) = ip f f + 2 * c * ip f g + c ^ 2 * ip g g :=
  ((((h.hi h).add ((h.hi k).smul _)).add ((k.hi k).smul _)).cast fun x => by ring).2
lemma pot_expand (u : (K0 0 Prod.snd).mem U) (h : N1.mem f) (k : N1.mem g) (c : ℝ) :
    pot U (fun x => f x + c * g x) (fun x => f x + c * g x) = pot U f f + 2 * c * pot U f g + c ^ 2 * pot U g g :=
  (((((N1_sq h).hi (N0_sqW h.1 u)).add (((N1_sq h).hi (N0_sqW k.1 u)).smul _)).add (((N1_sq k).hi (N0_sqW k.1 u)).smul _)).cast fun x => by ring).2
lemma fa_expand (h : N1.mem f) (k : N1.mem g) (c : ℝ) :
    fa (fun x => f x + c * g x) (fun x => f x + c * g x) = fa f f + 2 * c * fa f g + c ^ 2 * fa g g := by
  have (v : Conf N) : ip (D v fun x => f x + c * g x) (D v fun x => f x + c * g x) = _ :=
    (integral_congr_ae ((gen_ae ((h.1.1.hd v).add ((k.1.1.hd v).smul c)).eq).mono fun x e => congrArg₂ (· * ·) e e)).trans (ip_expand (N1_sqD h v) (N1_sqD k v) c)
  --> this : ∀ (v : Conf N), ip (D v fun x => f x + c * g x) (D v fun x => f x + c * g x) = ip (D v f) (D v f) + 2 * c * ip (D v f) (D v g) + c ^ 2 * ip (D v g) (D v g)
  simp only [fa, kin, this, pot_expand W_Vn h k, ip_expand (N1_sq h) (N1_sq k), Finset.sum_add_distrib, ← Finset.mul_sum]; ring


lemma Adm.approx (h : Adm f) : ∃ F : ℕ → Conf N → ℝ, (∀ n, ContDiff ℝ (⊤ : ℕ∞) (F n) ∧ HasCompactSupport (F n) ∧ Anti (F n)) ∧ Conv F f ∧
    Tendsto (fun n => kin (F n) (F n)) atTop (𝓝 (kin f f)) ∧ ∀ U, (K0 0 Prod.snd).mem U → Tendsto (fun n => pot U (F n) (F n)) atTop (𝓝 (pot U f f)) := by
  obtain ⟨θ, c, hc⟩ := exists_cut h.1.1.1
  --> θ : ℕ → Conf N → ℝ;  c : Cut θ
  --> hc : ∀ (n : ℕ), (ContDiff ℝ ↑⊤ fun x => θ n x * f x) ∧ HasCompactSupport fun x => θ n x * f x
  have cp (π : Equiv.Perm (Fin N)) : Cut fun n (x : Conf N) => θ n (x ∘ π) :=
    c.comp (ContinuousLinearMap.pi fun i => pj (π i)) fun y => ⟨y ∘ π.symm, by ext i : 1; /-> π : Equiv.Perm (Fin N);  y : Conf N;  i : Fin N  ⊢ (ContinuousLinearMap.pi fun i => pj (π i)) (y ∘ ⇑(Equiv.symm π)) i = y i -/ simp⟩
  have C := Cut.prod Finset.univ cp
  --> C : Cut fun n x => ∏ i, θ n (x ∘ ⇑i)
  refine ⟨_, fun n => ?_, C.conv h.sq, (tendsto_finsetSum _ fun p _ => (C.convD h.1 _).ip (C.convD h.1 _)).const_mul _, fun U u => ?_⟩
  --> n : ℕ
  --> ⊢ (ContDiff ℝ ↑⊤ fun x => (∏ i, θ n (x ∘ ⇑i)) * f x) ∧ (HasCompactSupport fun x => (∏ i, θ n (x ∘ ⇑i)) * f x) ∧ Anti fun x => (∏ i, θ n (x ∘ ⇑i)) * f x
  · have e : (fun x : Conf N => (∏ π : Equiv.Perm (Fin N), θ n (x ∘ π)) * f x) = fun x => (∏ π ∈ Finset.univ.erase (1 : Equiv.Perm (Fin N)), θ n (x ∘ π)) * (θ n x * f x) := by
      ext x; rw [← Finset.prod_erase_mul _ _ (Finset.mem_univ 1), mul_assoc]; /-> x : Conf N  ⊢ (∏ x_1 ∈ Finset.univ.erase 1, θ n (x ∘ ⇑x_1)) * (θ n (x ∘ ⇑1) * f x) = … -/ rfl
    refine ⟨e ▸ ((Cut.prod _ cp).sm n).mul (hc n).1, e ▸ (hc n).2.mul_left, fun i j a b x => ?_⟩
    --> i j : Fin N;  a : i ≠ j;  b : Same i j;  x : Fin N → Space
    --> ⊢ (fun x => (∏ i, θ n (x ∘ ⇑i)) * f x) (x ∘ ⇑(Equiv.swap i j)) = -(fun x => (∏ i, θ n (x ∘ ⇑i)) * f x) x
    simp only [h.2 i j a b, mul_neg]
    --> ⊢ -((∏ i_1, θ n ((x ∘ ⇑(Equiv.swap i j)) ∘ ⇑i_1)) * f x) = -((∏ i, θ n (x ∘ ⇑i)) * f x)
    rw [← Equiv.prod_comp (Equiv.mulLeft (Equiv.swap i j)) fun π : Equiv.Perm (Fin N) => θ n (x ∘ π)]; /-> ⊢ … = -((∏ i_1, θ n (x ∘ ⇑((Equiv.mulLeft (Equiv.swap i j)) i_1))) * f x) -/ rfl
  --> U : Conf N → ℝ;  u : (K0 0 Prod.snd).mem U
  --> ⊢ Tendsto (fun n => pot U (fun x => (∏ i, θ n (x ∘ ⇑i)) * f x) fun x => (∏ i, θ n (x ∘ ⇑i)) * f x) atTop (𝓝 (pot U f f))
  · simpa only [pot, mul_left_comm] using (C.conv h.sq).ip (C.conv (N0_sqW h.1.1 u))

lemma gap_test (h : ContDiff ℝ (⊤ : ℕ∞) f) (s : HasCompactSupport f) (anti : Anti f) :
    5 / 72 * (ip f f - ∑ a, if cor a = 2 then ip (Φ a) f ^ 2 else 0) ≤ fa f f := by
  have n := N1_test h s
  --> n : (K1 norm 1).mem f
  have b : f ∈ Bdd N := by
    have p (x : Conf N) : 0 < ∏ i, env (x i) := Finset.prod_pos fun _ _ => env_pos _
    obtain ⟨C, hC⟩ := (h.continuous.mul (Continuous.inv₀ (by fun_prop) fun x => (p x).ne')).bounded_above_of_compact_support s.mul_right
    --> C : ℝ;  hC : ∀ (x : Conf N), ‖(f * (fun x => ∏ i, env (x i))⁻¹) x‖ ≤ C
    refine ⟨h.continuous.measurable, C, fun x => ?_⟩
    --> x : Conf N  ⊢ |f x| ≤ C * ∏ i, env (x i)
    have := hC x
    --> this : ‖(f * (fun x => ∏ i, env (x i))⁻¹) x‖ ≤ C
    simp only [Pi.mul_apply, Pi.inv_apply, norm_mul, norm_inv, Real.norm_of_nonneg (p x).le, mul_inv_le_iff₀ (p x)] at this
    --> this : ‖f x‖ ≤ C * ∏ i, env (x i)
    exact this
  have o := occupation ⟨f, b⟩ anti
  --> o : 5 / 72 * (ip ↑⟨f, b⟩ ↑⟨f, b⟩ - ∑ a, if cor a = 2 then ip (Φ a) ↑⟨f, b⟩ ^ 2 else 0) + E0 N * ip ↑⟨f, b⟩ ↑⟨f, b⟩ ≤ ∑ i, (∑ a, (en ↑a + 1 / 18) * ip ↑⟨f, b⟩ ↑((Pa i a) ⟨f, b⟩) - 1 / 18 * ip ↑⟨f, b⟩ ↑⟨f, b⟩)
  have one (i : Fin N) : 0 ≤ 1 / 2 * ∑ k, ip (D (dir (i, k)) f) (D (dir (i, k)) f) - ip f (fun x => ‖x i‖⁻¹ * f x) + 1 / 18 * ip f f
      - ∑ a : Orb, (en a + 1 / 18) * ip f (Pa i a ⟨f, b⟩).1 := by
    refine slice_nonneg i (((((HI.univ fun k => (N1_sqD n _).hi (N1_sqD n _)).smul _).sub ((N1_sq n).hi (N0_sqW n.1 (W_i i)))).add (((N1_sq n).hi (N1_sq n)).smul _)).sub
      (HI.univ fun a => ((N1_sq n).hi (Bdd_sq _)).smul _)) fun x => ?_
    --> x : Fin N → Space
    --> ⊢ 0 ≤ ∫ (y : Space), 1 / 2 * ∑ i_1, D (dir (i, i_1)) f (update x i y) * D (dir (i, i_1)) f (update x i y) - f (update x i y) * (‖update x i y i‖⁻¹ * f (update x i y)) + 1 / 18 * (f (update x i y) * f (update x i y)) - ∑ i_1, (en ↑i_1 + 1 / 18) * (f (update x i y) * ↑((Pa i i_1) ⟨f, b⟩) (update x i y))
    have w := N1_wk (N1_test (f := fun y => f (update x i y)) (h.comp (contDiff_update _ x i)) (s.comp_isClosedEmbedding (isClosedEmbedding_update x i)))
    --> w : Wk (fun y => f (update x i y)) fun k => D (ee k) fun y => f (update x i y)
    refine (sub_nonneg.2 w.gap).trans (le_of_eq (Eq.symm ?_))
    --> ⊢ … = ((1 / 2 * ∑ k, ip (D (ee k) fun y => f (update x i y)) (D (ee k) fun y => f (update x i y)) - ip (fun y => f (update x i y)) fun x_1 => ‖x_1‖⁻¹ * f (update x i x_1)) + 1 / 18 * ip (fun y => f (update x i y)) fun y => f (update x i y)) - ∑ a, (en ↑a + 1 / 18) * (ip (φ a) fun y => f (update x i y)) ^ 2
    refine ((((((HI.univ fun k => (w.sg k).hi (w.sg k)).smul (1 / 2)).sub (w.s0.hi w.s1)).add ((w.s0.hi w.s0).smul (1 / 18))).sub
      (HI.univ fun a : Orb => (((sq_φ a).hi w.s0).smul (ip (φ a) fun y => f (update x i y))).smul (en a + 1 / 18))).to (fun y => ?_) (by simp only [sq])).2
    --> y : Space
    --> ⊢ … = 1 / 2 * ∑ i_1, D (ee i_1) (fun y => f (update x i y)) y * D (ee i_1) (fun y => f (update x i y)) y - f (update x i y) * (‖y‖⁻¹ * f (update x i y)) + 1 / 18 * (f (update x i y) * f (update x i y)) - ∑ i_1, (en ↑i_1 + 1 / 18) * ((ip (φ i_1) fun y => f (update x i y)) * (φ i_1 y * f (update x i y)))
    have (k : Fin 3) : D (dir (i, k)) f (update x i y) = D (ee k) (fun y => f (update x i y)) y := by
      unfold D dir; congr 1; ext t; refine congrArg f (funext fun j => ?_); /-> t : ℝ;  j : Fin N  ⊢ (update x i y + t • Pi.single (i, k).1 (ee (i, k).2)) j = update x i (y + t • ee k) j -/ by_cases c : j = i <;> simp [c]
    simp only [this, Pa_apply, update_self, update_idem, Fin.sum_univ_five]; ring
  have v : pot Vn f f = ∑ i, ip f fun x => ‖x i‖⁻¹ * f x := by
    simp only [pot, Vn, Finset.sum_mul]; /-> ⊢ (ip f fun x => ∑ i, ‖x i‖⁻¹ * f x) = ∑ i, ip f fun x => ‖x i‖⁻¹ * f x -/ exact ip_sum _ (N1_sq n) fun i _ => N0_sqW n.1 (W_i i)
  have := Finset.sum_nonneg (s := Finset.univ) fun i _ => one i
  --> this : 0 ≤ ∑ i, ((1 / 2 * ∑ k, ip (D (dir (i, k)) f) (D (dir (i, k)) f) - ip f fun x => ‖x i‖⁻¹ * f x) + 1 / 18 * ip f f - ∑ a, (en ↑a + 1 / 18) * ip f ↑((Pa i a) ⟨f, b⟩))
  simp only [fa, kin, v, Fintype.sum_prod_type, Finset.sum_sub_distrib, Finset.sum_add_distrib, ← Finset.mul_sum] at this o ⊢
  --> this : 0 ≤ (1 / 2 * ∑ i, … - ∑ x, ip f fun x_1 => ‖x_1 x‖⁻¹ * f x_1) + 1 / 18 * ∑ i, ip f f - ∑ x, ∑ a, (en ↑a + 1 / 18) * ip f ↑((Pa x a) ⟨f, b⟩)
  --> o : 5 / 72 * (ip f f - ∑ x, if cor x = 2 then ip (Φ x) f ^ 2 else 0) + E0 N * ip f f ≤ ∑ x, ∑ x_1, (en ↑x_1 + 1 / 18) * ip f ↑((Pa x x_1) ⟨f, b⟩) - 1 / 18 * ∑ i, ip f f
  --> ⊢ … ≤ (1 / 2 * ∑ x, ∑ y, ip (D (dir (x, y)) f) (D (dir (x, y)) f) - ∑ i, ip f fun x => ‖x i‖⁻¹ * f x) - E0 N * ip f f
  linarith

/-- Orthogonal to the unperturbed ground states. -/
def Perp (f : Conf N → ℝ) : Prop := ∀ a, cor a = 2 → ip (Φ a) f = 0

theorem Adm.gap (h : Adm f) (p : Perp f) : 5 / 72 * ip f f ≤ fa f f := by
  obtain ⟨F, t, c, k, u⟩ := h.approx
  --> F : ℕ → Conf N → ℝ;  t : ∀ (n : ℕ), ContDiff ℝ (↑⊤) (F n) ∧ HasCompactSupport (F n) ∧ Anti (F n)
  --> c : Conv F f;  k : Tendsto (fun n => kin (F n) (F n)) atTop (𝓝 (kin f f))
  --> u : ∀ (U : Conf N → ℝ), (K0 0 Prod.snd).mem U → Tendsto (fun n => pot U (F n) (F n)) atTop (𝓝 (pot U f f))
  have z : Tendsto (fun n => ∑ a, if cor a = 2 then ip (Φ a) (F n) ^ 2 else 0) atTop (𝓝 (∑ _a : Fin N → Orb, 0)) :=
    tendsto_finsetSum _ fun a _ => by
      --> a : Fin N → Orb;  x✝ : a ∈ Finset.univ
      --> ⊢ Tendsto (fun n => if cor a = 2 then ip (Φ a) (F n) ^ 2 else 0) atTop (𝓝 0)
      by_cases e : cor a = 2
      --> e : cor a = 2
      · simpa [e, p a e] using ((Conv.const (sq_Φ a)).ip c).pow 2
      --> e : ¬cor a = 2
      · simp [e]
  simpa [fa] using le_of_tendsto_of_tendsto' (((c.ip c).sub z).const_mul (5 / 72)) ((k.sub (u _ W_Vn)).sub ((c.ip c).const_mul (E0 N)))
    fun n => gap_test (t n).1 (t n).2.1 (t n).2.2

lemma coulomb_le {E : Type} [NormedAddCommGroup E] [NormedSpace ℝ E] [FiniteDimensional ℝ E] [MeasureSpace E] [BorelSpace E] [(volume : Measure E).IsAddHaarMeasure]
    {f : E → ℝ} (h : N1.mem f) (L : E →L[ℝ] Space) (hL : Surjective L) (v : Fin 3 → E) (hv : ∀ k, L (v k) = ee k) (κ : ℝ) :
    2 * κ * ip f (fun x => ‖L x‖⁻¹ * f x) ≤ ∑ k, ip (D (v k) f) (D (v k) f) + κ ^ 2 * ip f f := by
  have n (k : Fin 3) := K1_tmul (K1_unit L hL (ee k)) h
  --> n : ∀ (k : Fin 3), (K1 norm 1).mem fun x => inner ℝ (ee k) (L x) * ‖L x‖⁻¹ * f x
  have z := HI.univ fun k : Fin 3 => (((N1_sq h).hi (N1_sqD (n k) (v k))).add ((N1_sqD h (v k)).hi (N1_sq (n k)))).val (b := 0) (by rw [ibp h (n k)]; /-> k : Fin 3  ⊢ 0 = (-ip (D (v k) f) fun x => inner ℝ (ee k) (L x) * ‖L x‖⁻¹ * f x) + ip (D (v k) f) fun x => inner ℝ (ee k) (L x) * ‖L x‖⁻¹ * f x -/ ring)
  --> z : HI volume (fun x => ∑ i, (f x * D (v i) (fun x => inner ℝ (ee i) (L x) * ‖L x‖⁻¹ * f x) x + D (v i) f x * (inner ℝ (ee i) (L x) * ‖L x‖⁻¹ * f x))) (∑ i, 0)
  have := (((N1_sq h).hi (N0_sqW h.1 (K0_inv L hL))).smul (2 * κ)).le
    (((HI.univ fun k => (N1_sqD h (v k)).hi (N1_sqD h (v k))).add (((N1_sq h).hi (N1_sq h)).smul (κ ^ 2))).add (z.smul κ)) (gen_ae (by
      --> ⊢ ∀ᶠ (x : E) in gen E, 2 * κ * (f x * (‖L x‖⁻¹ * f x)) ≤ ∑ i, D (v i) f x * D (v i) f x + κ ^ 2 * (f x * f x) + κ * ∑ i, (f x * D (v i) (fun x => inner ℝ (ee i) (L x) * ‖L x‖⁻¹ * f x) x + D (v i) f x * (inner ℝ (ee i) (L x) * ‖L x‖⁻¹ * f x))
      filter_upwards [eventually_all.2 fun k => ((HD.unit L hL (v k) (ee k)).mul (h.1.1.hd _)).eq, gen_norm L hL] with x e hx
      --> x : E
      --> e : ∀ (i : Fin 3), D (v i) (fun x => inner ℝ (ee i) (L x) * ‖L x‖⁻¹ * f x) x = (inner ℝ (ee i) (L (v i)) - inner ℝ (ee i) (L x) * ‖L x‖⁻¹ * (inner ℝ (L (v i)) (L x) * ‖L x‖⁻¹)) * ‖L x‖⁻¹ * f x + inner ℝ (ee i) (L x) * ‖L x‖⁻¹ * D (v i) f x
      --> hx : ‖L x‖ ≠ 0
      simp only [e]
      --> ⊢ 2 * κ * (f x * (‖L x‖⁻¹ * f x)) ≤ … + κ * ∑ x_1, (f x * ((inner ℝ (ee x_1) (L (v x_1)) - inner ℝ (ee x_1) (L x) * ‖L x‖⁻¹ * (inner ℝ (L (v x_1)) (L x) * ‖L x‖⁻¹)) * ‖L x‖⁻¹ * f x + inner ℝ (ee x_1) (L x) * ‖L x‖⁻¹ * D (v x_1) f x) + D (v x_1) f x * (inner ℝ (ee x_1) (L x) * ‖L x‖⁻¹ * f x))
      simp only [hv, inner_ee, ee_apply, if_true, Fin.sum_univ_three]
      have s : (L x 0 ^ 2 + L x 1 ^ 2 + L x 2 ^ 2) * ‖L x‖⁻¹ ^ 2 = 1 := by rw [← norm_sq3]; /-> ⊢ ‖L x‖ ^ 2 * ‖L x‖⁻¹ ^ 2 = 1 -/ field_simp
      have q (k : Fin 3) := sq_nonneg (D (v k) f x + κ * L x k * ‖L x‖⁻¹ * f x)
      --> q : ∀ (k : Fin 3), 0 ≤ (D (v k) f x + κ * (L x).ofLp k * ‖L x‖⁻¹ * f x) ^ 2  ⊢ (long)
      linear_combination q 0 + q 1 + q 2 + (κ ^ 2 + κ * ‖L x‖⁻¹) * f x ^ 2 * s))
  --> this : (2 * κ * ip f fun x => ‖L x‖⁻¹ * f x) ≤ ∑ i, ip (D (v i) f) (D (v i) f) + κ ^ 2 * ip f f + κ * ∑ i, 0
  simpa using this

lemma Adm.coulomb (h : Adm f) (p : Perp f) (hN : N ≤ 10) :
    ∑ i, ∑ j, (pot (fun x => ‖x i‖⁻¹) f f + pot (fun x => ‖x j‖⁻¹) f f + pot (fun x => ‖x i - x j‖⁻¹) f f) ≤ 800 * N * fa f f := by
  have a (i : Fin N) := coulomb_le h.1 (pj i) (pj_sur i) (fun k => dir (i, k)) (by simp [dir]) 2
  --> a : ∀ (i : Fin N), (2 * 2 * ip f fun x => ‖(pj i) x‖⁻¹ * f x) ≤ ∑ k, ip (D (dir (i, k)) f) (D (dir (i, k)) f) + 2 ^ 2 * ip f f
  have b (i j : Fin N) : 2 * 2 * pot (fun x => ‖x i - x j‖⁻¹) f f ≤ ∑ k, ip (D (dir (i, k)) f) (D (dir (i, k)) f) + 2 ^ 2 * ip f f := by
    by_cases e : i = j
    --> e : i = j
    · rw [show pot (fun x => ‖x i - x j‖⁻¹) f f = 0 by simp [e, pot, ip]]
      --> ⊢ 2 * 2 * 0 ≤ ∑ k, ip (D (dir (i, k)) f) (D (dir (i, k)) f) + 2 ^ 2 * ip f f
      linarith [ip_nonneg f, Finset.sum_nonneg (s := .univ) fun k _ => ip_nonneg (D (dir (i, k)) f)]
    --> e : ¬i = j
    · exact coulomb_le h.1 _ (pj_sur2 e) (fun k => dir (i, k)) (by simp [dir, Ne.symm e]) 2
  have v : pot Vn f f = ∑ i, ip f fun x => ‖x i‖⁻¹ * f x := by
    simp only [pot, Vn, Finset.sum_mul]; exact ip_sum _ h.sq fun i _ => N0_sqW h.1.1 (W_i i)
  have A := Finset.sum_le_sum (s := .univ) fun i _ => a i
  --> A : (∑ i, 2 * 2 * ip f fun x => ‖(pj i) x‖⁻¹ * f x) ≤ ∑ i, (∑ k, ip (D (dir (i, k)) f) (D (dir (i, k)) f) + 2 ^ 2 * ip f f)
  have B := Finset.sum_le_sum (s := .univ) fun i _ => Finset.sum_le_sum (s := .univ) fun j _ => b i j
  --> B : ∑ i, ∑ i_1, 2 * 2 * pot (fun x => ‖x i - x i_1‖⁻¹) f f ≤ ∑ i, ∑ i_1, (∑ k, ip (D (dir (i, k)) f) (D (dir (i, k)) f) + 2 ^ 2 * ip f f)
  have G := h.gap p
  --> G : 5 / 72 * ip f f ≤ fa f f
  have n0 := N.cast_nonneg (α := ℝ)
  --> n0 : 0 ≤ ↑N
  have n1 := mul_le_mul_of_nonneg_right (show (N : ℝ) ≤ 10 by exact_mod_cast hN) (ip_nonneg f)
  --> n1 : ↑N * ip f f ≤ 10 * ip f f
  have K : 2 * kin f f + 4 * N * ip f f ≤ 1060 * fa f f := by
    simp only [fa, v, kin, E0, Fintype.sum_prod_type, Finset.sum_add_distrib, ← Finset.mul_sum, Finset.sum_const, Finset.card_univ, Fintype.card_fin, nsmul_eq_mul, pj_apply] at A G ⊢
    --> A : (2 * 2 * ∑ i, ip f fun x => ‖x i‖⁻¹ * f x) ≤ ∑ x, ∑ k, ip (D (dir (x, k)) f) (D (dir (x, k)) f) + 2 ^ 2 * (↑N * ip f f)
    --> G : 5 / 72 * ip f f ≤ (1 / 2 * ∑ x, ∑ y, ip (D (dir (x, y)) f) (D (dir (x, y)) f) - ∑ i, ip f fun x => ‖x i‖⁻¹ * f x) - -(1 + (↑N - 2) / 8) * ip f f
    --> ⊢ 2 * (1 / 2 * ∑ x, ∑ y, ip (D (dir (x, y)) f) (D (dir (x, y)) f)) + 4 * ↑N * ip f f ≤ 1060 * ((1 / 2 * ∑ x, ∑ y, ip (D (dir (x, y)) f) (D (dir (x, y)) f) - ∑ i, ip f fun x => ‖x i‖⁻¹ * f x) - -(1 + (↑N - 2) / 8) * ip f f)
    linarith [ip_nonneg f]
  simp only [pot, kin, Fintype.sum_prod_type, Finset.sum_add_distrib, ← Finset.mul_sum, Finset.sum_const, Finset.card_univ, Fintype.card_fin, nsmul_eq_mul, pj_apply] at A B K ⊢
  --> A : (2 * 2 * ∑ i, ip f fun x => ‖x i‖⁻¹ * f x) ≤ ∑ x, ∑ k, ip (D (dir (x, k)) f) (D (dir (x, k)) f) + 2 ^ 2 * (↑N * ip f f)
  --> B : (2 * 2 * ∑ i, ∑ i_1, ip f fun x => ‖x i - x i_1‖⁻¹ * f x) ≤ ↑N * ∑ i, … + 2 ^ 2 * (↑N * (↑N * ip f f))
  --> K : 2 * (1 / 2 * ∑ x, ∑ y, ip (D (dir (x, y)) f) (D (dir (x, y)) f)) + 4 * ↑N * ip f f ≤ 1060 * fa f f
  --> ⊢ (((↑N * ∑ x, ip f fun x_1 => ‖x_1 x‖⁻¹ * f x_1) + ↑N * ∑ x, ip f fun x_1 => ‖x_1 x‖⁻¹ * f x_1) + ∑ x, ∑ x_1, ip f fun x_2 => ‖x_2 x - x_2 x_1‖⁻¹ * f x_2) ≤ 800 * ↑N * fa f f
  nlinarith [mul_le_mul_of_nonneg_left A n0, mul_le_mul_of_nonneg_left K n0, mul_le_mul_of_nonneg_left G n0, mul_nonneg n0 (ip_nonneg f)]

lemma potential_eq (Z : ℝ) (x : Conf N) : potential [(Z, !₂[0, 0, 0])] x = Ve x - Z * Vn x := by
  have z : (!₂[0, 0, 0] : Space) = 0 := by ext i; /-> i : Fin 3  ⊢ !₂[0, 0, 0].ofLp i = WithLp.ofLp 0 i -/ fin_cases i <;> rfl
  have e (i j : Fin N) : ‖x i - x j‖⁻¹ = (if j < i then ‖x i - x j‖⁻¹ else 0) + if i < j then ‖x j - x i‖⁻¹ else 0 := by
    rcases lt_trichotomy i j with h | h | h
    --> h : i < j
    · simp [h, h.not_gt, norm_sub_rev]
    --> h : i = j
    · simp [h]
    --> h : j < i
    · simp [h, h.not_gt]
  rw [Ve, Finset.sum_congr rfl fun i _ => Finset.sum_congr rfl fun j _ => e i j]
  --> ⊢ potential [(Z, !₂[0, 0, 0])] x = 1 / 2 * ∑ i, ∑ j, ((if j < i then ‖x i - x j‖⁻¹ else 0) + if i < j then ‖x j - x i‖⁻¹ else 0) - Z * Vn x
  simp only [Finset.sum_add_distrib]
  --> ⊢ potential [(Z, !₂[0, 0, 0])] x = 1 / 2 * ((∑ x_1, ∑ x_2, if x_2 < x_1 then ‖x x_1 - x x_2‖⁻¹ else 0) + ∑ x_1, ∑ x_2, if x_1 < x_2 then ‖x x_2 - x x_1‖⁻¹ else 0) - Z * Vn x
  rw [Finset.sum_comm (f := fun i j => if i < j then _ else _)]
  --> ⊢ potential [(Z, !₂[0, 0, 0])] x = 1 / 2 * (… + ∑ y, ∑ x_1, if x_1 < y then ‖x y - x x_1‖⁻¹ else 0) - Z * Vn x
  simp [potential, z, Vn, ← Finset.sum_filter, Finset.filter_gt_eq_Iio, div_eq_mul_inv, ← Finset.mul_sum]; /-> ⊢ ∑ x_1, ∑ x_2 < x_1, ‖x x_1 - x x_2‖⁻¹ = 2⁻¹ * (∑ x_1, ∑ x_2 < x_1, ‖x x_1 - x x_2‖⁻¹ + ∑ x_1, ∑ x_2 < x_1, ‖x x_1 - x x_2‖⁻¹) -/ ring

lemma scaling {Z : ℝ} (hZ : 0 < Z) (e : ℝ) (h : ContDiff ℝ (⊤ : ℕ∞) f) (s : HasCompactSupport f) :
    (Z ^ 2 * e * ∫ x, f (Z • x) ^ 2 ≤ ∫ x, (kinetic (fun x => f (Z • x)) x + potential [(Z, !₂[0, 0, 0])] x * f (Z • x) ^ 2)) ↔
      e * ip f f ≤ kin f f - pot Vn f f + Z⁻¹ * pot Ve f f := by
  have n := N1_test h s
  --> n : (K1 norm 1).mem f
  have I := (((((HI.univ fun p => (N1_sqD n (dir p)).hi (N1_sqD n (dir p))).smul (1 / 2)).sub ((N1_sq n).hi (N0_sqW n.1 W_Vn))).add (((N1_sq n).hi (N0_sqW n.1 W_Ve)).smul Z⁻¹)).smul (Z ^ 2))
  --> I : HI volume (fun x => Z ^ 2 * (1 / 2 * ∑ i, D (dir i) f x * D (dir i) f x - f x * (Vn x * f x) + Z⁻¹ * (f x * (Ve x * f x)))) (Z ^ 2 * ((1 / 2 * ∑ i, ip (D (dir i) f) (D (dir i) f) - ip f fun x => Vn x * f x) + Z⁻¹ * ip f fun x => Ve x * f x))
  have sc {F G : Conf N → ℝ} {a : ℝ} (h : HI volume F a) (e : ∀ x, G x = F (Z • x)) : ∫ x, G x = |(Z ^ Module.finrank ℝ (Conf N))⁻¹| * a := by
    simp only [e]; rw [Measure.integral_comp_smul, h.2]; /-> ⊢ |(Z ^ Module.finrank ℝ (Conf N))⁻¹| • a = |(Z ^ Module.finrank ℝ (Conf N))⁻¹| * a -/ rfl
  rw [sc ((N1_sq n).hi (N1_sq n)) fun x => sq _, sc I, mul_left_comm, mul_le_mul_iff_right₀ (by positivity), mul_assoc, mul_le_mul_iff_right₀ (by positivity)]
  --> ⊢ (e * ip f f ≤ (1 / 2 * ∑ i, ip (D (dir i) f) (D (dir i) f) - ip f fun x => Vn x * f x) + Z⁻¹ * ip f fun x => Ve x * f x) ↔ …
  · rfl
  --> ⊢ ∀ (x : Conf N), … = Z ^ 2 * (1 / 2 * ∑ i, D (dir i) f (Z • x) * D (dir i) f (Z • x) - f (Z • x) * (Vn (Z • x) * f (Z • x)) + Z⁻¹ * (f (Z • x) * (Ve (Z • x) * f (Z • x))))
  intro x
  --> x : Conf N
  simp only [potential_eq, kinetic, D_smooth h, fderiv_comp_smul, Fintype.sum_prod_type, Vn, Ve, Pi.smul_apply, ← smul_sub, norm_smul, Real.norm_of_nonneg hZ.le,
    mul_inv, ← Finset.mul_sum, smul_apply, smul_eq_mul, mul_pow, ← Finset.sum_div, ← sq, dir, ee]
  --> ⊢ (Z ^ 2 * ∑ i, ∑ i_1, (fderiv ℝ f (Z • x)) (Pi.single i (EuclideanSpace.single i_1 1)) ^ 2) / 2 + (1 / 2 * ∑ i, ∑ j, ‖x i - x j‖⁻¹ - Z * ∑ i, ‖x i‖⁻¹) * f (Z • x) ^ 2 = Z ^ 2 * (1 / 2 * ∑ x_1, ∑ x_2, (fderiv ℝ f (Z • x)) (Pi.single x_1 (EuclideanSpace.single x_2 1)) ^ 2 - f (Z • x) * ((Z⁻¹ * ∑ i, ‖x i‖⁻¹) * f (Z • x)) + Z⁻¹ * (f (Z • x) * (1 / 2 * (Z⁻¹ * ∑ i, ∑ i_1, ‖x i - x i_1‖⁻¹) * f (Z • x))))
  field_simp; /-> ⊢ Z ^ 2 * … + (∑ x_1, ∑ x_2, 1 / ‖x x_1 - x x_2‖ - Z * 2 * ∑ x_1, 1 / ‖x x_1‖) * f (Z • x) ^ 2 = Z * (Z * ∑ x_1, ∑ x_2, (fderiv ℝ f (Z • x)) (Pi.single x_1 (EuclideanSpace.single x_2 1)) ^ 2 - (2 * ∑ x_1, 1 / ‖x x_1‖) * f (Z • x) ^ 2) + (∑ x_1, ∑ x_2, 1 / ‖x x_1 - x x_2‖) * f (Z • x) ^ 2 -/ ring

lemma atLeast_iff {Z : ℝ} (hZ : 0 < Z) (e : ℝ) : EnergyAtLeast N ((N + 1) / 2) [(Z, !₂[0, 0, 0])] (Z ^ 2 * (E0 N + e)) ↔
    ∀ f : Conf N → ℝ, Adm f → e * ip f f ≤ fa f f + Z⁻¹ * pot Ve f f := by
  constructor
  --> ⊢ EnergyAtLeast N ((N + 1) / 2) [(Z, !₂[0, 0, 0])] (Z ^ 2 * (E0 N + e)) → ∀ (f : Conf N → ℝ), Adm f → e * ip f f ≤ fa f f + Z⁻¹ * pot Ve f f
  · intro H f h
    --> H : EnergyAtLeast N ((N + 1) / 2) [(Z, !₂[0, 0, 0])] (Z ^ 2 * (E0 N + e));  f : Conf N → ℝ;  h : Adm f
    obtain ⟨F, t, c, k, u⟩ := h.approx
    --> F : ℕ → Conf N → ℝ;  t : ∀ (n : ℕ), ContDiff ℝ (↑⊤) (F n) ∧ HasCompactSupport (F n) ∧ Anti (F n)
    --> c : Conv F f;  k : Tendsto (fun n => kin (F n) (F n)) atTop (𝓝 (kin f f))
    --> u : ∀ (U : Conf N → ℝ), (K0 0 Prod.snd).mem U → Tendsto (fun n => pot U (F n) (F n)) atTop (𝓝 (pot U f f))
    have := le_of_tendsto_of_tendsto' ((c.ip c).const_mul (E0 N + e)) ((k.sub (u _ W_Vn)).add ((u _ W_Ve).const_mul Z⁻¹)) fun n =>
      (scaling hZ _ (t n).1 (t n).2.1).1 (H _ ((t n).1.comp (contDiff_const_smul Z)) ((t n).2.1.comp_smul hZ.ne') fun i j a b x => (t n).2.2 i j a b (Z • x))
    --> this : (E0 N + e) * ip f f ≤ kin f f - pot Vn f f + Z⁻¹ * pot Ve f f
    unfold fa; /-> ⊢ e * ip f f ≤ kin f f - pot Vn f f - E0 N * ip f f + Z⁻¹ * pot Ve f f -/ linarith
  --> ⊢ (∀ (f : Conf N → ℝ), …) → EnergyAtLeast N ((N + 1) / 2) [(Z, !₂[0, 0, 0])] (Z ^ 2 * (E0 N + e))
  · intro H f h s anti
    --> H : ∀ (f : Conf N → ℝ), Adm f → e * ip f f ≤ fa f f + Z⁻¹ * pot Ve f f;  f : (Fin N → Space) → ℝ
    --> h : ContDiff ℝ (↑⊤) f;  s : HasCompactSupport f
    --> anti : ∀ (i j : Fin N), i ≠ j → (↑i < (N + 1) / 2 ↔ ↑j < (N + 1) / 2) → ∀ (x : Fin N → Space), f (x ∘ ⇑(Equiv.swap i j)) = -f x
    --> ⊢ Z ^ 2 * (E0 N + e) * ∫ (x : Fin N → Space), f x ^ 2 ≤ ∫ (x : Fin N → Space), kinetic f x + potential [(Z, !₂[0, 0, 0])] x * f x ^ 2
    have h' : ContDiff ℝ (⊤ : ℕ∞) fun x => f (Z⁻¹ • x) := h.comp (contDiff_const_smul Z⁻¹)
    have s' := s.comp_smul (inv_ne_zero hZ.ne')
    --> s' : HasCompactSupport fun x => f (Z⁻¹ • x)
    have := H _ ⟨N1_test h' s', fun i j a b x => anti i j a b (Z⁻¹ • x)⟩
    --> this : (e * ip (fun x => f (Z⁻¹ • x)) fun x => f (Z⁻¹ • x)) ≤ (fa (fun x => f (Z⁻¹ • x)) fun x => f (Z⁻¹ • x)) + Z⁻¹ * pot Ve (fun x => f (Z⁻¹ • x)) fun x => f (Z⁻¹ • x)
    simpa only [inv_smul_smul₀ hZ.ne'] using (scaling hZ (E0 N + e) h' s').2 (by unfold fa at this; /-> this : … ≤ (((kin (fun x => f (Z⁻¹ • x)) fun x => f (Z⁻¹ • x)) - pot Vn (fun x => f (Z⁻¹ • x)) fun x => f (Z⁻¹ • x)) - E0 N * ip (fun x => f (Z⁻¹ • x)) fun x => f (Z⁻¹ • x)) + …  ⊢ ((E0 N + e) * ip (fun x => f (Z⁻¹ • x)) fun x => f (Z⁻¹ • x)) ≤ ((kin (fun x => f (Z⁻¹ • x)) fun x => f (Z⁻¹ • x)) - pot Vn (fun x => f (Z⁻¹ • x)) fun x => f (Z⁻¹ • x)) + Z⁻¹ * pot Ve (fun x => f (Z⁻¹ • x)) fun x => f (Z⁻¹ • x) -/ linarith)

end Ne2
end
/-! From inequalities between quadratic forms to the expansion of the energy. -/
noncomputable section
namespace Ne2
open MeasureTheory Filter Topology Function

theorem asympt {e1 T lo up b c : ℝ} (hb : b < lo) (hl : lo < 0) (hc : up < c)
    (low : ∀ f : Conf electrons → ℝ, Adm f → ∃ n m w r : ℝ, ip f f = n + r ∧ 0 ≤ r ∧ 5 / 72 * r ≤ fa f f ∧ e1 * n ≤ m ∧ m + 2 * w ≤ pot Ve f f ∧
      ∀ t, lo * n - T * (m - e1 * n) ≤ t ^ 2 * fa f f + 2 * t * w)
    (high : ∃ r a w v : ℝ, 0 ≤ r ∧ a + 2 * w ≤ up ∧ ∀ t, ∃ f : Conf electrons → ℝ, Adm f ∧ ip f f = 1 + t ^ 2 * r ∧ fa f f = t ^ 2 * a ∧
      pot Ve f f = e1 + 2 * t * w + t ^ 2 * v) : Claim b ∧ ¬Claim c := by
  obtain ⟨r, a, w, v, hr, hu, H⟩ := high
  --> r a w v : ℝ;  hr : 0 ≤ r;  hu : a + 2 * w ≤ up
  --> H : ∀ (t : ℝ), ∃ f, Adm f ∧ ip f f = 1 + t ^ 2 * r ∧ fa f f = t ^ 2 * a ∧ pot Ve f f = e1 + 2 * t * w + t ^ 2 * v
  have inv {F : ℝ → ℝ} (h : ContinuousAt F 0) {c : ℝ} (k : F 0 < c) : ∀ᶠ Z : ℝ in atTop, F Z⁻¹ < c :=
    (h.tendsto.comp tendsto_inv_atTop_zero).eventually_lt_const k
  have U : ∀ᶠ Z : ℝ in atTop, ∀ E, EnergyAtLeast electrons ((electrons + 1) / 2) [(Z, !₂[0, 0, 0])] E → E ≤ E₀ * Z ^ 2 + e1 * Z + (up + c) / 2 := by
    filter_upwards [eventually_gt_atTop 0, inv (F := fun t => a + 2 * w + t * v - t * r * (e1 + t * ((up + c) / 2))) (by fun_prop) (c := (up + c) / 2) (by linarith)] with Z hZ k E hE
    --> Z : ℝ;  hZ : 0 < Z;  k : a + 2 * w + Z⁻¹ * v - Z⁻¹ * r * (e1 + Z⁻¹ * ((up + c) / 2)) < (up + c) / 2
    --> E : ℝ;  hE : EnergyAtLeast electrons ((electrons + 1) / 2) [(Z, !₂[0, 0, 0])] E
    obtain ⟨e, rfl⟩ : ∃ e, E = Z ^ 2 * (E0 electrons + e) := ⟨E / Z ^ 2 - E0 electrons, by field_simp; /-> ⊢ E = Z ^ 2 * E0 electrons + (E - Z ^ 2 * E0 electrons) -/ ring⟩
    --> ⊢ Z ^ 2 * (E0 electrons + e) ≤ E₀ * Z ^ 2 + e1 * Z + (up + c) / 2
    obtain ⟨f, h0, h1, h2, h3⟩ := H Z⁻¹
    --> f : Conf electrons → ℝ;  h0 : Adm f;  h1 : ip f f = 1 + Z⁻¹ ^ 2 * r;  h2 : fa f f = Z⁻¹ ^ 2 * a
    --> h3 : pot Ve f f = e1 + 2 * Z⁻¹ * w + Z⁻¹ ^ 2 * v
    have := (atLeast_iff hZ e).1 hE f h0
    --> this : e * ip f f ≤ fa f f + Z⁻¹ * pot Ve f f
    rw [h1, h2, h3] at this
    --> this : e * (1 + Z⁻¹ ^ 2 * r) ≤ Z⁻¹ ^ 2 * a + Z⁻¹ * (e1 + 2 * Z⁻¹ * w + Z⁻¹ ^ 2 * v)
    have : e ≤ Z⁻¹ * e1 + Z⁻¹ ^ 2 * ((up + c) / 2) := le_of_mul_le_mul_right (this.trans (by nlinarith [mul_le_mul_of_nonneg_left k.le (sq_nonneg Z⁻¹)])) (by positivity)
    calc _ ≤ Z ^ 2 * (E₀ + (Z⁻¹ * e1 + Z⁻¹ ^ 2 * ((up + c) / 2))) := by gcongr; /-> ⊢ E0 electrons ≤ E₀ -/ rfl
      _ = _ := by field_simp; /-> ⊢ Z ^ 2 * E₀ * 2 + (Z * e1 * 2 + (up + c)) = Z * 2 * (Z * E₀ + e1) + (up + c) -/ ring
  have L : ∀ᶠ Z : ℝ in atTop, EnergyAtLeast electrons ((electrons + 1) / 2) [(Z, !₂[0, 0, 0])] (E₀ * Z ^ 2 + e1 * Z + b) := by
    obtain ⟨θ, t0, t1, rfl⟩ : ∃ θ, 0 < θ ∧ θ < 1 ∧ lo = θ * b :=
      ⟨lo / b, div_pos_of_neg_of_neg hl (hb.trans hl), (div_lt_one_of_neg (hb.trans hl)).2 hb, (div_mul_cancel₀ _ (hb.trans hl).ne).symm⟩
    filter_upwards [eventually_gt_atTop 0, inv (F := fun t => t * e1 + t ^ 2 * b) (by fun_prop) (c := (1 - θ) * (5 / 72)) (by nlinarith),
      inv (F := fun t => t * T) (by fun_prop) (c := θ) (by linarith)] with Z hZ k1 k2
    --> Z : ℝ;  hZ : 0 < Z;  k1 : Z⁻¹ * e1 + Z⁻¹ ^ 2 * b < (1 - θ) * (5 / 72);  k2 : Z⁻¹ * T < θ
    rw [show E₀ * Z ^ 2 + e1 * Z + b = Z ^ 2 * (E₀ + (Z⁻¹ * e1 + Z⁻¹ ^ 2 * b)) by field_simp; /-> ⊢ Z * (E₀ * Z + e1) + b = E₀ * Z ^ 2 + (Z * e1 + b) -/ ring]
    --> ⊢ EnergyAtLeast electrons ((electrons + 1) / 2) [(Z, !₂[0, 0, 0])] (Z ^ 2 * (E₀ + (Z⁻¹ * e1 + Z⁻¹ ^ 2 * b)))
    refine (atLeast_iff hZ _).2 fun f hf => ?_
    --> f : Conf electrons → ℝ;  hf : Adm f  ⊢ (Z⁻¹ * e1 + Z⁻¹ ^ 2 * b) * ip f f ≤ fa f f + Z⁻¹ * pot Ve f f
    obtain ⟨n, m, w, r, h0, h1, h2, h3, h4, h5⟩ := low f hf
    --> hr : 0 ≤ r✝;  hu : a + 2 * w✝ ≤ up
    --> H : ∀ (t : ℝ), ∃ f, Adm f ∧ ip f f = 1 + t ^ 2 * r✝ ∧ fa f f = t ^ 2 * a ∧ pot Ve f f = e1 + 2 * t * w✝ + t ^ 2 * v
    --> n m : ℝ;  h0 : ip f f = n + r;  h1 : 0 ≤ r;  h2 : 5 / 72 * r ≤ fa f f;  h3 : e1 * n ≤ m
    --> h4 : m + 2 * w ≤ pot Ve f f
    --> h5 : ∀ (t : ℝ), θ * b * n - T * (m - e1 * n) ≤ t ^ 2 * fa f f + 2 * t * w
    have ht := inv_pos.2 hZ
    --> ht : 0 < Z⁻¹
    generalize Z⁻¹ = t at *
    --> t : ℝ;  k1 : t * e1 + t ^ 2 * b < (1 - θ) * (5 / 72);  k2 : t * T < θ;  ht : 0 < t
    --> ⊢ (t * e1 + t ^ 2 * b) * ip f f ≤ fa f f + t * pot Ve f f
    have p1 : t ^ 2 * (θ * b * n - T * (m - e1 * n)) ≤ θ ^ 2 * fa f f + 2 * θ * t * w :=
      (mul_le_mul_of_nonneg_left (h5 (θ / t)) (sq_nonneg t)).trans (le_of_eq (by field_simp))
    have p2 := mul_le_mul_of_nonneg_right k2.le (mul_nonneg ht.le (sub_nonneg.2 h3))
    --> p2 : t * T * (t * (m - e1 * n)) ≤ θ * (t * (m - e1 * n))
    have p3 : t ^ 2 * b * n - t * (m - e1 * n) ≤ θ * fa f f + 2 * t * w := le_of_mul_le_mul_left (by linarith) t0
    rw [h0]
    --> ⊢ (t * e1 + t ^ 2 * b) * (n + r) ≤ fa f f + t * pot Ve f f
    linarith [mul_le_mul_of_nonneg_right k1.le h1, mul_le_mul_of_nonneg_left h2 (sub_nonneg.2 t1.le), mul_le_mul_of_nonneg_left h4 ht.le]
  have B : ∀ᶠ Z : ℝ in atTop, E₀ * Z ^ 2 + e1 * Z + b ≤ groundEnergy Z ∧ groundEnergy Z ≤ E₀ * Z ^ 2 + e1 * Z + (up + c) / 2 := by
    filter_upwards [U, L] with Z u l using ⟨le_csSup ⟨_, u⟩ l, csSup_le ⟨_, l⟩ u⟩
  have E : E₁ = e1 := by
    have t (k : ℝ) : Tendsto (fun Z : ℝ => e1 + k * Z⁻¹) atTop (𝓝 e1) := by simpa using (tendsto_inv_atTop_zero.const_mul k).const_add e1
    refine (tendsto_of_tendsto_of_tendsto_of_le_of_le' (t b) (t ((up + c) / 2)) ?_ ?_).limUnder_eq <;> filter_upwards [B, eventually_gt_atTop 0] with Z h hZ
    --> Z : ℝ
    --> h : E₀ * Z ^ 2 + e1 * Z + b ≤ groundEnergy Z ∧ groundEnergy Z ≤ E₀ * Z ^ 2 + e1 * Z + (up + c) / 2
    --> hZ : 0 < Z  ⊢ e1 + b * Z⁻¹ ≤ (groundEnergy Z - E₀ * Z ^ 2) / Z
    · rw [le_div_iff₀ hZ, add_mul, inv_mul_cancel_right₀ hZ.ne']; /-> ⊢ e1 * Z + b ≤ groundEnergy Z - E₀ * Z ^ 2 -/ linarith
    --> Z : ℝ
    --> h : E₀ * Z ^ 2 + e1 * Z + b ≤ groundEnergy Z ∧ groundEnergy Z ≤ E₀ * Z ^ 2 + e1 * Z + (up + c) / 2
    --> hZ : 0 < Z  ⊢ (groundEnergy Z - E₀ * Z ^ 2) / Z ≤ e1 + (up + c) / 2 * Z⁻¹
    · rw [div_le_iff₀ hZ, add_mul, inv_mul_cancel_right₀ hZ.ne']; /-> ⊢ groundEnergy Z - E₀ * Z ^ 2 ≤ e1 * Z + (up + c) / 2 -/ linarith
  unfold Claim; rw [E]
  --> ⊢ (∀ᶠ (Z : ℝ) in atTop, E₀ * Z ^ 2 + e1 * Z + b ≤ groundEnergy Z) ∧ ¬∀ᶠ (Z : ℝ) in atTop, E₀ * Z ^ 2 + e1 * Z + c ≤ groundEnergy Z
  refine ⟨B.mono fun _ h => h.1, fun h => ?_⟩
  --> h : ∀ᶠ (Z : ℝ) in atTop, E₀ * Z ^ 2 + e1 * Z + c ≤ groundEnergy Z  ⊢ False
  obtain ⟨Z, p, -, q⟩ := (h.and B).exists
  --> Z : ℝ;  p : E₀ * Z ^ 2 + e1 * Z + c ≤ groundEnergy Z
  --> q : groundEnergy Z ≤ E₀ * Z ^ 2 + e1 * Z + (up + c) / 2
  linarith

end Ne2
end
/-! Functions of two electrons, and their projections on an orbital of the first. -/
noncomputable section
namespace Ne2
open MeasureTheory Filter Topology Function
open Numerics (en core)

abbrev Pr := Space × Space
instance : (volume : Measure Pr).IsAddHaarMeasure := Measure.prod.instIsAddHaarMeasure _ _
instance : (volume : Measure (Space × Pr)).IsAddHaarMeasure := Measure.prod.instIsAddHaarMeasure _ _

def p1 : Pr →L[ℝ] Space := .fst ℝ _ _
def p2 : Pr →L[ℝ] Space := .snd ℝ _ _
@[simp] lemma p1_apply (z : Pr) : p1 z = z.1 := rfl
@[simp] lemma p2_apply (z : Pr) : p2 z = z.2 := rfl
lemma p1_sur : Surjective p1 := fun x => ⟨(x, 0), rfl⟩
lemma p2_sur : Surjective p2 := fun x => ⟨(0, x), rfl⟩
lemma p3_sur : Surjective (p1 - p2) := fun x => ⟨(x, 0), by simp⟩
lemma W_1 : (K0 0 Prod.snd).mem fun z : Pr => ‖z.1‖⁻¹ := K0_inv p1 p1_sur
lemma W_2 : (K0 0 Prod.snd).mem fun z : Pr => ‖z.2‖⁻¹ := K0_inv p2 p2_sur
lemma W_3 : (K0 0 Prod.snd).mem fun z : Pr => ‖z.1 - z.2‖⁻¹ := by simpa using K0_inv _ p3_sur

def hx (F : Pr → ℝ) (z : Pr) : ℝ := -(1 / 2) * ∑ k, D (ee k, 0) (D (ee k, 0) F) z - ‖z.1‖⁻¹ * F z
def hy (F : Pr → ℝ) (z : Pr) : ℝ := -(1 / 2) * ∑ k, D (0, ee k) (D (0, ee k) F) z - ‖z.2‖⁻¹ * F z
def AA (a b : Orb) (F : Pr → ℝ) (z : Pr) : ℝ := hx F z + hy F z - (en a + en b) * F z
def φφ (a b : Orb) (z : Pr) : ℝ := φ a z.1 * φ b z.2
def vφ (a b : Orb) (z : Pr) : ℝ := ‖z.1 - z.2‖⁻¹ * φφ a b z
def pr (e : Orb) (F : Pr → ℝ) (y : Space) : ℝ := ∫ x, φ e x * F (x, y)

variable {F G : Pr → ℝ} {f g : Space → ℝ} {e : Orb}

lemma hx_lin : Lin hx := lin_schr (fun k => (ee k, 0)) _
lemma hy_lin : Lin hy := lin_schr (fun k => (0, ee k)) _
lemma sq_hx (h : N2.mem F) : Sq (hx F) := sq_schr (fun k => (ee k, 0)) W_1 h
lemma sq_hy (h : N2.mem F) : Sq (hy F) := sq_schr (fun k => (0, ee k)) W_2 h
lemma sq_AA (a b : Orb) (h : N2.mem F) : Sq (AA a b F) := ((sq_hx h).add (sq_hy h)).sub ((N2_sq h).smul _)
lemma hx_eq (z : Pr) : hx F z = h1 (fun x => F (x, z.2)) z.1 := by cases z; /-> fst✝ snd✝ : Space  ⊢ hx F (fst✝, snd✝) = h1 (fun x => F (x, (fst✝, snd✝).2)) (fst✝, snd✝).1 -/ simp [hx, h1, lap, DD_eq]
lemma hy_eq (z : Pr) : hy F z = h1 (fun y => F (z.1, y)) z.2 := by cases z; /-> fst✝ snd✝ : Space  ⊢ hy F (fst✝, snd✝) = h1 (fun y => F ((fst✝, snd✝).1, y)) (fst✝, snd✝).2 -/ simp [hy, h1, lap, DD_eq]

lemma N1_tensor (h : N1.mem f) (k : N1.mem g) : N1.mem fun z : Pr => f z.1 * g z.2 :=
  K1_mono (K1_mul (K1_comp p1 p1_sur h) (K1_comp p2 p2_sur k)) (fun z => by simp [Prod.norm_def]) (by rw [one_mul])
lemma N2_tensor (h : N2.mem f) (k : N2.mem g) : N2.mem fun z : Pr => f z.1 * g z.2 :=
  L2c_mono (L2c_mul (L2c_comp p1 p1_sur h) (L2c_comp p2 p2_sur k)) fun z => by simp [Prod.norm_def]
lemma hi_tensor {f' g' : Space → ℝ} (h : Sq f) (k : Sq g) (h' : Sq f') (k' : Sq g') :
    HI volume (fun z : Pr => f z.1 * g z.2 * (f' z.1 * g' z.2)) (ip f f' * ip g g') := ((h.hi h').prod (k.hi k')).cast fun p => by ring
lemma Sq.tensor (h : Sq f) (k : Sq g) : Sq fun z : Pr => f z.1 * g z.2 := Sq.of (h.1.1.comp_fst.mul k.1.1.comp_snd) (hi_tensor h k h k).1
lemma N2_φφ (a b : Orb) : N2.mem (φφ a b) := N2_tensor (N2_φ a) (N2_φ b)
lemma sq_φφ (a b : Orb) : Sq (φφ a b) := N2_sq (N2_φφ a b)
lemma sq_vφ (a b : Orb) : Sq (vφ a b) := N0_sqW (N2_φφ a b).1 W_3
lemma ip_swap {F' G' : Pr → ℝ} (h : ∀ x y, F (x, y) = F' (y, x)) (k : ∀ x y, G (x, y) = G' (y, x)) : ip F G = ip F' G' := by
  refine Eq.trans ?_ (integral_prod_swap _)
  --> ⊢ ip F G = ∫ (z : Space × Space), F' z.swap * G' z.swap ∂volume.prod volume
  exact integral_congr_ae (.of_forall fun z => congrArg₂ (· * ·) (h z.1 z.2) (k z.1 z.2))

lemma Sq.slice (h : Sq F) : ∀ᵐ y, Sq fun x => F (x, y) := by
  filter_upwards [(h.hi h).1.prod_left_ae, AEStronglyMeasurable.prodMk_right h.1.1] with y a b using Sq.of b a
lemma Sq.pr (h : Sq F) (e : Orb) : Sq (pr e F) := by
  have m : AEStronglyMeasurable (Ne2.pr e F) := (AEStronglyMeasurable.prod_swap ((sq_φ e).1.1.comp_fst.mul h.1.1)).integral_prod_right'
  refine Sq.of m ((h.hi h).1.integral_prod_right.mono' (m.mul m) (h.slice.mono fun y hy => ?_))
  --> y : Space;  hy : Sq fun x => F (x, y)
  --> ⊢ ‖Ne2.pr e F y * Ne2.pr e F y‖ ≤ ∫ (x : Space), F (x, y) * F (x, y)
  have := ip_cs (sq_φ e) hy
  --> this : (ip (φ e) fun x => F (x, y)) ^ 2 ≤ ip (φ e) (φ e) * ip (fun x => F (x, y)) fun x => F (x, y)
  rw [φ_orth, if_pos rfl, one_mul, sq] at this
  --> this : ((ip (φ e) fun x => F (x, y)) * ip (φ e) fun x => F (x, y)) ≤ ip (fun x => F (x, y)) fun x => F (x, y)
  rwa [Real.norm_of_nonneg (mul_self_nonneg _)]
lemma ip_pr (h : Sq F) (k : Sq g) (e : Orb) : ip g (pr e F) = ip (fun z : Pr => φ e z.1 * g z.2) F := by
  refine Eq.trans ?_ (integral_prod_symm _ (((sq_φ e).tensor k).hi h).1).symm
  --> ⊢ ip g (pr e F) = ∫ (y : Space) (x : Space), φ e (x, y).1 * g (x, y).2 * F (x, y)
  simp only [ip, pr, ← integral_const_mul, mul_assoc, mul_left_comm]
lemma pr_mul (w : Space → ℝ) : pr e (fun z => w z.2 * F z) = fun y => w y * pr e F y := by
  ext y; /-> y : Space  ⊢ pr e (fun z => w z.2 * F z) y = w y * pr e F y -/ simp only [pr, ← integral_const_mul, mul_left_comm]
lemma pr_smul (c : ℝ) : pr e (fun z => c * F z) = fun y => c * pr e F y := pr_mul fun _ => c
lemma pr_hi (h : Sq F) (e : Orb) : ∀ᵐ y, HI volume (fun x => φ e x * F (x, y)) (pr e F y) := h.slice.mono fun _ h => (sq_φ e).hi h
lemma ae_slice {P : Pr → Prop} (h : ∀ᵐ z, P z) : ∀ᵐ y, ∀ᵐ x, P (x, y) :=
  Measure.ae_ae_of_ae_prod ((Measure.measurePreserving_swap (μ := (volume : Measure Space)) (ν := (volume : Measure Space))).quasiMeasurePreserving.ae h)

lemma pr_ibp (h : N1.mem F) (k : N1.mem G) (e : Orb) (v : Space) : ip (pr e F) (pr e (D (0, v) G)) = -ip (pr e (D (0, v) F)) (pr e G) := by
  let A (L : Pr →L[ℝ] Space) : Space × Pr →L[ℝ] Space := L.comp (.snd ℝ _ _)
  have n {F : Pr → ℝ} (h : N1.mem F) (L M : Pr →L[ℝ] Space) (l : Surjective L) (m : Surjective M) (b : ∀ z, ‖z‖ ≤ ‖L z‖ + ‖M z‖) :
      N1.mem fun w : Space × Pr => φ e (M w.2) * F (L w.2, w.1) :=
    K1_mono (K1_mul (K1_comp (A M) (m.comp Prod.snd_surjective) (L2c_K1 (N2_φ e))) (K1_comp ((A L).prod (.fst ℝ _ _))
      (fun z => by obtain ⟨w, hw⟩ := l z.1; exact ⟨(z.2, w), by simp [A, hw]⟩) h))
      (fun z => show max ‖z.1‖ ‖z.2‖ ≤ ‖M z.2‖ + max ‖L z.2‖ ‖z.1‖ from max_le (le_add_of_nonneg_of_le (norm_nonneg _) (le_max_right _ _))
        (by linarith [b z.2, le_max_left ‖L z.2‖ ‖z.1‖])) (by rw [one_mul])
  have a := n h p1 p2 p1_sur p2_sur fun z => by simp [Prod.norm_def]
  --> a : N1.mem fun w => φ e (p2 w.2) * F (p1 w.2, w.1)
  have b := n k p2 p1 p2_sur p1_sur fun z => by simp [Prod.norm_def]
  --> b : N1.mem fun w => φ e (p1 w.2) * G (p2 w.2, w.1)
  have d (F : Pr → ℝ) (L M : Pr →L[ℝ] Space) : D (v, 0) (fun w : Space × Pr => φ e (M w.2) * F (L w.2, w.1)) = fun w => φ e (M w.2) * D (0, v) F (L w.2, w.1) := by
    ext w; /-> w : Space × Pr  ⊢ D (v, 0) (fun w => φ e (M w.2) * F (L w.2, w.1)) w = φ e (M w.2) * D (0, v) F (L w.2, w.1) -/ simp [D]
  have fub {F G : Pr → ℝ} (a : Sq fun w : Space × Pr => φ e (p2 w.2) * F (p1 w.2, w.1)) (b : Sq fun w : Space × Pr => φ e (p1 w.2) * G (p2 w.2, w.1)) :
      ip (fun w : Space × Pr => φ e (p2 w.2) * F (p1 w.2, w.1)) (fun w => φ e (p1 w.2) * G (p2 w.2, w.1)) = ip (pr e F) (pr e G) := by
    refine (integral_prod _ (a.hi b).1).trans (integral_congr_ae (.of_forall fun y => ?_))
    --> y : Space
    --> ⊢ (fun x => ∫ (y : Pr), φ e (p2 (x, y).2) * F (p1 (x, y).2, (x, y).1) * (φ e (p1 (x, y).2) * G (p2 (x, y).2, (x, y).1))) y = (fun x => pr e F x * pr e G x) y
    refine Eq.trans (integral_congr_ae (.of_forall fun z => ?_)) (integral_prod_mul _ _)
    --> z : Pr
    --> ⊢ (fun y_1 => φ e (p2 (y, y_1).2) * F (p1 (y, y_1).2, (y, y_1).1) * (φ e (p1 (y, y_1).2) * G (p2 (y, y_1).2, (y, y_1).1))) z = φ e z.1 * F (z.1, y) * (φ e z.2 * G (z.2, y))
    simp; /-> ⊢ φ e z.2 * F (z.1, y) * (φ e z.1 * G (z.2, y)) = φ e z.1 * F (z.1, y) * (φ e z.2 * G (z.2, y)) -/ ring
  have := ibp a b (v, 0)
  --> this : ip (fun w => φ e (p2 w.2) * F (p1 w.2, w.1)) (D (v, 0) fun w => φ e (p1 w.2) * G (p2 w.2, w.1)) = -ip (D (v, 0) fun w => φ e (p2 w.2) * F (p1 w.2, w.1)) fun w => φ e (p1 w.2) * G (p2 w.2, w.1)
  have a' := N1_sqD a (v, 0)
  --> a' : Sq (D (v, 0) fun w => φ e (p2 w.2) * F (p1 w.2, w.1))
  have b' := N1_sqD b (v, 0)
  --> b' : Sq (D (v, 0) fun w => φ e (p1 w.2) * G (p2 w.2, w.1))
  simp only [d] at this a' b'
  --> this : (ip … fun w => φ e (p1 w.2) * D (0, v) G (p2 w.2, w.1)) = -ip (fun w => φ e (p2 w.2) * D (0, v) F (p1 w.2, w.1)) …
  --> a' : Sq fun w => φ e (p2 w.2) * D (0, v) F (p1 w.2, w.1)
  --> b' : Sq fun w => φ e (p1 w.2) * D (0, v) G (p2 w.2, w.1)
  rwa [fub (N1_sq a) b', fub a' (N1_sq b)] at this

lemma pr_wk (h : N1.mem F) (e : Orb) : Wk (pr e F) fun k => pr e (D (0, ee k) F) := by
  refine ⟨(N1_sq h).pr e, pr_mul (fun y => ‖y‖⁻¹) ▸ (N0_sqW h.1 W_2).pr e, fun k => (N1_sqD h _).pr e, fun k t ht => ?_⟩
  --> k : Fin 3;  t : Space → ℝ;  ht : N1.mem t  ⊢ ip (pr e F) (D (ee k) t) = -ip (pr e (D (0, ee k) F)) t
  rw [ip_comm, ip_comm _ t, ip_pr (N1_sq h) (N1_sqD ht _), ip_pr (N1_sqD h _) (N1_sq ht), ibp (N1_tensor (L2c_K1 (N2_φ e)) ht) h, neg_neg]
  --> ⊢ ip (fun z => φ e z.1 * D (ee k) t z.2) F = ip (D (0, ee k) fun z => φ e z.1 * t z.2) F
  congr 1; ext z; /-> z : Pr  ⊢ φ e z.1 * D (ee k) t z.2 = D (0, ee k) (fun z => φ e z.1 * t z.2) z -/ simp [D]

lemma hx_tensor (g : Space → ℝ) (e : Orb) : ∀ᵐ z, hx (fun z : Pr => φ e z.1 * g z.2) z = en e * (φ e z.1 * g z.2) :=
  (gen_ae (gen_comp p1 p1_sur (h1_φ e))).mono fun z (h : h1 _ z.1 = _ * φ e z.1) => by
    --> ⊢ hx (fun z => φ e z.1 * g z.2) z = en ↑e * (φ e z.1 * g z.2)
    simp only [hx_eq, mul_comm _ (g _), h1_lin.smul, h]; /-> ⊢ g z.2 * (en ↑e * φ e z.1) = en ↑e * (g z.2 * φ e z.1) -/ ring
lemma hy_tensor (f g : Space → ℝ) : hy (fun z : Pr => f z.1 * g z.2) = fun z => f z.1 * h1 g z.2 := by
  ext z; /-> z : Pr  ⊢ hy (fun z => f z.1 * g z.2) z = f z.1 * h1 g z.2 -/ simp only [hy_eq, h1_lin.smul]

lemma N2_test (h : ContDiff ℝ (⊤ : ℕ∞) f) (s : HasCompactSupport f) : N2.mem f :=
  L2c_mk (N1_test h s).1 fun v => by
    --> ⊢ (K1 norm 1).mem (D v f)
    rw [D_smooth h]; /-> ⊢ (K1 norm 1).mem fun x => (fderiv ℝ f x) v -/ exact N1_test ((h.fderiv_right (by simp)).clm_apply contDiff_const) (s.fderiv_apply ℝ v)

lemma pr_hx (h : N2.mem F) (e : Orb) : ∀ᵐ y, pr e (hx F) y = en e * pr e F y := by
  refine ae_eq_of_integral_contDiff_smul_eq (((sq_hx h).pr e).1.locallyIntegrable (by norm_num)) ((((N2_sq h).pr e).smul _).1.locallyIntegrable (by norm_num)) fun t a b => ?_
  --> t : Space → ℝ;  a : ContDiff ℝ (↑⊤) t;  b : HasCompactSupport t
  --> ⊢ ∫ (x : Space), t x • pr e (hx F) x = ∫ (x : Space), t x • (en ↑e * pr e F x)
  have n := N2_test a b
  --> n : N2.mem t
  change ip t (pr e (hx F)) = ip t fun y => en e * pr e F y
  rw [ip_smul, ip_pr (sq_hx h) (N2_sq n), ip_pr (N2_sq h) (N2_sq n), ip_comm _ F, ← ip_smul, ← ip_congr (hx_tensor t e)]
  --> ⊢ ip (fun z => φ e z.1 * t z.2) (hx F) = ip F (hx fun z => φ e z.1 * t z.2)
  exact symm_schr (fun k => (ee k, 0)) W_1 (N2_tensor (N2_φ e) n) h

lemma pr_hy (h : N2.mem F) (k : N2.mem g) (e : Orb) : ip g (pr e (hy F)) = ip (h1 g) (pr e F) := by
  rw [ip_pr (sq_hy h) (N2_sq k), ip_pr (N2_sq h) (sq_h1 k), ip_comm _ F, ← hy_tensor]
  --> ⊢ ip (fun z => φ e z.1 * g z.2) (hy F) = ip F (hy fun z => φ e z.1 * g z.2)
  exact symm_schr (fun k => (0, ee k)) W_2 (N2_tensor (N2_φ e) k) h

lemma pr_AA (h : N2.mem F) (e a b : Orb) : ∀ᵐ y, pr e (AA a b F) y = pr e (hy F) y - (en a + en b - en e) * pr e F y := by
  filter_upwards [pr_hi (sq_hx h) e, pr_hi (sq_hy h) e, pr_hi (N2_sq h) e, pr_hx h e] with y i j k l
  --> y : Space;  i : HI volume (fun x => φ e x * hx F (x, y)) (pr e (hx F) y)
  --> j : HI volume (fun x => φ e x * hy F (x, y)) (pr e (hy F) y)
  --> k : HI volume (fun x => φ e x * F (x, y)) (pr e F y);  l : pr e (hx F) y = en ↑e * pr e F y
  exact (((i.add j).sub (k.smul (en a + en b))).to (fun x => by unfold AA; ring) (by rw [l]; ring)).2

/-- The weighted norm in which one-electron residuals are measured. -/
def Small (R : Space → ℝ) (d : ℝ) : Prop := ∃ c ≤ d, HI volume (fun y => (16 * ‖y‖ + ‖y‖ ^ 2) * R y ^ 2) c

/-- A small residual makes the projection small: by the gap below the continuum, and by the virial identity within it. -/
theorem pr_small (h : N2.mem F) (e : Orb) {ω d : ℝ} (hω : ω ≤ -(1 / 8) ∨ ω = 1 / 4) (hR : Small (fun y => pr e (hy F) y - ω * pr e F y) d) :
    ip (pr e F) (fun y => ‖y‖⁻¹ * pr e F y) ≤ 49 * d + 24 * ∑ a, ip (φ a) (pr e F) ^ 2 := by
  obtain ⟨c, hc, hR⟩ := hR
  --> c : ℝ;  hc : c ≤ d
  --> hR : HI volume (fun y => (16 * ‖y‖ + ‖y‖ ^ 2) * (fun y => pr e (hy F) y - ω * pr e F y) y ^ 2) c
  have h1 := L2c_K1 h
  --> h1 : (K1 norm 1).mem F
  have w := pr_wk h1 e
  --> w : Wk (pr e F) fun k => pr e (D (0, ee k) F)
  have parts {F G : Pr → ℝ} (a : N1.mem F) (b : N1.mem G) (k : Fin 3) :=
    ((((N1_sq a).pr e).hi ((N1_sqD b (0, ee k)).pr e)).add (((N1_sqD a (0, ee k)).pr e).hi ((N1_sq b).pr e))).val (b := 0) (by rw [pr_ibp a b]; /-> h : N2.mem F✝;  hR : HI volume (fun y => (16 * ‖y‖ + ‖y‖ ^ 2) * (fun y => pr e (hy F✝) y - ω * pr e F✝ y) y ^ 2) c;  h1 : (K1 norm 1).mem F✝;  w : Wk (pr e F✝) fun k => pr e (D (0, ee k) F✝);  G : Pr → ℝ;  a : N1.mem F;  b : N1.mem G;  k : Fin 3  ⊢ 0 = -ip (pr e (D (0, ee k) F)) (pr e G) + ip (pr e (D (0, ee k) F)) (pr e G) -/ ring)
  --> parts : ∀ {F G : Pr → ℝ}, N1.mem F → N1.mem G → ∀ (k : Fin 3), HI volume (fun x => pr e F x * pr e (D (0, ee k) G) x + pr e (D (0, ee k) F) x * pr e G x) 0
  have leib {G : Pr → ℝ} (b : N1.mem G) {w w' : Space → ℝ} {v : Pr} (d : HD v (fun z => w z.2) fun z => w' z.2) :
      ∀ᵐ y, pr e (D v fun z => w z.2 * G z) y = w' y * pr e G y + w y * pr e (D v G) y ∧ pr e (fun z => w z.2 * G z) y = w y * pr e G y := by
    filter_upwards [pr_hi (N1_sq b) e, pr_hi (N1_sqD b v) e, ae_slice (gen_ae (d.mul (b.1.1.hd v)).eq)] with y i j k
    --> y : Space;  i : HI volume (fun x => φ e x * G (x, y)) (pr e G y)
    --> j : HI volume (fun x => φ e x * D v G (x, y)) (pr e (D v G) y)
    --> k : ∀ᵐ (x : Space), D v (fun x => w x.2 * G x) (x, y) = w' y * G (x, y) + w y * D v G (x, y)
    exact ⟨(((i.smul _).add (j.smul _)).congr (k.mono fun x k => by rw [k]; ring)).2, congrFun (pr_mul w) y⟩
  have H : ∀ᵐ y, pr e (hy F) y = -(1 / 2) * ∑ k, pr e (D (0, ee k) (D (0, ee k) F)) y - ‖y‖⁻¹ * pr e F y := by
    filter_upwards [pr_hi (N2_sq h) e, eventually_all.2 fun k => pr_hi (N1_sqD (L2c_D h (0, ee k)) (0, ee k)) e] with y i j
    --> y : Space;  i : HI volume (fun x => φ e x * F (x, y)) (pr e F y)
    --> j : ∀ (i : Fin 3), HI volume (fun x => φ e x * D (0, ee i) (D (0, ee i) F) (x, y)) (pr e (D (0, ee i) (D (0, ee i) F)) y)
    exact ((((HI.univ j).smul _).sub (i.smul _)).cast fun x => by simp only [hy, Fin.sum_univ_three]; ring).2
  have T := HI.univ fun k => (w.sg k).hi (w.sg k)
  --> T : HI volume (fun x => ∑ i, pr e (D (0, ee i) F) x * pr e (D (0, ee i) F) x) (∑ i, ip (pr e (D (0, ee i) F)) (pr e (D (0, ee i) F)))
  have P := w.s0.hi w.s1
  --> P : HI volume (fun x => pr e F x * (‖x‖⁻¹ * pr e F x)) (ip (pr e F) fun x => ‖x‖⁻¹ * pr e F x)
  have M := w.s0.hi w.s0
  --> M : HI volume (fun x => pr e F x * pr e F x) (ip (pr e F) (pr e F))
  have cou (κ : ℝ) := (P.smul (2 * κ)).le ((T.add (M.smul (κ ^ 2))).add ((HI.univ fun k => parts h1 (K1_tmul (K1_unit p2 p2_sur (ee k)) h1) k).smul κ)) (by
    --> κ : ℝ
    --> ⊢ ∀ᵐ (x : Space), 2 * κ * (pr e F x * (‖x‖⁻¹ * pr e F x)) ≤ ∑ i, pr e (D (0, ee i) F) x * pr e (D (0, ee i) F) x + κ ^ 2 * (pr e F x * pr e F x) + κ * ∑ i, (pr e F x * pr e (D (0, ee i) fun x => inner ℝ (ee i) (p2 x) * ‖p2 x‖⁻¹ * F x) x + pr e (D (0, ee i) F) x * pr e (fun x => inner ℝ (ee i) (p2 x) * ‖p2 x‖⁻¹ * F x) x)
    filter_upwards [eventually_all.2 fun k => leib h1 (w := fun y => inner ℝ (ee k) y * ‖y‖⁻¹)
      (w' := fun y => (inner ℝ (ee k) (ee k) - inner ℝ (ee k) y * ‖y‖⁻¹ * (inner ℝ (ee k) y * ‖y‖⁻¹)) * ‖y‖⁻¹) (HD.unit p2 p2_sur (0, ee k) (ee k)), gen_ae gen_ne] with y l hy
    --> y : Space
    --> l : ∀ (i : Fin 3), pr e (D (0, ee i) fun z => inner ℝ (ee i) z.2 * ‖z.2‖⁻¹ * F z) y = (inner ℝ (ee i) (ee i) - inner ℝ (ee i) y * ‖y‖⁻¹ * (inner ℝ (ee i) y * ‖y‖⁻¹)) * ‖y‖⁻¹ * pr e F y + inner ℝ (ee i) y * ‖y‖⁻¹ * pr e (D (0, ee i) F) y ∧ pr e (fun z => inner ℝ (ee i) z.2 * ‖z.2‖⁻¹ * F z) y = inner ℝ (ee i) y * ‖y‖⁻¹ * pr e F y
    --> hy : ‖y‖ ≠ 0
    --> ⊢ 2 * κ * (pr e F y * (‖y‖⁻¹ * pr e F y)) ≤ ∑ i, pr e (D (0, ee i) F) y * pr e (D (0, ee i) F) y + κ ^ 2 * (pr e F y * pr e F y) + κ * ∑ i, (pr e F y * pr e … y + pr e (D (0, ee i) F) y * pr e … y)
    simp only [p2_apply, l]
    --> ⊢ … ≤ … + κ * ∑ x, (pr e F y * ((inner ℝ (ee x) (ee x) - inner ℝ (ee x) y * ‖y‖⁻¹ * (inner ℝ (ee x) y * ‖y‖⁻¹)) * ‖y‖⁻¹ * pr e F y + inner ℝ (ee x) y * ‖y‖⁻¹ * pr e (D (0, ee x) F) y) + pr e (D (0, ee x) F) y * (inner ℝ (ee x) y * ‖y‖⁻¹ * pr e F y))
    simp only [inner_ee, ee_apply, if_true, Fin.sum_univ_three]
    have s : (y 0 ^ 2 + y 1 ^ 2 + y 2 ^ 2) * ‖y‖⁻¹ ^ 2 = 1 := by rw [← norm_sq3]; /-> ⊢ ‖y‖ ^ 2 * ‖y‖⁻¹ ^ 2 = 1 -/ field_simp
    have q (k : Fin 3) := sq_nonneg (pr e (D (0, ee k) F) y + κ * y k * ‖y‖⁻¹ * pr e F y)
    --> q : ∀ (k : Fin 3), 0 ≤ (pr e (D (0, ee k) F) y + κ * y.ofLp k * ‖y‖⁻¹ * pr e F y) ^ 2  ⊢ (long)
    linear_combination q 0 + q 1 + q 2 + (κ ^ 2 + κ * ‖y‖⁻¹) * pr e F y ^ 2 * s)
  --> cou : ∀ (κ : ℝ), (2 * κ * ip (pr e F) fun x => ‖x‖⁻¹ * pr e F x) ≤ ∑ i, ip (pr e (D (0, ee i) F)) (pr e (D (0, ee i) F)) + κ ^ 2 * ip (pr e F) (pr e F) + κ * ∑ i, 0
  have Z := HI.univ fun k => parts h1 (L2c_D h (0, ee k)) k
  --> Z : HI volume (fun x => ∑ i, (pr e F x * pr e (D (0, ee i) (D (0, ee i) F)) x + pr e (D (0, ee i) F) x * pr e (D (0, ee i) F) x)) (∑ i, 0)
  have c0 := hR.nonneg fun y => by positivity
  --> c0 : 0 ≤ c
  have o0 : 0 ≤ ∑ a, ip (φ a) (pr e F) ^ 2 := by positivity
  have m0 := ip_nonneg (pr e F)
  --> m0 : 0 ≤ ip (pr e F) (pr e F)
  simp only [Finset.sum_const_zero] at cou Z
  --> cou : ∀ (κ : ℝ), … ≤ … + κ * 0;  Z : HI volume … 0
  rcases hω with hω | rfl
  --> hω : ω ≤ -(1 / 8)
  · have en1 := (((T.smul (1 / 2)).sub P).sub (M.smul ω)).le (((hR.smul (7 / 8)).add (P.smul (1 / 56))).add (Z.smul (1 / 2))) (by
      --> ⊢ ∀ᵐ (x : Space), 1 / 2 * ∑ i, pr e (D (0, ee i) F) x * pr e (D (0, ee i) F) x - pr e F x * (‖x‖⁻¹ * pr e F x) - ω * (pr e F x * pr e F x) ≤ 7 / 8 * ((16 * ‖x‖ + ‖x‖ ^ 2) * (fun y => pr e (hy F) y - ω * pr e F y) x ^ 2) + 1 / 56 * (pr e F x * (‖x‖⁻¹ * pr e F x)) + 1 / 2 * ∑ i, (pr e F x * pr e (D (0, ee i) (D (0, ee i) F)) x + pr e (D (0, ee i) F) x * pr e (D (0, ee i) F) x)
      filter_upwards [H, gen_ae gen_ne] with y H ny
      --> y : Space
      --> H : pr e (hy F) y = -(1 / 2) * ∑ k, pr e (D (0, ee k) (D (0, ee k) F)) y - ‖y‖⁻¹ * pr e F y
      --> ny : ‖y‖ ≠ 0
      --> ⊢ 1 / 2 * ∑ i, pr e (D (0, ee i) F) y * pr e (D (0, ee i) F) y - pr e F y * (‖y‖⁻¹ * pr e F y) - ω * (pr e F y * pr e F y) ≤ 7 / 8 * ((16 * ‖y‖ + ‖y‖ ^ 2) * (pr e (hy F) y - ω * pr e F y) ^ 2) + 1 / 56 * (pr e F y * (‖y‖⁻¹ * pr e F y)) + 1 / 2 * ∑ i, (pr e F y * pr e (D (0, ee i) (D (0, ee i) F)) y + pr e (D (0, ee i) F) y * pr e (D (0, ee i) F) y)
      have a : 0 ≤ ‖y‖⁻¹ * (28 * ‖y‖ * (pr e (hy F) y - ω * pr e F y) - pr e F y) ^ 2 / 56 + 7 / 8 * (‖y‖ * (pr e (hy F) y - ω * pr e F y)) ^ 2 := by positivity
      refine sub_nonneg.1 (a.trans (le_of_eq ?_))
      --> ⊢ ‖y‖⁻¹ * (28 * ‖y‖ * (pr e (hy F) y - ω * pr e F y) - pr e F y) ^ 2 / 56 + 7 / 8 * (‖y‖ * (pr e (hy F) y - ω * pr e F y)) ^ 2 = … - (1 / 2 * ∑ i, pr e (D (0, ee i) F) y * pr e (D (0, ee i) F) y - pr e F y * (‖y‖⁻¹ * pr e F y) - ω * (pr e F y * pr e F y))
      simp only [H, Fin.sum_univ_three]; field_simp; ring)
    --> en1 : (1 / 2 * ∑ i, ip (pr e (D (0, ee i) F)) (pr e (D (0, ee i) F)) - ip (pr e F) fun x => ‖x‖⁻¹ * pr e F x) - ω * ip (pr e F) (pr e F) ≤ (7 / 8 * c + 1 / 56 * ip (pr e F) fun x => ‖x‖⁻¹ * pr e F x) + 1 / 2 * 0
    have g := le_trans (Finset.sum_le_sum (f := fun a => -(4 / 9) * ip (φ a) (pr e F) ^ 2) fun (a : Orb) _ =>
      mul_le_mul_of_nonneg_right (by unfold en; split_ifs <;> norm_num) (sq_nonneg _)) w.gap
    --> g : ∑ i, -(4 / 9) * ip (φ i) (pr e F) ^ 2 ≤ (1 / 2 * ∑ k, ip (pr e (D (0, ee k) F)) (pr e (D (0, ee k) F)) - ip (pr e F) fun x => ‖x‖⁻¹ * pr e F x) + 1 / 18 * ip (pr e F) (pr e F)
    rw [← Finset.mul_sum] at g
    --> g : -(4 / 9) * ∑ i, ip (φ i) (pr e F) ^ 2 ≤ …
    linarith [cou 2, mul_le_mul_of_nonneg_right hω m0]
  --> hR : HI volume (fun y => (16 * ‖y‖ + ‖y‖ ^ 2) * (fun y => pr e (hy F) y - 1 / 4 * pr e F y) y ^ 2) c
  · have co (j : Fin 3) : (K1 0 1).mem fun z : Pr => z.2 j := L2c_K1 (L2c_lin ((EuclideanSpace.proj j).comp p2))
    have Y (j k l : Fin 3) := parts (L2c_D h (0, ee k)) (K1_tmul (co j) (L2c_D h (0, ee l)))
    --> Y : ∀ (j k l k_1 : Fin 3), HI volume (fun x => pr e (D (0, ee k) F) x * pr e (D (0, ee k_1) fun x => x.2.ofLp j * D (0, ee l) F x) x + pr e (D (0, ee k_1) (D (0, ee k) F)) x * pr e (fun x => x.2.ofLp j * D (0, ee l) F x) x) 0
    have sym (u v : Pr) : ∀ᵐ y, pr e (D u (D v F)) y = pr e (D v (D u F)) y := by
      have e (u v : Pr) : ∀ᶠ z in gen Pr, D u (D v F) z = fderiv ℝ (fderiv ℝ F) z u v := by
        filter_upwards [D_congr (Eventually.mono h.1.1 fun z h => D_fderiv (v := v) (h.differentiableAt (by simp))) u, h.1.1] with z a b
        --> z : Pr;  a : D u (fun z => D v F z) z = D u (fun z => (fderiv ℝ F z) v) z;  b : ContDiffAt ℝ (↑⊤) F z
        have c := (b.fderiv_right (m := (⊤ : ℕ∞)) (by simp)).differentiableAt (by simp)
        --> hc : c✝ ≤ d;  c0 : 0 ≤ c✝
        --> hR : HI volume (fun y => (16 * ‖y‖ + ‖y‖ ^ 2) * (fun y => pr e (hy F) y - 1 / 4 * pr e F y) y ^ 2) c✝
        --> c : DifferentiableAt ℝ (fderiv ℝ F) z
        rw [a, D_fderiv (c.clm_apply (differentiableAt_const _)), fderiv_clm_apply c (differentiableAt_const _)]; /-> ⊢ (fderiv ℝ F z ∘SL fderiv ℝ (fun x => v) z + (fderiv ℝ (fderiv ℝ F) z).flip v) u = ((fderiv ℝ (fderiv ℝ F) z) u) v -/ simp
      --> ⊢ ∀ᵐ (y : Space), pr e✝ (D u (D v F)) y = pr e✝ (D v (D u F)) y
      refine (ae_slice (gen_ae (((e u v).and (e v u)).and h.1.1))).mono fun y h => integral_congr_ae (h.mono fun x h => ?_)
      --> y : Space
      --> h✝ : ∀ᵐ (x : Space), (D u (D v F) (x, y) = ((fderiv ℝ (fderiv ℝ F) (x, y)) u) v ∧ D v (D u F) (x, y) = ((fderiv ℝ (fderiv ℝ F) (x, y)) v) u) ∧ ContDiffAt ℝ (↑⊤) F (x, y)
      --> x : Space
      --> h : (D u (D v F) (x, y) = ((fderiv ℝ (fderiv ℝ F) (x, y)) u) v ∧ D v (D u F) (x, y) = ((fderiv ℝ (fderiv ℝ F) (x, y)) v) u) ∧ ContDiffAt ℝ (↑⊤) F (x, y)
      --> ⊢ (fun x => φ e✝ x * D u (D v F) (x, y)) x = (fun x => φ e✝ x * D v (D u F) (x, y)) x
      simp only [h.1.1, h.1.2, h.2.isSymmSndFDerivAt (by simp; exact WithTop.coe_le_coe.2 le_top) u v]
    have vir := ((T.smul (1 / 4)).add (M.smul (1 / 4))).le ((((hR.smul 4).add (P.smul (1 / 16))).sub Z).add
      (HI.univ fun j => HI.univ fun k => ((Y j k k j).smul (1 / 2)).sub (Y j k j k)) |>.sub (Z.smul (-2)) |>.sub
      ((HI.univ fun j => HI.univ fun k => ((Y j k k j).smul (1 / 2)).sub (Y j k j k)).smul 2) |>.add
      (HI.univ fun k => (parts h1 (K1_tmul (K1_unit p2 p2_sur (ee k)) h1) k).add ((parts h1 (K1_tmul (co k) h1) k).smul (1 / 4)))) (by
      have d (j k : Fin 3) : HD (0, ee k) (fun z : Pr => z.2 j) fun _ => ee k j := HD.lin (0, ee k) ((EuclideanSpace.proj j).comp p2)
      --> hc : c ≤ d✝;  d : ∀ (j k : Fin 3), HD (0, ee k) (fun z => z.2.ofLp j) fun x => (ee k).ofLp j
      --> ⊢ (long)
      filter_upwards [H, gen_ae gen_ne, eventually_all.2 fun k => leib h1 (w := fun y => inner ℝ (ee k) y * ‖y‖⁻¹)
        (w' := fun y => (inner ℝ (ee k) (ee k) - inner ℝ (ee k) y * ‖y‖⁻¹ * (inner ℝ (ee k) y * ‖y‖⁻¹)) * ‖y‖⁻¹) (HD.unit p2 p2_sur (0, ee k) (ee k)),
        eventually_all.2 fun k => leib h1 (w := fun y => y k) (w' := fun _ => ee k k) (d k k),
        eventually_all.2 fun j => eventually_all.2 fun k => eventually_all.2 fun l => leib (L2c_D h (0, ee l)) (w := fun y => y j) (w' := fun _ => ee k j) (d j k),
        sym (0, ee 1) (0, ee 0), sym (0, ee 2) (0, ee 0), sym (0, ee 2) (0, ee 1)] with y H ny l1 l2 l3 s1 s2 s3
      --> y : Space
      --> H : pr e (hy F) y = -(1 / 2) * ∑ k, pr e (D (0, ee k) (D (0, ee k) F)) y - ‖y‖⁻¹ * pr e F y
      --> ny : ‖y‖ ≠ 0
      --> l1 : ∀ (i : Fin 3), pr e (D (0, ee i) fun z => inner ℝ (ee i) z.2 * ‖z.2‖⁻¹ * F z) y = (inner ℝ (ee i) (ee i) - inner ℝ (ee i) y * ‖y‖⁻¹ * (inner ℝ (ee i) y * ‖y‖⁻¹)) * ‖y‖⁻¹ * pr e F y + inner ℝ (ee i) y * ‖y‖⁻¹ * pr e (D (0, ee i) F) y ∧ pr e (fun z => inner ℝ (ee i) z.2 * ‖z.2‖⁻¹ * F z) y = inner ℝ (ee i) y * ‖y‖⁻¹ * pr e F y
      --> l2 : ∀ (i : Fin 3), pr e (D (0, ee i) fun z => z.2.ofLp i * F z) y = (ee i).ofLp i * pr e F y + y.ofLp i * pr e (D (0, ee i) F) y ∧ pr e (fun z => z.2.ofLp i * F z) y = y.ofLp i * pr e F y
      --> l3 : ∀ (i i_1 i_2 : Fin 3), pr e (D (0, ee i_1) fun z => z.2.ofLp i * D (0, ee i_2) F z) y = (ee i_1).ofLp i * pr e (D (0, ee i_2) F) y + y.ofLp i * pr e (D (0, ee i_1) (D (0, ee i_2) F)) y ∧ pr e (fun z => z.2.ofLp i * D (0, ee i_2) F z) y = y.ofLp i * pr e (D (0, ee i_2) F) y
      --> s1 : pr e (D (0, ee 1) (D (0, ee 0) F)) y = pr e (D (0, ee 0) (D (0, ee 1) F)) y
      --> s2 : pr e (D (0, ee 2) (D (0, ee 0) F)) y = pr e (D (0, ee 0) (D (0, ee 2) F)) y
      --> s3 : pr e (D (0, ee 2) (D (0, ee 1) F)) y = pr e (D (0, ee 1) (D (0, ee 2) F)) y  ⊢ (long)
      have l4 (j l) := (l3 j 0 l).2
      --> l4 : ∀ (j l : Fin 3), pr e (fun z => z.2.ofLp j * D (0, ee l) F z) y = y.ofLp j * pr e (D (0, ee l) F) y
      --> ⊢ (long)
      simp only [p2_apply, l1, l2, l3, l4]
      simp only [inner_ee, ee_apply, if_true, Fin.sum_univ_three, Fin.reduceEq, if_false, s1, s2, s3] at H ⊢
      --> H : pr e (hy F) y = -(1 / 2) * (pr e (D (0, ee 0) (D (0, ee 0) F)) y + pr e (D (0, ee 1) (D (0, ee 1) F)) y + pr e (D (0, ee 2) (D (0, ee 2) F)) y) - ‖y‖⁻¹ * pr e F y
      --> ⊢ (long)
      have s : (y 0 ^ 2 + y 1 ^ 2 + y 2 ^ 2) * ‖y‖⁻¹ ^ 2 = 1 := by rw [← norm_sq3]; field_simp
      generalize hr : pr e (hy F) y - 1 / 4 * pr e F y = R
      --> R : ℝ;  hr : pr e (hy F) y - 1 / 4 * pr e F y = R  ⊢ (long)
      have q (k : Fin 3) := sq_nonneg (pr e (D (0, ee k) F) y / 2 - 2 * y k * R)
      --> q : ∀ (k : Fin 3), 0 ≤ (pr e (D (0, ee k) F) y / 2 - 2 * y.ofLp k * R) ^ 2  ⊢ (long)
      have a : 0 ≤ 16 * ‖y‖ * R ^ 2 - 2 * R * pr e F y + ‖y‖⁻¹ * pr e F y ^ 2 / 16 :=
        (by positivity : 0 ≤ ‖y‖⁻¹ * (4 * ‖y‖ * R - pr e F y / 4) ^ 2).trans (le_of_eq (by field_simp; /-> ⊢ (‖y‖ * 4 ^ 2 * R - pr e F y) ^ 2 * 16 = 4 ^ 2 * (‖y‖ * R * 16 * (‖y‖ * R * 16 - pr e F y * 2) + pr e F y ^ 2) -/ ring))
      linear_combination q 0 + q 1 + q 2 + a + 48 * ‖y‖ * sq_nonneg R - 4 * R ^ 2 * norm_sq3 y + ‖y‖⁻¹ * pr e F y ^ 2 * s
        + 2 * (pr e F y + y 0 * pr e (D (0, ee 0) F) y + y 1 * pr e (D (0, ee 1) F) y + y 2 * pr e (D (0, ee 2) F) y) * (hr - H))
    --> vir : 1 / 4 * ∑ i, ip (pr e (D (0, ee i) F)) (pr e (D (0, ee i) F)) + 1 / 4 * ip (pr e F) (pr e F) ≤ (4 * c + 1 / 16 * ip (pr e F) fun x => ‖x‖⁻¹ * pr e F x) - 0 + ∑ i, ∑ i, (1 / 2 * 0 - 0) - -2 * 0 - 2 * ∑ i, ∑ i, (1 / 2 * 0 - 0) + ∑ i, (0 + 1 / 4 * 0)
    norm_num at vir
    --> vir : 1 / 4 * ∑ i, ip (pr e (D (0, ee i) F)) (pr e (D (0, ee i) F)) + 1 / 4 * ip (pr e F) (pr e F) ≤ 4 * c + 1 / 16 * ip (pr e F) fun x => ‖x‖⁻¹ * pr e F x
    linarith [cou 1, P.nonneg fun y => by rw [mul_left_comm]; /-> y : Space  ⊢ 0 ≤ ‖y‖⁻¹ * (pr e F y * pr e F y) -/ exact mul_nonneg (by positivity) (mul_self_nonneg _)]

end Ne2
end
/-! A pair function times spectator orbitals, and the overlaps of such states. -/
noncomputable section
namespace Ne2
open MeasureTheory Filter Topology Function
open Numerics (en core)

variable {N : ℕ} {F G : Pr → ℝ} {i j k l : Fin N} {a b : Fin N → Orb}

def Rest (a : Fin N → Orb) (S : Finset (Fin N)) (x : Conf N) : ℝ := ∏ k ∈ Sᶜ, φ (a k) (x k)
def LL (i j : Fin N) (F : Pr → ℝ) (a : Fin N → Orb) (x : Conf N) : ℝ := F (x i, x j) * Rest a {i, j} x
def Off (a b : Fin N → Orb) (S : Finset (Fin N)) : Prop := ∀ h ∉ S, a h = b h
instance (S : Finset (Fin N)) : Decidable (Off a b S) := by unfold Off; /-> ⊢ Decidable (∀ h ∉ S, a h = b h) -/ infer_instance

lemma Rest_split (a : Fin N → Orb) {S T : Finset (Fin N)} (h : k ∉ S) (e : T = insert k S) (x : Conf N) : Rest a S x = φ (a k) (x k) * Rest a T x := by
  rw [e, Rest, Rest, Finset.compl_insert, Finset.mul_prod_erase _ (fun k => φ (a k) (x k)) (by simpa)]
lemma Rest_update (a : Fin N → Orb) {S : Finset (Fin N)} (h : k ∈ S) (x : Conf N) (y : Space) : Rest a S (update x k y) = Rest a S x :=
  Finset.prod_congr rfl fun j hj => by rw [update_of_ne]; rintro rfl; /-> h : j ∈ S  ⊢ False -/ simp [h] at hj

lemma peel (i : Fin N) {F G H : Conf N → ℝ} {f : Conf N → Space → ℝ} {c : ℝ} (h : HI volume F c)
    (e : ∀ x y, F (update x i y) = f x y * G x) (k : ∀ x, ∫ y, f x y = H x) : HI volume (fun x => H x * G x * (φ 0 (x i) * φ 0 (x i))) c := by
  have a := h.prod ((sq_φ 0).hi (sq_φ 0))
  --> a : HI (volume.prod volume) (fun p => F p.1 * (φ 0 p.2 * φ 0 p.2)) (c * ip (φ 0) (φ 0))
  rw [φ_orth, if_pos rfl, mul_one] at a
  --> a : HI (volume.prod volume) (fun p => F p.1 * (φ 0 p.2 * φ 0 p.2)) c
  have I := (exch_mp i).integrable_comp_of_integrable a.1
  --> I : Integrable ((fun p => F p.1 * (φ 0 p.2 * φ 0 p.2)) ∘ ⇑(exch i)) (volume.prod volume)
  refine (HI.of I.integral_prod_left).to (fun x => ?_) ?_
  --> x : Conf N
  --> ⊢ H x * G x * (φ 0 (x i) * φ 0 (x i)) = ∫ (y : Space), ((fun p => F p.1 * (φ 0 p.2 * φ 0 p.2)) ∘ ⇑(exch i)) (x, y)
  · simp only [comp_apply, exch_apply, e, integral_mul_const, k]
  --> ⊢ c = ∫ (x : Conf N) (y : Space), ((fun p => F p.1 * (φ 0 p.2 * φ 0 p.2)) ∘ ⇑(exch i)) (x, y)
  · rw [← integral_prod _ I, ← a.2, ← (exch_mp i).integral_comp']; /-> ⊢ ∫ (x : Conf N × Space), F ((exch i) x).1 * (φ 0 ((exch i) x).2 * φ 0 ((exch i) x).2) ∂volume.prod volume = ∫ (z : Conf N × Space), … z ∂volume.prod volume -/ rfl

lemma finish (S : Finset (Fin N)) {F : Conf N → ℝ} {c K : ℝ} (h : HI volume F c)
    (e : ∀ x, F x = K * ((∏ k ∈ S, φ 0 (x k) * φ 0 (x k)) * (Rest a S x * Rest b S x))) : c = if Off a b S then K else 0 := by
  refine (h.same (((sq_Φ fun k => if k ∈ S then 0 else a k).hi (sq_Φ fun k => if k ∈ S then 0 else b k)).smul K) fun x => ?_).trans ?_
  --> x : Conf N
  --> ⊢ F x = K * (Φ (fun k => if k ∈ S then 0 else a k) x * Φ (fun k => if k ∈ S then 0 else b k) x)
  · rw [e, Φ, Φ, Rest, Rest, ← Finset.prod_mul_distrib, ← Finset.prod_mul_distrib, ← Finset.prod_mul_prod_compl S]
    --> ⊢ K * ((∏ k ∈ S, φ 0 (x k) * φ 0 (x k)) * ∏ x_1 ∈ Sᶜ, φ (a x_1) (x x_1) * φ (b x_1) (x x_1)) = K * ((∏ i ∈ S, φ (if i ∈ S then 0 else a i) (x i) * φ (if i ∈ S then 0 else b i) (x i)) * ∏ i ∈ Sᶜ, φ (if i ∈ S then 0 else a i) (x i) * φ (if i ∈ S then 0 else b i) (x i))
    congr 2 <;> refine Finset.prod_congr rfl fun k hk => ?_
    --> k : Fin N;  hk : k ∈ S
    --> ⊢ φ 0 (x k) * φ 0 (x k) = φ (if k ∈ S then 0 else a k) (x k) * φ (if k ∈ S then 0 else b k) (x k)
    · simp [hk]
    --> k : Fin N;  hk : k ∈ Sᶜ
    --> ⊢ φ (a k) (x k) * φ (b k) (x k) = φ (if k ∈ S then 0 else a k) (x k) * φ (if k ∈ S then 0 else b k) (x k)
    · simp [Finset.mem_compl.1 hk]
  --> ⊢ K * ip (Φ fun k => if k ∈ S then 0 else a k) (Φ fun k => if k ∈ S then 0 else b k) = if Off a b S then K else 0
  · rw [Φ_orth, mul_ite, mul_one, mul_zero]
    --> ⊢ (if (fun k => if k ∈ S then 0 else a k) = fun k => if k ∈ S then 0 else b k then K else 0) = if Off a b S then K else 0
    refine if_congr (funext_iff.trans (forall_congr' fun k => ?_)) rfl rfl
    --> k : Fin N  ⊢ ((if k ∈ S then 0 else a k) = if k ∈ S then 0 else b k) ↔ k ∉ S → a k = b k
    by_cases h : k ∈ S <;> simp [h]

def pj2 (i j : Fin N) : Conf N →L[ℝ] Pr := (pj i).prod (pj j)
@[simp] lemma pj2_apply (i j : Fin N) (x : Conf N) : pj2 i j x = (x i, x j) := rfl
lemma pj2_sur (h : i ≠ j) : Surjective (pj2 i j) := fun z => ⟨fun k => if k = i then z.1 else z.2, by simp [h.symm]⟩

lemma sq_LL (h : i ≠ j) (s : Sq F) (a : Fin N → Orb) : Sq (LL i j F a) := by
  let e : Fin 2 ⊕ ({i, j}ᶜ : Finset (Fin N)) ≃ Fin N := Equiv.ofBijective (Sum.elim ![i, j] Subtype.val) (by
    --> ⊢ Bijective (Sum.elim ![i, j] Subtype.val)
    constructor
    --> ⊢ Injective (Sum.elim ![i, j] Subtype.val)
    · refine Injective.sumElim (by simp [Injective, Fin.forall_fin_two, h, h.symm]) Subtype.val_injective fun p q => ?_
      --> p : Fin 2;  q : ↥{i, j}ᶜ  ⊢ ![i, j] p ≠ ↑q
      have := Finset.mem_compl.1 q.2; /-> this : ↑q ∉ {i, j} -/ fin_cases p <;> simp at this ⊢ <;> tauto
    --> ⊢ Surjective (Sum.elim ![i, j] Subtype.val)
    · intro k; by_cases c : k ∈ ({i, j}ᶜ : Finset (Fin N))
      --> k : Fin N;  c : k ∈ {i, j}ᶜ  ⊢ ∃ a, Sum.elim ![i, j] Subtype.val a = k
      · exact ⟨.inr ⟨k, c⟩, rfl⟩
      --> k : Fin N;  c : k ∉ {i, j}ᶜ  ⊢ ∃ a, Sum.elim ![i, j] Subtype.val a = k
      · obtain rfl | rfl : k = i ∨ k = j := by simp at c; /-> c : ¬k = i → k = j -/ tauto
        --> ⊢ ∃ a, Sum.elim ![k, j] Subtype.val a = k
        exacts [⟨.inl 0, rfl⟩, ⟨.inl 1, rfl⟩])
  have m := ((volume_preserving_finTwoArrow Space).prod (MeasurePreserving.id volume)).comp
    ((volume_measurePreserving_sumPiEquivProdPi fun _ => Space).comp (volume_measurePreserving_piCongrLeft (fun _ => Space) e).symm)
  --> m : MeasurePreserving (Prod.map (⇑MeasurableEquiv.finTwoArrow) id ∘ ⇑(MeasurableEquiv.sumPiEquivProdPi fun x => Space) ∘ ⇑(MeasurableEquiv.piCongrLeft (fun x => Space) e).symm) volume (volume.prod volume)
  have q : Sq fun p : Pr × (({i, j}ᶜ : Finset (Fin N)) → Space) => F p.1 * ∏ k, φ (a k.1) (p.2 k) :=
    Sq.of (s.1.1.comp_fst.mul (Continuous.aestronglyMeasurable (by fun_prop)))
      (((s.hi s).prod (HI.of (Integrable.fintype_prod fun k : ({i, j}ᶜ : Finset (Fin N)) => ((sq_φ (a k)).hi (sq_φ (a k))).1))).cast fun p => by
        --> p : Pr × (↥{i, j}ᶜ → Space)
        --> ⊢ (F p.1 * ∏ k, φ (a ↑k) (p.2 k)) * (F p.1 * ∏ k, φ (a ↑k) (p.2 k)) = F p.1 * F p.1 * ∏ i_1, φ (a ↑i_1) (p.2 i_1) * φ (a ↑i_1) (p.2 i_1)
        rw [Finset.prod_mul_distrib]; ring).1
  refine Sq.cast ⟨q.1.comp_measurePreserving m⟩ fun x => ?_
  --> x : Conf N
  --> ⊢ LL i j F a x = ((fun p => F p.1 * ∏ k, φ (a ↑k) (p.2 k)) ∘ Prod.map (⇑MeasurableEquiv.finTwoArrow) id ∘ ⇑(MeasurableEquiv.sumPiEquivProdPi fun x => Space) ∘ ⇑(MeasurableEquiv.piCongrLeft (fun x => Space) e).symm) x
  rw [LL, Rest, ← Finset.prod_coe_sort]; /-> ⊢ F (x i, x j) * ∏ i_1, φ (a ↑i_1) (x ↑i_1) = … -/ rfl

lemma ip_LL2 (h : i ≠ j) (s : Sq F) (t : Sq G) : ip (LL i j F a) (LL i j G b) = if Off a b {i, j} then ip F G else 0 := by
  have h1 := peel j ((sq_LL h s a).hi (sq_LL h t b)) (f := fun x y => F (x i, y) * G (x i, y)) (G := fun x => Rest a {i, j} x * Rest b {i, j} x)
    (fun x y => by simp only [LL, update_self, update_of_ne h, Rest_update _ (by simp : j ∈ ({i, j} : Finset _))]; ring) fun _ => rfl
  --> h1 : HI volume (fun x => (∫ (y : Space), F (x i, y) * G (x i, y)) * (Rest a {i, j} x * Rest b {i, j} x) * (φ 0 (x j) * φ 0 (x j))) (ip (LL i j F a) (LL i j G b))
  have h2 := peel i h1 (f := fun _ z => ∫ y, F (z, y) * G (z, y)) (G := fun x => Rest a {i, j} x * Rest b {i, j} x * (φ 0 (x j) * φ 0 (x j))) (H := fun _ => ip F G)
    (fun x y => by simp only [update_self, update_of_ne h.symm, Rest_update _ (by simp : i ∈ ({i, j} : Finset _))]; ring) fun _ => (integral_prod _ (s.hi t).1).symm
  --> h2 : HI volume (fun x => ip F G * (Rest a {i, j} x * Rest b {i, j} x * (φ 0 (x j) * φ 0 (x j))) * (φ 0 (x i) * φ 0 (x i))) (ip (LL i j F a) (LL i j G b))
  exact finish _ h2 fun x => by rw [Finset.prod_pair h]; /-> x : Conf N  ⊢ ip F G * (Rest a {i, j} x * Rest b {i, j} x * (φ 0 (x j) * φ 0 (x j))) * (φ 0 (x i) * φ 0 (x i)) = ip F G * (φ 0 (x i) * φ 0 (x i) * (φ 0 (x j) * φ 0 (x j)) * (Rest a {i, j} x * Rest b {i, j} x)) -/ ring

lemma ip_LL3 (ij : i ≠ j) (ik : i ≠ k) (jk : j ≠ k) (s : Sq F) (t : Sq G) :
    ip (LL j i F a) (LL k i G b) = if Off a b {i, j, k} then ip (pr (b j) F) (pr (a k) G) else 0 := by
  have ea := Rest_split a (S := {j, i}) (T := {i, j, k}) (k := k) (by grind) (by grind)
  --> ea : ∀ (x : Conf N), Rest a {j, i} x = φ (a k) (x k) * Rest a {i, j, k} x
  have eb := Rest_split b (S := {k, i}) (T := {i, j, k}) (k := j) (by grind) (by grind)
  --> eb : ∀ (x : Conf N), Rest b {k, i} x = φ (b j) (x j) * Rest b {i, j, k} x
  have h1 := peel j ((sq_LL ij.symm s a).hi (sq_LL ik.symm t b)) (f := fun x y => φ (b j) y * F (y, x i)) (H := fun x => pr (b j) F (x i))
    (G := fun x => φ (a k) (x k) * G (x k, x i) * (Rest a {i, j, k} x * Rest b {i, j, k} x))
    (fun x y => by simp (disch := grind) only [LL, ea, eb, update_self, update_of_ne, Rest_update]; ring) fun _ => rfl
  --> h1 : HI volume (fun x => pr (b j) F (x i) * (φ (a k) (x k) * G (x k, x i) * (Rest a {i, j, k} x * Rest b {i, j, k} x)) * (φ 0 (x j) * φ 0 (x j))) (ip (LL j i F a) (LL k i G b))
  have h2 := peel k h1 (f := fun x y => φ (a k) y * G (y, x i)) (H := fun x => pr (a k) G (x i))
    (G := fun x => pr (b j) F (x i) * (Rest a {i, j, k} x * Rest b {i, j, k} x) * (φ 0 (x j) * φ 0 (x j)))
    (fun x y => by simp (disch := grind) only [update_self, update_of_ne, Rest_update]; ring) fun _ => rfl
  --> h2 : HI volume (fun x => pr (a k) G (x i) * (pr (b j) F (x i) * (Rest a {i, j, k} x * Rest b {i, j, k} x) * (φ 0 (x j) * φ 0 (x j))) * (φ 0 (x k) * φ 0 (x k))) (ip (LL j i F a) (LL k i G b))
  have h3 := peel i h2 (f := fun _ y => pr (b j) F y * pr (a k) G y) (H := fun _ => ip (pr (b j) F) (pr (a k) G))
    (G := fun x => (Rest a {i, j, k} x * Rest b {i, j, k} x) * (φ 0 (x j) * φ 0 (x j)) * (φ 0 (x k) * φ 0 (x k)))
    (fun x y => by simp (disch := grind) only [update_self, update_of_ne, Rest_update]; ring) fun _ => rfl
  --> h3 : HI volume (fun x => ip (pr (b j) F) (pr (a k) G) * (Rest a {i, j, k} x * Rest b {i, j, k} x * (φ 0 (x j) * φ 0 (x j)) * (φ 0 (x k) * φ 0 (x k))) * (φ 0 (x i) * φ 0 (x i))) (ip (LL j i F a) (LL k i G b))
  exact finish _ h3 fun x => by rw [Finset.prod_insert (by grind), Finset.prod_pair jk]; /-> x : Conf N  ⊢ ip (pr (b j) F) (pr (a k) G) * (Rest a {i, j, k} x * Rest b {i, j, k} x * (φ 0 (x j) * φ 0 (x j)) * (φ 0 (x k) * φ 0 (x k))) * (φ 0 (x i) * φ 0 (x i)) = ip (pr (b j) F) (pr (a k) G) * (φ 0 (x i) * φ 0 (x i) * (φ 0 (x j) * φ 0 (x j) * (φ 0 (x k) * φ 0 (x k))) * (Rest a {i, j, k} x * Rest b {i, j, k} x)) -/ ring

lemma ip_LL4 (h : i ≠ j ∧ i ≠ k ∧ j ≠ k ∧ i ≠ l ∧ j ≠ l ∧ k ≠ l) (s : Sq F) (t : Sq G) :
    ip (LL i j F a) (LL k l G b) = if Off a b {i, j, k, l} then ip (φφ (b i) (b j)) F * ip (φφ (a k) (a l)) G else 0 := by
  have ea (x) := (Rest_split a (S := {i, j}) (k := k) (by grind) rfl x).trans (congrArg _ (Rest_split a (T := {i, j, k, l}) (k := l) (by grind) (by grind) x))
  --> ea : ∀ (x : Conf N), Rest a {i, j} x = φ (a k) (x k) * (φ (a l) (x l) * Rest a {i, j, k, l} x)
  have eb (x) := (Rest_split b (S := {k, l}) (k := j) (by grind) rfl x).trans (congrArg _ (Rest_split b (k := i) (by grind) rfl x))
  --> eb : ∀ (x : Conf N), Rest b {k, l} x = φ (b j) (x j) * (φ (b i) (x i) * Rest b {i, j, k, l} x)
  have two {i j : Fin N} (ij : i ≠ j) {F : Pr → ℝ} (s : Sq F) (c d : Orb) {R K : Conf N → ℝ} {v : ℝ} (I : HI volume K v) (e : ∀ x, K x = φ c (x i) * φ d (x j) * F (x i, x j) * R x)
      (r : ∀ x y, R (update x i y) = R x ∧ R (update x j y) = R x) :=
    peel j (peel i I (f := fun x y => φ c y * F (y, x j)) (H := fun x => pr c F (x j)) (G := fun x => φ d (x j) * R x)
      (fun x y => by simp only [e, r, update_self, update_of_ne ij.symm]; ring) fun _ => rfl)
      (f := fun _ y => φ d y * pr c F y) (H := fun _ => ip (φφ c d) F) (G := fun x => R x * (φ 0 (x i) * φ 0 (x i)))
      (fun x y => by simp only [r, update_self, update_of_ne ij]; ring) fun _ => ip_pr s (sq_φ d) c
  --> two : ∀ {i j : Fin N}, i ≠ j → ∀ {F : Pr → ℝ}, Sq F → ∀ (c d : Orb) {R K : Conf N → ℝ} {v : ℝ}, HI volume K v → (∀ (x : Conf N), K x = φ c (x i) * φ d (x j) * F (x i, x j) * R x) → (∀ (x : Fin N → Space) (y : Space), R (update x i y) = R x ∧ R (update x j y) = R x) → HI volume (fun x => ip (φφ c d) F * (R x * (φ 0 (x i) * φ 0 (x i))) * (φ 0 (x j) * φ 0 (x j))) v
  have h1 := two h.1 s (b i) (b j) ((sq_LL h.1 s a).hi (sq_LL h.2.2.2.2.2 t b))
    (R := fun x => φ (a k) (x k) * φ (a l) (x l) * G (x k, x l) * (Rest a {i, j, k, l} x * Rest b {i, j, k, l} x))
    (fun x => by simp only [LL, ea, eb]; ring) fun x y => by simp (disch := grind) only [update_of_ne, Rest_update, and_self]
  --> h1 : HI volume (fun x => ip (φφ (b i) (b j)) F * (φ (a k) (x k) * φ (a l) (x l) * G (x k, x l) * (Rest a {i, j, k, l} x * Rest b {i, j, k, l} x) * (φ 0 (x i) * φ 0 (x i))) * (φ 0 (x j) * φ 0 (x j))) (ip (LL i j F a) (LL k l G b))
  have h2 := two h.2.2.2.2.2 t (a k) (a l) h1
    (R := fun x => ip (φφ (b i) (b j)) F * (φ 0 (x i) * φ 0 (x i)) * (φ 0 (x j) * φ 0 (x j)) * (Rest a {i, j, k, l} x * Rest b {i, j, k, l} x))
    (fun x => by ring) fun x y => by simp (disch := grind) only [update_of_ne, Rest_update, and_self]
  --> h2 : HI volume (fun x => ip (φφ (a k) (a l)) G * (ip (φφ (b i) (b j)) F * (φ 0 (x i) * φ 0 (x i)) * (φ 0 (x j) * φ 0 (x j)) * (Rest a {i, j, k, l} x * Rest b {i, j, k, l} x) * (φ 0 (x k) * φ 0 (x k))) * (φ 0 (x l) * φ 0 (x l))) (ip (LL i j F a) (LL k l G b))
  exact finish _ h2 fun x => by rw [Finset.prod_insert (by grind), Finset.prod_insert (by grind), Finset.prod_pair (by grind)]; /-> x : Conf N  ⊢ ip (φφ (a k) (a l)) G * (ip (φφ (b i) (b j)) F * (φ 0 (x i) * φ 0 (x i)) * (φ 0 (x j) * φ 0 (x j)) * (Rest a {i, j, k, l} x * Rest b {i, j, k, l} x) * (φ 0 (x k) * φ 0 (x k))) * (φ 0 (x l) * φ 0 (x l)) = … * (φ 0 (x i) * φ 0 (x i) * (φ 0 (x j) * φ 0 (x j) * (φ 0 (x k) * φ 0 (x k) * (φ 0 (x l) * φ 0 (x l)))) * (Rest a {i, j, k, l} x * Rest b {i, j, k, l} x)) -/ ring

abbrev Fam := Orb → Orb → Pr → ℝ
def SymF (f : Fam) : Prop := ∀ a b x y, f a b (x, y) = f b a (y, x)
def Lt (f : Fam) (i j : Fin N) (a : Fin N → Orb) : Conf N → ℝ := if i = j then fun _ => 0 else LL i j (f (a i) (a j)) a
def TL (f : Fam) (a : Fin N → Orb) (x : Conf N) : ℝ := 1 / 2 * ∑ i, ∑ j, Lt f i j a x

variable {f g : Fam}
lemma sq_Lt (s : ∀ a b, Sq (f a b)) (i j : Fin N) (a : Fin N → Orb) : Sq (Lt f i j a) := by
  unfold Lt; split_ifs with h
  --> h : i = j  ⊢ Sq fun x => 0
  exacts [⟨MemLp.zero⟩, sq_LL h (s _ _) a]
lemma sq_TL (s : ∀ a b, Sq (f a b)) (a : Fin N → Orb) : Sq (TL f a) := (Sq.sum _ fun i _ => Sq.sum _ fun j _ => sq_Lt s i j a).smul _
lemma ip_TL {η : Conf N → ℝ} (h : Sq η) (s : ∀ a b, Sq (f a b)) (a : Fin N → Orb) : ip η (TL f a) = 1 / 2 * ∑ i, ∑ j, ip η (Lt f i j a) := by
  unfold TL; rw [ip_smul, ip_sum _ h fun i _ => Sq.sum _ fun j _ => sq_Lt s i j a]; /-> ⊢ (1 / 2 * ∑ i, ip η fun x => ∑ i_1, Lt f i i_1 a x) = 1 / 2 * ∑ i, ∑ j, ip η (Lt f i j a) -/ simp only [ip_sum _ h fun j _ => sq_Lt s _ j a]

def M2 (t : Orb → Orb → Orb → Orb → ℝ) (a b : Fin N → Orb) : ℝ := (∑ i, ∑ j, if i ≠ j ∧ Off a b {i, j} then t (a i) (a j) (b i) (b j) else 0) / 2
def M3 (t : Orb → Orb → Orb → Orb → Orb → Orb → ℝ) (a b : Fin N → Orb) : ℝ :=
  ∑ i, ∑ j, ∑ k, if (i ≠ j ∧ i ≠ k ∧ j ≠ k) ∧ Off a b {i, j, k} then t (b j) (a j) (a i) (a k) (b k) (b i) else 0
def M4 (s t : Orb → Orb → Orb → Orb → ℝ) (a b : Fin N → Orb) : ℝ :=
  (∑ i, ∑ j, ∑ k, ∑ l, if (i ≠ j ∧ i ≠ k ∧ j ≠ k ∧ i ≠ l ∧ j ≠ l ∧ k ≠ l) ∧ Off a b {i, j, k, l} then s (a i) (a j) (b i) (b j) * t (b k) (b l) (a k) (a l) else 0) / 4

theorem ip_TL_TL (s : ∀ a b, Sq (f a b)) (t : ∀ a b, Sq (g a b)) (sf : SymF f) (sg : SymF g) (a b : Fin N → Orb) :
    ip (TL f a) (TL g b) = M2 (fun a b c d => ip (f a b) (g c d)) a b + M3 (fun e a b h c d => ip (pr e (f a b)) (pr h (g c d))) a b
      + M4 (fun a b c d => ip (φφ c d) (f a b)) (fun a b c d => ip (φφ c d) (g a b)) a b := by
  have sym {f : Fam} (sf : SymF f) (i j : Fin N) (a) : Lt f i j a = Lt f j i a := by
    unfold Lt LL; /-> ⊢ (if i = j then fun x => 0 else fun x => f (a i) (a j) (x i, x j) * Rest a {i, j} x) = if j = i then fun x => 0 else fun x => f (a j) (a i) (x j, x i) * Rest a {j, i} x -/ simp only [eq_comm (a := i), sf (a i), Finset.pair_comm i]
  obtain ⟨Q, hQ⟩ : ∃ Q : Fin N → Fin N → Fin N → Fin N → ℝ, ∀ i j k l, ip (Lt f i j a) (Lt g k l b) = Q i j k l := ⟨_, fun _ _ _ _ => rfl⟩
  have q1 (i j k l) : Q i j k l = Q j i k l := by rw [← hQ, ← hQ, sym sf]
  have q2 (i j k l) : Q i j k l = Q i j l k := by rw [← hQ, ← hQ, sym sg]
  have z1 (i k l) : Q i i k l = 0 := by simp [← hQ, Lt, ip]
  have z2 (i j k) : Q i j k k = 0 := by simp [← hQ, Lt, ip]
  obtain ⟨B, hB⟩ : ∃ B : Fin N → Fin N → Fin N → ℝ, ∀ i j k, B i j k = if j = k then 0 else Q j i k i := ⟨_, fun _ _ _ => rfl⟩
  have sp (i j k l) : Q i j k l = (if l = j then if k = i then Q i j i j else 0 else 0) + (if l = i then if k = j then Q i j i j else 0 else 0)
      + (if l = i then B i j k else 0) + (if l = j then B j i k else 0) + (if k = i then B i j l else 0) + (if k = j then B j i l else 0)
      + if i ≠ j ∧ i ≠ k ∧ j ≠ k ∧ i ≠ l ∧ j ≠ l ∧ k ≠ l then Q i j k l else 0 := by
    have := q1 i j k l; have := q2 i j k l; have := q1 i j l k
    --> this✝¹ : Q i j k l = Q j i k l;  this✝ : Q i j k l = Q i j l k;  this : Q i j l k = Q j i l k
    clear hQ q1 q2 sym s t sf sg
    by_cases i = j <;> by_cases k = l <;> by_cases l = i <;> by_cases l = j <;> by_cases k = i <;> by_cases k = j <;> grind
  have e2 : M2 (fun a b c d => ip (f a b) (g c d)) a b = (∑ i, ∑ j, Q i j i j) / 2 := by
    unfold M2; congr! 3 with i _ j _
    --> i : Fin N;  a✝¹ : i ∈ Finset.univ;  j : Fin N;  a✝ : j ∈ Finset.univ
    --> ⊢ (if i ≠ j ∧ Off a b {i, j} then (fun a b c d => ip (f a b) (g c d)) (a i) (a j) (b i) (b j) else 0) = Q i j i j
    by_cases h : i = j
    --> h : i = j
    · simp [h, z1]
    --> h : ¬i = j
    · simp [← hQ, Lt, h, ip_LL2 h (s _ _) (t _ _)]
  have e3 : M3 (fun e a b h c d => ip (pr e (f a b)) (pr h (g c d))) a b = ∑ i, ∑ j, ∑ k, B i j k := by
    unfold M3; congr! 3 with i _ j _ k _
    --> i : Fin N;  a✝² : i ∈ Finset.univ;  j : Fin N;  a✝¹ : j ∈ Finset.univ;  k : Fin N
    --> a✝ : k ∈ Finset.univ
    --> ⊢ (if (i ≠ j ∧ i ≠ k ∧ j ≠ k) ∧ Off a b {i, j, k} then … (b j) (a j) (a i) (a k) (b k) (b i) else 0) = B i j k
    rw [hB]
    --> ⊢ … = if j = k then 0 else Q j i k i
    by_cases ij : i = j; /-> ij : i = j -/ · simp [ij, z1]
    --> ij : ¬i = j
    by_cases ik : i = k; /-> ik : i = k -/ · simp [ik, z2]
    --> ik : ¬i = k
    by_cases jk : j = k; /-> jk : j = k -/ · simp [jk]
    --> jk : ¬j = k
    simp [← hQ, Lt, ij, ik, jk, Ne.symm ij, Ne.symm ik, ip_LL3 ij ik jk (s _ _) (t _ _)]
  have e4 : M4 (fun a b c d => ip (φφ c d) (f a b)) (fun a b c d => ip (φφ c d) (g a b)) a b =
      (∑ i, ∑ j, ∑ k, ∑ l, if i ≠ j ∧ i ≠ k ∧ j ≠ k ∧ i ≠ l ∧ j ≠ l ∧ k ≠ l then Q i j k l else 0) / 4 := by
    unfold M4; congr! 5 with i _ j _ k _ l _
    --> i : Fin N;  a✝³ : i ∈ Finset.univ;  j : Fin N;  a✝² : j ∈ Finset.univ;  k : Fin N
    --> a✝¹ : k ∈ Finset.univ;  l : Fin N;  a✝ : l ∈ Finset.univ
    --> ⊢ (if (i ≠ j ∧ …) ∧ Off a b {i, j, k, l} then (fun a b c d => ip (φφ c d) (f a b)) (a i) (a j) (b i) (b j) * (fun a b c d => ip (φφ c d) (g a b)) (b k) (b l) (a k) (a l) else 0) = if i ≠ j ∧ i ≠ k ∧ j ≠ k ∧ i ≠ l ∧ j ≠ l ∧ k ≠ l then Q i j k l else 0
    rw [ite_and]
    --> ⊢ (if … then if Off a b {i, j, k, l} then (fun a b c d => ip (φφ c d) (f a b)) (a i) (a j) (b i) (b j) * (fun a b c d => ip (φφ c d) (g a b)) (b k) (b l) (a k) (a l) else 0 else 0) = if i ≠ j ∧ i ≠ k ∧ j ≠ k ∧ i ≠ l ∧ j ≠ l ∧ k ≠ l then Q i j k l else 0
    refine ite_congr rfl (fun h => ?_) fun _ => rfl
    --> h : i ≠ j ∧ i ≠ k ∧ j ≠ k ∧ i ≠ l ∧ j ≠ l ∧ k ≠ l
    --> ⊢ (if Off a b {i, j, k, l} then … else 0) = Q i j k l
    rw [← hQ, Lt, Lt, if_neg h.1, if_neg h.2.2.2.2.2, ip_LL4 h (s _ _) (t _ _)]
  rw [ip_comm, ip_TL (sq_TL t b) s, e2, e3, e4]
  --> ⊢ 1 / 2 * ∑ i, ∑ j, ip (TL g b) (Lt f i j a) = (∑ i, ∑ j, Q i j i j) / 2 + ∑ i, ∑ j, ∑ k, B i j k + (∑ i, ∑ j, ∑ k, ∑ l, if i ≠ j ∧ i ≠ k ∧ j ≠ k ∧ i ≠ l ∧ j ≠ l ∧ k ≠ l then Q i j k l else 0) / 4
  simp only [ip_comm (TL g b), ip_TL (sq_Lt s _ _ a) t, hQ, ← Finset.mul_sum]
  --> ⊢ 1 / 2 * (1 / 2 * ∑ i, ∑ i_1, ∑ x, ∑ x_1, Q i i_1 x x_1) = …
  rw [Finset.sum_congr rfl fun i _ => Finset.sum_congr rfl fun j _ => Finset.sum_congr rfl fun k _ => Finset.sum_congr rfl fun l _ => sp i j k l]
  simp only [Finset.sum_add_distrib, Finset.sum_ite_eq', Finset.mem_univ, if_true, Finset.sum_ite_irrel, Finset.sum_const_zero]
  rw [Finset.sum_comm (f := fun i j => ∑ k, B j i k)]; ring

lemma N2_LL (h : i ≠ j) (s : N2.mem F) (a : Fin N → Orb) : N2.mem (LL i j F a) := by
  refine L2c_mono (L2c_mul (L2c_comp _ (pj2_sur h) s) (L2c_prod {i, j}ᶜ fun k => L2c_comp _ (pj_sur k) (N2_φ (a k)))) fun x => ?_
  --> x : Conf N  ⊢ ‖x‖ ≤ ((fun x => ‖(pj2 i j) x‖) + ∑ i ∈ {i, j}ᶜ, fun x => ‖(pj i) x‖) x
  simp only [Pi.add_apply, Finset.sum_apply, pj_apply, pj2_apply]
  --> ⊢ ‖x‖ ≤ ‖(x i, x j)‖ + ∑ c ∈ {i, j}ᶜ, ‖x c‖
  refine (pi_norm_le_iff_of_nonneg (by positivity)).2 fun k => ?_
  --> k : Fin N  ⊢ ‖x k‖ ≤ ‖(x i, x j)‖ + ∑ c ∈ {i, j}ᶜ, ‖x c‖
  by_cases c : k ∈ ({i, j}ᶜ : Finset (Fin N))
  --> c : k ∈ {i, j}ᶜ
  · exact le_add_of_nonneg_of_le (norm_nonneg _) (Finset.single_le_sum (f := fun k => ‖x k‖) (fun _ _ => norm_nonneg _) c)
  --> c : k ∉ {i, j}ᶜ
  · refine le_add_of_le_of_nonneg ?_ (by positivity)
    --> ⊢ ‖x k‖ ≤ ‖(x i, x j)‖
    obtain rfl | rfl : k = i ∨ k = j := by simp at c; tauto
    --> ⊢ ‖x k‖ ≤ ‖(x k, x j)‖
    exacts [le_max_left _ _, le_max_right _ _]
lemma N2_Lt (s : ∀ a b, N2.mem (f a b)) (i j : Fin N) (a : Fin N → Orb) : N2.mem (Lt f i j a) := by
  unfold Lt; split_ifs with h
  --> h : i = j  ⊢ N2.mem fun x => 0
  exacts [Cls.zero _, N2_LL h (s _ _) a]
lemma N2_TL (s : ∀ a b, N2.mem (f a b)) (a : Fin N → Orb) : N2.mem (TL f a) :=
  Cls.smul _ _ (Cls.sum _ _ fun i _ => Cls.sum _ _ fun j _ => N2_Lt s i j a)
lemma N2_Φ (a : Fin N → Orb) : N2.mem (Φ a) := by
  refine L2c_mono (L2c_prod .univ fun k => L2c_comp _ (pj_sur k) (N2_φ (a k))) fun x => ?_
  --> x : Conf N  ⊢ ‖x‖ ≤ (∑ i, fun x => ‖(pj i) x‖) x
  simp only [Finset.sum_apply, pj_apply]
  --> ⊢ ‖x‖ ≤ ∑ c, ‖x c‖
  exact (pi_norm_le_iff_of_nonneg (by positivity)).2 fun k => Finset.single_le_sum (f := fun k => ‖x k‖) (fun _ _ => norm_nonneg _) (by simp)

def HN (ψ : Conf N → ℝ) (x : Conf N) : ℝ := -(1 / 2) * ∑ p, D (dir p) (D (dir p) ψ) x - (Vn x + E0 N) * ψ x
lemma HN_lin : Lin (HN (N := N)) := lin_schr dir _
lemma fa_HN {η ψ : Conf N → ℝ} (h : N1.mem η) (k : N2.mem ψ) : fa η ψ = ip η (HN ψ) := by
  unfold HN
  --> ⊢ fa η ψ = ip η fun x => -(1 / 2) * ∑ p, D (dir p) (D (dir p) ψ) x - (Vn x + E0 N) * ψ x
  rw [ip_schr dir (Cls.add _ W_Vn (W_const _)) h k]
  --> ⊢ fa η ψ = 1 / 2 * ∑ k, ip (D (dir k) η) (D (dir k) ψ) - ip η fun x => (Vn x + E0 N) * ψ x
  simp only [add_mul, ip_add (N1_sq h) (N0_sqW k.1 W_Vn) ((N2_sq k).smul _), ip_smul, fa, kin, pot]; /-> ⊢ (1 / 2 * ∑ p, ip (D (dir p) η) (D (dir p) ψ) - ip η fun x => Vn x * ψ x) - E0 N * ip η ψ = … - ((ip η fun x => Vn x * ψ x) + E0 N * ip η ψ) -/ ring

lemma en_core (a : ℕ) : en a = -1 / 8 - 3 / 8 * core a := by unfold en core; /-> ⊢ (if a = 0 then -(1 / 2) else -(1 / 8)) = -1 / 8 - 3 / 8 * ↑(if a = 0 then 1 else 0) -/ split_ifs <;> norm_num

lemma HN_LL (h : i ≠ j) (ha : cor a = 2) : ∀ᶠ x in gen (Conf N), HN (LL i j F a) x = LL i j (AA (a i) (a j) F) a x := by
  filter_upwards [eventually_all.2 fun k => gen_comp _ (pj_sur k) (h1_φ (a k))] with x e
  --> x : Conf N;  e : ∀ (i : Fin N), h1 (φ (a i)) ((pj i) x) = en ↑(a i) * φ (a i) ((pj i) x)
  have e0 : E0 N = ∑ k, en (a k) := by
    simp only [en_core, Finset.sum_sub_distrib, ← Finset.mul_sum, ← Nat.cast_sum]
    --> ⊢ E0 N = ∑ x, -1 / 8 - 3 / 8 * ↑(∑ x, core ↑(a x))
    rw [← cor, ha]; simp [E0]; /-> ⊢ -((↑N - 2) / 8) + -1 = ↑N * (-1 / 8) - 3 / 8 * 2 -/ ring
  have sl (ψ : Conf N → ℝ) : HN ψ x = ∑ k, (h1 (fun y => ψ (update x k y)) (x k) - en (a k) * ψ x) := by
    have (k : Fin N) (m : Fin 3) : D (dir (k, m)) (D (dir (k, m)) ψ) x = 1 * D (ee m) (D (ee m) fun y => ψ (update x k y)) (x k) :=
      DD_line fun t => by rw [one_mul]; refine congrArg ψ (funext fun j => ?_); /-> h : i ≠ j✝;  k : Fin N;  m : Fin 3;  t : ℝ  ⊢ (x + t • dir (k, m)) j = update x k (x k + t • ee m) j -/ by_cases c : j = k <;> simp [c, dir]
    simp only [HN, Fintype.sum_prod_type, this, one_mul, h1, lap, update_eq_self, Finset.sum_sub_distrib, ← Finset.mul_sum, ← Finset.sum_mul, e0, Vn]; /-> ⊢ -(1 / 2) * ∑ x_1, ∑ x_2, D (ee x_2) (D (ee x_2) fun y => ψ (update x x_1 y)) (x x_1) - (∑ i, ‖x i‖⁻¹ + ∑ k, en ↑(a k)) * ψ x = -(1 / 2) * ∑ x_1, ∑ x_2, D (ee x_2) (D (ee x_2) fun y => ψ (update x x_1 y)) (x x_1) - (∑ i, ‖x i‖⁻¹) * ψ x - (∑ k, en ↑(a k)) * ψ x -/ ring
  rw [sl, Fintype.sum_eq_add i j h]
  --> ⊢ h1 (fun y => LL i j F a (update x i y)) (x i) - en ↑(a i) * LL i j F a x + (h1 (fun y => LL i j F a (update x j y)) (x j) - en ↑(a j) * LL i j F a x) = LL i j (AA (a i) (a j) F) a x
  · simp (disch := grind) only [LL, update_self, update_of_ne, Rest_update, mul_comm _ (Rest _ _ _), h1_lin.smul, AA, hx_eq, hy_eq]; /-> ⊢ Rest a {i, j} x * h1 (fun x_1 => F (x_1, x j)) (x i) - en ↑(a i) * (Rest a {i, j} x * F (x i, x j)) + (Rest a {i, j} x * h1 (fun x_1 => F (x i, x_1)) (x j) - en ↑(a j) * (Rest a {i, j} x * F (x i, x j))) = Rest a {i, j} x * (h1 (fun x_1 => F (x_1, x j)) (x i) + h1 (fun x_1 => F (x i, x_1)) (x j) - (en ↑(a i) + en ↑(a j)) * F (x i, x j)) -/ ring
  --> ⊢ ∀ (x_1 : Fin N), x_1 ≠ i ∧ x_1 ≠ j → h1 (fun y => LL i j F a (update x x_1 y)) (x x_1) - en ↑(a x_1) * LL i j F a x = 0
  · intro k hk
    --> k : Fin N;  hk : k ≠ i ∧ k ≠ j
    --> ⊢ h1 (fun y => LL i j F a (update x k y)) (x k) - en ↑(a k) * LL i j F a x = 0
    have r := Rest_split a (S := {i, j}) (k := k) (by grind) rfl
    --> r : ∀ (x : Conf N), Rest a {i, j} x = φ (a k) (x k) * Rest a {k, i, j} x
    have := e k
    --> this : h1 (φ (a k)) ((pj k) x) = en ↑(a k) * φ (a k) ((pj k) x)
    simp (disch := grind) only [LL, r, update_self, update_of_ne, Rest_update, mul_comm (φ _ _), h1_lin.smul, pj_apply] at this ⊢
    --> this : h1 (φ (a k)) (x k) = en ↑(a k) * φ (a k) (x k)
    --> ⊢ F (x i, x j) * (Rest a {k, i, j} x * h1 (φ (a k)) (x k)) - en ↑(a k) * (F (x i, x j) * (Rest a {k, i, j} x * φ (a k) (x k))) = 0
    rw [this]; /-> ⊢ F (x i, x j) * (Rest a {k, i, j} x * (en ↑(a k) * φ (a k) (x k))) - … = 0 -/ ring

lemma HN_TL (s : ∀ a b, N2.mem (f a b)) (ha : cor a = 2) : ∀ᶠ x in gen (Conf N), HN (TL f a) x = TL (fun a b => AA a b (f a b)) a x := by
  unfold TL; simp only [HN_lin.smul]
  --> ⊢ ∀ᶠ (x : Conf N) in gen (Conf N), 1 / 2 * HN (fun x => ∑ i, ∑ j, Lt f i j a x) x = 1 / 2 * ∑ i, ∑ j, Lt (fun a b => AA a b (f a b)) i j a x
  refine (HN_lin.sum .univ (fun i _ => Sm.sum .univ fun j _ => (N2_Lt s i j a).1.1) fun i _ => HN_lin.sum .univ (fun j _ => (N2_Lt s i j a).1.1)
    (g := fun j => Lt (fun a b => AA a b (f a b)) i j a) fun j _ => ?_).mono fun x h => by rw [h]
  --> i : Fin N;  x✝¹ : i ∈ Finset.univ;  j : Fin N;  x✝ : j ∈ Finset.univ
  --> ⊢ ∀ᶠ (x : Conf N) in gen (Conf N), HN (Lt f i j a) x = Lt (fun a b => AA a b (f a b)) i j a x
  unfold Lt; split_ifs with h
  --> h : i = j  ⊢ ∀ᶠ (x : Conf N) in gen (Conf N), HN (fun x => 0) x = (fun x => 0) x
  exacts [.of_forall fun x => by simpa using HN_lin.smul 0 0 x, HN_LL h ha]

lemma LL_φφ (h : i ≠ j) (c d : Orb) (a : Fin N → Orb) : LL i j (φφ c d) a = Φ (update (update a i c) j d) := by
  ext x
  --> x : Conf N  ⊢ LL i j (φφ c d) a x = Φ (update (update a i c) j d) x
  rw [Φ, ← Finset.prod_mul_prod_compl {i, j}, Finset.prod_pair h, LL, Rest]
  --> ⊢ φφ c d (x i, x j) * ∏ k ∈ {i, j}ᶜ, φ (a k) (x k) = φ (update (update a i c) j d i) (x i) * φ (update (update a i c) j d j) (x j) * ∏ i_1 ∈ {i, j}ᶜ, φ (update (update a i c) j d i_1) (x i_1)
  congr 1
  --> ⊢ φφ c d (x i, x j) = φ (update (update a i c) j d i) (x i) * φ (update (update a i c) j d j) (x j)
  · simp [φφ, h]
  --> ⊢ ∏ k ∈ {i, j}ᶜ, φ (a k) (x k) = ∏ i_1 ∈ {i, j}ᶜ, φ (update (update a i c) j d i_1) (x i_1)
  · exact Finset.prod_congr rfl fun k hk => by simp at hk; /-> k : Fin N;  hk : ¬k = i ∧ ¬k = j  ⊢ φ (a k) (x k) = φ (update (update a i c) j d k) (x k) -/ simp [hk]

lemma cor_off {S : Finset (Fin N)} (h : Off a b S) : cor a + ∑ k ∈ S, core (b k) = cor b + ∑ k ∈ S, core (a k) := by
  rw [cor, cor, ← Finset.sum_add_sum_compl S, ← Finset.sum_add_sum_compl S, Finset.sum_congr (s₁ := Sᶜ) rfl fun k hk => by rw [h k (by simpa using hk)]]; /-> ⊢ ∑ i ∈ S, core ↑(a i) + ∑ k ∈ Sᶜ, core ↑(b k) + ∑ k ∈ S, core ↑(b k) = ∑ i ∈ S, core ↑(b i) + ∑ i ∈ Sᶜ, core ↑(b i) + ∑ k ∈ S, core ↑(a k) -/ ring

lemma ip_Φ_TL (s : ∀ a b, Sq (f a b)) (a b : Fin N → Orb) : ip (Φ a) (TL f b) = M2 (fun a b c d => ip (φφ a b) (f c d)) a b := by
  rw [ip_TL (sq_Φ a) s, M2, one_div_mul_eq_div]
  --> ⊢ (∑ i, ∑ j, ip (Φ a) (Lt f i j b)) / 2 = (∑ i, ∑ j, if i ≠ j ∧ Off a b {i, j} then ip (φφ (a i) (a j)) (f (b i) (b j)) else 0) / 2
  congr! 3 with i _ j _
  --> i : Fin N;  a✝¹ : i ∈ Finset.univ;  j : Fin N;  a✝ : j ∈ Finset.univ
  --> ⊢ ip (Φ a) (Lt f i j b) = if i ≠ j ∧ Off a b {i, j} then ip (φφ (a i) (a j)) (f (b i) (b j)) else 0
  by_cases h : i = j
  --> h : i = j
  · simp [h, Lt, ip]
  --> h : ¬i = j
  · have := LL_φφ h (a i) (a j) a
    --> this : LL i j (φφ (a i) (a j)) a = Φ (update (update a i (a i)) j (a j))
    simp only [update_eq_self] at this
    --> this : LL i j (φφ (a i) (a j)) a = Φ a
    simp [Lt, h, ← this, ip_LL2 h (sq_φφ _ _) (s _ _)]

lemma TL_vφ (a : Fin N → Orb) (x : Conf N) : TL vφ a x = Ve x * Φ a x := by
  simp only [TL, Ve, mul_assoc, Finset.sum_mul]
  --> ⊢ 1 / 2 * ∑ i, ∑ j, Lt vφ i j a x = 1 / 2 * ∑ x_1, ∑ i, ‖x x_1 - x i‖⁻¹ * Φ a x
  congr! 3 with i _ j _
  --> i : Fin N;  a✝¹ : i ∈ Finset.univ;  j : Fin N;  a✝ : j ∈ Finset.univ
  --> ⊢ Lt vφ i j a x = ‖x i - x j‖⁻¹ * Φ a x
  by_cases h : i = j
  --> h : i = j
  · simp [h, Lt]
  --> h : ¬i = j
  · have := LL_φφ h (a i) (a j) a
    --> this : LL i j (φφ (a i) (a j)) a = Φ (update (update a i (a i)) j (a j))
    simp only [update_eq_self] at this
    --> this : LL i j (φφ (a i) (a j)) a = Φ a
    simp [Lt, h, ← this, LL, vφ, mul_assoc]

end Ne2
end
/-! The second-order effective Hamiltonian, from approximate pair functions. -/
noncomputable section
namespace Ne2
open MeasureTheory Filter Topology Function
open Numerics (en core)

variable {N : ℕ}
abbrev Ten (N : ℕ) := (Fin N → Orb) → ℝ
def Ext (C : Ten N) (F : (Fin N → Orb) → Conf N → ℝ) (x : Conf N) : ℝ := ∑ a, C a * F a x
def QF (C : Ten N) (M : (Fin N → Orb) → (Fin N → Orb) → ℝ) : ℝ := ∑ a, C a * ∑ b, C b * M a b
def nrm (C : Ten N) : ℝ := ∑ a, C a * C a
/-- The coefficients of an unperturbed ground state. -/
def Gr (C : Ten N) : Prop := Anti C ∧ ∀ a, cor a ≠ 2 → C a = 0

variable {C C' : Ten N} {F F' : (Fin N → Orb) → Conf N → ℝ} {η : Conf N → ℝ} {f g : Fam}

lemma sq_Ext (C : Ten N) (h : ∀ a, Sq (F a)) : Sq (Ext C F) := Sq.comb h C
lemma ip_Ext (s : Sq η) (h : ∀ a, Sq (F a)) : ip η (Ext C F) = ∑ a, C a * ip η (F a) := ip_comb s h C
lemma N2_Ext (C : Ten N) (h : ∀ a, N2.mem (F a)) : N2.mem (Ext C F) := Cls.sum _ _ fun a _ => Cls.smul _ _ (h a)
lemma ip_Ext_Ext (h : ∀ a, Sq (F a)) (k : ∀ a, Sq (F' a)) : ip (Ext C F) (Ext C F') = QF C fun a b => ip (F a) (F' b) := by
  rw [ip_comm, ip_Ext (sq_Ext C k) h]; /-> ⊢ ∑ a, C a * ip (Ext C F') (F a) = QF C fun a b => ip (F a) (F' b) -/ simp only [ip_comm (Ext C F'), ip_Ext (h _) k, QF]
lemma ip_Φ_Ext (a : Fin N → Orb) : ip (Φ a) (Ext C Φ) = C a := by simp [ip_Ext (sq_Φ a) sq_Φ, Φ_orth]
lemma Gr.congr (h : Gr C) {p q : Ten N} (e : ∀ a, cor a = 2 → p a = q a) : ∑ a, C a * p a = ∑ a, C a * q a :=
  Finset.sum_congr rfl fun a _ => by by_cases c : cor a = 2; rw [e a c]; /-> c : ¬cor a = 2  ⊢ C a * p a = C a * q a -/ simp [h.2 a c]
lemma Perp.ext (p : Perp η) (s : Sq η) (h : Gr C) : ip η (Ext C Φ) = 0 := by
  rw [ip_Ext s sq_Φ, h.congr fun a c => (ip_comm _ _).trans (p a c)]; /-> ⊢ ∑ a, C a * 0 = 0 -/ simp
lemma sum_perm (π : Equiv.Perm (Fin N)) (p : Ten N) : ∑ a : Fin N → Orb, p (a ∘ π) = ∑ a, p a := (π.bijective.comp_right).sum_comp p
lemma cor_perm (π : Equiv.Perm (Fin N)) (a : Fin N → Orb) : cor (a ∘ π) = cor a := Equiv.sum_comp π fun i => core (a i)
lemma Φ_perm (π : Equiv.Perm (Fin N)) (a : Fin N → Orb) (x : Conf N) : Φ (a ∘ π) (x ∘ π) = Φ a x := Equiv.prod_comp π fun i => φ (a i) (x i)
lemma Lt_perm (π : Equiv.Perm (Fin N)) (i j : Fin N) (a : Fin N → Orb) (x : Conf N) : Lt f i j (a ∘ π) (x ∘ π) = Lt f (π i) (π j) a x := by
  simp only [Lt, π.apply_eq_iff_eq]; split_ifs; /-> h✝ : i = j  ⊢ (fun x => 0) (x ∘ ⇑π) = (fun x => 0) x -/ rfl
  --> h✝ : ¬i = j
  --> ⊢ LL i j (f ((a ∘ ⇑π) i) ((a ∘ ⇑π) j)) (a ∘ ⇑π) (x ∘ ⇑π) = LL (π i) (π j) (f (a (π i)) (a (π j))) a x
  unfold LL Rest; congr 1
  --> ⊢ ∏ k ∈ {i, j}ᶜ, φ ((a ∘ ⇑π) k) ((x ∘ ⇑π) k) = ∏ k ∈ {π i, π j}ᶜ, φ (a k) (x k)
  exact Finset.prod_equiv π (by simp) fun _ _ => rfl
lemma TL_perm (π : Equiv.Perm (Fin N)) (a : Fin N → Orb) (x : Conf N) : TL f (a ∘ π) (x ∘ π) = TL f a x :=
  congrArg _ (Fintype.sum_equiv π _ _ fun i => Fintype.sum_equiv π _ _ fun j => Lt_perm π i j a x)
lemma Gr.adm (h : Gr C) (n : ∀ a, N2.mem (F a)) (p : ∀ (π : Equiv.Perm (Fin N)) a x, F (a ∘ π) (x ∘ π) = F a x) : Adm (Ext C F) :=
  ⟨L2c_K1 (N2_Ext C n), fun i j a b x => by rw [Ext, ← sum_perm (Equiv.swap i j)]; /-> ⊢ ∑ a, C (a ∘ ⇑(Equiv.swap i j)) * F (a ∘ ⇑(Equiv.swap i j)) (x ∘ ⇑(Equiv.swap i j)) = -Ext C F x -/ simp [p, h.1 i j a b, Ext]⟩

lemma Adm.split {ψ : Conf N → ℝ} (h : Adm ψ) : ∃ C η, Gr C ∧ Adm η ∧ Perp η ∧ ψ = fun x => Ext C Φ x + 1 * η x := by
  have g : Gr fun a => if cor a = 2 then ip (Φ a) ψ else 0 := by
    refine ⟨fun i j ne sp a => ?_, fun a h => if_neg h⟩
    --> i j : Fin N;  ne : i ≠ j;  sp : Same i j;  a : Fin N → Orb
    --> ⊢ (fun a => if cor a = 2 then ip (Φ a) ψ else 0) (a ∘ ⇑(Equiv.swap i j)) = -(fun a => if cor a = 2 then ip (Φ a) ψ else 0) a
    have : ip (Φ (a ∘ Equiv.swap i j)) ψ = -ip (Φ a) ψ := by
      rw [ip, ← (volume_measurePreserving_piCongrLeft (fun _ => Space) (Equiv.swap i j)).symm.integral_comp']
      --> ⊢ ∫ (x : Fin N → Space), Φ (a ∘ ⇑(Equiv.swap i j)) ((MeasurableEquiv.piCongrLeft (fun x => Space) (Equiv.swap i j)).symm x) * ψ ((MeasurableEquiv.piCongrLeft (fun x => Space) (Equiv.swap i j)).symm x) = -ip (Φ a) ψ
      change ∫ x : Conf N, Φ _ (x ∘ Equiv.swap i j) * ψ (x ∘ Equiv.swap i j) = _
      --> ⊢ ∫ (x : Conf N), Φ (a ∘ ⇑(Equiv.swap i j)) (x ∘ ⇑(Equiv.swap i j)) * ψ (x ∘ ⇑(Equiv.swap i j)) = -ip (Φ a) ψ
      simp only [Φ_perm, h.2 i j ne sp, mul_neg, integral_neg, ip]
    simp only [cor_perm, this]; /-> ⊢ (if cor a = 2 then -ip (Φ a) ψ else 0) = -if cor a = 2 then ip (Φ a) ψ else 0 -/ split_ifs <;> simp
  refine ⟨_, _, g, h.comb (g.adm N2_Φ Φ_perm) (-1), fun a c => ?_, by ext x; /-> x : Conf N  ⊢ ψ x = Ext (fun a => if cor a = 2 then ip (Φ a) ψ else 0) Φ x + 1 * (ψ x + -1 * Ext (fun a => if cor a = 2 then ip (Φ a) ψ else 0) Φ x) -/ ring⟩
  --> a : Fin N → Orb;  c : cor a = 2
  --> ⊢ (ip (Φ a) fun x => ψ x + -1 * Ext (fun a => if cor a = 2 then ip (Φ a) ψ else 0) Φ x) = 0
  rw [ip_add (sq_Φ a) h.sq ((sq_Ext _ sq_Φ).smul _), ip_smul, ip_Φ_Ext, if_pos c]; /-> ⊢ ip (Φ a) ψ + -1 * ip (Φ a) ψ = 0 -/ ring

lemma Gr.HN (h : Gr C) (n : ∀ a, N2.mem (F a)) (e : ∀ a, cor a = 2 → ∀ᶠ x in gen (Conf N), HN (F a) x = F' a x) (k : N1.mem η) :
    fa η (Ext C F) = ip η (Ext C F') := by
  rw [fa_HN k (N2_Ext C n)]
  --> ⊢ ip η (Ne2.HN (Ext C F)) = ip η (Ext C F')
  refine ip_congr (gen_ae (HN_lin.sum _ (fun a _ => (n a).1.1.smul _) fun a _ => ?_))
  --> a : Fin N → Orb;  x✝ : a ∈ Finset.univ
  --> ⊢ ∀ᶠ (x : Conf N) in gen (Conf N), Ne2.HN (fun x => C a * F a x) x = C a * F' a x
  simp only [HN_lin.smul]
  --> ⊢ ∀ᶠ (x : Conf N) in gen (Conf N), C a * Ne2.HN (F a) x = C a * F' a x
  by_cases c : cor a = 2
  --> c : cor a = 2
  · exact (e a c).mono fun x h => by rw [h]
  --> c : ¬cor a = 2
  · simp [h.2 a c]

lemma Gr.null (h : Gr C) (hN : 2 ≤ N) (k : N1.mem η) : fa η (Ext C Φ) = 0 := by
  rw [h.HN N2_Φ (F' := 0) _ k]; /-> ⊢ ip η (Ext C 0) = 0 -/ simp [Ext, ip]
  --> ⊢ ∀ (a : Fin N → Orb), cor a = 2 → ∀ᶠ (x : Conf N) in gen (Conf N), Ne2.HN (Φ a) x = 0 a x
  intro a c
  --> a : Fin N → Orb;  c : cor a = 2
  have := Fin.nontrivial_iff_two_le.2 hN
  --> this : Nontrivial (Fin N)
  obtain ⟨i, j, ne⟩ := exists_pair_ne (Fin N)
  --> i j : Fin N;  ne : i ≠ j
  have e := LL_φφ ne (a i) (a j) a
  --> e : LL i j (φφ (a i) (a j)) a = Φ (update (update a i (a i)) j (a j))
  simp only [update_eq_self] at e
  --> e : LL i j (φφ (a i) (a j)) a = Φ a
  filter_upwards [HN_LL (F := φφ (a i) (a j)) ne c, eventually_all.2 fun k => gen_comp _ (pj_sur k) (h1_φ (a k))] with x p q
  --> x : Conf N;  p : Ne2.HN (LL i j (φφ (a i) (a j)) a) x = LL i j (AA (a i) (a j) (φφ (a i) (a j))) a x
  --> q : ∀ (i : Fin N), h1 (φ (a i)) ((pj i) x) = en ↑(a i) * φ (a i) ((pj i) x)
  rw [← e, p, LL, AA, hx_eq, hy_eq]
  --> ⊢ (h1 (fun x_1 => φφ (a i) (a j) (x_1, (x i, x j).2)) (x i, x j).1 + h1 (fun y => φφ (a i) (a j) ((x i, x j).1, y)) (x i, x j).2 - (en ↑(a i) + en ↑(a j)) * φφ (a i) (a j) (x i, x j)) * Rest a {i, j} x = 0 a x
  simp only [pj_apply] at q
  --> q : ∀ (i : Fin N), h1 (φ (a i)) (x i) = en ↑(a i) * φ (a i) (x i)
  simp only [φφ, mul_comm _ (φ (a j) (x j)), h1_lin.smul, q, Pi.zero_apply]; /-> ⊢ (φ (a j) (x j) * (en ↑(a i) * φ (a i) (x i)) + φ (a i) (x i) * (φ (a j) (x j) * en ↑(a j)) - (en ↑(a i) + en ↑(a j)) * (φ (a j) (x j) * φ (a i) (x i))) * Rest a {i, j} x = 0 -/ ring

lemma fa_comm (f g : Conf N → ℝ) : fa f g = fa g f := by simp only [fa, kin, pot, ip_mult f g, ip_comm f g, ip_comm (D _ f)]

def cou (a b c d : Orb) : ℝ := ip (φφ a b) (vφ c d)

lemma Gr.forms (h : Gr C) (hN : 2 ≤ N) (k : Adm η) (p : Perp η) (t : ℝ) : let ψ := fun x => Ext C Φ x + t * η x
    ip ψ ψ = nrm C + t ^ 2 * ip η η ∧ fa ψ ψ = t ^ 2 * fa η η ∧ pot Ve ψ ψ = QF C (M2 cou) + 2 * t * pot Ve η (Ext C Φ) + t ^ 2 * pot Ve η η := by
  have a := h.adm N2_Φ Φ_perm
  --> a : Adm (Ext C Φ)
  refine ⟨?_, ?_, ?_⟩
  --> ⊢ (ip (fun x => Ext C Φ x + t * η x) fun x => Ext C Φ x + t * η x) = nrm C + t ^ 2 * ip η η
  · rw [ip_expand a.sq k.sq, ip_comm _ η, p.ext k.sq h, ip_Ext_Ext sq_Φ sq_Φ]; /-> ⊢ (QF C fun a b => ip (Φ a) (Φ b)) + 2 * t * 0 + t ^ 2 * ip η η = nrm C + t ^ 2 * ip η η -/ simp [QF, Φ_orth, nrm]
  --> ⊢ (fa (fun x => Ext C Φ x + t * η x) fun x => Ext C Φ x + t * η x) = t ^ 2 * fa η η
  · rw [fa_expand a.1 k.1, fa_comm _ η, h.null hN a.1, h.null hN k.1]; /-> ⊢ 0 + 2 * t * 0 + t ^ 2 * fa η η = t ^ 2 * fa η η -/ ring
  --> ⊢ (pot Ve (fun x => Ext C Φ x + t * η x) fun x => Ext C Φ x + t * η x) = …
  · rw [pot_expand W_Ve a.1 k.1, show pot Ve (Ext C Φ) η = _ from ip_mult ..]
    --> ⊢ (pot Ve (Ext C Φ) (Ext C Φ) + 2 * t * ip η fun x => Ve x * Ext C Φ x) + t ^ 2 * pot Ve η η = …
    congr 2
    --> ⊢ pot Ve (Ext C Φ) (Ext C Φ) = QF C (M2 cou)
    refine Eq.trans ?_ ((ip_Ext_Ext sq_Φ (sq_TL sq_vφ)).trans (congrArg _ (funext₂ (ip_Φ_TL sq_vφ))))
    --> ⊢ pot Ve (Ext C Φ) (Ext C Φ) = ip (Ext C Φ) (Ext C (TL vφ))
    unfold pot; congr 1; ext x; /-> x : Conf N  ⊢ Ve x * Ext C Φ x = Ext C (TL vφ) x -/ simp only [Ext, TL_vφ, Finset.mul_sum, mul_left_comm]

lemma TL_add (a : Fin N → Orb) (x : Conf N) : TL (fun a b z => f a b z + g a b z) a x = TL f a x + TL g a x := by
  simp only [TL, ← mul_add, ← Finset.sum_add_distrib]; congr! 3 with i _ j _
  --> i : Fin N;  a✝¹ : i ∈ Finset.univ;  j : Fin N;  a✝ : j ∈ Finset.univ
  --> ⊢ Lt (fun a b z => f a b z + g a b z) i j a x = Lt f i j a x + Lt g i j a x
  unfold Lt; /-> ⊢ (if i = j then fun x => 0 else LL i j ((fun a b z => f a b z + g a b z) (a i) (a j)) a) x = (if i = j then fun x => 0 else LL i j (f (a i) (a j)) a) x + (if i = j then fun x => 0 else LL i j (g (a i) (a j)) a) x -/ split_ifs <;> simp [LL, add_mul]
lemma Ext_add : Ext C (TL fun a b z => f a b z + g a b z) = fun x => Ext C (TL f) x + Ext C (TL g) x := by
  ext x; /-> x : Conf N  ⊢ Ext C (TL fun a b z => f a b z + g a b z) x = Ext C (TL f) x + Ext C (TL g) x -/ simp only [Ext, TL_add, mul_add, Finset.sum_add_distrib]

lemma Gr.pauli (h : Gr C) {G : Orb → Orb → Space → ℝ} (z : ∀ a b, a = 0 ∨ b = 0 → ∀ y, G a b y = 0) (x : Conf N) :
    Ext C (TL fun a b z => φ 0 z.1 * G a b z.2) x = 0 := by
  set f : Fam := fun a b z => φ 0 z.1 * G a b z.2
  --> ⊢ Ext C (TL f) x = 0
  have one (a : Fin N → Orb) (i : Fin N) : C a = ∑ k, if a k = 0 ∧ Same i k then C a else 0 := by
    by_cases c : C a = 0; /-> c : C a = 0 -/ · simp [c]
    --> c : ¬C a = 0
    have u (k l) (p : a k = 0) (q : a l = 0) (s : Same k l) : k = l := by
      by_contra ne
      --> ne : ¬k = l  ⊢ False
      have := h.1 k l ne s a
      --> this : C (a ∘ ⇑(Equiv.swap k l)) = -C a
      rw [show a ∘ Equiv.swap k l = a from funext (Equiv.apply_swap_eq_self (p.trans q.symm))] at this
      --> this : C a = -C a
      exact c (by linarith)
    obtain ⟨k, l, ne, e⟩ := Finset.card_eq_two.1 (show (Finset.univ.filter fun k => a k = 0).card = 2 by simpa [cor, core] using not_not.1 (mt (h.2 a) c))
    --> k l : Fin N;  ne : k ≠ l;  e : {k | a k = 0} = {k, l}
    have m (j) : a j = 0 ↔ j = k ∨ j = l := by simpa using Finset.ext_iff.1 e j
    have := mt (u k l (by simp [m]) (by simp [m])) ne
    --> this : ¬Same k l
    rw [Fintype.sum_eq_add k l ne fun j hj => by simp [m, hj]]
    --> ⊢ C a = (if a k = 0 ∧ Same i k then C a else 0) + if a l = 0 ∧ Same i l then C a else 0
    simp only [m]; unfold Same at *; /-> u : ∀ (k l : Fin N), a k = 0 → a l = 0 → (↑k < (N + 1) / 2 ↔ ↑l < (N + 1) / 2) → k = l;  this : ¬(↑k < (N + 1) / 2 ↔ ↑l < (N + 1) / 2)  ⊢ C a = (if (True ∨ k = l) ∧ (↑i < (N + 1) / 2 ↔ ↑k < (N + 1) / 2) then C a else 0) + if (l = k ∨ True) ∧ (↑i < (N + 1) / 2 ↔ ↑l < (N + 1) / 2) then C a else 0 -/ grind
  have key (j : Fin N) : ∑ i, ∑ a, C a * Lt f i j a x = 0 := by
    let T (i k : Fin N) := ∑ a, (if a k = 0 ∧ Same i k then C a else 0) * Lt f i j a x
    have z0 (i j a) (c : i = j ∨ a i = 0 ∨ a j = 0) : Lt f i j a x = 0 := by
      unfold Lt; split_ifs with e; /-> e : i = j  ⊢ (fun x => 0) x = 0 -/ rfl
      --> e : ¬i = j  ⊢ LL i j (f (a i) (a j)) a x = 0
      simp [LL, f, z _ _ (c.resolve_left e)]
    have an (i k) : T k i = -T i k := by
      simp only [T]
      --> ⊢ ∑ a, (if a i = 0 ∧ Same k i then C a else 0) * Lt f k j a x = -∑ a, (if a k = 0 ∧ Same i k then C a else 0) * Lt f i j a x
      rw [← sum_perm (Equiv.swap i k), ← Finset.sum_neg_distrib]
      --> ⊢ ∑ a, (if (a ∘ ⇑(Equiv.swap i k)) i = 0 ∧ Same k i then C (a ∘ ⇑(Equiv.swap i k)) else 0) * Lt f k j (a ∘ ⇑(Equiv.swap i k)) x = ∑ x_1, -((if x_1 k = 0 ∧ Same i k then C x_1 else 0) * Lt f i j x_1 x)
      refine Finset.sum_congr rfl fun a _ => ?_
      --> a : Fin N → Orb;  x✝ : a ∈ Finset.univ
      --> ⊢ … = -((if a k = 0 ∧ Same i k then C a else 0) * Lt f i j a x)
      simp only [comp_apply, Equiv.swap_apply_left, show Same k i ↔ Same i k from Iff.comm]
      --> ⊢ (if a k = 0 ∧ Same i k then C (a ∘ ⇑(Equiv.swap i k)) else 0) * Lt f k j (a ∘ ⇑(Equiv.swap i k)) x = …
      split_ifs with c; swap; /-> c : ¬(a k = 0 ∧ Same i k)  ⊢ 0 * Lt f k j (a ∘ ⇑(Equiv.swap i k)) x = -(0 * Lt f i j a x) -/ · simp
      --> c : a k = 0 ∧ Same i k
      --> ⊢ C (a ∘ ⇑(Equiv.swap i k)) * Lt f k j (a ∘ ⇑(Equiv.swap i k)) x = -(C a * Lt f i j a x)
      by_cases d : i = j ∨ i = k ∨ k = j
      --> d : i = j ∨ i = k ∨ k = j
      · rw [z0 i j a (by grind), z0 k j _ (by simp only [comp_apply, Equiv.swap_apply_def]; grind)]; /-> ⊢ C (a ∘ ⇑(Equiv.swap i k)) * 0 = -(C a * 0) -/ simp
      --> d : ¬(i = j ∨ i = k ∨ k = j)
      rw [h.1 i k (by grind) c.2, neg_mul]; congr 2
      --> ⊢ Lt f k j (a ∘ ⇑(Equiv.swap i k)) x = Lt f i j a x
      rw [Lt, Lt, if_neg (by grind), if_neg (by grind), LL, LL, Rest_split a (k := k) (T := {i, k, j}) (by grind) (by grind), Rest_split _ (k := i) (by grind) rfl]
      --> ⊢ f ((a ∘ ⇑(Equiv.swap i k)) k) ((a ∘ ⇑(Equiv.swap i k)) j) (x k, x j) * (φ ((a ∘ ⇑(Equiv.swap i k)) i) (x i) * Rest (a ∘ ⇑(Equiv.swap i k)) {i, k, j} x) = f (a i) (a j) (x i, x j) * (φ (a k) (x k) * Rest a {i, k, j} x)
      have : Rest (a ∘ Equiv.swap i k) {i, k, j} x = Rest a {i, k, j} x :=
        Finset.prod_congr rfl fun l hl => by simp at hl; /-> l : Fin N;  hl : ¬l = i ∧ ¬l = k ∧ ¬l = j  ⊢ φ ((a ∘ ⇑(Equiv.swap i k)) l) (x l) = φ (a l) (x l) -/ rw [comp_apply, Equiv.swap_apply_of_ne_of_ne] <;> tauto
      simp only [this, f, comp_apply, Equiv.swap_apply_left, Equiv.swap_apply_right, c.1, Equiv.swap_apply_of_ne_of_ne (by grind : j ≠ i) (by grind : j ≠ k)]; /-> ⊢ φ 0 (x k) * G (a i) (a j) (x j) * (φ 0 (x i) * Rest a {i, k, j} x) = φ 0 (x i) * G (a i) (a j) (x j) * (φ 0 (x k) * Rest a {i, k, j} x) -/ ring
    have : ∑ i, ∑ k, T i k = 0 := by
      have := Finset.sum_comm (s := .univ) (t := .univ) (f := T)
      --> this : ∑ x, ∑ y, T x y = ∑ y, ∑ x, T x y
      rw [Finset.sum_congr rfl fun i _ => Finset.sum_congr rfl fun k _ => an i k] at this
      --> this : ∑ x, ∑ y, T x y = ∑ i, ∑ k, -T i k
      simp only [Finset.sum_neg_distrib] at this; /-> this : ∑ x, ∑ y, T x y = -∑ x, ∑ x_1, T x x_1 -/ linarith
    rw [← this]; refine Finset.sum_congr rfl fun i _ => ?_
    --> i : Fin N;  x✝ : i ∈ Finset.univ  ⊢ ∑ a, C a * Lt f i j a x = ∑ k, T i k
    rw [Finset.sum_comm]; /-> ⊢ ∑ a, C a * Lt f i j a x = ∑ y, ∑ x_1, (if y x_1 = 0 ∧ Same i x_1 then C y else 0) * Lt f i j y x -/ simp only [← Finset.sum_mul, ← one]
  have : ∑ a, C a * ∑ i, ∑ j, Lt f i j a x = ∑ j, ∑ i, ∑ a, C a * Lt f i j a x := by
    simp only [Finset.mul_sum]
    --> ⊢ ∑ x_1, ∑ x_2, ∑ i, C x_1 * Lt f x_2 i x_1 x = ∑ j, ∑ i, ∑ a, C a * Lt f i j a x
    rw [Finset.sum_comm, Finset.sum_comm (f := fun j i => ∑ a, C a * Lt f i j a x)]
    --> ⊢ ∑ y, ∑ x_1, ∑ i, C x_1 * Lt f y i x_1 x = ∑ y, ∑ x_1, ∑ a, C a * Lt f y x_1 a x
    exact Finset.sum_congr rfl fun _ _ => Finset.sum_comm
  simp only [Ext, TL, mul_left_comm (C _), ← Finset.mul_sum, this, key]; /-> ⊢ 1 / 2 * ∑ x, 0 = 0 -/ simp

lemma schur' (S : Finset (Fin N)) (al : (Fin N → Orb) → Prop) [DecidablePred al] (sup : ∀ a, C a ≠ 0 → al a) {e : (Fin N → Orb) → (Fin N → Orb) → ℝ} {ε : ℝ} (h0 : 0 ≤ ε)
    (h : ∀ a b, C a ≠ 0 → C b ≠ 0 → Off a b S → |e a b| ≤ ε) :
    |QF C fun a b => if Off a b S then e a b else 0| ≤ ∑ a, ∑ b, if Off a b S ∧ al b then ε * (C a * C a) else 0 := by
  have sym (a b) : Off a b S ↔ Off b a S := forall₂_congr fun _ _ => eq_comm
  calc _ ≤ ∑ a, ∑ b, ((if Off a b S ∧ al b then ε * (C a * C a) else 0) + if Off b a S ∧ al a then ε * (C b * C b) else 0) / 2 := by
        simp only [QF, Finset.mul_sum]
        --> ⊢ |∑ x, ∑ i, C x * (C i * if Off x i S then e x i else 0)| ≤ …
        refine (Finset.abs_sum_le_sum_abs _ _).trans (Finset.sum_le_sum fun a _ => (Finset.abs_sum_le_sum_abs _ _).trans (Finset.sum_le_sum fun b _ => ?_))
        --> a : Fin N → Orb;  x✝¹ : a ∈ Finset.univ;  b : Fin N → Orb;  x✝ : b ∈ Finset.univ
        --> ⊢ |C a * (C b * if Off a b S then e a b else 0)| ≤ …
        by_cases z : C a = 0 ∨ C b = 0
        --> z : C a = 0 ∨ C b = 0
        · rw [← mul_assoc, mul_eq_zero.2 z, zero_mul, abs_zero, ← sq, ← sq]; /-> ⊢ 0 ≤ ((if Off a b S ∧ al b then ε * C a ^ 2 else 0) + if Off b a S ∧ al a then ε * C b ^ 2 else 0) / 2 -/ positivity
        --> z : ¬(C a = 0 ∨ C b = 0)
        simp only [sym b a, sup a (by tauto), sup b (by tauto), and_true]; split_ifs with o; swap; /-> o : ¬Off a b S  ⊢ |C a * (C b * 0)| ≤ (0 + 0) / 2 -/ · simp
        --> o : Off a b S  ⊢ |C a * (C b * e a b)| ≤ (ε * (C a * C a) + ε * (C b * C b)) / 2
        rw [← mul_assoc, abs_mul]
        --> ⊢ |C a * C b| * |e a b| ≤ (ε * (C a * C a) + ε * (C b * C b)) / 2
        refine (mul_le_mul (show _ ≤ (C a ^ 2 + C b ^ 2) / 2 from abs_le.2 ⟨by nlinarith [sq_nonneg (C a + C b)], by nlinarith [sq_nonneg (C a - C b)]⟩)
          (h a b (by tauto) (by tauto) o) (abs_nonneg _) (by positivity)).trans (le_of_eq (by ring))
    _ = _ := by
        simp only [← Finset.sum_div, Finset.sum_add_distrib]
        --> ⊢ ((∑ x, ∑ x_1, if Off x x_1 S ∧ al x_1 then ε * (C x * C x) else 0) + ∑ x, ∑ x_1, if Off x_1 x S ∧ al x then ε * (C x_1 * C x_1) else 0) / 2 = …
        rw [Finset.sum_comm (f := fun a b => if Off b a S ∧ al a then _ else _)]; /-> ⊢ (… + ∑ y, ∑ x, if Off y x S ∧ al x then ε * (C y * C y) else 0) / 2 = … -/ ring

lemma schur (S : Finset (Fin N)) {e : (Fin N → Orb) → (Fin N → Orb) → ℝ} {ε : ℝ} (h0 : 0 ≤ ε) (h : ∀ a b, C a ≠ 0 → C b ≠ 0 → Off a b S → |e a b| ≤ ε) :
    |QF C fun a b => if Off a b S then e a b else 0| ≤ 5 ^ S.card * ε * nrm C := by
  have cnt (a : Fin N → Orb) (c : ℝ) : ∑ b, (if Off a b S then c else 0) = 5 ^ S.card * c := by
    have : Finset.univ.filter (fun b => Off a b S) = Fintype.piFinset fun k => if k ∈ S then Finset.univ else {a k} := by
      ext b; rw [Finset.mem_filter, Fintype.mem_piFinset]; simp only [Finset.mem_univ, true_and]
      --> b : Fin N → Orb  ⊢ Off a b S ↔ ∀ (a_1 : Fin N), b a_1 ∈ if a_1 ∈ S then Finset.univ else {a a_1}
      refine forall_congr' fun k => ?_; /-> k : Fin N  ⊢ k ∉ S → a k = b k ↔ b k ∈ if k ∈ S then Finset.univ else {a k} -/ split_ifs with h <;> simp [h, eq_comm]
    rw [← Finset.sum_filter, this]; /-> ⊢ ∑ a ∈ Fintype.piFinset fun k => if k ∈ S then Finset.univ else {a k}, c = 5 ^ S.card * c -/ simp [apply_ite Finset.card]
  refine (schur' S (fun _ => True) (by simp) h0 h).trans (le_of_eq ?_)
  --> ⊢ (∑ a, ∑ b, if Off a b S ∧ True then ε * (C a * C a) else 0) = 5 ^ S.card * ε * nrm C
  simp only [and_true, cnt, ← Finset.mul_sum, nrm]; /-> ⊢ 5 ^ S.card * (ε * ∑ i, C i * C i) = 5 ^ S.card * ε * ∑ i, C i * C i -/ ring

lemma QF_sum {ι : Type} [Fintype ι] (M : ι → (Fin N → Orb) → (Fin N → Orb) → ℝ) : QF C (fun a b => ∑ i, M i a b) = ∑ i, QF C (M i) := by
  simp only [QF, Finset.mul_sum]
  --> ⊢ ∑ x, ∑ x_1, ∑ i, C x * (C x_1 * M i x x_1) = ∑ i, ∑ x, ∑ i_1, C x * (C i_1 * M i x i_1)
  exact (Finset.sum_congr rfl fun _ _ => Finset.sum_comm).trans Finset.sum_comm
lemma QF_add (M M' : (Fin N → Orb) → (Fin N → Orb) → ℝ) : QF C (fun a b => M a b + M' a b) = QF C M + QF C M' := by
  simp only [QF, mul_add, Finset.sum_add_distrib]
lemma QF_sub (M M' : (Fin N → Orb) → (Fin N → Orb) → ℝ) : QF C (fun a b => M a b - M' a b) = QF C M - QF C M' := by
  simp only [QF, mul_sub, Finset.sum_sub_distrib]

lemma Gr.three (h : Gr C) {s t : Orb → Orb → Orb → Orb → Orb → Orb → ℝ} {ε K : ℝ} (al : (Fin N → Orb) → Prop) [DecidablePred al]
    (sup : ∀ a, C a ≠ 0 → al a ∧ (∑ b, if al b then M3 (fun _ _ _ _ _ _ => 1) a b else 0) ≤ K)
    (b : ∀ e a b f c d : Orb, core a + core b + core f = core c + core d + core e → |s e a b f c d + s f c d e a b - 2 * t e a b f c d| ≤ 2 * ε) :
    |QF C (M3 s) - QF C (M3 t)| ≤ K * ε * nrm C := by
  have h0 := (abs_nonneg _).trans (b 0 0 0 0 0 0 rfl)
  --> h0 : 0 ≤ 2 * ε
  have e1 : QF C (M3 s) = QF C (M3 fun e a b f c d => s f c d e a b) := by
    simp only [QF, Finset.mul_sum]; rw [Finset.sum_comm]
    --> ⊢ ∑ y, ∑ x, C x * (C y * M3 s x y) = ∑ x, ∑ i, C x * (C i * M3 (fun e a b f c d => s f c d e a b) x i)
    refine Finset.sum_congr rfl fun a _ => Finset.sum_congr rfl fun b _ => ?_
    --> a : Fin N → Orb;  x✝¹ : a ∈ Finset.univ;  b : Fin N → Orb;  x✝ : b ∈ Finset.univ
    --> ⊢ C b * (C a * M3 s b a) = C a * (C b * M3 (fun e a b f c d => s f c d e a b) a b)
    rw [mul_left_comm]; congr 2
    --> ⊢ M3 s b a = M3 (fun e a b f c d => s f c d e a b) a b
    refine Finset.sum_congr rfl fun i _ => Finset.sum_comm.trans (Finset.sum_congr rfl fun j _ => Finset.sum_congr rfl fun k _ => if_congr ?_ rfl rfl)
    --> i : Fin N;  x✝² : i ∈ Finset.univ;  j : Fin N;  x✝¹ : j ∈ Finset.univ;  k : Fin N
    --> x✝ : k ∈ Finset.univ
    --> ⊢ (i ≠ k ∧ i ≠ j ∧ k ≠ j) ∧ Off b a {i, k, j} ↔ (i ≠ j ∧ i ≠ k ∧ j ≠ k) ∧ Off a b {i, j, k}
    unfold Off; /-> ⊢ ((i ≠ k ∧ i ≠ j ∧ k ≠ j) ∧ ∀ h ∉ {i, k, j}, b h = a h) ↔ (i ≠ j ∧ i ≠ k ∧ j ≠ k) ∧ ∀ h ∉ {i, j, k}, a h = b h -/ grind
  have e2 : 2 * (QF C (M3 s) - QF C (M3 t)) = QF C (M3 fun e a b f c d => s e a b f c d + s f c d e a b - 2 * t e a b f c d) := by
    refine Eq.trans (b := QF C (M3 s) + QF C (M3 fun e a b f c d => s f c d e a b) - QF C (M3 t) - QF C (M3 t)) (by rw [← e1]; ring) ?_
    --> ⊢ QF C (M3 s) + QF C (M3 fun e a b f c d => s f c d e a b) - QF C (M3 t) - QF C (M3 t) = …
    rw [← QF_add, ← QF_sub, ← QF_sub]; congr 1; ext a b
    --> a b : Fin N → Orb
    --> ⊢ M3 s a b + M3 (fun e a b f c d => s f c d e a b) a b - M3 t a b - M3 t a b = M3 (fun e a b f c d => …) a b
    simp only [M3, ← Finset.sum_add_distrib, ← Finset.sum_sub_distrib]; congr! 3; /-> x✝² : Fin N;  a✝² : x✝² ∈ Finset.univ;  x✝¹ : Fin N;  a✝¹ : x✝¹ ∈ Finset.univ;  x✝ : Fin N;  a✝ : x✝ ∈ Finset.univ  ⊢ (long) -/ split_ifs <;> ring
  have : |2 * (QF C (M3 s) - QF C (M3 t))| ≤ ∑ i : Fin N, ∑ j : Fin N, ∑ k : Fin N, ∑ a, ∑ b, if (i ≠ j ∧ i ≠ k ∧ j ≠ k) ∧ Off a b {i, j, k} ∧ al b then 2 * ε * (C a * C a) else 0 := by
    rw [e2]; unfold M3; simp only [QF_sum]
    --> ⊢ |∑ x, ∑ x_1, ∑ i, QF C fun a b => if (x ≠ x_1 ∧ x ≠ i ∧ x_1 ≠ i) ∧ Off a b {x, x_1, i} then s (b x_1) (a x_1) (a x) (a i) (b i) (b x) + s (a i) (b i) (b x) (b x_1) (a x_1) (a x) - 2 * t (b x_1) (a x_1) (a x) (a i) (b i) (b x) else 0| ≤ …
    iterate 3 refine (Finset.abs_sum_le_sum_abs _ _).trans (Finset.sum_le_sum fun _ _ => ?_)
    --> x✝⁵ : Fin N;  x✝⁴ : x✝⁵ ∈ Finset.univ;  x✝³ : Fin N;  x✝² : x✝³ ∈ Finset.univ;  x✝¹ : Fin N
    --> x✝ : x✝¹ ∈ Finset.univ
    --> ⊢ |QF C fun a b => if (x✝⁵ ≠ x✝³ ∧ x✝⁵ ≠ x✝¹ ∧ x✝³ ≠ x✝¹) ∧ Off a b {x✝⁵, x✝³, x✝¹} then s (b x✝³) (a x✝³) (a x✝⁵) (a x✝¹) (b x✝¹) (b x✝⁵) + s (a x✝¹) (b x✝¹) (b x✝⁵) (b x✝³) (a x✝³) (a x✝⁵) - 2 * t (b x✝³) (a x✝³) (a x✝⁵) (a x✝¹) (b x✝¹) (b x✝⁵) else 0| ≤ ∑ a, ∑ b, if (x✝⁵ ≠ x✝³ ∧ x✝⁵ ≠ x✝¹ ∧ x✝³ ≠ x✝¹) ∧ Off a b {x✝⁵, x✝³, x✝¹} ∧ al b then 2 * ε * (C a * C a) else 0
    rename_i i _ j _ k _
    --> i : Fin N;  x✝² : i ∈ Finset.univ;  j : Fin N;  x✝¹ : j ∈ Finset.univ;  k : Fin N
    --> x✝ : k ∈ Finset.univ
    --> ⊢ |QF C fun a b => if (i ≠ j ∧ i ≠ k ∧ j ≠ k) ∧ Off a b {i, j, k} then s (b j) (a j) (a i) (a k) (b k) (b i) + s (a k) (b k) (b i) (b j) (a j) (a i) - 2 * t (b j) (a j) (a i) (a k) (b k) (b i) else 0| ≤ ∑ a, ∑ b, if (i ≠ j ∧ i ≠ k ∧ j ≠ k) ∧ Off a b {i, j, k} ∧ al b then 2 * ε * (C a * C a) else 0
    by_cases c : i ≠ j ∧ i ≠ k ∧ j ≠ k; swap; /-> c : ¬(i ≠ j ∧ i ≠ k ∧ j ≠ k) -/ · simp only [c]; /-> ⊢ |QF C fun a b => if False ∧ Off a b {i, j, k} then … else 0| ≤ ∑ x, ∑ x_1, if False ∧ Off x x_1 {i, j, k} ∧ al x_1 then 2 * ε * (C x * C x) else 0 -/ simp [QF]
    --> c : i ≠ j ∧ i ≠ k ∧ j ≠ k
    simp only [eq_true c, true_and]
    --> ⊢ |QF C fun a b => if Off a b {i, j, k} then … else 0| ≤ ∑ x, ∑ x_1, if Off x x_1 {i, j, k} ∧ al x_1 then 2 * ε * (C x * C x) else 0
    refine schur' _ al (fun a h => (sup a h).1) h0 fun p q hp hq o => b _ _ _ _ _ _ ?_
    --> p q : Fin N → Orb;  hp : C p ≠ 0;  hq : C q ≠ 0;  o : Off p q {i, j, k}
    --> ⊢ core ↑(p j) + core ↑(p i) + core ↑(p k) = core ↑(q k) + core ↑(q i) + core ↑(q j)
    have := cor_off o
    --> this : cor p + ∑ k ∈ {i, j, k}, core ↑(q k) = cor q + ∑ k ∈ {i, j, k}, core ↑(p k)
    simp only [Finset.sum_insert (show i ∉ ({j, k} : Finset _) by grind), Finset.sum_pair c.2.2, not_not.1 (mt (h.2 p) hp), not_not.1 (mt (h.2 q) hq)] at this
    --> this : 2 + (core ↑(q i) + (core ↑(q j) + core ↑(q k))) = 2 + (core ↑(p i) + (core ↑(p j) + core ↑(p k)))
    omega
  simp only [Finset.sum_comm (γ := Fin N) (α := Fin N → Orb)] at this
  --> this : |2 * (QF C (M3 s) - QF C (M3 t))| ≤ ∑ x, ∑ y, ∑ x_1, ∑ x_2, ∑ x_3, if (x_1 ≠ x_2 ∧ x_1 ≠ x_3 ∧ x_2 ≠ x_3) ∧ Off x y {x_1, x_2, x_3} ∧ al y then 2 * ε * (C x * C x) else 0
  have := this.trans (Finset.sum_le_sum (g := fun a => K * (2 * ε * (C a * C a))) fun a _ => by
    --> a : Fin N → Orb;  x✝ : a ∈ Finset.univ
    --> ⊢ (∑ y, ∑ x, ∑ x_1, ∑ x_2, if (x ≠ x_1 ∧ x ≠ x_2 ∧ x_1 ≠ x_2) ∧ Off a y {x, x_1, x_2} ∧ al y then 2 * ε * (C a * C a) else 0) ≤ K * (2 * ε * (C a * C a))
    by_cases z : C a = 0; /-> z : C a = 0 -/ · simp [z]
    --> z : ¬C a = 0
    refine le_trans (le_of_eq ?_) (mul_le_mul_of_nonneg_right (sup a z).2 (mul_nonneg h0 (mul_self_nonneg _)))
    --> ⊢ … = (∑ b, if al b then M3 (fun x x_1 x_2 x_3 x_4 x_5 => 1) a b else 0) * (2 * ε * (C a * C a))
    rw [Finset.sum_mul]; refine Finset.sum_congr rfl fun b _ => ?_
    --> b : Fin N → Orb;  x✝ : b ∈ Finset.univ
    --> ⊢ (∑ x, ∑ x_1, ∑ x_2, if (x ≠ x_1 ∧ x ≠ x_2 ∧ x_1 ≠ x_2) ∧ Off a b {x, x_1, x_2} ∧ al b then 2 * ε * (C a * C a) else 0) = (if al b then … else 0) * (2 * ε * (C a * C a))
    by_cases l : al b <;> simp only [l, M3, and_true, and_false, if_true, if_false, Finset.sum_mul, ite_mul, one_mul, zero_mul, Finset.sum_const_zero])
  --> this : |2 * (QF C (M3 s) - QF C (M3 t))| ≤ ∑ i, K * (2 * ε * (C i * C i))
  simp only [← Finset.mul_sum, abs_mul, abs_two] at this
  --> this : 2 * |QF C (M3 s) - QF C (M3 t)| ≤ K * (2 * ε * ∑ i, C i * C i)
  unfold nrm; /-> ⊢ |QF C (M3 s) - QF C (M3 t)| ≤ K * ε * ∑ a, C a * C a -/ linarith

def shell (a b c d : Orb) : ℝ := if core a + core b = core c + core d then cou c d a b else 0
def src (G : Orb → Orb → Space → ℝ) : Fam := fun a b z => vφ a b z - ∑ p : Orb × Orb, shell a b p.1 p.2 * φφ p.1 p.2 z - (φ 0 z.1 * G a b z.2 + G b a z.1 * φ 0 z.2)
def res (u : Fam) (G : Orb → Orb → Space → ℝ) : Fam := fun a b z => AA a b (u a b) z + src G a b z
def hyl (u : Fam) (G : Orb → Orb → Space → ℝ) : Fam := fun a b z => res u G a b z + src G a b z
def wt (z : Pr) : ℝ := 4 * ‖z.1‖ * ‖z.2‖ * ‖z.1 - z.2‖ * (90 + (‖z.1‖ + ‖z.2‖) ^ 2) / (‖z.1‖ + ‖z.2‖) ^ 2

/-- Approximate pair functions `u`. The terms `G` are arbitrary, since Pauli's principle cancels them. -/
structure Cert (u : Fam) (G : Orb → Orb → Space → ℝ) (d : ℝ) : Prop where
  n2 : ∀ a b, N2.mem (u a b)
  sym : SymF u
  sq : ∀ a b, Sq (G a b)
  zero : ∀ a b, a = 0 ∨ b = 0 → ∀ y, G a b y = 0
  small : ∀ a b, ∃ c ≤ d, HI volume (fun z => wt z * res u G a b z ^ 2) c

variable {u : Fam} {G : Orb → Orb → Space → ℝ} {d : ℝ}

lemma φφ_orth (a b c d : Orb) : ip (φφ a b) (φφ c d) = if (a, b) = (c, d) then 1 else 0 :=
  (hi_tensor (sq_φ a) (sq_φ b) (sq_φ c) (sq_φ d)).2.trans (by simp only [φ_orth]; /-> ⊢ ((if a = c then 1 else 0) * if b = d then 1 else 0) = if (a, b) = (c, d) then 1 else 0 -/ grind)
lemma sq_src (s : ∀ a b, Sq (G a b)) (a b : Orb) : Sq (src G a b) :=
  ((sq_vφ a b).sub (Sq.comb (fun _ => sq_φφ _ _) _)).sub (((sq_φ 0).tensor (s a b)).add ((s b a).tensor (sq_φ 0)))
lemma Cert.sres (h : Cert u G d) (a b : Orb) : Sq (res u G a b) := (sq_AA a b (h.n2 a b)).add (sq_src h.sq a b)
lemma Cert.shyl (h : Cert u G d) (a b : Orb) : Sq (hyl u G a b) := (h.sres a b).add (sq_src h.sq a b)
lemma src_sym : SymF (src G) := fun a b x y => by
  --> ⊢ src G a b (x, y) = src G b a (y, x)
  have (c d : Orb) : shell a b c d = shell b a d c := if_congr (by omega) (ip_swap (fun _ _ => mul_comm _ _) fun x y => by simp only [vφ, φφ, norm_sub_rev x]; ring) rfl
  simp only [src, Fintype.sum_prod_type, this]; rw [Finset.sum_comm]
  --> ⊢ vφ a b (x, y) - ∑ y_1, ∑ x_1, shell b a y_1 x_1 * φφ x_1 y_1 (x, y) - (φ 0 x * G a b y + G b a x * φ 0 y) = vφ b a (y, x) - ∑ x_1, ∑ x_2, shell b a x_1 x_2 * φφ x_1 x_2 (y, x) - (φ 0 y * G b a x + G a b y * φ 0 x)
  simp only [vφ, φφ, norm_sub_rev x, mul_comm (φ _ x)]; /-> ⊢ ‖y - x‖⁻¹ * (φ b y * φ a x) - ∑ x_1, ∑ x_2, shell b a x_1 x_2 * (φ x_1 y * φ x_2 x) - (G a b y * φ 0 x + G b a x * φ 0 y) = ‖y - x‖⁻¹ * (φ b y * φ a x) - ∑ x_1, ∑ x_2, shell b a x_1 x_2 * (φ x_1 y * φ x_2 x) - (φ 0 y * G b a x + G a b y * φ 0 x) -/ ring
lemma AA_sym (h : SymF u) : SymF fun a b => AA a b (u a b) := fun a b x y => by simp only [AA, hx_eq, hy_eq, h a b]; /-> ⊢ h1 (fun x => u b a (y, x)) x + h1 (fun y => u b a (y, x)) y - (en ↑a + en ↑b) * u b a (y, x) = h1 (fun y => u b a (y, x)) y + h1 (fun x => u b a (y, x)) x - (en ↑b + en ↑a) * u b a (y, x) -/ ring
lemma res_sym (h : SymF u) : SymF (res u G) := fun a b x y => congrArg₂ (· + ·) (AA_sym h a b x y) (src_sym a b x y)
lemma ip_src (s : ∀ a b, Sq (G a b)) (a b c d : Orb) : ip (φφ c d) (src G a b) =
    cou c d a b - shell a b c d - ((if c = 0 then ip (φ d) (G a b) else 0) + if d = 0 then ip (φ c) (G b a) else 0) := by
  refine (((((sq_φφ c d).hi (sq_vφ a b)).sub ((sq_φφ c d).hi (Sq.comb (fun p : Orb × Orb => sq_φφ p.1 p.2) fun p => shell a b p.1 p.2))).sub
    ((hi_tensor (sq_φ c) (sq_φ d) (sq_φ 0) (s a b)).add (hi_tensor (sq_φ c) (sq_φ d) (s b a) (sq_φ 0)))).to (fun z => by simp only [src, φφ]; ring) ?_).2
  --> ⊢ … = (ip (φφ c d) (vφ a b) - ip (φφ c d) fun x => ∑ i, shell a b i.1 i.2 * φφ i.1 i.2 x) - (ip (φ c) (φ 0) * ip (φ d) (G a b) + ip (φ c) (G b a) * ip (φ d) (φ 0))
  rw [ip_comb (sq_φφ c d) fun _ => sq_φφ _ _]
  --> ⊢ … = ip (φφ c d) (vφ a b) - ∑ i, shell a b i.1 i.2 * ip (φφ c d) (φφ i.1 i.2) - …
  simp only [φφ_orth, Prod.mk.eta]; /-> ⊢ … = (ip (φφ c d) (vφ a b) - ∑ x, shell a b x.1 x.2 * if (c, d) = x then 1 else 0) - … -/ simp [φ_orth, cou]

lemma Cert.source (h : Cert u G d) (g : Gr C) : Perp (Ext C (TL (src G))) ∧ ∀ η : Conf N → ℝ, Sq η → Perp η → ip η (Ext C (TL (src G))) = pot Ve η (Ext C Φ) := by
  constructor
  --> ⊢ Perp (Ext C (TL (src G)))
  · intro a ha
    --> a : Fin N → Orb;  ha : cor a = 2  ⊢ ip (Φ a) (Ext C (TL (src G))) = 0
    rw [ip_Ext (sq_Φ a) (sq_TL (sq_src h.sq)), g.congr (q := 0) fun b hb => ?_]; /-> ⊢ ∑ a, C a * 0 a = 0 -/ simp
    --> b : Fin N → Orb;  hb : cor b = 2  ⊢ ip (Φ a) (TL (src G) b) = 0 b
    rw [ip_Φ_TL (sq_src h.sq), M2, Finset.sum_eq_zero fun i _ => Finset.sum_eq_zero fun j _ => ?_]; /-> ⊢ 0 / 2 = 0 b -/ simp
    --> i : Fin N;  x✝¹ : i ∈ Finset.univ;  j : Fin N;  x✝ : j ∈ Finset.univ
    --> ⊢ (if i ≠ j ∧ Off a b {i, j} then ip (φφ (a i) (a j)) (src G (b i) (b j)) else 0) = 0
    split_ifs with c; swap; /-> c : ¬(i ≠ j ∧ Off a b {i, j})  ⊢ 0 = 0 -/ rfl
    --> c : i ≠ j ∧ Off a b {i, j}  ⊢ ip (φφ (a i) (a j)) (src G (b i) (b j)) = 0
    have e := cor_off c.2
    --> e : cor a + ∑ k ∈ {i, j}, core ↑(b k) = cor b + ∑ k ∈ {i, j}, core ↑(a k)
    simp only [Finset.sum_pair c.1, ha, hb] at e
    --> e : 2 + (core ↑(b i) + core ↑(b j)) = 2 + (core ↑(a i) + core ↑(a j))
    rw [ip_src h.sq, shell, if_pos (by omega)]
    --> ⊢ cou (a i) (a j) (b i) (b j) - cou (a i) (a j) (b i) (b j) - ((if a i = 0 then ip (φ (a j)) (G (b i) (b j)) else 0) + if a j = 0 then ip (φ (a i)) (G (b j) (b i)) else 0) = 0
    by_cases z : b i = 0 ∨ b j = 0
    --> z : b i = 0 ∨ b j = 0
    · simp [ip, h.zero _ _ z, h.zero _ _ z.symm]
    --> z : ¬(b i = 0 ∨ b j = 0)
    · have : a i ≠ 0 ∧ a j ≠ 0 := by simp only [core, Fin.val_eq_zero_iff] at e; /-> e : 2 + ((if b i = 0 then 1 else 0) + if b j = 0 then 1 else 0) = 2 + ((if a i = 0 then 1 else 0) + if a j = 0 then 1 else 0) -/ grind
      simp [this]
  --> ⊢ ∀ (η : Conf N → ℝ), Sq η → Perp η → ip η (Ext C (TL (src G))) = pot Ve η (Ext C Φ)
  · intro η s p
    --> η : Conf N → ℝ;  s : Sq η;  p : Perp η
    let m : Fam := fun a b z => ∑ p : Orb × Orb, shell a b p.1 p.2 * φφ p.1 p.2 z
    have sm (a b) : Sq (m a b) := Sq.comb (fun _ => sq_φφ _ _) _
    have e : (fun x => Ve x * Ext C Φ x) = Ext C (TL fun a b z => src G a b z + m a b z + (φ 0 z.1 * G a b z.2 + G b a z.1 * φ 0 z.2)) := by
      rw [show (fun a b z => src G a b z + m a b z + (φ 0 z.1 * G a b z.2 + G b a z.1 * φ 0 z.2)) = vφ by ext a b z; simp only [src, m]; /-> a b : Orb;  z : Pr  ⊢ vφ a b z - ∑ p, shell a b p.1 p.2 * φφ p.1 p.2 z - … + ∑ p, shell a b p.1 p.2 * φφ p.1 p.2 z + (φ 0 z.1 * G a b z.2 + G b a z.1 * φ 0 z.2) = vφ a b z -/ ring]
      --> ⊢ (fun x => Ve x * Ext C Φ x) = Ext C (TL vφ)
      ext x; simp only [Ext, TL_vφ, Finset.mul_sum, mul_left_comm]
    have e2 : TL (N := N) (fun a b z => G b a z.1 * φ 0 z.2) = TL fun a b z => φ 0 z.1 * G a b z.2 := by
      ext a x; rw [TL, TL, Finset.sum_comm]; congr! 3 with i _ j _
      --> a : Fin N → Orb;  x : Conf N;  i : Fin N;  a✝¹ : i ∈ Finset.univ;  j : Fin N;  a✝ : j ∈ Finset.univ
      --> ⊢ Lt (fun a b z => G b a z.1 * φ 0 z.2) j i a x = Lt (fun a b z => φ 0 z.1 * G a b z.2) i j a x
      simp only [Lt, eq_comm (a := j)]; split_ifs; /-> h✝ : i = j  ⊢ (fun x => 0) x = (fun x => 0) x -/ rfl
      --> h✝ : ¬i = j
      --> ⊢ LL j i (fun z => G (a i) (a j) z.1 * φ 0 z.2) a x = LL i j (fun z => φ 0 z.1 * G (a i) (a j) z.2) a x
      simp only [LL, Finset.pair_comm j]; /-> ⊢ G (a i) (a j) (x j) * φ 0 (x i) * Rest a {i, j} x = φ 0 (x i) * G (a i) (a j) (x j) * Rest a {i, j} x -/ ring
    rw [pot, e]; simp only [Ext_add, e2, g.pauli h.zero, add_zero]
    --> ⊢ ip η (Ext C (TL (src G))) = ip η fun x => Ext C (TL (src G)) x + Ext C (TL m) x
    rw [ip_add s (sq_Ext C (sq_TL (sq_src h.sq))) (sq_Ext C (sq_TL sm)), ip_Ext s (sq_TL sm), g.congr (q := 0) fun a ha => ?_]; /-> ⊢ ip η (Ext C (TL (src G))) = ip η (Ext C (TL (src G))) + ∑ a, C a * 0 a -/ simp
    --> a : Fin N → Orb;  ha : cor a = 2  ⊢ ip η (TL m a) = 0 a
    rw [ip_TL s sm, Finset.sum_eq_zero fun i _ => Finset.sum_eq_zero fun j _ => ?_]; /-> ⊢ 1 / 2 * 0 = 0 a -/ simp
    --> i : Fin N;  x✝¹ : i ∈ Finset.univ;  j : Fin N;  x✝ : j ∈ Finset.univ  ⊢ ip η (Lt m i j a) = 0
    unfold Lt; split_ifs with c; /-> c : i = j  ⊢ (ip η fun x => 0) = 0 -/ · simp [ip]
    --> c : ¬i = j  ⊢ ip η (LL i j (m (a i) (a j)) a) = 0
    rw [show LL i j (m (a i) (a j)) a = fun x => ∑ p : Orb × Orb, shell (a i) (a j) p.1 p.2 * LL i j (φφ p.1 p.2) a x by ext x; /-> x : Conf N  ⊢ LL i j (m (a i) (a j)) a x = ∑ p, shell (a i) (a j) p.1 p.2 * LL i j (φφ p.1 p.2) a x -/ simp only [LL, m, Finset.sum_mul, mul_assoc],
      ip_comb s fun _ => sq_LL c (sq_φφ _ _) a]
    --> ⊢ ∑ i_1, shell (a i) (a j) i_1.1 i_1.2 * ip η (LL i j (φφ i_1.1 i_1.2) a) = 0
    refine Finset.sum_eq_zero fun q _ => ?_
    --> q : Orb × Orb;  x✝ : q ∈ Finset.univ  ⊢ shell (a i) (a j) q.1 q.2 * ip η (LL i j (φφ q.1 q.2) a) = 0
    unfold shell; split_ifs with k; swap; /-> k : ¬core ↑(a i) + core ↑(a j) = core ↑q.1 + core ↑q.2  ⊢ 0 * ip η (LL i j (φφ q.1 q.2) a) = 0 -/ · simp
    --> k : core ↑(a i) + core ↑(a j) = core ↑q.1 + core ↑q.2
    --> ⊢ cou q.1 q.2 (a i) (a j) * ip η (LL i j (φφ q.1 q.2) a) = 0
    rw [LL_φφ c, ip_comm, p, mul_zero]
    --> ⊢ cor (update (update a i q.1) j q.2) = 2
    have := cor_off (a := a) (b := update (update a i q.1) j q.2) (S := {i, j}) fun l hl => by simp at hl; /-> l : Fin N;  hl : ¬l = i ∧ ¬l = j  ⊢ a l = update (update a i q.1) j q.2 l -/ simp [hl]
    --> this : cor a + ∑ k ∈ {i, j}, core ↑(update (update a i q.1) j q.2 k) = cor (update (update a i q.1) j q.2) + ∑ k ∈ {i, j}, core ↑(a k)
    simp only [Finset.sum_pair c, update_self, update_of_ne c] at this; /-> this : cor a + (core ↑q.1 + core ↑q.2) = cor (update (update a i q.1) j q.2) + (core ↑(a i) + core ↑(a j)) -/ omega

lemma wt_bound {z : Pr} (h1 : ‖z.1‖ ≠ 0) (h2 : ‖z.2‖ ≠ 0) (h3 : ‖z.1 - z.2‖ ≠ 0) : 90 + ‖z.2‖ ^ 2 ≤ wt z * (‖z.1‖⁻¹ + ‖z.2‖⁻¹ + ‖z.1 - z.2‖⁻¹) := by
  have t := abs_le.1 (abs_norm_sub_norm_le z.1 z.2)
  --> t : -‖z.1 - z.2‖ ≤ ‖z.1‖ - ‖z.2‖ ∧ ‖z.1‖ - ‖z.2‖ ≤ ‖z.1 - z.2‖
  have a := norm_nonneg z.1; have b := norm_nonneg z.2; have c := norm_nonneg (z.1 - z.2)
  --> a : 0 ≤ ‖z.1‖;  b : 0 ≤ ‖z.2‖;  c : 0 ≤ ‖z.1 - z.2‖
  calc _ ≤ (90 + (‖z.1‖ + ‖z.2‖) ^ 2) * 1 := by nlinarith
    _ ≤ (90 + (‖z.1‖ + ‖z.2‖) ^ 2) * (4 * ((‖z.1‖ + ‖z.2‖) * ‖z.1 - z.2‖ + ‖z.1‖ * ‖z.2‖) / (‖z.1‖ + ‖z.2‖) ^ 2) := by
      gcongr; rw [one_le_div (by positivity)]; /-> ⊢ (‖z.1‖ + ‖z.2‖) ^ 2 ≤ 4 * ((‖z.1‖ + ‖z.2‖) * ‖z.1 - z.2‖ + ‖z.1‖ * ‖z.2‖) -/ nlinarith [mul_nonneg a c, mul_nonneg b c, mul_le_mul_of_nonneg_left t.2 a, mul_le_mul_of_nonneg_left t.1 b]
    _ = _ := by unfold wt; field_simp; /-> ⊢ (‖z.1‖ + ‖z.2‖) * ‖z.1 - z.2‖ + ‖z.1‖ * ‖z.2‖ = ‖z.1 - z.2‖ * (‖z.2‖ + ‖z.1‖) + ‖z.1‖ * ‖z.2‖ -/ ring
lemma gen_pr : ∀ᶠ z in gen Pr, ‖z.1‖ ≠ 0 ∧ ‖z.2‖ ≠ 0 ∧ ‖z.1 - z.2‖ ≠ 0 := (gen_norm p1 p1_sur).and ((gen_norm p2 p2_sur).and (by simpa using gen_norm _ p3_sur))

lemma Cert.dual (h : Cert u G d) (h2 : 2 ≤ N) (hN : N ≤ 10) (k : Adm η) (p : Perp η) : -(56 * N ^ 3 * d * nrm C) ≤ fa η η + 2 * ip η (Ext C (TL (res u G))) := by
  have d0 : 0 ≤ d := by obtain ⟨c, a, b⟩ := h.small 0 0; /-> c : ℝ;  a : c ≤ d;  b : HI volume (fun z => wt z * res u G 0 0 z ^ 2) c -/ exact (b.nonneg fun z => by unfold wt; positivity).trans a
  have n0 : 0 ≤ nrm C := Finset.sum_nonneg fun _ _ => mul_self_nonneg _
  have N0 : (0 : ℝ) < N := by positivity
  let W (z : Pr) := ‖z.1‖⁻¹ + ‖z.2‖⁻¹ + ‖z.1 - z.2‖⁻¹
  have W0 (z) : 0 ≤ W z := by positivity
  let r : Fam := fun a b z => res u G a b z * (√(W z))⁻¹
  have R (a b) : Sq (r a b) ∧ ip (r a b) (r a b) ≤ d / 90 := by
    obtain ⟨c, l, I⟩ := h.small a b
    --> c : ℝ;  l : c ≤ d;  I : HI volume (fun z => wt z * res u G a b z ^ 2) c
    have I := I.smul (1 / 90)
    --> I : HI volume (fun x => 1 / 90 * (wt x * res u G a b x ^ 2)) (1 / 90 * c)
    have m : AEStronglyMeasurable (r a b) := (h.sres a b).1.1.mul (Measurable.aestronglyMeasurable (by fun_prop))
    have le : ∀ᵐ z, r a b z * r a b z ≤ 1 / 90 * (wt z * res u G a b z ^ 2) := (gen_ae gen_pr).mono fun z ⟨p, q, s⟩ => by
      --> z : Pr;  x✝ : ‖z.1‖ ≠ 0 ∧ ‖z.2‖ ≠ 0 ∧ ‖z.1 - z.2‖ ≠ 0;  p : ‖z.1‖ ≠ 0;  q : ‖z.2‖ ≠ 0
      --> s : ‖z.1 - z.2‖ ≠ 0  ⊢ r a b z * r a b z ≤ 1 / 90 * (wt z * res u G a b z ^ 2)
      rw [← pow_two, mul_pow, inv_pow, Real.sq_sqrt (W0 z), mul_comm, ← mul_assoc]; gcongr
      --> ⊢ (W z)⁻¹ ≤ 1 / 90 * wt z
      rw [inv_le_iff_one_le_mul₀ (by positivity)]; simp only [W]; /-> ⊢ 1 ≤ 1 / 90 * wt z * (‖z.1‖⁻¹ + ‖z.2‖⁻¹ + ‖z.1 - z.2‖⁻¹) -/ linarith [wt_bound p q s, sq_nonneg ‖z.2‖]
    have s := Sq.of m (I.1.mono' (m.mul m) (le.mono fun z h => by rwa [Real.norm_of_nonneg (mul_self_nonneg _)]))
    --> s : Sq (r a b)
    exact ⟨s, ((s.hi s).le I le).trans (by linarith)⟩
  have d1 : 0 ≤ d / 90 := by positivity
  have one (i j : Fin N) : -ip η (Ext C (Lt (res u G) i j)) ≤ (800 * N : ℝ)⁻¹ * (pot (fun x => ‖x i‖⁻¹) η η + pot (fun x => ‖x j‖⁻¹) η η + pot (fun x => ‖x i - x j‖⁻¹) η η) + 200 * N * (25 * (d / 90) * nrm C) := by
    have s := sq_Ext C (sq_Lt (fun a b => (R a b).1) i j)
    --> s : Sq (Ext C (Lt r i j))
    have b : ip (Ext C (Lt r i j)) (Ext C (Lt r i j)) ≤ 25 * (d / 90) * nrm C := by
      by_cases c : i = j
      --> c : i = j
      · simp [ip, Ext, Lt, c]; /-> ⊢ 0 ≤ 25 * (d / 90) * nrm C -/ positivity
      --> c : ¬i = j
      rw [ip_Ext_Ext (sq_Lt (fun a b => (R a b).1) i j) (sq_Lt (fun a b => (R a b).1) i j)]
      --> ⊢ (QF C fun a b => ip (Lt r i j a) (Lt r i j b)) ≤ 25 * (d / 90) * nrm C
      simp only [Lt, if_neg c, ip_LL2 c (R _ _).1 (R _ _).1]
      --> ⊢ (QF C fun a b => if Off a b {i, j} then ip (r (a i) (a j)) (r (b i) (b j)) else 0) ≤ 25 * (d / 90) * nrm C
      refine (le_abs_self _).trans ((schur _ d1 fun a b _ _ _ => abs_le_of_sq_le_sq ((ip_cs (R _ _).1 (R _ _).1).trans ?_) d1).trans (by rw [Finset.card_pair c]; /-> ⊢ 5 ^ 2 * (d / 90) * nrm C ≤ 25 * (d / 90) * nrm C -/ norm_num))
      --> a b : Fin N → Orb;  x✝² : C a ≠ 0;  x✝¹ : C b ≠ 0;  x✝ : Off a b {i, j}
      --> ⊢ ip (r (a i) (a j)) (r (a i) (a j)) * ip (r (b i) (b j)) (r (b i) (b j)) ≤ (d / 90) ^ 2
      rw [pow_two]; /-> ⊢ ip (r (a i) (a j)) (r (a i) (a j)) * ip (r (b i) (b j)) (r (b i) (b j)) ≤ d / 90 * (d / 90) -/ exact mul_le_mul (R _ _).2 (R _ _).2 (ip_nonneg _) d1
    have := ((k.sq.hi (sq_Ext C (sq_Lt h.sres i j))).smul (-1)).le (((((k.sq.hi (N0_sqW k.1.1 (W_i i))).add (k.sq.hi (N0_sqW k.1.1 (W_i j)))).add
      (k.sq.hi (N0_sqW k.1.1 (W_ij i j)))).smul (800 * N)⁻¹).add ((s.hi s).smul (200 * N))) ((gen_ae (gen_norm _ (pj_sur i))).mono fun x (hx : ‖x i‖ ≠ 0) => by
        --> x : Conf N;  hx : ‖x i‖ ≠ 0
        --> ⊢ -1 * (η x * Ext C (Lt (res u G) i j) x) ≤ (800 * ↑N)⁻¹ * (η x * (‖x i‖⁻¹ * η x) + η x * (‖x j‖⁻¹ * η x) + η x * (‖x i - x j‖⁻¹ * η x)) + 200 * ↑N * (Ext C (Lt r i j) x * Ext C (Lt r i j) x)
        have w : √(W (x i, x j)) ≠ 0 := by simp only [W]; /-> ⊢ √(‖x i‖⁻¹ + ‖x j‖⁻¹ + ‖x i - x j‖⁻¹) ≠ 0 -/ positivity
        have e : Ext C (Lt (res u G) i j) x = √(W (x i, x j)) * Ext C (Lt r i j) x := by
          simp only [Ext, Finset.mul_sum, Lt]; refine Finset.sum_congr rfl fun a _ => ?_
          --> a : Fin N → Orb;  x✝ : a ∈ Finset.univ
          --> ⊢ C a * (if i = j then fun x => 0 else LL i j (res u G (a i) (a j)) a) x = √(W (x i, x j)) * (C a * (if i = j then fun x => 0 else LL i j (r (a i) (a j)) a) x)
          split_ifs; simp; simp only [LL, r]; /-> h✝ : ¬i = j  ⊢ C a * (res u G (a i) (a j) (x i, x j) * Rest a {i, j} x) = √(W (x i, x j)) * (C a * (res u G (a i) (a j) (x i, x j) * (√(W (x i, x j)))⁻¹ * Rest a {i, j} x)) -/ field_simp
        rw [e, show η x * (‖x i‖⁻¹ * η x) + η x * (‖x j‖⁻¹ * η x) + η x * (‖x i - x j‖⁻¹ * η x) = √(W (x i, x j)) ^ 2 * η x ^ 2 by rw [Real.sq_sqrt (W0 _)]; simp only [W]; /-> ⊢ … = (‖x i‖⁻¹ + ‖x j‖⁻¹ + ‖x i - x j‖⁻¹) * η x ^ 2 -/ ring]
        --> ⊢ -1 * (η x * (√(W (x i, x j)) * Ext C (Lt r i j) x)) ≤ (800 * ↑N)⁻¹ * (√(W (x i, x j)) ^ 2 * η x ^ 2) + …
        refine sub_nonneg.1 ((by positivity : 0 ≤ (800 * N : ℝ)⁻¹ * (√(W (x i, x j)) * η x + 400 * N * Ext C (Lt r i j) x) ^ 2).trans (le_of_eq ?_))
        --> ⊢ (800 * ↑N)⁻¹ * (√(W (x i, x j)) * η x + 400 * ↑N * Ext C (Lt r i j) x) ^ 2 = … - -1 * (η x * (√(W (x i, x j)) * Ext C (Lt r i j) x))
        field_simp; /-> ⊢ (√(W (x i, x j)) * η x + ↑N * 400 * Ext C (Lt r i j) x) ^ 2 = √(W (x i, x j)) ^ 2 * η x ^ 2 + 800 * ↑N ^ 2 * Ext C (Lt r i j) x ^ 2 * 200 - -(800 * ↑N * √(W (x i, x j)) * η x * Ext C (Lt r i j) x) -/ ring)
    --> this : -1 * ip η (Ext C (Lt (res u G) i j)) ≤ (800 * ↑N)⁻¹ * (((ip η fun x => ‖x i‖⁻¹ * η x) + ip η fun x => ‖x j‖⁻¹ * η x) + ip η fun x => ‖x i - x j‖⁻¹ * η x) + 200 * ↑N * ip (Ext C (Lt r i j)) (Ext C (Lt r i j))
    unfold pot; /-> ⊢ -ip η (Ext C (Lt (res u G) i j)) ≤ (800 * ↑N)⁻¹ * (((ip η fun x => (fun x => ‖x i‖⁻¹) x * η x) + ip η fun x => (fun x => ‖x j‖⁻¹) x * η x) + ip η fun x => (fun x => ‖x i - x j‖⁻¹) x * η x) + 200 * ↑N * (25 * (d / 90) * nrm C) -/ linarith [mul_le_mul_of_nonneg_left b N0.le]
  have e : ip η (Ext C (TL (res u G))) = 1 / 2 * ∑ i, ∑ j, ip η (Ext C (Lt (res u G) i j)) := by
    simp only [ip_Ext k.sq (sq_TL h.sres), ip_TL k.sq h.sres, ip_Ext k.sq (sq_Lt h.sres _ _), Finset.mul_sum, mul_left_comm (C _)]
    --> ⊢ ∑ x, ∑ x_1, ∑ x_2, 1 / 2 * (C x * ip η (Lt (res u G) x_1 x_2 x)) = ∑ x, ∑ x_1, ∑ i, 1 / 2 * (C i * ip η (Lt (res u G) x x_1 i))
    exact Finset.sum_comm.trans (Finset.sum_congr rfl fun _ _ => Finset.sum_comm)
  have A := Finset.sum_le_sum (s := .univ) fun i _ => Finset.sum_le_sum (s := .univ) fun j _ => one i j
  --> A : ∑ i, ∑ i_1, -ip η (Ext C (Lt (res u G) i i_1)) ≤ ∑ i, ∑ i_1, ((800 * ↑N)⁻¹ * (pot (fun x => ‖x i‖⁻¹) η η + pot (fun x => ‖x i_1‖⁻¹) η η + pot (fun x => ‖x i - x i_1‖⁻¹) η η) + 200 * ↑N * (25 * (d / 90) * nrm C))
  have B := (inv_mul_le_iff₀ (by positivity)).2 (k.coulomb p hN)
  --> B : (800 * ↑N)⁻¹ * ∑ i, ∑ j, (pot (fun x => ‖x i‖⁻¹) η η + pot (fun x => ‖x j‖⁻¹) η η + pot (fun x => ‖x i - x j‖⁻¹) η η) ≤ fa η η
  simp only [Finset.sum_neg_distrib, Finset.sum_add_distrib, ← Finset.mul_sum, Finset.sum_const, Finset.card_univ, Fintype.card_fin, nsmul_eq_mul] at A B
  --> A : -∑ x, ∑ x_1, ip η (Ext C (Lt (res u G) x x_1)) ≤ (800 * ↑N)⁻¹ * (↑N * ∑ x, pot (fun x_1 => ‖x_1 x‖⁻¹) η η + ↑N * ∑ x, pot (fun x_1 => ‖x_1 x‖⁻¹) η η + ∑ x, ∑ x_1, pot (fun x_2 => ‖x_2 x - x_2 x_1‖⁻¹) η η) + 200 * ↑N * (25 * (d / 90) * (↑N * (↑N * nrm C)))
  --> B : (800 * ↑N)⁻¹ * (↑N * ∑ x, pot (fun x_1 => ‖x_1 x‖⁻¹) η η + ↑N * ∑ x, pot (fun x_1 => ‖x_1 x‖⁻¹) η η + ∑ x, ∑ x_1, pot (fun x_2 => ‖x_2 x - x_2 x_1‖⁻¹) η η) ≤ fa η η
  rw [e]; /-> ⊢ -(56 * ↑N ^ 3 * d * nrm C) ≤ fa η η + 2 * (1 / 2 * ∑ i, ∑ j, ip η (Ext C (Lt (res u G) i j))) -/ linarith [show 0 ≤ (N : ℝ) ^ 3 * d * nrm C by positivity]

/-- Hylleraas's functional. -/
def JJ (u : Fam) (G : Orb → Orb → Space → ℝ) (C : Ten N) : ℝ := ip (Ext C (TL u)) (Ext C (TL (hyl u G)))

lemma Cert.second (h : Cert u G d) (h2 : 2 ≤ N) (hN : N ≤ 10) (g : Gr C) :
    (∃ χ : Conf N → ℝ, Adm χ ∧ Perp χ ∧ fa χ χ + 2 * pot Ve χ (Ext C Φ) = JJ u G C) ∧
    ∀ η : Conf N → ℝ, Adm η → Perp η → ∀ t : ℝ, JJ u G C - 56 * N ^ 3 * d * nrm C ≤ t ^ 2 * fa η η + 2 * t * pot Ve η (Ext C Φ) := by
  have a := g.adm (N2_TL h.n2) TL_perm
  --> a : Adm (Ext C (TL u))
  obtain ⟨C', χ, g', aχ, pχ, e⟩ := a.split
  --> C' : Ten N;  χ : Conf N → ℝ;  g' : Gr C';  aχ : Adm χ;  pχ : Perp χ
  --> e : Ext C (TL u) = fun x => Ext C' Φ x + 1 * χ x
  obtain ⟨s1, s2⟩ := h.source g
  --> s1 : Perp (Ext C (TL (src G)))
  --> s2 : ∀ (η : Conf N → ℝ), Sq η → Perp η → ip η (Ext C (TL (src G))) = pot Ve η (Ext C Φ)
  have sS := sq_Ext C (sq_TL (sq_src h.sq))
  --> sS : Sq (Ext C (TL (src G)))
  have sR := sq_Ext C (sq_TL h.sres)
  --> sR : Sq (Ext C (TL (res u G)))
  have r {η : Conf N → ℝ} (k : Adm η) : ip η (Ext C (TL (res u G))) = fa η (Ext C (TL u)) + ip η (Ext C (TL (src G))) := by
    unfold res
    --> ⊢ ip η (Ext C (TL fun a b z => AA a b (u a b) z + src G a b z)) = …
    rw [Ext_add, ip_add k.sq (sq_Ext C (sq_TL fun a b => sq_AA a b (h.n2 a b))) sS, g.HN (N2_TL h.n2) (fun a c => HN_TL h.n2 c) k.1]
  have J : fa χ χ + 2 * pot Ve χ (Ext C Φ) = JJ u G C := by
    unfold JJ hyl
    --> ⊢ fa χ χ + 2 * pot Ve χ (Ext C Φ) = ip (Ext C (TL u)) (Ext C (TL fun a b z => res u G a b z + src G a b z))
    rw [Ext_add, ip_add a.sq sR sS, r a, ip_comm, e, (g'.forms h2 aχ pχ 1).2.1, ip_add sS (sq_Ext C' sq_Φ) (aχ.sq.smul 1), s1.ext sS g', ip_smul, ip_comm, s2 χ aχ.sq pχ]; /-> ⊢ fa χ χ + 2 * pot Ve χ (Ext C Φ) = 1 ^ 2 * fa χ χ + (0 + 1 * pot Ve χ (Ext C Φ)) + (0 + 1 * pot Ve χ (Ext C Φ)) -/ ring
  refine ⟨⟨χ, aχ, pχ, J⟩, fun η k p t => ?_⟩
  --> η : Conf N → ℝ;  k : Adm η;  p : Perp η;  t : ℝ
  have lin {ζ : Conf N → ℝ} (z : Adm ζ) : fa ζ (Ext C (TL u)) = fa ζ χ := by
    have x1 := fa_expand z.1 a.1 1
    --> x1 : (fa (fun x => ζ x + 1 * Ext C (TL u) x) fun x => ζ x + 1 * Ext C (TL u) x) = fa ζ ζ + 2 * 1 * fa ζ (Ext C (TL u)) + 1 ^ 2 * fa (Ext C (TL u)) (Ext C (TL u))
    have x2 := fa_expand z.1 aχ.1 1
    --> x2 : (fa (fun x => ζ x + 1 * χ x) fun x => ζ x + 1 * χ x) = fa ζ ζ + 2 * 1 * fa ζ χ + 1 ^ 2 * fa χ χ
    have x3 := fa_expand (z.comb aχ 1).1 (g'.adm N2_Φ Φ_perm).1 1
    --> x3 : (fa (fun x => ζ x + 1 * χ x + 1 * Ext C' Φ x) fun x => ζ x + 1 * χ x + 1 * Ext C' Φ x) = (fa (fun x => ζ x + 1 * χ x) fun x => ζ x + 1 * χ x) + 2 * 1 * fa (fun x => ζ x + 1 * χ x) (Ext C' Φ) + 1 ^ 2 * fa (Ext C' Φ) (Ext C' Φ)
    have x4 := (g'.forms h2 aχ pχ 1).2.1
    --> x4 : (fa (fun x => Ext C' Φ x + 1 * χ x) fun x => Ext C' Φ x + 1 * χ x) = 1 ^ 2 * fa χ χ
    rw [g'.null h2 (z.comb aχ 1).1, g'.null h2 (g'.adm N2_Φ Φ_perm).1,
      show (fun x => ζ x + 1 * χ x + 1 * Ext C' Φ x) = fun x => ζ x + 1 * Ext C (TL u) x by ext x; rw [e]; ring] at x3
    --> x3 : (fa (fun x => ζ x + 1 * Ext C (TL u) x) fun x => ζ x + 1 * Ext C (TL u) x) = … + 2 * 1 * 0 + 1 ^ 2 * 0
    rw [← e] at x4; /-> x4 : fa (Ext C (TL u)) (Ext C (TL u)) = 1 ^ 2 * fa χ χ -/ linarith
  have z := (aχ.comb aχ (-2)).comb k t
  --> z : Adm fun x => χ x + -2 * χ x + t * η x
  have pz : Perp fun x => χ x + -2 * χ x + t * η x := fun b c => by
    --> b : Fin N → Orb;  c : cor b = 2  ⊢ (ip (Φ b) fun x => χ x + -2 * χ x + t * η x) = 0
    rw [ip_add (sq_Φ b) (aχ.comb aχ (-2)).sq (k.sq.smul _), ip_add (sq_Φ b) aχ.sq (aχ.sq.smul _), ip_smul, ip_smul, p b c, pχ b c]; /-> ⊢ 0 + -2 * 0 + t * 0 = 0 -/ ring
  have b := h.dual (C := C) h2 hN z pz
  --> b : -(56 * ↑N ^ 3 * d * nrm C) ≤ (fa (fun x => χ x + -2 * χ x + t * η x) fun x => χ x + -2 * χ x + t * η x) + 2 * ip (fun x => χ x + -2 * χ x + t * η x) (Ext C (TL (res u G)))
  have x1 := fa_expand z.1 aχ.1 1
  --> x1 : (fa (fun x => χ x + -2 * χ x + t * η x + 1 * χ x) fun x => χ x + -2 * χ x + t * η x + 1 * χ x) = (fa (fun x => χ x + -2 * χ x + t * η x) fun x => χ x + -2 * χ x + t * η x) + 2 * 1 * fa (fun x => χ x + -2 * χ x + t * η x) χ + 1 ^ 2 * fa χ χ
  have x2 := fa_expand k.1 k.1 (t - 1)
  --> x2 : (fa (fun x => η x + (t - 1) * η x) fun x => η x + (t - 1) * η x) = fa η η + 2 * (t - 1) * fa η η + (t - 1) ^ 2 * fa η η
  rw [show (fun x => χ x + -2 * χ x + t * η x + 1 * χ x) = fun x => η x + (t - 1) * η x by ext x; ring, x2] at x1
  --> x1 : fa η η + 2 * (t - 1) * fa η η + (t - 1) ^ 2 * fa η η = …
  rw [r z, lin z, ip_comm, ip_add sS (aχ.comb aχ (-2)).sq (k.sq.smul _), ip_add sS aχ.sq (aχ.sq.smul _), ip_smul, ip_smul, ip_comm _ χ, ip_comm _ η, s2 χ aχ.sq pχ, s2 η k.sq p] at b
  --> b : -(56 * ↑N ^ 3 * d * nrm C) ≤ … + 2 * (fa (fun x => χ x + -2 * χ x + t * η x) χ + (pot Ve χ (Ext C Φ) + -2 * pot Ve χ (Ext C Φ) + t * pot Ve η (Ext C Φ)))
  linarith

lemma exists_min (M : (Fin N → Orb) → (Fin N → Orb) → ℝ) (g : Gr C) (n : 0 < nrm C) : ∃ C0, Gr C0 ∧ nrm C0 = 1 ∧ ∀ C, Gr C → QF C0 M * nrm C ≤ QF C M := by
  have sc {C : Ten N} (g : Gr C) (n : 0 < nrm C) : ∃ C', (Gr C' ∧ nrm C' = 1) ∧ QF C' M = QF C M / nrm C := by
    have s : (√(nrm C))⁻¹ * (√(nrm C))⁻¹ = (nrm C)⁻¹ := by rw [← mul_inv, Real.mul_self_sqrt n.le]
    generalize (√(nrm C))⁻¹ = t at s
    --> t : ℝ;  s : t * t = (nrm C)⁻¹
    refine ⟨fun a => t * C a, ⟨⟨fun i j a b x => by simp [g.1 i j a b], fun a h => by simp [g.2 a h]⟩, ?_⟩, ?_⟩
    --> ⊢ (nrm fun a => t * C a) = 1
    · rw [← inv_mul_cancel₀ n.ne', ← s]; simp only [nrm, Finset.mul_sum]; congr! 1; /-> x✝ : Fin N → Orb;  a✝ : x✝ ∈ Finset.univ  ⊢ t * C x✝ * (t * C x✝) = t * t * (C x✝ * C x✝) -/ ring
    --> ⊢ QF (fun a => t * C a) M = QF C M / nrm C
    · rw [div_eq_inv_mul, ← s]; simp only [QF, Finset.mul_sum]; congr! 2; /-> x✝¹ : Fin N → Orb;  a✝¹ : x✝¹ ∈ Finset.univ;  x✝ : Fin N → Orb;  a✝ : x✝ ∈ Finset.univ  ⊢ t * C x✝¹ * (t * C x✝ * M x✝¹ x✝) = t * t * (C x✝¹ * (C x✝ * M x✝¹ x✝)) -/ ring
  have cpt : IsCompact {C : Ten N | Gr C ∧ nrm C = 1} := by
    refine (isCompact_closedBall 0 1).of_isClosed_subset ?_ fun C h => mem_closedBall_zero_iff.2 ((pi_norm_le_iff_of_nonneg zero_le_one).2 fun a =>
      abs_le_one_iff_mul_self_le_one.2 (h.2 ▸ Finset.single_le_sum (f := fun a => C a * C a) (fun _ _ => mul_self_nonneg _) (Finset.mem_univ a)))
    --> ⊢ IsClosed {C | Gr C ∧ nrm C = 1}
    simp only [Gr, Anti, nrm, Set.ofPred_and, Set.ofPred_forall]
    --> ⊢ IsClosed (((⋂ i, ⋂ i_1, ⋂ (_ : i ≠ i_1), ⋂ (_ : Same i i_1), ⋂ i_2, {x | x (i_2 ∘ ⇑(Equiv.swap i i_1)) = -x i_2}) ∩ ⋂ i, ⋂ (_ : cor i ≠ 2), {x | x i = 0}) ∩ {a | ∑ a_1, a a_1 * a a_1 = 1})
    repeat' first | (refine isClosed_iInter fun _ => ?_) | refine IsClosed.inter ?_ ?_ | exact isClosed_eq (by fun_prop) (by fun_prop)
  obtain ⟨C0, h, m⟩ := cpt.exists_isMinOn ((sc g n).imp fun _ h => h.1) (f := fun C => QF C M) (by unfold QF; /-> ⊢ ContinuousOn (fun C => ∑ a, C a * ∑ b, C b * M a b) {C | Gr C ∧ nrm C = 1} -/ fun_prop)
  --> C0 : Ten N;  h : C0 ∈ {C | Gr C ∧ nrm C = 1};  m : IsMinOn (fun C => QF C M) {C | Gr C ∧ nrm C = 1} C0
  refine ⟨C0, h.1, h.2, fun C g => ?_⟩
  --> g✝ : Gr C✝;  n : 0 < nrm C✝
  rcases (Finset.sum_nonneg fun a _ => mul_self_nonneg (C a) : 0 ≤ nrm C).eq_or_lt with z | z
  --> z : 0 = ∑ i, C i * C i
  · have := (Finset.sum_mul_self_eq_zero_iff _ _).1 z.symm
    --> this : ∀ i ∈ Finset.univ, C i = 0
    simp [QF, nrm, this]
  --> z : 0 < ∑ i, C i * C i
  · obtain ⟨C', a, b⟩ := sc g z
    --> C' : Ten N;  a : Gr C' ∧ nrm C' = 1;  b : QF C' M = QF C M / nrm C
    exact (le_div_iff₀ z).1 (b ▸ m a)

theorem Cert.claim (h : Cert u G d) {K : Ten electrons → ℝ} {e1 T err lo up b c : ℝ} (hb : b < lo) (hl : lo < 0) (hc : up < c) (hT : 0 ≤ T)
    (near : ∀ C, Gr C → |JJ u G C - K C| ≤ err * nrm C) (trial : ∃ C : Ten electrons, Gr C ∧ 0 < nrm C ∧ QF C (M2 cou) = e1 * nrm C)
    (low : ∀ C, Gr C → 0 ≤ T * (QF C (M2 cou) - e1 * nrm C) + K C - (lo + (err + 56 * (electrons : ℝ) ^ 3 * d)) * nrm C)
    (high : ∀ C, Gr C → 0 ≤ T * (QF C (M2 cou) - e1 * nrm C) - K C + (up - err) * nrm C) : Claim b ∧ ¬Claim c := by
  have h2 : 2 ≤ electrons := by decide
  have hN : electrons ≤ 10 := by decide
  obtain ⟨C1, g1, n1, t1⟩ := trial
  --> C1 : Ten electrons;  g1 : Gr C1;  n1 : 0 < nrm C1;  t1 : QF C1 (M2 cou) = e1 * nrm C1
  obtain ⟨C0, g0, n0, m⟩ := exists_min (M2 cou) g1 n1
  --> C0 : Ten electrons;  g0 : Gr C0;  n0 : nrm C0 = 1
  --> m : ∀ (C : Ten electrons), Gr C → QF C0 (M2 cou) * nrm C ≤ QF C (M2 cou)
  have le := mul_le_mul_of_nonneg_left (le_of_mul_le_mul_right (t1 ▸ m C1 g1) n1) hT
  --> le : T * QF C0 (M2 cou) ≤ T * e1
  refine asympt (e1 := QF C0 (M2 cou)) (T := T) hb hl hc (fun f a => ?_) ?_
  --> f : Conf electrons → ℝ;  a : Adm f
  --> ⊢ ∃ n m w r, ip f f = n + r ∧ 0 ≤ r ∧ 5 / 72 * r ≤ fa f f ∧ QF C0 (M2 cou) * n ≤ m ∧ m + 2 * w ≤ pot Ve f f ∧ ∀ (t : ℝ), lo * n - T * (m - QF C0 (M2 cou) * n) ≤ t ^ 2 * fa f f + 2 * t * w
  · obtain ⟨C, η, g, k, p, rfl⟩ := a.split
    --> C : Ten electrons;  η : Conf electrons → ℝ;  g : Gr C;  k : Adm η;  p : Perp η
    --> a : Adm fun x => Ext C Φ x + 1 * η x
    --> ⊢ ∃ n m w r, (ip (fun x => Ext C Φ x + 1 * η x) fun x => Ext C Φ x + 1 * η x) = n + r ∧ 0 ≤ r ∧ (5 / 72 * r ≤ fa (fun x => Ext C Φ x + 1 * η x) fun x => Ext C Φ x + 1 * η x) ∧ QF C0 (M2 cou) * n ≤ m ∧ (m + 2 * w ≤ pot Ve (fun x => Ext C Φ x + 1 * η x) fun x => Ext C Φ x + 1 * η x) ∧ ∀ (t : ℝ), … ≤ (t ^ 2 * fa (fun x => Ext C Φ x + 1 * η x) fun x => Ext C Φ x + 1 * η x) + 2 * t * w
    obtain ⟨f1, f2, f3⟩ := g.forms h2 k p 1
    --> f1 : (ip (fun x => Ext C Φ x + 1 * η x) fun x => Ext C Φ x + 1 * η x) = nrm C + 1 ^ 2 * ip η η
    --> f2 : (fa (fun x => Ext C Φ x + 1 * η x) fun x => Ext C Φ x + 1 * η x) = 1 ^ 2 * fa η η
    --> f3 : (pot Ve (fun x => Ext C Φ x + 1 * η x) fun x => Ext C Φ x + 1 * η x) = QF C (M2 cou) + 2 * 1 * pot Ve η (Ext C Φ) + 1 ^ 2 * pot Ve η η
    rw [f1, f2, f3]
    --> ⊢ ∃ n m w r, nrm C + 1 ^ 2 * ip η η = n + r ∧ 0 ≤ r ∧ 5 / 72 * r ≤ 1 ^ 2 * fa η η ∧ QF C0 (M2 cou) * n ≤ m ∧ m + 2 * w ≤ QF C (M2 cou) + 2 * 1 * pot Ve η (Ext C Φ) + 1 ^ 2 * pot Ve η η ∧ ∀ (t : ℝ), … ≤ t ^ 2 * (1 ^ 2 * fa η η) + 2 * t * w
    have v : 0 ≤ pot Ve η η := integral_nonneg fun x => by
      --> x : Conf electrons  ⊢ 0 x ≤ η x * (fun x => Ve x * η x) x
      simp only [mul_left_comm (η x)]; /-> ⊢ 0 x ≤ Ve x * (η x * η x) -/ exact mul_nonneg (by unfold Ve; positivity) (mul_self_nonneg _)
    refine ⟨nrm C, _, pot Ve η (Ext C Φ), ip η η, by ring, ip_nonneg _, by linarith [k.gap p], m C g, by linarith, fun t => ?_⟩
    --> t : ℝ
    --> ⊢ lo * nrm C - T * (QF C (M2 cou) - QF C0 (M2 cou) * nrm C) ≤ t ^ 2 * (1 ^ 2 * fa η η) + 2 * t * pot Ve η (Ext C Φ)
    linarith [(h.second h2 hN g).2 η k p t, low C g, (abs_le.1 (near C g)).1, mul_le_mul_of_nonneg_right le (show 0 ≤ nrm C from Finset.sum_nonneg fun a _ => mul_self_nonneg (C a))]
  --> ⊢ ∃ r a w v, 0 ≤ r ∧ a + 2 * w ≤ up ∧ ∀ (t : ℝ), ∃ f, Adm f ∧ ip f f = 1 + t ^ 2 * r ∧ fa f f = t ^ 2 * a ∧ pot Ve f f = QF C0 (M2 cou) + 2 * t * w + t ^ 2 * v
  · obtain ⟨χ, k, p, e⟩ := (h.second h2 hN g0).1
    --> χ : Conf electrons → ℝ;  k : Adm χ;  p : Perp χ;  e : fa χ χ + 2 * pot Ve χ (Ext C0 Φ) = JJ u G C0
    refine ⟨ip χ χ, fa χ χ, pot Ve χ (Ext C0 Φ), pot Ve χ χ, ip_nonneg _, ?_, fun t => ⟨_, (g0.adm N2_Φ Φ_perm).comb k t, n0 ▸ g0.forms h2 k p t⟩⟩
    --> ⊢ fa χ χ + 2 * pot Ve χ (Ext C0 Φ) ≤ up
    have a := high C0 g0; have b := (abs_le.1 (near C0 g0)).2
    --> hb : b✝ < lo;  a : 0 ≤ T * (QF C0 (M2 cou) - e1 * nrm C0) - K C0 + (up - err) * nrm C0
    --> b : JJ u G C0 - K C0 ≤ err * nrm C0
    rw [n0] at a b; /-> a : 0 ≤ T * (QF C0 (M2 cou) - e1 * 1) - K C0 + (up - err) * 1;  b : JJ u G C0 - K C0 ≤ err * 1 -/ linarith

end Ne2
end
/-! The three-electron terms follow from one-electron functions, up to the square of the residuals. -/
noncomputable section
namespace Ne2
open MeasureTheory Filter Topology Function
open Numerics (en core ty ex rc nc)

variable {u : Fam} {G : Orb → Orb → Space → ℝ} {d : ℝ}

lemma φ_le (a : Orb) (x : Space) : φ a x ^ 2 * Real.pi ≤ (1 + ‖x‖ / 2) ^ 2 * Real.exp (-(ex (ty a) / 2) * ‖x‖) ^ 2 := by
  rw [show φ a x ^ 2 * Real.pi = nc (ty a) ^ 2 * Real.pi * (X a x * (1 + rc (ty a) * ‖x‖)) ^ 2 * Real.exp (-(ex (ty a) / 2) * ‖x‖) ^ 2 by unfold φ Rad; ring, nc_sq]
  --> ⊢ (1 / if ty ↑a = 0 then 1 else if ty ↑a = 1 then 8 else 32) * (X a x * (1 + rc (ty ↑a) * ‖x‖)) ^ 2 * … ≤ (1 + ‖x‖ / 2) ^ 2 * Real.exp (-(↑(ex (ty ↑a)) / 2) * ‖x‖) ^ 2
  gcongr
  --> ⊢ … ≤ (1 + ‖x‖ / 2) ^ 2
  have := norm_sq3 x
  --> this : ‖x‖ ^ 2 = x.ofLp 0 ^ 2 + x.ofLp 1 ^ 2 + x.ofLp 2 ^ 2
  fin_cases a <;> norm_num [X_eq, ty, rc, -one_le_sq_iff_one_le_abs] <;> nlinarith [norm_nonneg x, sq_nonneg (x 0), sq_nonneg (x 1), sq_nonneg (x 2)]

lemma φ_coulomb (a : Orb) (y : Space) : ∃ B, HI volume B 3 ∧ ∀ x, φ a x ^ 2 * ‖x - y‖⁻¹ ≤ B x := by
  have h := hi_radial (f := fun r => r⁻¹ * Real.exp (-2 * r)) ((hi_gamma 1 two_pos).congr (ae_pos fun r hr => by field_simp))
  --> h : HI volume (fun x => ‖x‖⁻¹ * Real.exp (-2 * ‖x‖)) (4 * Real.pi * (↑(Nat.factorial 1) / 2 ^ (1 + 1)))
  have h' : HI volume (fun x : Space => ‖x - y‖⁻¹ * Real.exp (-2 * ‖x - y‖)) _ := ⟨h.1.comp_sub_right y, (integral_sub_right_eq_self _ y).trans h.2⟩
  --> h' : HI volume (fun x => ‖x - y‖⁻¹ * Real.exp (-2 * ‖x - y‖)) (4 * Real.pi * (↑(Nat.factorial 1) / 2 ^ (1 + 1)))
  refine ⟨_, ((((sq_φ a).hi (sq_φ a)).smul 2).add (h'.smul Real.pi⁻¹)).val (by rw [φ_orth]; field_simp; norm_num), fun x => ?_⟩
  --> x : Space
  --> ⊢ φ a x ^ 2 * ‖x - y‖⁻¹ ≤ 2 * (φ a x * φ a x) + Real.pi⁻¹ * (‖x - y‖⁻¹ * Real.exp (-2 * ‖x - y‖))
  have b : φ a x ^ 2 ≤ Real.pi⁻¹ := by
    rw [← one_div, le_div_iff₀ Real.pi_pos]
    --> ⊢ φ a x ^ 2 * Real.pi ≤ 1
    refine (φ_le a x).trans ?_
    --> ⊢ (1 + ‖x‖ / 2) ^ 2 * Real.exp (-(↑(ex (ty ↑a)) / 2) * ‖x‖) ^ 2 ≤ 1
    rw [← mul_pow, neg_mul, Real.exp_neg]
    --> ⊢ ((1 + ‖x‖ / 2) * (Real.exp (↑(ex (ty ↑a)) / 2 * ‖x‖))⁻¹) ^ 2 ≤ 1
    refine pow_le_one₀ (by positivity) (mul_inv_le_one_of_le₀ (le_trans ?_ (Real.add_one_le_exp _)) (by positivity))
    --> ⊢ 1 + ‖x‖ / 2 ≤ ↑(ex (ty ↑a)) / 2 * ‖x‖ + 1
    unfold ex; /-> ⊢ 1 + ‖x‖ / 2 ≤ ↑(if ty ↑a = 0 then 2 else 1) / 2 * ‖x‖ + 1 -/ split_ifs <;> push_cast <;> linarith [norm_nonneg x]
  have i0 : 0 ≤ ‖x - y‖⁻¹ := by positivity
  have i1 : ‖x - y‖⁻¹ * ‖x - y‖ ≤ 1 := inv_mul_le_one
  have e := Real.add_one_le_exp (-2 * ‖x - y‖)
  --> e : -2 * ‖x - y‖ + 1 ≤ Real.exp (-2 * ‖x - y‖)
  linear_combination (φ a x ^ 2 * ‖x - y‖⁻¹) * e + 2 * φ a x ^ 2 * i1 + ‖x - y‖⁻¹ * Real.exp (-2 * ‖x - y‖) * b

lemma Cert.prSmall (h : Cert u G d) (e a b : Orb) : Small (pr e (res u G a b)) (9 * d) := by
  obtain ⟨c, hc, I⟩ := h.small a b
  --> c : ℝ;  hc : c ≤ d;  I : HI volume (fun z => wt z * res u G a b z ^ 2) c
  have J := ((HI.of I.1.integral_prod_right).val (I.2.symm.trans (integral_prod_symm _ I.1))).smul 9
  --> J : HI volume (fun x => 9 * ∫ (x_1 : Space), wt (x_1, x) * res u G a b (x_1, x) ^ 2) (9 * c)
  have le : ∀ᵐ y, (16 * ‖y‖ + ‖y‖ ^ 2) * pr e (res u G a b) y ^ 2 ≤ 9 * ∫ x, wt (x, y) * res u G a b (x, y) ^ 2 := by
    filter_upwards [pr_hi (h.sres a b) e, I.1.prod_left_ae, ae_slice (gen_ae gen_pr), gen_ae gen_ne] with y p q r ny
    --> y : Space;  p : HI volume (fun x => φ e x * res u G a b (x, y)) (pr e (res u G a b) y)
    --> q : Integrable (fun x => wt (x, y) * res u G a b (x, y) ^ 2) volume
    --> r : ∀ᵐ (x : Space), ‖x‖ ≠ 0 ∧ ‖y‖ ≠ 0 ∧ ‖x - y‖ ≠ 0;  ny : ‖y‖ ≠ 0
    obtain ⟨B0, i0, b0⟩ := φ_coulomb e 0
    --> B0 : Space → ℝ;  i0 : HI volume B0 3;  b0 : ∀ (x : Space), φ e x ^ 2 * ‖x - 0‖⁻¹ ≤ B0 x
    obtain ⟨B1, i1, b1⟩ := φ_coulomb e y
    --> B1 : Space → ℝ;  i1 : HI volume B1 3;  b1 : ∀ (x : Space), φ e x ^ 2 * ‖x - y‖⁻¹ ≤ B1 x
    generalize pr e (res u G a b) y = P at *
    --> P : ℝ;  p : HI volume (fun x => φ e x * res u G a b (x, y)) P
    --> ⊢ (16 * ‖y‖ + ‖y‖ ^ 2) * P ^ 2 ≤ 9 * ∫ (x : Space), wt (x, y) * res u G a b (x, y) ^ 2
    have key (t : ℝ) := (p.smul (2 * t)).le ((HI.of q).add (((i0.add i1).add (((sq_φ e).hi (sq_φ e)).smul ‖y‖⁻¹)).smul (t ^ 2 / (90 + ‖y‖ ^ 2)))) (r.mono fun x ⟨r1, r2, r3⟩ => by
      --> t : ℝ;  x : Space;  x✝ : ‖x‖ ≠ 0 ∧ ‖y‖ ≠ 0 ∧ ‖x - y‖ ≠ 0;  r1 : ‖x‖ ≠ 0;  r2 : ‖y‖ ≠ 0
      --> r3 : ‖x - y‖ ≠ 0
      --> ⊢ 2 * t * (φ e x * res u G a b (x, y)) ≤ wt (x, y) * res u G a b (x, y) ^ 2 + t ^ 2 / (90 + ‖y‖ ^ 2) * (B0 x + B1 x + ‖y‖⁻¹ * (φ e x * φ e x))
      have w0 : 0 < wt (x, y) := by unfold wt; /-> ⊢ 0 < 4 * ‖(x, y).1‖ * ‖(x, y).2‖ * ‖(x, y).1 - (x, y).2‖ * (90 + (‖(x, y).1‖ + ‖(x, y).2‖) ^ 2) / (‖(x, y).1‖ + ‖(x, y).2‖) ^ 2 -/ positivity
      have w : (wt (x, y))⁻¹ ≤ (‖x‖⁻¹ + ‖y‖⁻¹ + ‖x - y‖⁻¹) / (90 + ‖y‖ ^ 2) := by rw [le_div_iff₀ (by positivity), inv_mul_le_iff₀ w0]; have := wt_bound (z := (x, y)) r1 r2 r3; dsimp only at this; /-> this : 90 + ‖y‖ ^ 2 ≤ wt (x, y) * (‖x‖⁻¹ + ‖y‖⁻¹ + ‖x - y‖⁻¹)  ⊢ 90 + ‖y‖ ^ 2 ≤ wt (x, y) * (‖x‖⁻¹ + ‖y‖⁻¹ + ‖x - y‖⁻¹) -/ exact this
      have s : 0 ≤ wt (x, y) * res u G a b (x, y) ^ 2 - 2 * t * (φ e x * res u G a b (x, y)) + (t * φ e x) ^ 2 * (wt (x, y))⁻¹ :=
        (by positivity : 0 ≤ (wt (x, y) * res u G a b (x, y) - t * φ e x) ^ 2 / wt (x, y)).trans (le_of_eq (by field_simp; /-> ⊢ (wt (x, y) * res u G a b (x, y) - t * φ e x) ^ 2 = wt (x, y) * res u G a b (x, y) * (wt (x, y) * res u G a b (x, y) - t * φ e x * 2) + t ^ 2 * φ e x ^ 2 -/ ring))
      have b0 := b0 x; rw [sub_zero] at b0
      --> b0 : φ e x ^ 2 * ‖x‖⁻¹ ≤ B0 x
      linear_combination s + (t * φ e x) ^ 2 * w + t ^ 2 / (90 + ‖y‖ ^ 2) * (b0 + b1 x))
    --> key : ∀ (t : ℝ), 2 * t * P ≤ (∫ (x : Space), wt (x, y) * res u G a b (x, y) ^ 2) + t ^ 2 / (90 + ‖y‖ ^ 2) * (3 + 3 + ‖y‖⁻¹ * ip (φ e) (φ e))
    have k := key (P * (16 * ‖y‖ + ‖y‖ ^ 2) / 9)
    --> k : 2 * (P * (16 * ‖y‖ + ‖y‖ ^ 2) / 9) * P ≤ (∫ (x : Space), wt (x, y) * res u G a b (x, y) ^ 2) + (P * (16 * ‖y‖ + ‖y‖ ^ 2) / 9) ^ 2 / (90 + ‖y‖ ^ 2) * (3 + 3 + ‖y‖⁻¹ * ip (φ e) (φ e))
    rw [φ_orth, if_pos rfl] at k
    --> k : … ≤ … + … * (3 + 3 + ‖y‖⁻¹ * 1)
    have l : (16 * ‖y‖ + ‖y‖ ^ 2) * (6 + ‖y‖⁻¹) / (90 + ‖y‖ ^ 2) ≤ 9 := by field_simp; /-> ⊢ (16 + ‖y‖) * (‖y‖ * 6 + 1) ≤ (90 + ‖y‖ ^ 2) * 9 -/ nlinarith [sq_nonneg (‖y‖ - 97 / 6)]
    linear_combination 9 * k + (16 * ‖y‖ + ‖y‖ ^ 2) * P ^ 2 / 9 * l
  have K := HI.of (J.1.mono' (f := fun y => (16 * ‖y‖ + ‖y‖ ^ 2) * pr e (res u G a b) y ^ 2)
    ((Continuous.aestronglyMeasurable (by fun_prop)).mul (((h.sres a b).pr e).1.1.pow 2)) (le.mono fun y h => by rwa [Real.norm_of_nonneg (by positivity)]))
  --> K : HI volume (fun y => (16 * ‖y‖ + ‖y‖ ^ 2) * pr e (res u G a b) y ^ 2) (∫ (x : Space), (16 * ‖x‖ + ‖x‖ ^ 2) * pr e (res u G a b) x ^ 2)
  exact ⟨_, (K.le J le).trans (by linarith), K⟩

def Ay (e a b : Orb) (y : Space → ℝ) (x : Space) : ℝ := h1 y x - (en a + en b - en e) * y x
lemma sq_Ay (e a b : Orb) {y : Space → ℝ} (h : N2.mem y) : Sq (Ay e a b y) := (sq_h1 h).sub ((N2_sq h).smul _)

lemma Cert.close (h : Cert u G d) (e a b : Orb) {y : Space → ℝ} (n : N2.mem y) {r : ℝ} (s : Small (fun x => Ay e a b y x + pr e (src G a b) x) r) :
    ∃ p ≤ 49 * (81 / 8 * d + 9 * r) + 24 * ∑ c, (ip (φφ e c) (u a b) - ip (φ c) y) ^ 2, HI volume (fun x => ‖x‖⁻¹ * (pr e (u a b) x - y x) ^ 2) p := by
  have nt := N2_tensor (N2_φ e) n
  --> nt : N2.mem fun z => φ e z.1 * y z.2
  have nF := Cls.add _ (h.n2 a b) (Cls.smul _ (-1) nt)
  --> nF : N2.mem fun x => u a b x + -1 * (φ e x.1 * y x.2)
  have one := ((sq_φ e).hi (sq_φ e)).val (b := 1) (by simp [φ_orth])
  --> one : HI volume (fun x => φ e x * φ e x) 1
  have e1 : ∀ᵐ x, pr e (fun z => u a b z + -1 * (φ e z.1 * y z.2)) x = pr e (u a b) x - y x :=
    (pr_hi (N2_sq (h.n2 a b)) e).mono fun x i => ((i.sub (one.smul (y x))).to (fun _ => by ring) (by ring)).2
  have e2 : ∀ᵐ x, pr e (hy fun z => u a b z + -1 * (φ e z.1 * y z.2)) x - (en a + en b - en e) * pr e (fun z => u a b z + -1 * (φ e z.1 * y z.2)) x
      = pr e (res u G a b) x - (Ay e a b y x + pr e (src G a b) x) := by
    filter_upwards [e1, pr_AA (h.n2 a b) e a b, pr_hi (sq_hy (h.n2 a b)) e, pr_hi (sq_AA a b (h.n2 a b)) e, pr_hi (sq_src h.sq a b) e,
      ae_slice (gen_ae (hy_lin.add (h.n2 a b).1.1 (nt.1.1.smul (-1))))] with x e1 e2 i j k l
    --> x : Space;  e1 : pr e (fun z => u a b z + -1 * (φ e z.1 * y z.2)) x = pr e (u a b) x - y x
    --> e2 : pr e (AA a b (u a b)) x = pr e (hy (u a b)) x - (en ↑a + en ↑b - en ↑e) * pr e (u a b) x
    --> i : HI volume (fun x_1 => φ e x_1 * hy (u a b) (x_1, x)) (pr e (hy (u a b)) x)
    --> j : HI volume (fun x_1 => φ e x_1 * AA a b (u a b) (x_1, x)) (pr e (AA a b (u a b)) x)
    --> k : HI volume (fun x_1 => φ e x_1 * src G a b (x_1, x)) (pr e (src G a b) x)
    --> l : ∀ᵐ (x_1 : Space), hy (fun x => u a b x + -1 * (φ e x.1 * y x.2)) (x_1, x) = hy (u a b) (x_1, x) + hy (fun x => -1 * (φ e x.1 * y x.2)) (x_1, x)
    rw [e1, show pr e (res u G a b) x = _ from ((j.add k).cast fun _ => mul_add ..).2, e2,
      show pr e (hy _) x = _ from ((i.sub (one.smul (h1 y x))).congr (l.mono fun z l => by rw [l, hy_lin.smul, hy_tensor]; ring)).2, Ay]; /-> ⊢ pr e (hy (u a b)) x - h1 y x * 1 - (en ↑a + en ↑b - en ↑e) * (pr e (u a b) x - y x) = pr e (hy (u a b)) x - (en ↑a + en ↑b - en ↑e) * pr e (u a b) x + pr e (src G a b) x - (h1 y x - (en ↑a + en ↑b - en ↑e) * y x + pr e (src G a b) x) -/ ring
  obtain ⟨c1, l1, I1⟩ := h.prSmall e a b
  --> c1 : ℝ;  l1 : c1 ≤ 9 * d
  --> I1 : HI volume (fun y => (16 * ‖y‖ + ‖y‖ ^ 2) * pr e (res u G a b) y ^ 2) c1
  obtain ⟨c2, l2, I2⟩ := s
  --> c2 : ℝ;  l2 : c2 ≤ r
  --> I2 : HI volume (fun y_1 => (16 * ‖y_1‖ + ‖y_1‖ ^ 2) * (fun x => Ay e a b y x + pr e (src G a b) x) y_1 ^ 2) c2
  have w := pr_wk (L2c_K1 nF) e
  --> w : Wk (pr e fun x => u a b x + -1 * (φ e x.1 * y x.2)) fun k => pr e (D (0, ee k) fun x => u a b x + -1 * (φ e x.1 * y x.2))
  have key := pr_small nF e (ω := en a + en b - en e) (d := 9 / 8 * (c1 + 8 * c2)) (by unfold en; split_ifs <;> norm_num) (by
    --> ⊢ Small (fun y_1 => pr e (hy fun x => u a b x + -1 * (φ e x.1 * y x.2)) y_1 - (en ↑a + en ↑b - en ↑e) * pr e (fun x => u a b x + -1 * (φ e x.1 * y x.2)) y_1) (9 / 8 * (c1 + 8 * c2))
    have m := (((sq_hy nF).pr e).sub (w.s0.smul (en a + en b - en e))).1.1
    --> m : AEStronglyMeasurable (fun x => pr e (hy fun x => u a b x + -1 * (φ e x.1 * y x.2)) x - (en ↑a + en ↑b - en ↑e) * pr e (fun x => u a b x + -1 * (φ e x.1 * y x.2)) x) volume
    generalize hR : (fun x => pr e (hy fun z => u a b z + -1 * (φ e z.1 * y z.2)) x - (en a + en b - en e) * pr e (fun z => u a b z + -1 * (φ e z.1 * y z.2)) x) = R at m ⊢
    --> R : Space → ℝ
    --> hR : (fun x => pr e (hy fun z => u a b z + -1 * (φ e z.1 * y z.2)) x - (en ↑a + en ↑b - en ↑e) * pr e (fun z => u a b z + -1 * (φ e z.1 * y z.2)) x) = R
    --> m : AEStronglyMeasurable R volume  ⊢ Small R (9 / 8 * (c1 + 8 * c2))
    have le : ∀ᵐ x, (16 * ‖x‖ + ‖x‖ ^ 2) * R x ^ 2 ≤ 9 / 8 * ((16 * ‖x‖ + ‖x‖ ^ 2) * pr e (res u G a b) x ^ 2 + 8 * ((16 * ‖x‖ + ‖x‖ ^ 2) * (Ay e a b y x + pr e (src G a b) x) ^ 2)) :=
      e2.mono fun x k => by
        --> x : Space
        --> k : pr e (hy fun z => u a b z + -1 * (φ e z.1 * y z.2)) x - (en ↑a + en ↑b - en ↑e) * pr e (fun z => u a b z + -1 * (φ e z.1 * y z.2)) x = pr e (res u G a b) x - (Ay e a b y x + pr e (src G a b) x)
        --> ⊢ (16 * ‖x‖ + ‖x‖ ^ 2) * R x ^ 2 ≤ 9 / 8 * ((16 * ‖x‖ + ‖x‖ ^ 2) * pr e (res u G a b) x ^ 2 + 8 * ((16 * ‖x‖ + ‖x‖ ^ 2) * (Ay e a b y x + pr e (src G a b) x) ^ 2))
        simp only [← hR, k]
        --> ⊢ (16 * ‖x‖ + ‖x‖ ^ 2) * (pr e (res u G a b) x - (Ay e a b y x + pr e (src G a b) x)) ^ 2 ≤ …
        linear_combination (16 * ‖x‖ + ‖x‖ ^ 2) / 8 * sq_nonneg (pr e (res u G a b) x + 8 * (Ay e a b y x + pr e (src G a b) x))
    have J := (I1.add (I2.smul 8)).smul (9 / 8)
    --> J : HI volume (fun x => 9 / 8 * ((16 * ‖x‖ + ‖x‖ ^ 2) * pr e (res u G a b) x ^ 2 + 8 * ((16 * ‖x‖ + ‖x‖ ^ 2) * (fun x => Ay e a b y x + pr e (src G a b) x) x ^ 2))) (9 / 8 * (c1 + 8 * c2))
    have K := HI.of (J.1.mono' (f := fun y => (16 * ‖y‖ + ‖y‖ ^ 2) * R y ^ 2) ((Continuous.aestronglyMeasurable (by fun_prop)).mul (m.pow 2))
      (le.mono fun y h => by rwa [Real.norm_of_nonneg (by positivity)]))
    --> K : HI volume (fun y => (16 * ‖y‖ + ‖y‖ ^ 2) * R y ^ 2) (∫ (x : Space), (16 * ‖x‖ + ‖x‖ ^ 2) * R x ^ 2)
    exact ⟨_, K.le J le, K⟩)
  --> key : (ip (pr e fun x => u a b x + -1 * (φ e x.1 * y x.2)) fun y_1 => ‖y_1‖⁻¹ * pr e (fun x => u a b x + -1 * (φ e x.1 * y x.2)) y_1) ≤ 49 * (9 / 8 * (c1 + 8 * c2)) + 24 * ∑ a_1, ip (φ a_1) (pr e fun x => u a b x + -1 * (φ e x.1 * y x.2)) ^ 2
  refine ⟨_, key.trans ?_, (w.s0.hi w.s1).congr (e1.mono fun x k => by rw [k]; /-> x : Space;  k : pr e (fun z => u a b z + -1 * (φ e z.1 * y z.2)) x = pr e (u a b) x - y x  ⊢ ‖x‖⁻¹ * (pr e (u a b) x - y x) ^ 2 = (pr e (u a b) x - y x) * (‖x‖⁻¹ * (pr e (u a b) x - y x)) -/ ring)⟩
  --> ⊢ 49 * (9 / 8 * (c1 + 8 * c2)) + 24 * ∑ a_1, ip (φ a_1) (pr e fun x => u a b x + -1 * (φ e x.1 * y x.2)) ^ 2 ≤ …
  have (c : Orb) : ip (φ c) (pr e fun z => u a b z + -1 * (φ e z.1 * y z.2)) = ip (φφ e c) (u a b) - ip (φ c) y := by
    rw [ip_congr e1, ip_sub (sq_φ c) ((N2_sq (h.n2 a b)).pr e) (N2_sq n), ip_pr (N2_sq (h.n2 a b)) (sq_φ c)]; /-> ⊢ ip (fun z => φ e z.1 * φ c z.2) (u a b) - ip (φ c) y = ip (φφ e c) (u a b) - ip (φ c) y -/ rfl
  simp only [this]; /-> ⊢ 49 * (9 / 8 * (c1 + 8 * c2)) + 24 * ∑ x, (ip (φφ e x) (u a b) - ip (φ x) y) ^ 2 ≤ 49 * (81 / 8 * d + 9 * r) + 24 * ∑ x, (ip (φφ e x) (u a b) - ip (φ x) y) ^ 2 -/ linarith

theorem Cert.three (h : Cert u G d) {y : Orb → Orb → Orb → Space → ℝ} (n : ∀ e a b, N2.mem (y e a b)) {r : Orb → Orb → Orb → ℝ} {ε : ℝ} (d0 : 0 < d)
    (s : ∀ e a b, Small (fun x => Ay e a b (y e a b) x + pr e (src G a b) x) (r e a b))
    (err : ∀ e a b : Orb, 18 * (d + r e a b) + ∑ c, (ip (φφ e c) (u a b) - ip (φ c) (y e a b)) ^ 2
      + (if core a + core b < core e then 1 else d) * ip (y e a b) (fun x => ‖x‖⁻¹ * y e a b x) + r e a b / (if core a + core b < core e then 1 else d) ≤ ε)
    (e a b f a' b' : Orb) (sh : core a + core b + core f = core a' + core b' + core e) :
    |ip (pr e (u a b)) (pr f (hyl u G a' b')) + ip (pr f (u a' b')) (pr e (hyl u G a b)) - 2 * -ip (y e a b) (Ay f a' b' (y f a' b'))| ≤ 2 * ε := by
  have ω : en a' + en b' - en f = en a + en b - en e := by
    have := congrArg (Nat.cast (R := ℝ)) sh; push_cast at this; simp only [en_core]; /-> this : ↑(core ↑a) + ↑(core ↑b) + ↑(core ↑f) = ↑(core ↑a') + ↑(core ↑b') + ↑(core ↑e)  ⊢ -1 / 8 - 3 / 8 * ↑(core ↑a') + (-1 / 8 - 3 / 8 * ↑(core ↑b')) - (-1 / 8 - 3 / 8 * ↑(core ↑f)) = -1 / 8 - 3 / 8 * ↑(core ↑a) + (-1 / 8 - 3 / 8 * ↑(core ↑b)) - (-1 / 8 - 3 / 8 * ↑(core ↑e)) -/ linarith
  have E1 := err e a b
  --> E1 : ((18 * (d + r e a b) + ∑ c, (ip (φφ e c) (u a b) - ip (φ c) (y e a b)) ^ 2 + (if core ↑a + core ↑b < core ↑e then 1 else d) * ip (y e a b) fun x => ‖x‖⁻¹ * y e a b x) + r e a b / if core ↑a + core ↑b < core ↑e then 1 else d) ≤ ε
  have E2 := err f a' b'
  --> E2 : ((18 * (d + r f a' b') + ∑ c, (ip (φφ f c) (u a' b') - ip (φ c) (y f a' b')) ^ 2 + (if core ↑a' + core ↑b' < core ↑f then 1 else d) * ip (y f a' b') fun x => ‖x‖⁻¹ * y f a' b' x) + r f a' b' / if core ↑a' + core ↑b' < core ↑f then 1 else d) ≤ ε
  simp only [show core a' + core b' < core f ↔ core a + core b < core e by omega] at E2
  --> E2 : ((… + (if core ↑a + core ↑b < core ↑e then 1 else d) * …) + r f a' b' / if core ↑a + core ↑b < core ↑e then 1 else d) ≤ ε
  have τ0 : 0 < if core a + core b < core e then 1 else d := by split_ifs <;> simp [d0]
  generalize (if core a + core b < core e then 1 else d) = τ at *
  --> τ : ℝ;  E1 : (… + τ * …) + r e a b / τ ≤ ε;  E2 : (… + τ * …) + r f a' b' / τ ≤ ε;  τ0 : 0 < τ
  have half (e a b f a' b' : Orb) (σ : ℝ) (hσ : σ ^ 2 = 1) :
      σ * (ip (pr e (u a b)) (pr f (hyl u G a' b')) + ip (y e a b) (Ay f a' b' (y f a' b')) + ip (Ay f a' b' (y f a' b')) (pr e (u a b)) - ip (Ay f a' b' (y e a b)) (pr f (u a' b')))
      ≤ 7 / 8 * (81 / 8 * d + 9 * r e a b) + 7 / 8 * (81 / 8 * d + 9 * r f a' b') + ∑ c, (ip (φφ e c) (u a b) - ip (φ c) (y e a b)) ^ 2 + τ * ip (y e a b) (fun x => ‖x‖⁻¹ * y e a b x) + r f a' b' / τ := by
    obtain ⟨p, l0, I0⟩ := h.close e a b (n e a b) (s e a b)
    --> p : ℝ
    --> l0 : p ≤ 49 * (81 / 8 * d + 9 * r e a b) + 24 * ∑ c, (ip (φφ e c) (u a b) - ip (φ c) (y e a b)) ^ 2
    --> I0 : HI volume (fun x => ‖x‖⁻¹ * (pr e (u a b) x - y e a b x) ^ 2) p
    obtain ⟨c1, l1, I1⟩ := h.prSmall f a' b'
    --> c1 : ℝ;  l1 : c1 ≤ 9 * d
    --> I1 : HI volume (fun y => (16 * ‖y‖ + ‖y‖ ^ 2) * pr f (res u G a' b') y ^ 2) c1
    obtain ⟨c2, l2, I2⟩ := s f a' b'
    --> c2 : ℝ;  l2 : c2 ≤ r f a' b'
    --> I2 : HI volume (fun y_1 => (16 * ‖y_1‖ + ‖y_1‖ ^ 2) * (fun x => Ay f a' b' (y f a' b') x + pr f (src G a' b') x) y_1 ^ 2) c2
    have sy := N2_sq (n e a b)
    --> sy : Sq (y e a b)
    have sY := (N2_sq (h.n2 a b)).pr e
    --> sY : Sq (pr e (u a b))
    have sY' := (N2_sq (h.n2 a' b')).pr f
    --> sY' : Sq (pr f (u a' b'))
    have t : ip (Ay f a' b' (y e a b)) (pr f (u a' b')) = ip (y e a b) (pr f (AA a' b' (u a' b'))) := by
      unfold Ay
      --> ⊢ ip (fun x => h1 (y e a b) x - (en ↑a' + en ↑b' - en ↑f) * y e a b x) (pr f (u a' b')) = …
      rw [ip_congr (pr_AA (h.n2 a' b') f a' b'), ip_sub sy ((sq_hy (h.n2 a' b')).pr f) (sY'.smul _), pr_hy (h.n2 a' b') (n e a b), ip_comm,
        ip_sub sY' (sq_h1 (n e a b)) (sy.smul _), ip_smul, ip_smul, ip_comm, ip_comm _ (y e a b)]
    have := (((((sY.hi ((h.shyl a' b').pr f)).add (sy.hi (sq_Ay f a' b' (n f a' b')))).add ((sq_Ay f a' b' (n f a' b')).hi sY)).sub (sy.hi ((sq_AA a' b' (h.n2 a' b')).pr f))).smul σ).le
      ((((I0.smul (1 / 56)).add ((I1.add (I2.smul 8)).smul (63 / 64))).add ((sy.hi (N0_sqW (n e a b).1 T_inv)).smul τ)).add (I2.smul τ⁻¹)) (by
        filter_upwards [pr_hi (sq_AA a' b' (h.n2 a' b')) f, pr_hi (sq_src h.sq a' b') f, gen_ae gen_ne] with x j k nx
        --> x : Space
        --> j : HI volume (fun x_1 => φ f x_1 * AA a' b' (u a' b') (x_1, x)) (pr f (AA a' b' (u a' b')) x)
        --> k : HI volume (fun x_1 => φ f x_1 * src G a' b' (x_1, x)) (pr f (src G a' b') x);  nx : ‖x‖ ≠ 0
        --> ⊢ (long)
        rw [show pr f (res u G a' b') x = _ from ((j.add k).cast fun _ => mul_add ..).2,
          show pr f (hyl u G a' b') x = _ from (((j.add k).add k).cast fun _ => by simp only [hyl, res]; ring).2]
        have am (τ p q : ℝ) (t0 : 0 < τ) : 2 * σ * p * q ≤ τ * ‖x‖⁻¹ * p ^ 2 * σ ^ 2 + τ⁻¹ * ‖x‖ * q ^ 2 :=
          sub_nonneg.1 ((by positivity : 0 ≤ (τ * σ * p - ‖x‖ * q) ^ 2 / (τ * ‖x‖)).trans (le_of_eq (by field_simp; /-> E1 : (… + τ✝ * …) + r e✝ a✝ b✝ / τ✝ ≤ ε;  E2 : (… + τ✝ * …) + r f✝ a'✝ b'✝ / τ✝ ≤ ε;  τ0 : 0 < τ✝;  l0 : p✝ ≤ 49 * (81 / 8 * d + 9 * r e a b) + 24 * ∑ c, (ip (φφ e c) (u a b) - ip (φ c) (y e a b)) ^ 2;  I0 : HI volume (fun x => ‖x‖⁻¹ * (pr e (u a b) x - y e a b x) ^ 2) p✝;  q : ℝ;  t0 : 0 < τ  ⊢ (τ * σ * p - ‖x‖ * q) ^ 2 = τ ^ 2 * σ ^ 2 * p ^ 2 + ‖x‖ ^ 2 * q ^ 2 - τ * σ * p * ‖x‖ * q * 2 -/ ring)))
        rw [hσ] at am
        --> am : ∀ (τ p q : ℝ), 0 < τ → 2 * σ * p * q ≤ τ * ‖x‖⁻¹ * p ^ 2 * 1 + τ⁻¹ * ‖x‖ * q ^ 2  ⊢ (long)
        generalize pr f (AA a' b' (u a' b')) x = A
        --> A : ℝ  ⊢ (long)
        generalize pr f (src G a' b') x = S
        --> S : ℝ
        --> ⊢ σ * (pr e (u a b) x * (A + S + S) + y e a b x * Ay f a' b' (y f a' b') x + Ay f a' b' (y f a' b') x * pr e (u a b) x - y e a b x * A) ≤ 1 / 56 * (‖x‖⁻¹ * (pr e (u a b) x - y e a b x) ^ 2) + 63 / 64 * ((16 * ‖x‖ + ‖x‖ ^ 2) * (A + S) ^ 2 + 8 * ((16 * ‖x‖ + ‖x‖ ^ 2) * (Ay f a' b' (y f a' b') x + S) ^ 2)) + τ * (y e a b x * (‖x‖⁻¹ * y e a b x)) + τ⁻¹ * ((16 * ‖x‖ + ‖x‖ ^ 2) * (Ay f a' b' (y f a' b') x + S) ^ 2)
        generalize Ay f a' b' (y f a' b') x = B
        --> B : ℝ
        --> ⊢ σ * (pr e (u a b) x * (A + S + S) + y e a b x * B + B * pr e (u a b) x - y e a b x * A) ≤ … + 63 / 64 * ((16 * ‖x‖ + ‖x‖ ^ 2) * (A + S) ^ 2 + 8 * ((16 * ‖x‖ + ‖x‖ ^ 2) * (B + S) ^ 2)) + … + τ⁻¹ * ((16 * ‖x‖ + ‖x‖ ^ 2) * (B + S) ^ 2)
        linear_combination am τ (y e a b x) (B + S) τ0 + 1 / 2 * am (1 / 28) (pr e (u a b) x - y e a b x) (A + S + (B + S)) (by norm_num)
          + 7 / 64 * (16 * ‖x‖ + ‖x‖ ^ 2) * sq_nonneg (A + S - 8 * (B + S)) + 7 / 8 * sq_nonneg (‖x‖ * (A + S + (B + S))) + τ⁻¹ * (15 * ‖x‖ + ‖x‖ ^ 2) * sq_nonneg (B + S))
    --> this : σ * (ip (pr e (u a b)) (pr f (hyl u G a' b')) + ip (y e a b) (Ay f a' b' (y f a' b')) + ip (Ay f a' b' (y f a' b')) (pr e (u a b)) - ip (y e a b) (pr f (AA a' b' (u a' b')))) ≤ (1 / 56 * p + 63 / 64 * (c1 + 8 * c2) + τ * ip (y e a b) fun x => ‖x‖⁻¹ * y e a b x) + τ⁻¹ * c2
    have o0 : 0 ≤ ∑ c, (ip (φφ e c) (u a b) - ip (φ c) (y e a b)) ^ 2 := by positivity
    rw [t]; /-> ⊢ σ * (… - ip (y e a b) (pr f (AA a' b' (u a' b')))) ≤ … -/ linear_combination this + 1 / 56 * l0 + 63 / 64 * (l1 + 8 * l2) + τ⁻¹ * l2 + 4 / 7 * o0
  have eq : Ay f a' b' = Ay e a b := by unfold Ay; /-> ⊢ (fun y x => h1 y x - (en ↑a' + en ↑b' - en ↑f) * y x) = fun y x => h1 y x - (en ↑a + en ↑b - en ↑e) * y x -/ rw [ω]
  have sym : ip (y f a' b') (Ay e a b (y e a b)) = ip (y e a b) (Ay e a b (y f a' b')) := by
    unfold Ay
    --> ⊢ (ip (y f a' b') fun x => h1 (y e a b) x - (en ↑a + en ↑b - en ↑e) * y e a b x) = ip (y e a b) fun x => h1 (y f a' b') x - (en ↑a + en ↑b - en ↑e) * y f a' b' x
    simp only [ip_sub (N2_sq (n _ _ _)) (sq_h1 (n _ _ _)) ((N2_sq (n _ _ _)).smul _), ip_smul, h1_symm (n f a' b') (n e a b), ip_comm (y f a' b') (y e a b)]
  have r0 (e a b) : 0 ≤ r e a b := by obtain ⟨c, l, I⟩ := s e a b; /-> c : ℝ;  l : c ≤ r e a b;  I : HI volume (fun y_1 => (16 * ‖y_1‖ + ‖y_1‖ ^ 2) * (fun x => Ay e a b (y e a b) x + pr e (src G a b) x) y_1 ^ 2) c -/ exact (I.nonneg fun x => by positivity).trans l
  have := r0 e a b; have := r0 f a' b'
  --> this✝ : 0 ≤ r e a b;  this : 0 ≤ r f a' b'
  have A := half e a b f a' b'
  --> A : ∀ (σ : ℝ), σ ^ 2 = 1 → σ * (ip (pr e (u a b)) (pr f (hyl u G a' b')) + ip (y e a b) (Ay f a' b' (y f a' b')) + ip (Ay f a' b' (y f a' b')) (pr e (u a b)) - ip (Ay f a' b' (y e a b)) (pr f (u a' b'))) ≤ (7 / 8 * (81 / 8 * d + 9 * r e a b) + 7 / 8 * (81 / 8 * d + 9 * r f a' b') + ∑ c, (ip (φφ e c) (u a b) - ip (φ c) (y e a b)) ^ 2 + τ * ip (y e a b) fun x => ‖x‖⁻¹ * y e a b x) + r f a' b' / τ
  have B := half f a' b' e a b
  --> B : ∀ (σ : ℝ), σ ^ 2 = 1 → σ * (ip (pr f (u a' b')) (pr e (hyl u G a b)) + ip (y f a' b') (Ay e a b (y e a b)) + ip (Ay e a b (y e a b)) (pr f (u a' b')) - ip (Ay e a b (y f a' b')) (pr e (u a b))) ≤ (7 / 8 * (81 / 8 * d + 9 * r f a' b') + 7 / 8 * (81 / 8 * d + 9 * r e a b) + ∑ c, (ip (φφ f c) (u a' b') - ip (φ c) (y f a' b')) ^ 2 + τ * ip (y f a' b') fun x => ‖x‖⁻¹ * y f a' b' x) + r e a b / τ
  rw [eq] at A ⊢
  --> A : ∀ (σ : ℝ), σ ^ 2 = 1 → σ * (… + ip (y e a b) (Ay e a b (y f a' b')) + ip (Ay e a b (y f a' b')) (pr e (u a b)) - ip (Ay e a b (y e a b)) (pr f (u a' b'))) ≤ …
  --> ⊢ |… - 2 * -ip (y e a b) (Ay e a b (y f a' b'))| ≤ 2 * ε
  exact abs_le.2 ⟨by linarith [A (-1) (by norm_num), B (-1) (by norm_num)], by linarith [A 1 (by norm_num), B 1 (by norm_num)]⟩

lemma Cert.four (h : Cert u G d) (a b c e : Orb) :
    ip (φφ c e) (hyl u G a b) = (en c + en e - (en a + en b)) * ip (φφ c e) (u a b) + 2 * ip (φφ c e) (src G a b) := by
  have n := h.n2 a b
  --> n : N2.mem (u a b)
  have t : ip (φφ c e) (AA a b (u a b)) = (en c + en e - (en a + en b)) * ip (φφ c e) (u a b) := by
    unfold φφ
    --> ⊢ ip (fun z => φ c z.1 * φ e z.2) (AA a b (u a b)) = (en ↑c + en ↑e - (en ↑a + en ↑b)) * ip (fun z => φ c z.1 * φ e z.2) (u a b)
    rw [← ip_pr (sq_AA a b n) (sq_φ e), ← ip_pr (N2_sq n) (sq_φ e), ip_congr (pr_AA n c a b), ip_sub (sq_φ e) ((sq_hy n).pr c) (((N2_sq n).pr c).smul _),
      pr_hy n (N2_φ e), ip_comm, ip_congr (gen_ae (h1_φ e)), ip_smul, ip_smul, ip_comm _ (φ e)]; /-> ⊢ en ↑e * ip (φ e) (pr c (u a b)) - (en ↑a + en ↑b - en ↑c) * ip (φ e) (pr c (u a b)) = (en ↑c + en ↑e - (en ↑a + en ↑b)) * ip (φ e) (pr c (u a b)) -/ ring
  unfold hyl; rw [ip_add (sq_φφ c e) (h.sres a b) (sq_src h.sq a b)]
  --> ⊢ ip (φφ c e) (res u G a b) + ip (φφ c e) (src G a b) = …
  unfold res; rw [ip_add (sq_φφ c e) (sq_AA a b n) (sq_src h.sq a b), t]; /-> ⊢ … + ip (φφ c e) (src G a b) + ip (φφ c e) (src G a b) = (en ↑c + en ↑e - (en ↑a + en ↑b)) * ip (φφ c e) (u a b) + 2 * ip (φφ c e) (src G a b) -/ ring

end Ne2
end
/-! Integrals of functions of `r₁`, `r₂` and `r₁₂`. -/
noncomputable section
namespace Ne2
open MeasureTheory Filter Topology Function
open ENNReal (ofReal)
open scoped ENNReal

lemma sq_sub {c : ℝ} (hc : c ≠ 0) (d : ℝ) (g : ℝ → ℝ≥0∞) (hg : ∀ w, g w ≠ 0 → 0 < (w - d) / c) :
    ∫⁻ w, g w = ∫⁻ t, ofReal (2 * |c| * t) * g (d + c * t ^ 2) := by
  rw [← setLIntegral_eq_of_support_subset (s := (fun t => d + c * t ^ 2) '' Set.Ioi 0) fun w h =>
    ⟨√((w - d) / c), Real.sqrt_pos.2 (hg w h), by simp only [Real.sq_sqrt (hg w h).le]; field_simp; /-> w : ℝ;  h : w ∈ support g  ⊢ d + (w - d) = w -/ ring⟩,
    lintegral_image_eq_lintegral_abs_deriv_mul measurableSet_Ioi (fun t _ => (((hasDerivAt_pow 2 t).const_mul c).const_add d).hasDerivWithinAt)
      fun s (hs : 0 < s) t (ht : 0 < t) e => (pow_left_inj₀ hs.le ht.le two_ne_zero).1 (by simpa [hc] using e)]
  --> ⊢ ∫⁻ (x : ℝ) in Set.Ioi 0, ofReal |c * (↑2 * x ^ (2 - 1))| * g (d + c * x ^ 2) = …
  refine (setLIntegral_congr_fun measurableSet_Ioi fun t (ht : 0 < t) => ?_).trans (setLIntegral_eq_of_support_subset fun t h => ?_)
  --> t : ℝ;  ht : 0 < t
  --> ⊢ ofReal |c * (↑2 * t ^ (2 - 1))| * g (d + c * t ^ 2) = ofReal (2 * |c| * t) * g (d + c * t ^ 2)
  · congr 2; simp [abs_of_pos ht]; /-> ⊢ |c| * (2 * t) = 2 * |c| * t -/ ring
  --> t : ℝ;  h : t ∈ support fun t => ofReal (2 * |c| * t) * g (d + c * t ^ 2)  ⊢ t ∈ Set.Ioi 0
  · exact (mul_pos_iff_of_pos_left (by positivity)).1 (ENNReal.ofReal_ne_zero_iff.1 (left_ne_zero_of_mul h))

lemma lin_sub (c d : ℝ) (g : ℝ → ℝ≥0∞) (hg : ∀ w, g w ≠ 0 → 0 < c) : ∫⁻ w, g w = ∫⁻ t, ofReal c * g (d + c * t) := by
  by_cases hc : 0 < c
  --> hc : 0 < c
  · have := lintegral_image_eq_lintegral_abs_deriv_mul MeasurableSet.univ (fun t _ => (((hasDerivAt_id t).const_mul c).const_add d).hasDerivWithinAt)
      (fun s _ t _ e => by simpa [hc.ne'] using e) g
    --> this : ∫⁻ (x : ℝ) in (fun x => d + c * id x) '' Set.univ, g x = ∫⁻ (x : ℝ) in Set.univ, ofReal |c * 1| * g (d + c * id x)
    rw [Set.image_univ_of_surjective fun w => ⟨(w - d) / c, by simp only [id]; field_simp; ring⟩] at this
    --> this : ∫⁻ (x : ℝ) in Set.univ, g x = ∫⁻ (x : ℝ) in Set.univ, ofReal |c * 1| * g (d + c * id x)
    simpa [abs_of_pos hc] using this
  --> hc : ¬0 < c
  · simp [fun w => not_not.1 (mt (hg w) hc)]

lemma ofReal_mul' {a b : ℝ} (h : 0 ≤ b) (c : ℝ≥0∞) : ofReal a * (ofReal b * c) = ofReal (a * b) * c := by rw [ENNReal.ofReal_mul' h, mul_assoc]

lemma plane (g : ℝ → ℝ≥0∞) (m : Measurable g) (d : ℝ) : ∫⁻ p : ℝ × ℝ, g (d + (p.1 ^ 2 + p.2 ^ 2)) = ∫⁻ w, if d < w then ofReal Real.pi * g w else 0 := by
  rw [sq_sub one_ne_zero d _ fun w h => by simpa using (ite_ne_right_iff.1 h).1, ← lintegral_comp_polarCoord_symm]
  --> ⊢ ∫⁻ (p : ℝ × ℝ) in polarCoord.target, ofReal p.1 • g (d + ((↑polarCoord.symm p).1 ^ 2 + (↑polarCoord.symm p).2 ^ 2)) = ∫⁻ (t : ℝ), ofReal (2 * |1| * t) * if d < d + 1 * t ^ 2 then ofReal Real.pi * g (d + 1 * t ^ 2) else 0
  simp only [polarCoord_symm_apply, mul_pow, ← mul_add, Real.cos_sq_add_sin_sq, mul_one, polarCoord_target, smul_eq_mul]
  --> ⊢ ∫⁻ (p : ℝ × ℝ) in Set.Ioi 0 ×ˢ Set.Ioo (-Real.pi) Real.pi, ofReal p.1 * g (d + p.1 ^ 2) = …
  rw [Measure.volume_eq_prod, ← Measure.prod_restrict, lintegral_prod _ (by fun_prop), ← lintegral_indicator measurableSet_Ioi]
  --> ⊢ ∫⁻ (a : ℝ), (Set.Ioi 0).indicator (fun x => ∫⁻ (y : ℝ) in Set.Ioo (-Real.pi) Real.pi, ofReal (x, y).1 * g (d + (x, y).1 ^ 2)) a = …
  refine lintegral_congr fun t => ?_
  --> t : ℝ  ⊢ (Set.Ioi 0).indicator … t = …
  by_cases h : 0 < t
  --> h : 0 < t
  · rw [Set.indicator_of_mem (by exact h), if_pos (by nlinarith), ofReal_mul' Real.pi_pos.le]
    --> ⊢ ∫⁻ (y : ℝ) in Set.Ioo (-Real.pi) Real.pi, ofReal (t, y).1 * g (d + (t, y).1 ^ 2) = ofReal (2 * |1| * t * Real.pi) * g (d + 1 * t ^ 2)
    simp only [lintegral_const, Measure.restrict_apply_univ, Real.volume_Ioo]
    --> ⊢ ofReal t * g (d + t ^ 2) * ofReal (Real.pi - -Real.pi) = ofReal (2 * |1| * t * Real.pi) * g (d + 1 * t ^ 2)
    rw [mul_comm, ofReal_mul' h.le]; simp only [abs_one]; /-> ⊢ ofReal ((Real.pi - -Real.pi) * t) * g (d + t ^ 2) = ofReal (2 * 1 * t * Real.pi) * g (d + 1 * t ^ 2) -/ ring_nf
  --> h : ¬0 < t
  · rw [Set.indicator_of_notMem (by exact h), ENNReal.ofReal_of_nonpos (by rw [abs_one]; linarith), zero_mul]

lemma bipolar {y : Space} (hy : 0 < ‖y‖) (G : ℝ × ℝ → ℝ≥0∞) (m : Measurable G) :
    ∫⁻ x : Space, G (‖x‖, ‖x - y‖) = ∫⁻ r, ∫⁻ u, if |r - ‖y‖| < u ∧ u < r + ‖y‖ then ofReal (2 * Real.pi * r * u / ‖y‖) * G (r, u) else 0 := by
  obtain ⟨T, hT⟩ : ∃ T : Space ≃ₗᵢ[ℝ] Space, T (‖y‖ • ee 0) = y := ⟨_, Submodule.reflection_sub (by simp [norm_smul, ee])⟩
  generalize ‖y‖ = R at *
  --> R : ℝ;  hy : 0 < R;  hT : T (R • ee 0) = y
  --> ⊢ ∫⁻ (x : Space), G (‖x‖, ‖x - y‖) = ∫⁻ (r : ℝ) (u : ℝ), if |r - R| < u ∧ u < r + R then ofReal (2 * Real.pi * r * u / R) * G (r, u) else 0
  have mp := T.measurePreserving.comp ((PiLp.volume_preserving_toLp (Fin 3)).comp ((volume_preserving_piFinSuccAbove (fun _ : Fin 3 => ℝ) 0).symm.comp
    ((MeasurePreserving.id (volume : Measure ℝ)).prod (volume_preserving_finTwoArrow ℝ).symm)))
  --> mp : MeasurePreserving (⇑T ∘ WithLp.toLp 2 ∘ ⇑(MeasurableEquiv.piFinSuccAbove (fun x => ℝ) 0).symm ∘ Prod.map id ⇑MeasurableEquiv.finTwoArrow.symm) (volume.prod volume) volume
  calc _ = ∫⁻ z : ℝ, ∫⁻ p : ℝ × ℝ, G (√(z ^ 2 + (p.1 ^ 2 + p.2 ^ 2)), √(z ^ 2 + (p.1 ^ 2 + p.2 ^ 2) + R ^ 2 - 2 * R * z)) := by
        rw [← mp.lintegral_comp (by fun_prop), lintegral_lintegral (by unfold uncurry; /-> ⊢ AEMeasurable (fun a => (fun z p => …) a.1 a.2) (volume.prod volume) -/ fun_prop)]
        refine lintegral_congr fun p => ?_
        --> p : ℝ × ℝ × ℝ
        --> ⊢ G (‖(⇑T ∘ WithLp.toLp 2 ∘ ⇑(MeasurableEquiv.piFinSuccAbove (fun x => ℝ) 0).symm ∘ Prod.map id ⇑MeasurableEquiv.finTwoArrow.symm) p‖, ‖(⇑T ∘ WithLp.toLp 2 ∘ ⇑(MeasurableEquiv.piFinSuccAbove (fun x => ℝ) 0).symm ∘ Prod.map id ⇑MeasurableEquiv.finTwoArrow.symm) p - y‖) = G (√(p.1 ^ 2 + (p.2.1 ^ 2 + p.2.2 ^ 2)), √(p.1 ^ 2 + (p.2.1 ^ 2 + p.2.2 ^ 2) + R ^ 2 - 2 * R * p.1))
        simp only [comp_apply, ← hT, ← map_sub, T.norm_map]
        --> ⊢ G (‖WithLp.toLp 2 (… (Prod.map id (⇑MeasurableEquiv.finTwoArrow.symm) p))‖, ‖WithLp.toLp 2 (… (Prod.map id (⇑MeasurableEquiv.finTwoArrow.symm) p)) - R • ee 0‖) = …
        congr 2 <;> rw [← Real.sqrt_sq (norm_nonneg _), norm_sq3] <;> congr 1 <;>
          simp [ee_apply, show ∀ (a : ℝ) (f : Fin 2 → ℝ), (Fin.cons a f : Fin 3 → ℝ) 2 = f 1 from fun _ _ => rfl] <;> ring
    _ = ∫⁻ w, ∫⁻ z, if z ^ 2 < w then ofReal Real.pi * G (√w, √(w + R ^ 2 - 2 * R * z)) else 0 := by
        refine (lintegral_congr fun z => plane (fun w => G (√w, √(w + R ^ 2 - 2 * R * z))) (by fun_prop) _).trans (lintegral_lintegral_swap ?_)
        --> ⊢ AEMeasurable (uncurry fun a w => if a ^ 2 < w then ofReal Real.pi * G (√w, √(w + R ^ 2 - 2 * R * a)) else 0) (volume.prod volume)
        exact (Measurable.ite (measurableSet_lt (by fun_prop) (by fun_prop)) (by fun_prop) measurable_const).aemeasurable
    _ = _ := by
        rw [sq_sub one_ne_zero 0 _ fun w h => by_contra fun c => h (by simp at c; /-> w : ℝ;  h : (∫⁻ (z : ℝ), if z ^ 2 < w then ofReal Real.pi * G (√w, √(w + R ^ 2 - 2 * R * z)) else 0) ≠ 0;  c : w ≤ 0  ⊢ (∫⁻ (z : ℝ), if z ^ 2 < w then ofReal Real.pi * G (√w, √(w + R ^ 2 - 2 * R * z)) else 0) = 0 -/ simp [fun z : ℝ => (c.trans (sq_nonneg z)).not_gt])]
        --> ⊢ (∫⁻ (t : ℝ), ofReal (2 * |1| * t) * ∫⁻ (z : ℝ), if z ^ 2 < 0 + 1 * t ^ 2 then ofReal Real.pi * G (√(0 + 1 * t ^ 2), √(0 + 1 * t ^ 2 + R ^ 2 - 2 * R * z)) else 0) = …
        refine lintegral_congr fun r => ?_
        --> r : ℝ
        --> ⊢ (ofReal (2 * |1| * r) * ∫⁻ (z : ℝ), if z ^ 2 < 0 + 1 * r ^ 2 then ofReal Real.pi * G (√(0 + 1 * r ^ 2), √(0 + 1 * r ^ 2 + R ^ 2 - 2 * R * z)) else 0) = ∫⁻ (u : ℝ), …
        simp only [zero_add, one_mul, abs_one]
        --> ⊢ (ofReal (2 * 1 * r) * ∫⁻ (z : ℝ), if z ^ 2 < r ^ 2 then ofReal Real.pi * G (√(r ^ 2), √(r ^ 2 + R ^ 2 - 2 * R * z)) else 0) = …
        rw [sq_sub (c := -(2 * R)⁻¹) (by simp [hy.ne']) ((r ^ 2 + R ^ 2) / (2 * R)) _ fun z h => by
          --> z : ℝ
          --> h : (if z ^ 2 < r ^ 2 then ofReal Real.pi * G (√(r ^ 2), √(r ^ 2 + R ^ 2 - 2 * R * z)) else 0) ≠ 0
          --> ⊢ 0 < (z - (r ^ 2 + R ^ 2) / (2 * R)) / -(2 * R)⁻¹
          have := (ite_ne_right_iff.1 h).1
          --> this : z ^ 2 < r ^ 2
          field_simp; nlinarith [sq_nonneg (z - R)], ← lintegral_const_mul' _ _ ENNReal.ofReal_ne_top]
        --> ⊢ ∫⁻ (a : ℝ), ofReal (2 * 1 * r) * (ofReal (2 * |(-(2 * R)⁻¹)| * a) * if ((r ^ 2 + R ^ 2) / (2 * R) + -(2 * R)⁻¹ * a ^ 2) ^ 2 < r ^ 2 then ofReal Real.pi * G (√(r ^ 2), √(r ^ 2 + R ^ 2 - 2 * R * ((r ^ 2 + R ^ 2) / (2 * R) + -(2 * R)⁻¹ * a ^ 2))) else 0) = …
        refine lintegral_congr fun u => ?_
        --> u : ℝ
        --> ⊢ ofReal (2 * 1 * r) * (ofReal (2 * |(-(2 * R)⁻¹)| * u) * if ((r ^ 2 + R ^ 2) / (2 * R) + -(2 * R)⁻¹ * u ^ 2) ^ 2 < r ^ 2 then ofReal Real.pi * G (√(r ^ 2), √(r ^ 2 + R ^ 2 - 2 * R * ((r ^ 2 + R ^ 2) / (2 * R) + -(2 * R)⁻¹ * u ^ 2))) else 0) = …
        rw [abs_neg, abs_of_pos (by positivity : 0 < (2 * R)⁻¹)]
        --> ⊢ ofReal (2 * 1 * r) * (ofReal (2 * (2 * R)⁻¹ * u) * …) = …
        by_cases hr : r ≤ 0
        --> hr : r ≤ 0
        · rw [ENNReal.ofReal_of_nonpos (by linarith), zero_mul, if_neg]; rw [abs_lt]; /-> ⊢ ¬((-u < r - R ∧ r - R < u) ∧ u < r + R) -/ grind
        --> hr : ¬r ≤ 0
        by_cases hu : u ≤ 0
        --> hu : u ≤ 0
        · rw [ENNReal.ofReal_of_nonpos (mul_nonpos_of_nonneg_of_nonpos (by positivity) hu), zero_mul, mul_zero, if_neg]; rw [abs_lt]; grind
        --> hu : ¬u ≤ 0
        push Not at hr hu
        --> hr : 0 < r;  hu : 0 < u
        have c : ((r ^ 2 + R ^ 2) / (2 * R) + -(2 * R)⁻¹ * u ^ 2) ^ 2 < r ^ 2 ↔ |r - R| < u ∧ u < r + R := by
          rw [sq_lt_sq, abs_of_pos hr, abs_lt, and_comm, ← sq_lt_sq₀ (abs_nonneg _) hu.le, ← sq_lt_sq₀ hu.le (by positivity : 0 ≤ r + R), sq_abs]
          --> ⊢ (r ^ 2 + R ^ 2) / (2 * R) + -(2 * R)⁻¹ * u ^ 2 < r ∧ -r < (r ^ 2 + R ^ 2) / (2 * R) + -(2 * R)⁻¹ * u ^ 2 ↔ (r - R) ^ 2 < u ^ 2 ∧ u ^ 2 < (r + R) ^ 2
          refine and_congr ?_ ?_ <;> field_simp <;> constructor <;> intro h <;> linarith
        simp only [c]; split_ifs; swap; /-> h✝ : ¬(|r - R| < u ∧ u < r + R)  ⊢ ofReal (2 * 1 * r) * (ofReal (2 * (2 * R)⁻¹ * u) * 0) = 0 -/ · simp
        --> h✝ : |r - R| < u ∧ u < r + R
        --> ⊢ ofReal (2 * 1 * r) * (ofReal (2 * (2 * R)⁻¹ * u) * (ofReal Real.pi * …)) = …
        rw [ofReal_mul' Real.pi_pos.le, ofReal_mul' (by positivity), Real.sqrt_sq hr.le, show r ^ 2 + R ^ 2 - _ = u ^ 2 by field_simp; ring, Real.sqrt_sq hu.le]
        --> ⊢ ofReal (2 * 1 * r * (2 * (2 * R)⁻¹ * u * Real.pi)) * G (r, u) = ofReal (2 * Real.pi * r * u / R) * G (r, u)
        congr 2; /-> ⊢ 2 * 1 * r * (2 * (2 * R)⁻¹ * u * Real.pi) = 2 * Real.pi * r * u / R -/ field_simp

lemma transfer {α β : Type} [MeasurableSpace α] [MeasurableSpace β] {μ : Measure α} {ν : Measure β} {T : α → β} {v : α → ℝ} {w F : β → ℝ} {c : ℝ}
    (mT : Measurable T) (mv : Measurable v) (mw : Measurable w) (mF : Measurable F) (v0 : ∀ x, 0 ≤ v x) (w0 : ∀ᵐ y ∂ν, 0 ≤ w y)
    (e : ∀ G : β → ℝ≥0∞, Measurable G → ∫⁻ x, ofReal (v x) * G (T x) ∂μ = ∫⁻ y, ofReal (w y) * G y ∂ν) (h : HI ν (fun y => w y * F y) c) :
    HI μ (fun x => v x * F (T x)) c := by
  have E : (μ.withDensity fun x => (v x).toNNReal).map T = ν.withDensity fun y => (w y).toNNReal := Measure.ext_of_lintegral _ fun G m => by
    --> G : β → ℝ≥0∞;  m : Measurable G
    --> ⊢ ∫⁻ (a : β), G a ∂Measure.map T (μ.withDensity fun x => ↑(v x).toNNReal) = ∫⁻ (a : β), G a ∂ν.withDensity fun y => ↑(w y).toNNReal
    rw [lintegral_map m mT, lintegral_withDensity_eq_lintegral_mul _ (by fun_prop) (by fun_prop), lintegral_withDensity_eq_lintegral_mul _ (by fun_prop) m]; /-> ⊢ ∫⁻ (a : α), ((fun x => ↑(v x).toNNReal) * fun a => G (T a)) a ∂μ = ∫⁻ (a : β), ((fun y => ↑(w y).toNNReal) * G) a ∂ν -/ exact e G m
  obtain ⟨a, b⟩ := h.congr (g := fun y => (w y).toNNReal • F y) (w0.mono fun y h => by simp [NNReal.smul_def, h])
  --> a : Integrable (fun y => (w y).toNNReal • F y) ν;  b : ∫ (x : β), (w x).toNNReal • F x ∂ν = c
  rw [← integrable_withDensity_iff_integrable_smul (by fun_prop), ← E, integrable_map_measure mF.aestronglyMeasurable mT.aemeasurable, integrable_withDensity_iff_integrable_smul (by fun_prop)] at a
  --> a : Integrable (fun x => (v x).toNNReal • (F ∘ T) x) μ
  rw [← integral_withDensity_eq_integral_smul (by fun_prop), ← E, integral_map mT.aemeasurable mF.aestronglyMeasurable, integral_withDensity_eq_integral_smul (by fun_prop)] at b
  --> b : ∫ (x : α), (v x).toNNReal • F (T x) ∂μ = c
  exact HI.cast ⟨a, b⟩ fun x => by simp [NNReal.smul_def, v0]

/-- Newton's theorem. -/
lemma hi_newton {y : Space} (hy : 0 < ‖y‖) {f : ℝ → ℝ} (m : Measurable f) {c : ℝ} (h : HI pos (fun r => 4 * Real.pi * r * min r ‖y‖ / ‖y‖ * f r) c) :
    HI volume (fun x : Space => ‖x - y‖⁻¹ * f ‖x‖) c := by
  refine transfer (by fun_prop) (by fun_prop) (by fun_prop) m (fun _ => by positivity) (ae_pos fun r hr => by positivity) (fun G mG => ?_) h
  --> G : ℝ → ℝ≥0∞;  mG : Measurable G
  --> ⊢ ∫⁻ (x : Space), ofReal ‖x - y‖⁻¹ * G ‖x‖ = ∫⁻ (y_1 : ℝ), ofReal (4 * Real.pi * y_1 * min y_1 ‖y‖ / ‖y‖) * G y_1 ∂pos
  rw [bipolar hy (fun p => ofReal p.2⁻¹ * G p.1) (by fun_prop), ← lintegral_indicator measurableSet_Ioi]
  --> ⊢ (∫⁻ (r : ℝ) (u : ℝ), if |r - ‖y‖| < u ∧ u < r + ‖y‖ then ofReal (2 * Real.pi * r * u / ‖y‖) * (ofReal (r, u).2⁻¹ * G (r, u).1) else 0) = ∫⁻ (a : ℝ), (Set.Ioi 0).indicator (fun y_1 => …) a ∂volume
  refine lintegral_congr fun r => ?_
  --> r : ℝ  ⊢ (∫⁻ (u : ℝ), …) = (Set.Ioi 0).indicator … r
  refine (lintegral_congr (g := (Set.Ioo |r - ‖y‖| (r + ‖y‖)).indicator fun _ => ofReal (2 * Real.pi * r / ‖y‖) * G r) fun u => ?_).trans ?_
  --> u : ℝ
  --> ⊢ (if |r - ‖y‖| < u ∧ u < r + ‖y‖ then … else 0) = (Set.Ioo |r - ‖y‖| (r + ‖y‖)).indicator (fun x => ofReal (2 * Real.pi * r / ‖y‖) * G r) u
  · rw [Set.indicator_apply]; refine ite_congr rfl (fun h => ?_) fun _ => rfl
    --> h : u ∈ Set.Ioo |r - ‖y‖| (r + ‖y‖)
    --> ⊢ ofReal (2 * Real.pi * r * u / ‖y‖) * (ofReal (r, u).2⁻¹ * G (r, u).1) = ofReal (2 * Real.pi * r / ‖y‖) * G r
    have : 0 < u := (abs_nonneg _).trans_lt h.1
    rw [ofReal_mul' (by positivity)]; congr 2; /-> ⊢ 2 * Real.pi * r * u / ‖y‖ * (r, u).2⁻¹ = 2 * Real.pi * r / ‖y‖ -/ field_simp
  --> ⊢ ∫⁻ (a : ℝ), (Set.Ioo |r - ‖y‖| (r + ‖y‖)).indicator (fun x => ofReal (2 * Real.pi * r / ‖y‖) * G r) a = …
  rw [lintegral_indicator_const measurableSet_Ioo, Real.volume_Ioo, show r + ‖y‖ - |r - ‖y‖| = 2 * min r ‖y‖ by grind, mul_comm]
  --> ⊢ ofReal (2 * min r ‖y‖) * (ofReal (2 * Real.pi * r / ‖y‖) * G r) = …
  by_cases hr : 0 < r
  --> hr : 0 < r
  · rw [Set.indicator_of_mem (by exact hr), ofReal_mul' (by positivity)]; congr 2; /-> ⊢ 2 * min r ‖y‖ * (2 * Real.pi * r / ‖y‖) = 4 * Real.pi * r * min r ‖y‖ / ‖y‖ -/ ring
  --> hr : ¬0 < r
  · rw [Set.indicator_of_notMem (by exact hr), ENNReal.ofReal_of_nonpos (by grind), zero_mul]

def sS (z : Space × Space) : ℝ := ‖z.1‖ + ‖z.2‖
def aA (z : Space × Space) : ℝ := ‖z.1 - z.2‖ * (sS z)⁻¹
def bB (z : Space × Space) : ℝ := (‖z.1‖ - ‖z.2‖) * (sS z)⁻¹
def tri : Set (ℝ × ℝ) := {p | |p.1| < p.2 ∧ p.2 < 1}
lemma tri_meas : MeasurableSet tri := by unfold tri; /-> ⊢ MeasurableSet {p | |p.1| < p.2 ∧ p.2 < 1} -/ measurability
abbrev flat : Measure ((ℝ × ℝ) × ℝ) := (volume.restrict tri).prod pos
lemma ae_flat : ∀ᵐ p ∂flat, p.1 ∈ tri ∧ 0 < p.2 := by
  rw [flat, Measure.prod_restrict]; /-> ⊢ ∀ᵐ (p : (ℝ × ℝ) × ℝ) ∂(volume.prod volume).restrict (tri ×ˢ Set.Ioi 0), p.1 ∈ tri ∧ 0 < p.2 -/ exact ae_restrict_mem (tri_meas.prod measurableSet_Ioi)

lemma hi_flat {F : (ℝ × ℝ) × ℝ → ℝ} (m : Measurable F) {c : ℝ} (h : HI flat F c) :
    HI volume (fun z : Space × Space => F ((bB z, aA z), sS z) / (sS z ^ 5 * aA z * (1 - bB z ^ 2))) (Real.pi ^ 2 * c) := by
  have ps : ∀ᵐ p ∂flat, 0 < p.2 ^ 5 * p.1.2 * (1 - p.1.1 ^ 2) := ae_flat.mono fun p ⟨⟨a, b⟩, c⟩ => by
    --> h : HI flat F c✝;  p : (ℝ × ℝ) × ℝ;  x✝ : p.1 ∈ tri ∧ 0 < p.2;  a : |p.1.1| < p.1.2;  b : p.1.2 < 1
    --> c : 0 < p.2  ⊢ 0 < p.2 ^ 5 * p.1.2 * (1 - p.1.1 ^ 2)
    have := (abs_nonneg _).trans_lt a
    --> this : 0 < p.1.2
    have := sub_pos.2 ((sq_lt_one_iff_abs_lt_one _).2 (a.trans b)); /-> this : 0 < 1 - p.1.1 ^ 2 -/ positivity
  refine (transfer (μ := volume) (ν := flat) (T := fun z => ((bB z, aA z), sS z)) (v := fun _ => 1) (w := fun p => Real.pi ^ 2 * (p.2 ^ 5 * p.1.2 * (1 - p.1.1 ^ 2)))
    (F := fun p => F p / (p.2 ^ 5 * p.1.2 * (1 - p.1.1 ^ 2))) (by unfold bB aA sS; fun_prop) (by fun_prop) (by fun_prop) (by fun_prop) (by simp)
    (ps.mono fun p h => by positivity) (fun G mG => ?_) ((h.smul _).congr (ps.mono fun p h => by rw [mul_assoc, mul_div_cancel₀ _ h.ne']))).cast (by simp)
  --> G : (ℝ × ℝ) × ℝ → ℝ≥0∞;  mG : Measurable G
  --> ⊢ ∫⁻ (x : Space × Space), ofReal 1 * G ((bB x, aA x), sS x) = ∫⁻ (y : (ℝ × ℝ) × ℝ), ofReal (Real.pi ^ 2 * (y.2 ^ 5 * y.1.2 * (1 - y.1.1 ^ 2))) * G y ∂flat
  let H (r R u : ℝ) : ℝ≥0∞ := if |r - R| < u ∧ u < r + R then ofReal (8 * Real.pi ^ 2 * r * R * u) * G (((r - R) * (r + R)⁻¹, u * (r + R)⁻¹), r + R) else 0
  have mH : Measurable fun p : ℝ × ℝ => ∫⁻ u, H p.1 p.2 u :=
    Measurable.lintegral_prod_right' (f := fun q : (ℝ × ℝ) × ℝ => H q.1.1 q.1.2 q.2) (Measurable.ite (by measurability) (by fun_prop) measurable_const)
  have rad (g : ℝ → ℝ≥0∞) (m : Measurable g) : ∫⁻ y : Space, g ‖y‖ = ∫⁻ r, if 0 < r then ofReal (4 * Real.pi * r ^ 2) * g r else 0 := by
    rw [bipolar (y := ee 0) (by simp [ee]) (fun p => g p.1) (by fun_prop), show ‖ee 0‖ = 1 by simp [ee]]
    --> ⊢ (∫⁻ (r : ℝ) (u : ℝ), if |r - 1| < u ∧ u < r + 1 then ofReal (2 * Real.pi * r * u / 1) * g (r, u).1 else 0) = …
    refine lintegral_congr fun r => ?_
    --> r : ℝ  ⊢ (∫⁻ (u : ℝ), …) = …
    split_ifs with hr; swap
    --> hr : ¬0 < r
    --> ⊢ (∫⁻ (u : ℝ), if |r - 1| < u ∧ u < r + 1 then ofReal (2 * Real.pi * r * u / 1) * g (r, u).1 else 0) = 0
    · exact (lintegral_congr fun u => if_neg (by grind)).trans lintegral_zero
    --> hr : 0 < r  ⊢ … = ofReal (4 * Real.pi * r ^ 2) * g r
    refine (lintegral_congr (g := (Set.Ioo |r - 1| (r + 1)).indicator fun u => ofReal (2 * Real.pi * r * u) * g r) fun u => by simp [Set.indicator_apply]).trans ?_
    --> ⊢ ∫⁻ (a : ℝ), (Set.Ioo |r - 1| (r + 1)).indicator (fun u => ofReal (2 * Real.pi * r * u) * g r) a = ofReal (4 * Real.pi * r ^ 2) * g r
    rw [lintegral_indicator measurableSet_Ioo, lintegral_mul_const _ (by fun_prop), ← ofReal_integral_eq_lintegral_ofReal
      ((Continuous.integrableOn_Icc (by fun_prop)).mono_set Set.Ioo_subset_Icc_self) (ae_restrict_of_forall_mem measurableSet_Ioo fun u h => by
        --> u : ℝ;  h : u ∈ Set.Ioo |r - 1| (r + 1)  ⊢ 0 u ≤ 2 * Real.pi * r * u
        have := (abs_nonneg _).trans_lt h.1; simp only [Pi.zero_apply]; /-> this : 0 < u  ⊢ 0 ≤ 2 * Real.pi * r * u -/ positivity),
      ← integral_Ioc_eq_integral_Ioo, ← intervalIntegral.integral_of_le (by grind), intervalIntegral.integral_const_mul, integral_id, sq_abs]
    --> ⊢ ofReal (2 * Real.pi * r * (((r + 1) ^ 2 - (r - 1) ^ 2) / 2)) * g r = ofReal (4 * Real.pi * r ^ 2) * g r
    congr 2; /-> ⊢ 2 * Real.pi * r * (((r + 1) ^ 2 - (r - 1) ^ 2) / 2) = 4 * Real.pi * r ^ 2 -/ ring
  calc _ = ∫⁻ y : Space, ofReal (4 * Real.pi * ‖y‖ ^ 2)⁻¹ * ∫⁻ r, ∫⁻ u, H r ‖y‖ u := by
        rw [Measure.volume_eq_prod, lintegral_prod_symm _ (by unfold bB aA sS; /-> ⊢ AEMeasurable (fun x => ofReal 1 * G (((‖x.1‖ - ‖x.2‖) * (‖x.1‖ + ‖x.2‖)⁻¹, ‖x.1 - x.2‖ * (‖x.1‖ + ‖x.2‖)⁻¹), ‖x.1‖ + ‖x.2‖)) (volume.prod volume) -/ fun_prop)]
        --> ⊢ ∫⁻ (y : Space) (x : Space), ofReal 1 * G ((bB (x, y), aA (x, y)), sS (x, y)) = …
        refine lintegral_congr_ae ((volume.ae_ne 0).mono fun y hy => ?_)
        --> y : Space;  hy : y ≠ 0  ⊢ (fun y => ∫⁻ (x : Space), …) y = (fun y => …) y
        have hy := norm_pos_iff.2 hy
        --> hy : 0 < ‖y‖
        simp only [ENNReal.ofReal_one, one_mul, ← lintegral_const_mul' _ _ ENNReal.ofReal_ne_top]
        --> ⊢ ∫⁻ (x : Space), … = ∫⁻ (a : ℝ) (a_1 : ℝ), ofReal (4 * Real.pi * ‖y‖ ^ 2)⁻¹ * H a ‖y‖ a_1
        refine (bipolar hy (fun p => G (((p.1 - ‖y‖) * (p.1 + ‖y‖)⁻¹, p.2 * (p.1 + ‖y‖)⁻¹), p.1 + ‖y‖)) (by fun_prop)).trans (lintegral_congr fun r => lintegral_congr fun u => ?_)
        --> r u : ℝ
        --> ⊢ (if |r - ‖y‖| < u ∧ u < r + ‖y‖ then ofReal (2 * Real.pi * r * u / ‖y‖) * G ((((r, u).1 - ‖y‖) * ((r, u).1 + ‖y‖)⁻¹, (r, u).2 * ((r, u).1 + ‖y‖)⁻¹), (r, u).1 + ‖y‖) else 0) = ofReal (4 * Real.pi * ‖y‖ ^ 2)⁻¹ * H r ‖y‖ u
        simp only [H]; split_ifs; swap; /-> h✝ : ¬(|r - ‖y‖| < u ∧ u < r + ‖y‖)  ⊢ 0 = ofReal (4 * Real.pi * ‖y‖ ^ 2)⁻¹ * 0 -/ · simp
        --> h✝ : |r - ‖y‖| < u ∧ u < r + ‖y‖
        --> ⊢ ofReal (2 * Real.pi * r * u / ‖y‖) * G (((r - ‖y‖) * (r + ‖y‖)⁻¹, u * (r + ‖y‖)⁻¹), r + ‖y‖) = ofReal (4 * Real.pi * ‖y‖ ^ 2)⁻¹ * (ofReal (8 * Real.pi ^ 2 * r * ‖y‖ * u) * G (((r - ‖y‖) * (r + ‖y‖)⁻¹, u * (r + ‖y‖)⁻¹), r + ‖y‖))
        rw [← mul_assoc (ofReal _), ← ENNReal.ofReal_mul (by positivity)]; congr 2; field_simp; /-> ⊢ 2 * r * u * 4 = r * u * 8 -/ ring
    _ = ∫⁻ R, ∫⁻ r, ∫⁻ u, H r R u := by
        rw [rad (fun R => ofReal (4 * Real.pi * R ^ 2)⁻¹ * ∫⁻ r, ∫⁻ u, H r R u) (Measurable.mul (by fun_prop) mH.lintegral_prod_left')]
        --> ⊢ (∫⁻ (r : ℝ), if 0 < r then ofReal (4 * Real.pi * r ^ 2) * (ofReal (4 * Real.pi * r ^ 2)⁻¹ * ∫⁻ (r_1 : ℝ) (u : ℝ), H r_1 r u) else 0) = ∫⁻ (R : ℝ) (r : ℝ) (u : ℝ), H r R u
        refine lintegral_congr fun R => ?_
        --> R : ℝ
        --> ⊢ (if 0 < R then ofReal (4 * Real.pi * R ^ 2) * (ofReal (4 * Real.pi * R ^ 2)⁻¹ * ∫⁻ (r : ℝ) (u : ℝ), H r R u) else 0) = ∫⁻ (r : ℝ) (u : ℝ), H r R u
        split_ifs with hR
        --> hR : 0 < R  ⊢ … = ∫⁻ (r : ℝ) (u : ℝ), H r R u
        · rw [ofReal_mul' (by positivity), mul_inv_cancel₀ (by positivity)]; /-> ⊢ ofReal 1 * ∫⁻ (r : ℝ) (u : ℝ), H r R u = ∫⁻ (r : ℝ) (u : ℝ), H r R u -/ simp
        --> hR : ¬0 < R  ⊢ 0 = ∫⁻ (r : ℝ) (u : ℝ), H r R u
        · simp [show ∀ r u, H r R u = 0 from fun r u => if_neg (by grind)]
    _ = ∫⁻ s, ∫⁻ R, ∫⁻ u, H (s - R) R u :=
        (lintegral_congr fun R => (lintegral_sub_right_eq_self _ R).symm).trans
          (lintegral_lintegral_swap (mH.comp (f := fun p : ℝ × ℝ => (p.2 - p.1, p.1)) (by fun_prop)).aemeasurable)
    _ = _ := by
        rw [flat, lintegral_prod_symm _ (by fun_prop), ← lintegral_indicator measurableSet_Ioi]
        --> ⊢ … = ∫⁻ (a : ℝ), (Set.Ioi 0).indicator (fun y => ∫⁻ (x : ℝ × ℝ) in tri, ofReal (Real.pi ^ 2 * ((x, y).2 ^ 5 * (x, y).1.2 * (1 - (x, y).1.1 ^ 2))) * G (x, y)) a ∂volume
        refine lintegral_congr fun s => ?_
        --> s : ℝ  ⊢ ∫⁻ (R : ℝ) (u : ℝ), H (s - R) R u = (Set.Ioi 0).indicator … s
        by_cases hs : 0 < s; swap
        --> hs : ¬0 < s
        · rw [Set.indicator_of_notMem (by exact hs)]; /-> ⊢ ∫⁻ (R : ℝ) (u : ℝ), H (s - R) R u = 0 -/ simp [show ∀ R u, H (s - R) R u = 0 from fun r u => if_neg (by grind)]
        --> hs : 0 < s
        rw [Set.indicator_of_mem (by exact hs), ← lintegral_indicator tri_meas, Measure.volume_eq_prod, lintegral_prod _ (Measurable.indicator (by fun_prop) tri_meas).aemeasurable,
          ← lintegral_neg_eq_self, lin_sub (s / 2) (-s / 2) _ fun _ _ => half_pos hs]
        --> ⊢ ∫⁻ (t : ℝ), ofReal (s / 2) * ∫⁻ (u : ℝ), H (s - -(-s / 2 + s / 2 * t)) (-(-s / 2 + s / 2 * t)) u = ∫⁻ (x : ℝ), ∫⁻ (y : ℝ), tri.indicator (fun x => ofReal (Real.pi ^ 2 * ((x, s).2 ^ 5 * (x, s).1.2 * (1 - (x, s).1.1 ^ 2))) * G (x, s)) (x, y) ∂volume ∂volume
        refine lintegral_congr fun b => ?_
        --> b : ℝ
        --> ⊢ ofReal (s / 2) * ∫⁻ (u : ℝ), H (s - -(-s / 2 + s / 2 * b)) (-(-s / 2 + s / 2 * b)) u = ∫⁻ (y : ℝ), tri.indicator … (b, y) ∂volume
        rw [lin_sub s 0 _ fun _ _ => hs, ← lintegral_const_mul' _ _ ENNReal.ofReal_ne_top]
        --> ⊢ ∫⁻ (a : ℝ), ofReal (s / 2) * (ofReal s * H (s - -(-s / 2 + s / 2 * b)) (-(-s / 2 + s / 2 * b)) (0 + s * a)) = …
        refine lintegral_congr fun a => ?_
        --> a : ℝ  ⊢ … = tri.indicator … (b, a)
        simp only [H, sub_add_cancel, zero_add, show s - -(-s / 2 + s / 2 * b) - -(-s / 2 + s / 2 * b) = s * b by ring, abs_mul, abs_of_pos hs,
          mul_lt_mul_iff_right₀ hs, mul_lt_iff_lt_one_right hs, Set.indicator_apply, tri, Set.mem_ofPred]
        --> ⊢ ofReal (s / 2) * (ofReal s * if |b| < a ∧ a < 1 then ofReal (8 * Real.pi ^ 2 * (s - -(-s / 2 + s / 2 * b)) * -(-s / 2 + s / 2 * b) * (s * a)) * G ((s * b * s⁻¹, s * a * s⁻¹), s) else 0) = if |b| < a ∧ a < 1 then ofReal (Real.pi ^ 2 * (s ^ 5 * a * (1 - b ^ 2))) * G ((b, a), s) else 0
        split_ifs; swap; /-> h✝ : ¬(|b| < a ∧ a < 1)  ⊢ ofReal (s / 2) * (ofReal s * 0) = 0 -/ · simp
        --> h✝ : |b| < a ∧ a < 1  ⊢ ofReal (s / 2) * (ofReal s * (… * G ((s * b * s⁻¹, s * a * s⁻¹), s))) = …
        rw [← mul_assoc, ← mul_assoc, ← ENNReal.ofReal_mul (by positivity), ← ENNReal.ofReal_mul (by positivity)]
        --> ⊢ ofReal (s / 2 * s * …) * G ((s * b * s⁻¹, s * a * s⁻¹), s) = …
        congr 2; ring; /-> ⊢ ((s * b * s⁻¹, s * a * s⁻¹), s) = ((b, a), s) -/ congr 2 <;> field_simp

end Ne2
end
/-! Closed forms for the integrals of the basis functions. -/
noncomputable section
namespace Ne2
open MeasureTheory Filter Topology Function
open Numerics (harm1 line half radial)

def Lg (s : ℝ) : ℝ := Real.log s + Real.eulerMascheroniConstant
def Lam (n p : ℕ) (c : ℝ) : ℝ := n.factorial / c ^ (n + 1) * ((harm1 n - Real.log c) ^ p + if p = 2 then Real.pi ^ 2 / 6 - ∑ i ∈ Finset.range n, 1 / ((i : ℝ) + 1) ^ 2 else 0)

open ProbabilityTheory in
lemma hi_log (n : ℕ) {p : ℕ} (hp : p < 3) {c : ℝ} (hc : 0 < c) : HI pos (fun s => s ^ n * Lg s ^ p * Real.exp (-c * s)) (Lam n p c) := by
  let μ : Measure ℝ := pos.withDensity fun s => (Real.exp (-c * s)).toNNReal
  let m (p : ℕ) (t : ℝ) : ℝ := ∫ s, Real.log s ^ p * Real.exp (t * Real.log s) ∂μ
  have m0 (t : ℝ) (ht : -1 < t) : m 0 t = (1 / c) ^ (t + 1) * Real.Gamma (t + 1) := by
    rw [← Real.integral_rpow_mul_exp_neg_mul_Ioi (by linarith) hc]
    --> ⊢ m 0 t = ∫ (t_1 : ℝ) in Set.Ioi 0, t_1 ^ (t + 1 - 1) * Real.exp (-(c * t_1))
    refine (integral_withDensity_eq_integral_smul (by fun_prop) _).trans (integral_congr_ae (ae_pos fun s hs => ?_))
    --> s : ℝ;  hs : 0 < s
    --> ⊢ (fun x => (Real.exp (-c * x)).toNNReal • (Real.log x ^ 0 * Real.exp (t * Real.log x))) s = (fun t_1 => …) s
    simp [NNReal.smul_def, Real.exp_nonneg, Real.rpow_def_of_pos hs, mul_comm]
  have I (t : ℝ) (ht : -1 < t) : t ∈ interior (integrableExpSet Real.log μ) :=
    interior_maximal (t := Set.Ioi (-1)) (fun t (ht : -1 < t) => Integrable.of_integral_ne_zero (by
      --> ht✝ : -1 < t✝;  t : ℝ;  ht : -1 < t  ⊢ ∫ (a : ℝ), Real.exp (t * Real.log a) ∂μ ≠ 0
      have e := m0 t ht; simp only [m, pow_zero, one_mul] at e
      --> e : ∫ (s : ℝ), Real.exp (t * Real.log s) ∂μ = (1 / c) ^ (t + 1) * Real.Gamma (t + 1)
      have : 0 < t + 1 := by linarith
      rw [e]; positivity)) isOpen_Ioi ht
  have d (p : ℕ) (t : ℝ) (ht : -1 < t) : HasDerivAt (m p) (m (p + 1) t) t := hasDerivAt_integral_pow_mul_exp_real (I t ht) p
  have H (p : ℕ) : HI pos (fun s => s ^ n * Real.log s ^ p * Real.exp (-c * s)) (m p n) := by
    refine HI.congr ⟨(integrable_withDensity_iff_integrable_smul (by fun_prop)).1 (integrable_pow_mul_exp_of_mem_interior_integrableExpSet (I n (by linarith [n.cast_nonneg (α := ℝ)])) p),
      (integral_withDensity_eq_integral_smul (by fun_prop) _).symm⟩ (ae_pos fun s hs => ?_)
    --> s : ℝ;  hs : 0 < s
    --> ⊢ … = (Real.exp (-c * s)).toNNReal • (Real.log s ^ p * Real.exp (↑n * Real.log s))
    simp [NNReal.smul_def, Real.exp_nonneg, Real.exp_nat_mul, Real.exp_log hs, mul_comm (Real.exp _)]; /-> ⊢ s ^ n * Real.log s ^ p = Real.log s ^ p * s ^ n -/ ring
  clear_value m
  have dif {U : Set ℝ} (o : IsOpen U) {f f' : ℝ → ℝ} (h : ∀ t ∈ U, HasDerivAt f (f' t) t) (z : ∀ t ∈ U, f t = 0) : ∀ t ∈ U, f' t = 0 := fun t ht =>
    (h t ht).unique ((hasDerivAt_const t 0).congr_of_eventuallyEq (eventually_of_mem (o.mem_nhds ht) z))
  have R (p : ℕ) : ∀ t ∈ Set.Ioi (-1 : ℝ), c * m p (t + 1) - (t + 1) * m p t - p * m (p - 1) t = 0 := by
    induction p with
    | zero =>
      --> hp : p < 3  ⊢ ∀ t ∈ Set.Ioi (-1), c * m 0 (t + 1) - (t + 1) * m 0 t - ↑0 * m (0 - 1) t = 0
      intro t (ht : -1 < t)
      --> t : ℝ;  ht : -1 < t
      rw [m0 _ (by linarith), m0 _ ht, Real.Gamma_add_one (by linarith), Real.rpow_add_one (by positivity)]; field_simp; /-> ⊢ (1 / c) ^ (t + 1) * Real.Gamma (t + 1) * ((t + 1) * (1 - 1) - ↑0) = 0 -/ simp
    | succ p ih =>
      --> ih : ∀ t ∈ Set.Ioi (-1), c * m p (t + 1) - (t + 1) * m p t - ↑p * m (p - 1) t = 0
      --> ⊢ ∀ t ∈ Set.Ioi (-1), c * m (p + 1) (t + 1) - (t + 1) * m (p + 1) t - ↑(p + 1) * m (p + 1 - 1) t = 0
      intro t ht
      --> t : ℝ;  ht : t ∈ Set.Ioi (-1)
      have := dif isOpen_Ioi (fun t (ht : -1 < t) => ((((d p _ (by linarith)).comp_add_const t 1).const_mul c).fun_sub (((hasDerivAt_id' t).add_const 1).fun_mul (d p t ht))).fun_sub ((d (p - 1) t ht).const_mul (p : ℝ))) ih t ht
      --> this : c * m (p + 1) (t + 1) - (1 * m p t + (t + 1) * m (p + 1) t) - ↑p * m (p - 1 + 1) t = 0
      cases p <;> simp at this ⊢ <;> linarith
  have b0 : m 0 0 = 1 / c := by simp [m0]
  have b1 : m 1 0 = -(Real.log c + Real.eulerMascheroniConstant) / c := by
    have := ((Real.hasStrictDerivAt_const_rpow (one_div_pos.2 hc) 1).hasDerivAt.fun_mul Real.hasDerivAt_Gamma_one).comp_of_eq 0 ((hasDerivAt_id' (0 : ℝ)).add_const 1) (by simp)
    --> this : HasDerivAt ((fun i => (1 / c) ^ i * Real.Gamma i) ∘ fun x => x + 1) (((1 / c) ^ 1 * Real.log (1 / c) * Real.Gamma 1 + (1 / c) ^ 1 * -Real.eulerMascheroniConstant) * 1) 0
    rw [(d 0 0 (by simp)).unique (this.congr_of_eventuallyEq ((eventually_gt_nhds (by simp)).mono m0))]; simp; /-> ⊢ -(c⁻¹ * Real.log c) + -(c⁻¹ * Real.eulerMascheroniConstant) = (-Real.eulerMascheroniConstant + -Real.log c) / c -/ ring
  have b2 : m 2 0 = ((Real.log c + Real.eulerMascheroniConstant) ^ 2 + Real.pi ^ 2 / 6) / c := by
    have P (p q : ℕ) (t : ℝ) (ht : t ∈ Set.Ioo (-1 : ℝ) 1) : HasDerivAt (fun t => m p t * m q (-t)) (m (p + 1) t * m q (-t) - m p t * m (q + 1) (-t)) t :=
      ((d p t ht.1).fun_mul ((d q (-t) (by linarith [ht.2])).comp t (hasDerivAt_neg t))).congr_deriv (by simp; /-> hp : p✝ < 3;  q : ℕ;  t : ℝ;  ht : t ∈ Set.Ioo (-1) 1  ⊢ m (p + 1) t * m q (-t) + -(m p t * m (q + 1) (-t)) = m (p + 1) t * m q (-t) - m p t * m (q + 1) (-t) -/ ring)
    have S (t : ℝ) := ((hasDerivAt_id' t).const_mul Real.pi).sin
    --> S : ∀ (t : ℝ), HasDerivAt (fun x => Real.sin (Real.pi * x)) (Real.cos (Real.pi * t) * (Real.pi * 1)) t
    have C (t : ℝ) := ((hasDerivAt_id' t).const_mul Real.pi).cos.mul_const (Real.pi * 1)
    --> C : ∀ (t : ℝ), HasDerivAt (fun y => Real.cos (Real.pi * y) * (Real.pi * 1)) (-Real.sin (Real.pi * t) * (Real.pi * 1) * (Real.pi * 1)) t
    have S2 (t : ℝ) := ((S t).fun_neg.mul_const (Real.pi * 1)).mul_const (Real.pi * 1)
    --> S2 : ∀ (t : ℝ), HasDerivAt (fun y => -Real.sin (Real.pi * y) * (Real.pi * 1) * (Real.pi * 1)) (-(Real.cos (Real.pi * t) * (Real.pi * 1)) * (Real.pi * 1) * (Real.pi * 1)) t
    have P1 (p q : ℕ) (t ht) := (P (p + 1) q t ht).fun_sub (P p (q + 1) t ht)
    --> P1 : ∀ (p q : ℕ), ∀ t ∈ Set.Ioo (-1) 1, HasDerivAt (fun i => m (p + 1) i * m q (-i) - m p i * m (q + 1) (-i)) (m (p + 1 + 1) t * m q (-t) - m (p + 1) t * m (q + 1) (-t) - (m (p + 1) t * m (q + 1) (-t) - m p t * m (q + 1 + 1) (-t))) t
    have e1 := dif isOpen_Ioo (fun t ht => ((P 0 0 t ht).fun_mul (S t)).fun_sub ((hasDerivAt_id' t).const_mul (Real.pi / c ^ 2))) fun t ht => by
      --> t : ℝ;  ht : t ∈ Set.Ioo (-1) 1
      --> ⊢ m 0 t * m 0 (-t) * Real.sin (Real.pi * t) - Real.pi / c ^ 2 * t = 0
      by_cases z : t = 0; /-> z : t = 0 -/ · simp [z]
      --> z : ¬t = 0
      have s : Real.sin (Real.pi * t) ≠ 0 := by
        rw [Ne, Real.sin_eq_zero_iff_of_lt_of_lt (by nlinarith [Real.pi_pos, ht.1]) (by nlinarith [Real.pi_pos, ht.2])]; /-> ⊢ ¬Real.pi * t = 0 -/ positivity
      have a := (eq_div_iff s).1 (Real.Gamma_mul_Gamma_one_sub t)
      --> a : Real.Gamma t * Real.Gamma (1 - t) * Real.sin (Real.pi * t) = Real.pi
      have b : (1 / c) ^ (t + 1) * (1 / c) ^ (1 - t) = 1 / c ^ 2 := by rw [← Real.rpow_add (by positivity), show t + 1 + (1 - t) = 2 by ring]; /-> ⊢ (1 / c) ^ 2 = 1 / c ^ 2 -/ simp
      rw [m0 t ht.1, m0 (-t) (by linarith [ht.2]), Real.Gamma_add_one z, neg_add_eq_sub]
      --> ⊢ (1 / c) ^ (t + 1) * (t * Real.Gamma t) * ((1 / c) ^ (1 - t) * Real.Gamma (1 - t)) * Real.sin (Real.pi * t) - Real.pi / c ^ 2 * t = 0
      linear_combination t * (1 / c) ^ (t + 1) * (1 / c) ^ (1 - t) * a + t * Real.pi * b
    --> e1 : ∀ t ∈ Set.Ioo (-1) 1, (m (0 + 1) t * m 0 (-t) - m 0 t * m (0 + 1) (-t)) * Real.sin (Real.pi * t) + m 0 t * m 0 (-t) * (Real.cos (Real.pi * t) * (Real.pi * 1)) - Real.pi / c ^ 2 * 1 = 0
    have e2 := dif isOpen_Ioo (fun t ht => (((P1 0 0 t ht).fun_mul (S t)).fun_add ((P 0 0 t ht).fun_mul (C t))).sub_const _) e1
    have e3 := dif isOpen_Ioo (fun t ht => ((((P1 1 0 t ht).fun_sub (P1 0 1 t ht)).fun_mul (S t)).fun_add ((P1 0 0 t ht).fun_mul (C t))).fun_add
      (((P1 0 0 t ht).fun_mul (C t)).fun_add ((P 0 0 t ht).fun_mul (S2 t)))) e2 0 (by simp)
    simp only [neg_zero, mul_zero, Real.sin_zero, Real.cos_zero, Nat.reduceAdd, b0, b1] at e3
    apply mul_left_cancel₀ (a := 6 * Real.pi / c) (by positivity)
    --> ⊢ 6 * Real.pi / c * m 2 0 = 6 * Real.pi / c * (… / c)
    linear_combination e3
  have all (n : ℕ) : m 0 n = Lam n 0 c ∧ m 1 n = Lam n 1 c - Real.eulerMascheroniConstant * Lam n 0 c ∧
      m 2 n = Lam n 2 c - 2 * Real.eulerMascheroniConstant * Lam n 1 c + Real.eulerMascheroniConstant ^ 2 * Lam n 0 c := by
    induction n with
    --> H : ∀ (p : ℕ), HI pos (fun s => s ^ n * Real.log s ^ p * Real.exp (-c * s)) (m p ↑n)
    --> ⊢ m 0 ↑0 = Lam 0 0 c ∧ m 1 ↑0 = Lam 0 1 c - Real.eulerMascheroniConstant * Lam 0 0 c ∧ m 2 ↑0 = Lam 0 2 c - 2 * Real.eulerMascheroniConstant * Lam 0 1 c + Real.eulerMascheroniConstant ^ 2 * Lam 0 0 c
    | zero => simp [Lam, harm1, b0, b1, b2]; /-> ⊢ (-Real.eulerMascheroniConstant + -Real.log c) / c = -(c⁻¹ * Real.log c) - Real.eulerMascheroniConstant * c⁻¹ ∧ ((Real.log c + Real.eulerMascheroniConstant) ^ 2 + Real.pi ^ 2 / 6) / c = c⁻¹ * (Real.log c ^ 2 + Real.pi ^ 2 / 6) + 2 * Real.eulerMascheroniConstant * (c⁻¹ * Real.log c) + Real.eulerMascheroniConstant ^ 2 * c⁻¹ -/ constructor <;> ring
    | succ n ih =>
      --> ih : m 0 ↑n = Lam n 0 c ∧ m 1 ↑n = Lam n 1 c - Real.eulerMascheroniConstant * Lam n 0 c ∧ m 2 ↑n = Lam n 2 c - 2 * Real.eulerMascheroniConstant * Lam n 1 c + Real.eulerMascheroniConstant ^ 2 * Lam n 0 c
      --> ⊢ m 0 ↑(n + 1) = Lam (n + 1) 0 c ∧ m 1 ↑(n + 1) = Lam (n + 1) 1 c - Real.eulerMascheroniConstant * Lam (n + 1) 0 c ∧ m 2 ↑(n + 1) = Lam (n + 1) 2 c - 2 * Real.eulerMascheroniConstant * Lam (n + 1) 1 c + Real.eulerMascheroniConstant ^ 2 * Lam (n + 1) 0 c
      have r (p : ℕ) : m p (n + 1) = ((n + 1) * m p n + p * m (p - 1) n) / c := by
        field_simp; /-> ⊢ m p (↑n + 1) * c = (↑n + 1) * m p ↑n + ↑p * m (p - 1) ↑n -/ linarith [R p n (neg_one_lt_zero.trans_le (n.cast_nonneg (α := ℝ)))]
      simp only [Nat.cast_succ, r, Nat.reduceSub, ih]
      --> ⊢ ((↑n + 1) * Lam n 0 c + ↑0 * Lam n 0 c) / c = Lam (n + 1) 0 c ∧ ((↑n + 1) * (Lam n 1 c - Real.eulerMascheroniConstant * Lam n 0 c) + (↑0 + 1) * Lam n 0 c) / c = … ∧ ((↑n + 1) * (Lam n 2 c - 2 * Real.eulerMascheroniConstant * Lam n 1 c + Real.eulerMascheroniConstant ^ 2 * Lam n 0 c) + (↑0 + 1 + 1) * (Lam n 1 c - Real.eulerMascheroniConstant * Lam n 0 c)) / c = …
      simp [Lam, harm1, Finset.sum_range_succ, Nat.factorial_succ]
      refine ⟨?_, ?_, ?_⟩ <;> field_simp <;> ring
  interval_cases p
  --> hp : 0 < 3  ⊢ HI pos (fun s => s ^ n * Lg s ^ 0 * Real.exp (-c * s)) (Lam n 0 c)
  · exact (H 0).to (by simp) (by simp [all])
  --> hp : 1 < 3  ⊢ HI pos (fun s => s ^ n * Lg s ^ 1 * Real.exp (-c * s)) (Lam n 1 c)
  · exact ((H 1).add ((H 0).smul Real.eulerMascheroniConstant)).to (fun s => by unfold Lg; ring) (by simp [all])
  --> hp : 2 < 3  ⊢ HI pos (fun s => s ^ n * Lg s ^ 2 * Real.exp (-c * s)) (Lam n 2 c)
  · exact (((H 2).add ((H 1).smul (2 * Real.eulerMascheroniConstant))).add ((H 0).smul (Real.eulerMascheroniConstant ^ 2))).to (fun s => by unfold Lg; ring) (by simp only [all]; /-> ⊢ Lam n 2 c = Lam n 2 c - 2 * Real.eulerMascheroniConstant * Lam n 1 c + Real.eulerMascheroniConstant ^ 2 * Lam n 0 c + 2 * Real.eulerMascheroniConstant * (Lam n 1 c - Real.eulerMascheroniConstant * Lam n 0 c) + Real.eulerMascheroniConstant ^ 2 * Lam n 0 c -/ ring)

def cc (g h : ℕ) (b : ℝ) : ℝ := ((g : ℝ) + h) / 4 + ((g : ℝ) - h) / 4 * b
lemma cc_ge {g h : ℕ} (hg : 2 ≤ g) (hh : 2 ≤ h) {b : ℝ} (hb : |b| ≤ 1) : 1 ≤ cc g h b := by
  have a : (2 : ℝ) ≤ g := by exact_mod_cast hg
  have c : (2 : ℝ) ≤ h := by exact_mod_cast hh
  obtain ⟨p, q⟩ := abs_le.1 hb
  --> p : -1 ≤ b;  q : b ≤ 1
  unfold cc; /-> ⊢ 1 ≤ (↑g + ↑h) / 4 + (↑g - ↑h) / 4 * b -/ nlinarith

abbrev unitI : Measure ℝ := volume.restrict (Set.Ioc 0 1)
lemma hi_ftc {F f : ℝ → ℝ} (h : ∀ b, |b| ≤ 1 → HasDerivAt F (f b) b ∧ ContinuousAt f b) : HI unitI f (F 1 - F 0) := by
  have s (b : ℝ) (hb : b ∈ Set.uIcc (0 : ℝ) 1) := h b (by simp at hb; /-> b : ℝ;  hb : 0 ≤ b ∧ b ≤ 1  ⊢ |b| ≤ 1 -/ grind)
  --> s : ∀ b ∈ Set.uIcc 0 1, HasDerivAt F (f b) b ∧ ContinuousAt f b
  have i : IntervalIntegrable f volume 0 1 := ContinuousOn.intervalIntegrable fun b hb => (s b hb).2.continuousWithinAt
  exact ⟨i.1, (intervalIntegral.integral_of_le zero_le_one).symm.trans (intervalIntegral.integral_eq_sub_of_hasDerivAt (fun b hb => (s b hb).1) i)⟩

lemma hi_pow (k : ℕ) : HI unitI (fun b => b ^ k) (1 / (k + 1)) :=
  ((hi_ftc fun b _ => ⟨hasDerivAt_pow (k + 1) b, by fun_prop⟩).smul (1 / (k + 1))).to (fun b => by simp; field_simp) (by simp)

lemma hi_line {g h : ℕ} (hg : 2 ≤ g) (hh : 2 ≤ h) {p : ℕ} (hp : p < 2) (m k : ℕ) :
    HI unitI (fun b => b ^ k * Real.log (cc g h b) ^ p / cc g h b ^ m) (line g h p m k) := by
  have nz {b : ℝ} (hb : |b| ≤ 1) : cc g h b ≠ 0 := by linarith [cc_ge hg hh hb]
  have ae : ∀ᵐ b ∂unitI, cc g h b ≠ 0 := ae_restrict_of_forall_mem measurableSet_Ioc fun b hb => nz (by simp at hb; /-> b : ℝ;  hb : 0 < b ∧ b ≤ 1  ⊢ |b| ≤ 1 -/ grind)
  have c1 : cc g h 1 = g / 2 := by unfold cc; /-> ⊢ (↑g + ↑h) / 4 + (↑g - ↑h) / 4 * 1 = ↑g / 2 -/ ring
  have c0 : cc g h 0 = (g + h) / 4 := by unfold cc; /-> ⊢ (↑g + ↑h) / 4 + (↑g - ↑h) / 4 * 0 = (↑g + ↑h) / 4 -/ ring
  have dc (b : ℝ) : HasDerivAt (cc g h) ((g - h) / 4) b := (((hasDerivAt_id' b).const_mul _).const_add _).congr_deriv (mul_one _)
  have co : Continuous (cc g h) := by unfold cc; /-> ⊢ Continuous fun b => (↑g + ↑h) / 4 + (↑g - ↑h) / 4 * b -/ fun_prop
  induction k using Nat.strong_induction_on generalizing m with | _ k ih => ?_
  --> ih : ∀ m < k, ∀ (m_1 : ℕ), HI unitI (fun b => b ^ m * Real.log (cc g h b) ^ p / cc g h b ^ m_1) (line g h p m_1 m)
  rw [line, if_neg (by omega)]
  by_cases e : g = h
  --> e : g = h  ⊢ (long)
  · subst e; rw [if_pos rfl]
    --> hh : 2 ≤ g;  nz : ∀ {b : ℝ}, |b| ≤ 1 → cc g g b ≠ 0;  ae : ∀ᵐ (b : ℝ) ∂unitI, cc g g b ≠ 0
    --> c1 : cc g g 1 = ↑g / 2;  c0 : cc g g 0 = (↑g + ↑g) / 4
    --> dc : ∀ (b : ℝ), HasDerivAt (cc g g) ((↑g - ↑g) / 4) b;  co : Continuous (cc g g)
    --> ih : ∀ m < k, ∀ (m_1 : ℕ), HI unitI (fun b => b ^ m * Real.log (cc g g b) ^ p / cc g g b ^ m_1) (line g g p m_1 m)
    --> ⊢ HI unitI (fun b => b ^ k * Real.log (cc g g b) ^ p / cc g g b ^ m) (Real.log (↑g / 2) ^ p / (↑g / 2) ^ m / (↑k + 1))
    exact ((hi_pow k).smul (Real.log (g / 2) ^ p / (g / 2) ^ m)).to (fun b => by rw [show cc g g b = g / 2 by unfold cc; ring]; ring) (by ring)
  --> e : ¬g = h  ⊢ (long)
  have ne : (g : ℝ) - h ≠ 0 := sub_ne_zero.2 (by exact_mod_cast e)
  rw [if_neg e]
  rcases m with _ | m
  · interval_cases p
    --> hp : 0 < 2
    --> ih : ∀ m < k, ∀ (m_1 : ℕ), HI unitI (fun b => b ^ m * Real.log (cc g h b) ^ 0 / cc g h b ^ m_1) (line g h 0 m_1 m)
    --> ⊢ (long)
    · simpa using hi_pow k
    --> hp : 1 < 2
    --> ih : ∀ m < k, ∀ (m_1 : ℕ), HI unitI (fun b => b ^ m * Real.log (cc g h b) ^ 1 / cc g h b ^ m_1) (line g h 1 m_1 m)
    --> ⊢ (long)
    have A := hi_ftc fun b hb => ⟨(hasDerivAt_pow k b).fun_mul ((dc b).fun_mul ((dc b).log (nz hb))), by fun_prop (disch := exact nz hb)⟩
    --> A : HI unitI (fun b => ↑k * b ^ (k - 1) * (cc g h b * Real.log (cc g h b)) + b ^ k * ((↑g - ↑h) / 4 * Real.log (cc g h b) + cc g h b * ((↑g - ↑h) / 4 / cc g h b))) (1 ^ k * (cc g h 1 * Real.log (cc g h 1)) - 0 ^ k * (cc g h 0 * Real.log (cc g h 0)))
    --> ⊢ (long)
    have B : HI unitI (fun b => k * (b ^ (k - 1) * Real.log (cc g h b))) (k * line g h 1 0 (k - 1)) := by
      rcases k with _ | k
      --> ih : ∀ m < 0, ∀ (m_1 : ℕ), HI unitI (fun b => b ^ m * Real.log (cc g h b) ^ 1 / cc g h b ^ m_1) (line g h 1 m_1 m)
      --> A : HI unitI (fun b => ↑0 * b ^ (0 - 1) * (cc g h b * Real.log (cc g h b)) + b ^ 0 * …) (1 ^ 0 * (cc g h 1 * Real.log (cc g h 1)) - 0 ^ 0 * (cc g h 0 * Real.log (cc g h 0)))
      --> ⊢ HI unitI (fun b => ↑0 * (b ^ (0 - 1) * Real.log (cc g h b))) (↑0 * line g h 1 0 (0 - 1))
      · simpa using HI.zero
      --> ih : ∀ m < k + 1, …
      --> A : HI unitI (fun b => ↑(k + 1) * b ^ (k + 1 - 1) * (cc g h b * Real.log (cc g h b)) + b ^ (k + 1) * …) (1 ^ (k + 1) * (cc g h 1 * Real.log (cc g h 1)) - 0 ^ (k + 1) * (cc g h 0 * Real.log (cc g h 0)))
      --> ⊢ HI unitI (fun b => ↑(k + 1) * (b ^ (k + 1 - 1) * Real.log (cc g h b))) (↑(k + 1) * line g h 1 0 (k + 1 - 1))
      · simpa using (ih k (by omega) 0).smul (k + 1)
    refine ((((A.sub (B.smul ((g + h) / 4))).smul (4 / (g - h))).sub (hi_pow k)).smul (1 / (k + 1))).congr (ae.mono fun b hb => ?_) |>.val ?_
    --> b : ℝ;  hb : cc g h b ≠ 0
    --> ⊢ b ^ k * Real.log (cc g h b) ^ 1 / cc g h b ^ 0 = 1 / (↑k + 1) * (4 / (↑g - ↑h) * (↑k * b ^ (k - 1) * (cc g h b * Real.log (cc g h b)) + b ^ k * ((↑g - ↑h) / 4 * Real.log (cc g h b) + cc g h b * ((↑g - ↑h) / 4 / cc g h b)) - (↑g + ↑h) / 4 * (↑k * (b ^ (k - 1) * Real.log (cc g h b)))) - b ^ k)
    · rw [mul_div_cancel₀ _ hb]; generalize Real.log _ = L
      --> L : ℝ
      --> ⊢ b ^ k * L ^ 1 / cc g h b ^ 0 = 1 / (↑k + 1) * (4 / (↑g - ↑h) * (↑k * b ^ (k - 1) * (cc g h b * L) + b ^ k * ((↑g - ↑h) / 4 * L + (↑g - ↑h) / 4) - (↑g + ↑h) / 4 * (↑k * (b ^ (k - 1) * L))) - b ^ k)
      rcases k with _ | k <;> simp [cc] <;> field_simp <;> ring
    · rcases k with _ | k <;> simp [c1, c0] <;> field_simp
  rcases k with _ | k
  --> ih : ∀ m < 0, ∀ (m_1 : ℕ), HI unitI (fun b => b ^ m * Real.log (cc g h b) ^ p / cc g h b ^ m_1) (line g h p m_1 m)
  --> ⊢ (long)
  · rcases m with _ | m
    · refine ((hi_ftc fun b hb => ⟨((dc b).log (nz hb)).fun_pow (p + 1), by fun_prop (disch := exact nz hb)⟩).smul (4 / (g - h) / (p + 1))).to (fun b => ?_) ?_
      --> b : ℝ
      --> ⊢ b ^ 0 * Real.log (cc g h b) ^ p / cc g h b ^ (0 + 1) = 4 / (↑g - ↑h) / (↑p + 1) * (↑(p + 1) * Real.log (cc g h b) ^ (p + 1 - 1) * ((↑g - ↑h) / 4 / cc g h b))
      · simp; /-> ⊢ Real.log (cc g h b) ^ p / cc g h b = 4 / (↑g - ↑h) / (↑p + 1) * ((↑p + 1) * Real.log (cc g h b) ^ p * ((↑g - ↑h) / 4 / cc g h b)) -/ field_simp
      · simp [c1, c0]; /-> ⊢ (Real.log (↑g / 2) ^ (p + 1) - Real.log ((↑g + ↑h) / 4) ^ (p + 1)) / (↑p + 1) / ((↑g - ↑h) / 4) = 4 / (↑g - ↑h) / (↑p + 1) * (Real.log (↑g / 2) ^ (p + 1) - Real.log ((↑g + ↑h) / 4) ^ (p + 1)) -/ field_simp
    · refine ((hi_ftc fun b hb => ⟨((((dc b).log (nz hb)).fun_pow p).add_const ((p : ℝ) / (m + 1))).fun_div ((dc b).fun_pow (m + 1)) (pow_ne_zero _ (nz hb)),
        by have := nz hb; fun_prop (disch := positivity)⟩).smul (-4 / (g - h) / (m + 1))).congr (ae.mono fun b hb => ?_) |>.val ?_
      --> b : ℝ;  hb : cc g h b ≠ 0
      --> ⊢ b ^ 0 * Real.log (cc g h b) ^ p / cc g h b ^ (m + 1 + 1) = -4 / (↑g - ↑h) / (↑m + 1) * ((↑p * Real.log (cc g h b) ^ (p - 1) * ((↑g - ↑h) / 4 / cc g h b) * cc g h b ^ (m + 1) - (Real.log (cc g h b) ^ p + ↑p / (↑m + 1)) * (↑(m + 1) * cc g h b ^ (m + 1 - 1) * ((↑g - ↑h) / 4))) / (cc g h b ^ (m + 1)) ^ 2)
      · interval_cases p <;> simp <;> field_simp <;> ring
      · simp only [c1, c0]; generalize ((g : ℝ) + h) / 4 = x; generalize (g : ℝ) / 2 = y; generalize (g : ℝ) - h = z; simp; /-> x y z : ℝ  ⊢ ((Real.log x ^ p + ↑p / (↑m + 1)) / x ^ (m + 1) - (Real.log y ^ p + ↑p / (↑m + 1)) / y ^ (m + 1)) / (↑m + 1) / (z / 4) = -4 / z / (↑m + 1) * ((Real.log y ^ p + ↑p / (↑m + 1)) / y ^ (m + 1) - (Real.log x ^ p + ↑p / (↑m + 1)) / x ^ (m + 1)) -/ ring
  --> ih : ∀ m < k + 1, …  ⊢ (long)
  · refine (((ih k (by omega) m).sub ((ih k (by omega) (m + 1)).smul ((g + h) / 4))).smul (4 / (g - h))).congr (ae.mono fun b hb => ?_) |>.val (by simp; /-> ⊢ (line g h p m k - (↑g + ↑h) / 4 * line g h p (m + 1) k) / ((↑g - ↑h) / 4) = 4 / (↑g - ↑h) * (line g h p m k - (↑g + ↑h) / 4 * line g h p (m + 1) k) -/ field_simp)
    --> b : ℝ;  hb : cc g h b ≠ 0
    --> ⊢ b ^ (k + 1) * Real.log (cc g h b) ^ p / cc g h b ^ (m + 1) = 4 / (↑g - ↑h) * (… - (↑g + ↑h) / 4 * (b ^ k * Real.log (cc g h b) ^ p / cc g h b ^ (m + 1)))
    generalize Real.log _ = L; field_simp; unfold cc; /-> L : ℝ  ⊢ b ^ (k + 1) * L ^ p * (↑g - ↑h) * ((↑g + ↑h) / 4 + (↑g - ↑h) / 4 * b) ^ m = L ^ p * b ^ k * (((↑g + ↑h) / 4 + (↑g - ↑h) / 4 * b) ^ (m + 1) * 4 - ((↑g + ↑h) / 4 + (↑g - ↑h) / 4 * b) ^ m * (↑g + ↑h)) -/ ring

def mono (g h n p j k : ℕ) (z : Space × Space) : ℝ := sS z ^ n * Lg (sS z) ^ p * aA z ^ j * bB z ^ k * Real.exp (-(g * ‖z.1‖ + h * ‖z.2‖) / 2)
def jac (z : Space × Space) : ℝ := sS z ^ 5 * aA z * (1 - bB z ^ 2)

lemma hi_mono_of {g h : ℕ} (hg : 2 ≤ g) (hh : 2 ≤ h) (n : ℕ) {p : ℕ} (hp : p < 3) (j k : ℕ) {A B : ℕ → ℝ}
    (hA : ∀ k, HI unitI (fun b => b ^ k * Lam n p (cc g h b)) (A k)) (hB : ∀ k, HI unitI (fun b => b ^ k * Lam n p (cc h g b)) (B k)) :
    HI volume (fun z => mono g h n p j k z / jac z) (Real.pi ^ 2 * ((A k - A (k + j + 1) + (-1) ^ k * (B k - B (k + j + 1))) / (j + 1))) := by
  let F (q : (ℝ × ℝ) × ℝ) : ℝ := q.1.2 ^ j * q.1.1 ^ k * (q.2 ^ n * Lg q.2 ^ p * Real.exp (-cc g h q.1.1 * q.2))
  have mF : Measurable F := by unfold F Lg cc; /-> ⊢ Measurable fun q => q.1.2 ^ j * q.1.1 ^ k * (q.2 ^ n * (Real.log q.2 + Real.eulerMascheroniConstant) ^ p * Real.exp (-((↑g + ↑h) / 4 + (↑g - ↑h) / 4 * q.1.1) * q.2)) -/ fun_prop
  refine (hi_flat mF ?_).cast fun z => ?_; swap
  --> z : Space × Space
  --> ⊢ mono g h n p j k z / jac z = F ((bB z, aA z), sS z) / (sS z ^ 5 * aA z * (1 - bB z ^ 2))
  · by_cases s : sS z = 0
    --> s : sS z = 0
    · simp [jac, s]
    --> s : ¬sS z = 0
    have : -cc g h (bB z) * sS z = -(g * ‖z.1‖ + h * ‖z.2‖) / 2 := by unfold cc bB; field_simp; unfold sS; /-> ⊢ -(((↑g + ↑h) * (‖z.1‖ + ‖z.2‖) + (↑g - ↑h) * (‖z.1‖ - ‖z.2‖)) * 2) = -(4 * (↑g * ‖z.1‖ + ↑h * ‖z.2‖)) -/ ring
    simp only [F, this, mono, jac]; /-> ⊢ sS z ^ n * Lg (sS z) ^ p * aA z ^ j * bB z ^ k * Real.exp (-(↑g * ‖z.1‖ + ↑h * ‖z.2‖) / 2) / (sS z ^ 5 * aA z * (1 - bB z ^ 2)) = aA z ^ j * bB z ^ k * (sS z ^ n * Lg (sS z) ^ p * Real.exp (-(↑g * ‖z.1‖ + ↑h * ‖z.2‖) / 2)) / (sS z ^ 5 * aA z * (1 - bB z ^ 2)) -/ ring
  --> ⊢ HI flat F ((A k - A (k + j + 1) + (-1) ^ k * (B k - B (k + j + 1))) / (↑j + 1))
  have fin : IsFiniteMeasure (volume.restrict tri) := isFiniteMeasure_restrict.2 (ne_top_of_le_ne_top (isCompact_Icc (a := ((-1, -1) : ℝ × ℝ)) (b := (1, 1))).measure_ne_top
    (measure_mono fun q h => by simp only [tri, Set.mem_ofPred, Set.mem_Icc, Prod.le_def] at h ⊢; /-> hh : 2 ≤ h✝;  hA : ∀ (k : ℕ), HI unitI (fun b => b ^ k * Lam n p (cc g h✝ b)) (A k);  hB : ∀ (k : ℕ), HI unitI (fun b => b ^ k * Lam n p (cc h✝ g b)) (B k);  q : ℝ × ℝ;  h : |q.1| < q.2 ∧ q.2 < 1  ⊢ (-1 ≤ q.1 ∧ -1 ≤ q.2) ∧ q.1 ≤ 1 ∧ q.2 ≤ 1 -/ grind))
  have I : Integrable F flat := ((integrable_const (1 : ℝ)).mul_prod (hi_log n hp one_pos).1).mono mF.aestronglyMeasurable (ae_flat.mono fun q ⟨⟨a, b⟩, c⟩ => by
    --> q : (ℝ × ℝ) × ℝ;  x✝ : q.1 ∈ tri ∧ 0 < q.2;  a : |q.1.1| < q.1.2;  b : q.1.2 < 1;  c : 0 < q.2
    --> ⊢ ‖F q‖ ≤ ‖1 * (q.2 ^ n * Lg q.2 ^ p * Real.exp (-1 * q.2))‖
    simp only [F, norm_mul, norm_pow, Real.norm_eq_abs, Real.abs_exp, abs_one]
    --> ⊢ |q.1.2| ^ j * |q.1.1| ^ k * (|q.2| ^ n * |Lg q.2| ^ p * Real.exp (-cc g h q.1.1 * q.2)) ≤ 1 * (|q.2| ^ n * |Lg q.2| ^ p * Real.exp (-1 * q.2))
    gcongr
    --> ⊢ |q.1.2| ^ j * |q.1.1| ^ k ≤ 1
    · exact mul_le_one₀ (pow_le_one₀ (abs_nonneg _) (by grind)) (by positivity) (pow_le_one₀ (abs_nonneg _) (by grind))
    --> ⊢ 1 ≤ cc g h q.1.1
    · exact cc_ge hg hh (by grind))
  have J := ((HI.of I.integral_prod_left).val (integral_prod _ I)).congr (g := fun q => q.2 ^ j * q.1 ^ k * Lam n p (cc g h q.1))
    (ae_restrict_of_forall_mem tri_meas fun q h => (((hi_log n hp (one_pos.trans_le (cc_ge hg hh (h.1.trans h.2).le))).smul _).2).symm)
  --> J : HI (volume.restrict tri) (fun q => q.2 ^ j * q.1 ^ k * Lam n p (cc g h q.1)) (∫ (z : (ℝ × ℝ) × ℝ), F z ∂(volume.restrict tri).prod pos)
  have K := (integrable_indicator_iff tri_meas).2 J.1
  --> K : Integrable (tri.indicator fun q => q.2 ^ j * q.1 ^ k * Lam n p (cc g h q.1)) volume
  refine ⟨I, ?_⟩
  --> ⊢ ∫ (x : (ℝ × ℝ) × ℝ), F x ∂flat = (A k - A (k + j + 1) + (-1) ^ k * (B k - B (k + j + 1))) / (↑j + 1)
  rw [← J.2, ← integral_indicator tri_meas, Measure.volume_eq_prod, integral_prod _ K]
  --> ⊢ ∫ (x : ℝ) (y : ℝ), tri.indicator (fun q => q.2 ^ j * q.1 ^ k * Lam n p (cc g h q.1)) (x, y) = …
  have ind {f : ℝ → ℝ} {c : ℝ} (h : HI unitI f c) : HI volume ((Set.Ioc 0 1).indicator f) c :=
    ⟨(integrable_indicator_iff measurableSet_Ioc).2 h.1, (integral_indicator measurableSet_Ioc).trans h.2⟩
  have ng {f : ℝ → ℝ} {c : ℝ} (h : HI volume f c) : HI volume (fun b => f (-b)) c := ⟨h.1.comp_neg, (integral_neg_eq_self ..).trans h.2⟩
  refine ((((ind ((hA k).sub (hA (k + j + 1)))).add ((ng (ind ((hB k).sub (hB (k + j + 1))))).smul ((-1) ^ k))).smul (1 / (j + 1))).congr ((volume.ae_ne 0).mono fun b b0 => ?_)).2.trans (by ring)
  --> b : ℝ;  b0 : b ≠ 0
  --> ⊢ ∫ (y : ℝ), tri.indicator … (b, y) = 1 / (↑j + 1) * ((Set.Ioc 0 1).indicator (fun x => x ^ k * Lam n p (cc g h x) - x ^ (k + j + 1) * Lam n p (cc g h x)) b + (-1) ^ k * (Set.Ioc 0 1).indicator (fun x => x ^ k * Lam n p (cc h g x) - x ^ (k + j + 1) * Lam n p (cc h g x)) (-b))
  have e (a : ℝ) : tri.indicator (fun q => q.2 ^ j * q.1 ^ k * Lam n p (cc g h q.1)) (b, a) = (Set.Ioo |b| 1).indicator (fun a => a ^ j) a * (b ^ k * Lam n p (cc g h b)) := by
    simp [Set.indicator_apply, tri, mul_assoc]
  simp only [e]
  --> ⊢ ∫ (y : ℝ), (Set.Ioo |b| 1).indicator (fun a => a ^ j) y * (b ^ k * Lam n p (cc g h b)) = …
  rw [integral_mul_const, integral_indicator measurableSet_Ioo]
  --> ⊢ (∫ (x : ℝ) in Set.Ioo |b| 1, x ^ j) * (b ^ k * Lam n p (cc g h b)) = …
  simp only [Set.indicator_apply, Set.mem_Ioc]
  --> ⊢ … = 1 / (↑j + 1) * ((if 0 < b ∧ b ≤ 1 then b ^ k * Lam n p (cc g h b) - b ^ (k + j + 1) * Lam n p (cc g h b) else 0) + (-1) ^ k * if 0 < -b ∧ -b ≤ 1 then (-b) ^ k * Lam n p (cc h g (-b)) - (-b) ^ (k + j + 1) * Lam n p (cc h g (-b)) else 0)
  by_cases l : |b| ≤ 1
  --> l : |b| ≤ 1
  · rw [← integral_Ioc_eq_integral_Ioo, ← intervalIntegral.integral_of_le l, integral_pow]
    --> ⊢ (1 ^ (j + 1) - |b| ^ (j + 1)) / (↑j + 1) * (b ^ k * Lam n p (cc g h b)) = …
    rcases b0.lt_or_gt with s | s
    --> s : b < 0
    · rw [if_neg (by grind), if_pos (by grind), abs_of_neg s, show cc h g (-b) = cc g h b by unfold cc; ring, show b ^ k = (-1) ^ k * (-b) ^ k by rw [← mul_pow]; /-> ⊢ b ^ k = (-1 * -b) ^ k -/ simp]
      --> ⊢ (1 ^ (j + 1) - (-b) ^ (j + 1)) / (↑j + 1) * ((-1) ^ k * (-b) ^ k * Lam n p (cc g h b)) = 1 / (↑j + 1) * (0 + (-1) ^ k * ((-b) ^ k * Lam n p (cc g h b) - (-b) ^ (k + j + 1) * Lam n p (cc g h b)))
      generalize -b = t; /-> t : ℝ  ⊢ (1 ^ (j + 1) - t ^ (j + 1)) / (↑j + 1) * ((-1) ^ k * t ^ k * Lam n p (cc g h b)) = 1 / (↑j + 1) * (0 + (-1) ^ k * (t ^ k * Lam n p (cc g h b) - t ^ (k + j + 1) * Lam n p (cc g h b))) -/ ring
    --> s : 0 < b
    · rw [if_pos (by grind), if_neg (by grind), abs_of_pos s]; /-> ⊢ (1 ^ (j + 1) - b ^ (j + 1)) / (↑j + 1) * (b ^ k * Lam n p (cc g h b)) = 1 / (↑j + 1) * (… + (-1) ^ k * 0) -/ ring
  --> l : ¬|b| ≤ 1
  · rw [Set.Ioo_eq_empty (by grind), if_neg (by grind), if_neg (by grind)]; /-> ⊢ (∫ (x : ℝ) in ∅, x ^ j) * (b ^ k * Lam n p (cc g h b)) = 1 / (↑j + 1) * (0 + (-1) ^ k * 0) -/ simp

lemma hi_mono {g h : ℕ} (hg : 2 ≤ g) (hh : 2 ≤ h) (n : ℕ) {p : ℕ} (hp : p < 2) (j k : ℕ) :
    HI volume (fun z => mono g h n p j k z / jac z)
      (Real.pi ^ 2 * ((half g h n p k - half g h n p (k + j + 1) + (-1) ^ k * (half h g n p k - half h g n p (k + j + 1))) / (j + 1))) := by
  have key {g h : ℕ} (hg : 2 ≤ g) (hh : 2 ≤ h) (k : ℕ) : HI unitI (fun b => b ^ k * Lam n p (cc g h b)) (half g h n p k) := by
    interval_cases p
    --> hp : 0 < 2  ⊢ HI unitI (fun b => b ^ k * Lam n 0 (cc g h b)) (half g h n 0 k)
    · exact ((hi_line hg hh two_pos (n + 1) k).smul n.factorial).to (fun b => by simp [Lam]; ring) (by simp [half])
    --> hp : 1 < 2  ⊢ HI unitI (fun b => b ^ k * Lam n 1 (cc g h b)) (half g h n 1 k)
    · exact ((((hi_line hg hh two_pos (n + 1) k).smul (harm1 n)).sub (hi_line hg hh one_lt_two (n + 1) k)).smul n.factorial).to (fun b => by simp [Lam]; ring) (by simp [half])
  exact hi_mono_of hg hh n (by omega) j k (key hg hh) (key hh hg)

lemma hi_mono4 (n : ℕ) {p : ℕ} (hp : p < 3) (j k : ℕ) :
    HI volume (fun z => mono 4 4 n p j k z / jac z) (Real.pi ^ 2 * ((1 + (-1) ^ k) * radial n p / (j + k + 2) / (k + 1))) := by
  have key (k : ℕ) : HI unitI (fun b => b ^ k * Lam n p (cc 4 4 b)) (radial n p * (1 / (k + 1))) :=
    ((hi_pow k).smul _).cast fun b => by rw [mul_comm, show cc 4 4 b = 2 by norm_num [cc]]; /-> b : ℝ  ⊢ Lam n p 2 * b ^ k = radial n p * b ^ k -/ rfl
  exact (hi_mono_of (by norm_num) (by norm_num) n hp j k key key).val (by push_cast; field_simp; /-> ⊢ (1 + (-1) ^ k) * radial n p * (↑k + ↑j + 1 + 1) * (↑j + 1) = (1 + (-1) ^ k) * radial n p * (↑j + ↑k + 2) * (↑k + ↑j + 1 + 1 - (↑k + 1)) -/ ring)

end Ne2
end
/-! Arrays of coefficients, and how the Hamiltonian acts on them. -/
noncomputable section
namespace Ne2
open MeasureTheory Filter Topology Function Asymptotics
open Finset (range)
open Numerics (ty en dp along cf kept)

abbrev Arr := ℕ → ℕ → ℕ → ℕ → ℝ
structure FA (R : ℕ → ℕ) (d : ℕ) where
  C : Arr
  x : ℕ
  y : ℕ
  sup : ∀ n p j k, C n p j k ≠ 0 → p < 2 ∧ n < R p + x ∧ j + k < d + y

def box (R : ℕ → ℕ) (d x y : ℕ) (w : Arr) : ℝ := ∑ p ∈ range 2, ∑ n ∈ range (R p + x), ∑ k ∈ range (d + y), ∑ j ∈ range (d + y - k), w n p j k

namespace FA
variable {R : ℕ → ℕ} {d : ℕ} (A B : FA R d) (w : Arr)
def Ms : FA R d := ⟨fun n p j k => if n = 0 then 0 else A.C (n - 1) p j k, A.x + 1, A.y, fun n p j k h => by have := A.sup (n - 1) p j k; /-> this : A.C (n - 1) p j k ≠ 0 → p < 2 ∧ n - 1 < R p + A.x ∧ j + k < d + A.y  ⊢ p < 2 ∧ n < R p + (A.x + 1) ∧ j + k < d + A.y -/ grind⟩
def Ma : FA R d := ⟨fun n p j k => if j = 0 then 0 else A.C n p (j - 1) k, A.x, A.y + 1, fun n p j k h => by have := A.sup n p (j - 1) k; /-> this : A.C n p (j - 1) k ≠ 0 → p < 2 ∧ n < R p + A.x ∧ j - 1 + k < d + A.y  ⊢ p < 2 ∧ n < R p + A.x ∧ j + k < d + (A.y + 1) -/ grind⟩
def Mb : FA R d := ⟨fun n p j k => if k = 0 then 0 else A.C n p j (k - 1), A.x, A.y + 1, fun n p j k h => by have := A.sup n p j (k - 1); /-> this : A.C n p j (k - 1) ≠ 0 → p < 2 ∧ n < R p + A.x ∧ j + (k - 1) < d + A.y  ⊢ p < 2 ∧ n < R p + A.x ∧ j + k < d + (A.y + 1) -/ grind⟩
def Da : FA R d := ⟨fun n p j k => (j + 1 : ℕ) * A.C n p (j + 1) k, A.x, A.y, fun n p j k h => by have := A.sup _ _ _ _ (right_ne_zero_of_mul h); /-> this : p < 2 ∧ n < R p + A.x ∧ j + 1 + k < d + A.y  ⊢ p < 2 ∧ n < R p + A.x ∧ j + k < d + A.y -/ omega⟩
def Db : FA R d := ⟨fun n p j k => (k + 1 : ℕ) * A.C n p j (k + 1), A.x, A.y, fun n p j k h => by have := A.sup _ _ _ _ (right_ne_zero_of_mul h); /-> this : p < 2 ∧ n < R p + A.x ∧ j + (k + 1) < d + A.y  ⊢ p < 2 ∧ n < R p + A.x ∧ j + k < d + A.y -/ omega⟩
def Dl (h : R 1 ≤ R 0) : FA R d := ⟨fun n p j k => if p = 0 then A.C n 1 j k else 0, A.x, A.y, fun n p j k h => by have := A.sup n 1 j k; /-> this : A.C n 1 j k ≠ 0 → 1 < 2 ∧ n < R 1 + A.x ∧ j + k < d + A.y  ⊢ p < 2 ∧ n < R p + A.x ∧ j + k < d + A.y -/ grind⟩
def mul : FA R d := ⟨fun n p j k => w n p j k * A.C n p j k, A.x, A.y, fun _ _ _ _ h => A.sup _ _ _ _ (right_ne_zero_of_mul h)⟩
def smul (c : ℝ) : FA R d := A.mul fun _ _ _ _ => c
def add : FA R d := ⟨fun n p j k => A.C n p j k + B.C n p j k, max A.x B.x, max A.y B.y, fun n p j k h => by have := A.sup n p j k; have := B.sup n p j k; /-> this✝ : A.C n p j k ≠ 0 → p < 2 ∧ n < R p + A.x ∧ j + k < d + A.y;  this : B.C n p j k ≠ 0 → p < 2 ∧ n < R p + B.x ∧ j + k < d + B.y  ⊢ p < 2 ∧ n < R p + max A.x B.x ∧ j + k < d + max A.y B.y -/ grind⟩
def sub : FA R d := ⟨fun n p j k => A.C n p j k - B.C n p j k, max A.x B.x, max A.y B.y, fun n p j k h => by have := A.sup n p j k; have := B.sup n p j k; grind⟩
def La (h : R 1 ≤ R 0) : FA R d := ((A.mul fun n _ j k => n - (j + k : ℕ)).add (A.Dl h)).sub A.Ms

def sum : ℝ := box R d A.x A.y fun n p j k => A.C n p j k * w n p j k

lemma hasSum_box {x y : ℕ} (hx : A.x ≤ x) (hy : A.y ≤ y) :
    HasSum (fun i : ℕ × ℕ × ℕ × ℕ => A.C i.1 i.2.1 i.2.2.1 i.2.2.2 * w i.1 i.2.1 i.2.2.1 i.2.2.2) (box R d x y fun n p j k => A.C n p j k * w n p j k) := by
  simp only [box, Finset.sum_sigma']
  --> ⊢ HasSum … (∑ x ∈ (range 2).sigma fun a => (range (R a + x)).sigma fun a => (range (d + y)).sigma fun a => range (d + y - a), A.C x.snd.fst x.fst x.snd.snd.snd x.snd.snd.fst * w x.snd.fst x.fst x.snd.snd.snd x.snd.snd.fst)
  let e : (Σ _ : ℕ, Σ _ : ℕ, Σ _ : ℕ, ℕ) ≃ ℕ × ℕ × ℕ × ℕ := ⟨fun i => (i.2.1, i.1, i.2.2.2, i.2.2.1), fun i => ⟨i.2.1, i.1, i.2.2.2, i.2.2.1⟩, fun _ => rfl, fun _ => rfl⟩
  refine e.hasSum_iff.1 (hasSum_sum_of_ne_finset_zero fun ⟨p, n, k, j⟩ h => mul_eq_zero_of_left (by_contra fun c => h ?_) _)
  --> x✝ : (_ : ℕ) × (_ : ℕ) × (_ : ℕ) × ℕ;  p n k j : ℕ
  --> h : ⟨p, ⟨n, ⟨k, j⟩⟩⟩ ∉ (range 2).sigma fun a => (range (R a + x)).sigma fun a => (range (d + y)).sigma fun a => range (d + y - a)
  --> c : ¬A.C (e ⟨p, ⟨n, ⟨k, j⟩⟩⟩).1 (e ⟨p, ⟨n, ⟨k, j⟩⟩⟩).2.1 (e ⟨p, ⟨n, ⟨k, j⟩⟩⟩).2.2.1 (e ⟨p, ⟨n, ⟨k, j⟩⟩⟩).2.2.2 = 0
  --> ⊢ ⟨p, ⟨n, ⟨k, j⟩⟩⟩ ∈ …
  have := A.sup n p j k c
  --> this : p < 2 ∧ n < R p + A.x ∧ j + k < d + A.y
  simp only [Finset.mem_sigma, Finset.mem_range]; /-> ⊢ p < 2 ∧ n < R p + x ∧ k < d + y ∧ j < d + y - k -/ omega
lemma hasSum : HasSum (fun i : ℕ × ℕ × ℕ × ℕ => A.C i.1 i.2.1 i.2.2.1 i.2.2.2 * w i.1 i.2.1 i.2.2.1 i.2.2.2) (A.sum w) := A.hasSum_box w le_rfl le_rfl
lemma sum_box {x y : ℕ} (hx : A.x ≤ x) (hy : A.y ≤ y) : A.sum w = box R d x y fun n p j k => A.C n p j k * w n p j k := (A.hasSum w).unique (A.hasSum_box w hx hy)

lemma sum_add : (A.add B).sum w = A.sum w + B.sum w := (hasSum _ w).unique (((A.hasSum w).add (B.hasSum w)).congr_fun fun _ => add_mul ..)
lemma sum_sub : (A.sub B).sum w = A.sum w - B.sum w := (hasSum _ w).unique (((A.hasSum w).sub (B.hasSum w)).congr_fun fun _ => sub_mul ..)
lemma sum_mul (v : Arr) : (A.mul v).sum w = A.sum fun n p j k => v n p j k * w n p j k := by simp only [sum, mul, mul_assoc, mul_left_comm]
lemma mul_sum (c : ℝ) : c * A.sum w = A.sum fun n p j k => c * w n p j k := by simp only [sum, box, Finset.mul_sum, mul_left_comm]
lemma add_sum (v : Arr) : A.sum w + A.sum v = A.sum fun n p j k => w n p j k + v n p j k := by simp only [sum, box, mul_add, Finset.sum_add_distrib]
lemma sub_sum (v : Arr) : A.sum w - A.sum v = A.sum fun n p j k => w n p j k - v n p j k := by simp only [sum, box, mul_sub, Finset.sum_sub_distrib]
lemma sum_congr {w v : Arr} (h : ∀ n p j k, w n p j k = v n p j k) : A.sum w = A.sum v := by simp only [sum, h]
lemma shift {w v : Arr} (e : ℕ × ℕ × ℕ × ℕ → ℕ × ℕ × ℕ × ℕ) (inj : Injective e) (r : ∀ n p j k, B.C n p j k ≠ 0 → ∃ i, e i = (n, p, j, k))
    (h : ∀ i, B.C (e i).1 (e i).2.1 (e i).2.2.1 (e i).2.2.2 * w (e i).1 (e i).2.1 (e i).2.2.1 (e i).2.2.2 = A.C i.1 i.2.1 i.2.2.1 i.2.2.2 * v i.1 i.2.1 i.2.2.1 i.2.2.2) :
    B.sum w = A.sum v :=
  (B.hasSum w).unique ((inj.hasSum_iff fun i hi => mul_eq_zero_of_left (by_contra fun c => hi (r _ _ _ _ c)) _).1 ((A.hasSum v).congr_fun h))
lemma sum_Ms : A.Ms.sum w = A.sum fun n p j k => w (n + 1) p j k :=
  shift _ _ (fun i => (i.1 + 1, i.2)) (fun _ _ h => by grind) (fun n p j k h => ⟨(n - 1, p, j, k), by simp only [Ms] at h; grind⟩) (by simp [Ms])
lemma sum_Ma : A.Ma.sum w = A.sum fun n p j k => w n p (j + 1) k :=
  shift _ _ (fun i => (i.1, i.2.1, i.2.2.1 + 1, i.2.2.2)) (fun _ _ h => by grind) (fun n p j k h => ⟨(n, p, j - 1, k), by simp only [Ma] at h; grind⟩) (by simp [Ma])
lemma sum_Mb : A.Mb.sum w = A.sum fun n p j k => w n p j (k + 1) :=
  shift _ _ (fun i => (i.1, i.2.1, i.2.2.1, i.2.2.2 + 1)) (fun _ _ h => by grind) (fun n p j k h => ⟨(n, p, j, k - 1), by simp only [Mb] at h; grind⟩) (by simp [Mb])
lemma sum_Da : A.Da.sum w = A.sum fun n p j k => j * w n p (j - 1) k := by
  rw [← sum_mul]; symm
  --> ⊢ ((A.mul fun n p j k => ↑j).sum fun n p j => w n p (j - 1)) = A.Da.sum w
  exact shift _ _ (fun i => (i.1, i.2.1, i.2.2.1 + 1, i.2.2.2)) (fun _ _ h => by grind) (fun n p j k h => ⟨(n, p, j - 1, k), by simp [mul] at h; grind⟩) (by simp [Da, mul])
lemma sum_Db : A.Db.sum w = A.sum fun n p j k => k * w n p j (k - 1) := by
  rw [← sum_mul]; symm
  --> ⊢ ((A.mul fun n p j => Nat.cast).sum fun n p j k => w n p j (k - 1)) = A.Db.sum w
  exact shift _ _ (fun i => (i.1, i.2.1, i.2.2.1, i.2.2.2 + 1)) (fun _ _ h => by grind) (fun n p j k h => ⟨(n, p, j, k - 1), by simp [mul] at h; grind⟩) (by simp [Db, mul])
lemma sum_Dl (h : R 1 ≤ R 0) : (A.Dl h).sum w = A.sum fun n p j k => p * w n (p - 1) j k := by
  rw [← sum_mul]; symm
  --> ⊢ ((A.mul fun n p j k => ↑p).sum fun n p => w n (p - 1)) = (A.Dl h).sum w
  refine shift _ _ (fun i => (i.1, i.2.1 + 1, i.2.2)) (fun _ _ h => by grind) (fun n p j k h => ⟨(n, p - 1, j, k), by simp [mul] at h; grind⟩) fun ⟨n, p, j, k⟩ => ?_
  --> x✝ : ℕ × ℕ × ℕ × ℕ;  n p j k : ℕ  ⊢ (long)
  by_cases c : p = 0
  --> c : p = 0  ⊢ (long)
  · simp [Dl, mul, c]
  --> c : ¬p = 0  ⊢ (long)
  · simp [Dl, mul, c, show A.C n (p + 1) j k = 0 from by_contra fun z => by have := A.sup _ _ _ _ z; /-> z : ¬A.C n (p + 1) j k = 0;  this : p + 1 < 2 ∧ n < R (p + 1) + A.x ∧ j + k < d + A.y  ⊢ False -/ omega]

def ev (g h : ℕ) (z : Pr) : ℝ := A.sum fun n p j k => mono g h n p j k z
variable (g h : ℕ) (z : Pr)
@[simp] lemma ev_add : (A.add B).ev g h z = A.ev g h z + B.ev g h z := sum_add ..
@[simp] lemma ev_sub : (A.sub B).ev g h z = A.ev g h z - B.ev g h z := sum_sub ..
@[simp] lemma ev_smul (c : ℝ) : (A.smul c).ev g h z = c * A.ev g h z := by simp only [ev, smul, sum_mul, mul_sum]
@[simp] lemma ev_Ms : A.Ms.ev g h z = sS z * A.ev g h z := by simp only [ev, sum_Ms, mul_sum]; /-> ⊢ (A.sum fun n p j k => mono g h (n + 1) p j k z) = A.sum fun n p j k => sS z * mono g h n p j k z -/ exact A.sum_congr fun _ _ _ _ => by unfold mono; /-> ⊢ sS z ^ (x✝³ + 1) * Lg (sS z) ^ x✝² * aA z ^ x✝¹ * bB z ^ x✝ * Real.exp (-(↑g * ‖z.1‖ + ↑h * ‖z.2‖) / 2) = sS z * (sS z ^ x✝³ * Lg (sS z) ^ x✝² * aA z ^ x✝¹ * bB z ^ x✝ * Real.exp (-(↑g * ‖z.1‖ + ↑h * ‖z.2‖) / 2)) -/ ring
@[simp] lemma ev_Ma : A.Ma.ev g h z = aA z * A.ev g h z := by simp only [ev, sum_Ma, mul_sum]; /-> ⊢ (A.sum fun n p j k => mono g h n p (j + 1) k z) = A.sum fun n p j k => aA z * mono g h n p j k z -/ exact A.sum_congr fun _ _ _ _ => by unfold mono; /-> ⊢ sS z ^ x✝³ * Lg (sS z) ^ x✝² * aA z ^ (x✝¹ + 1) * bB z ^ x✝ * Real.exp (-(↑g * ‖z.1‖ + ↑h * ‖z.2‖) / 2) = aA z * (sS z ^ x✝³ * Lg (sS z) ^ x✝² * aA z ^ x✝¹ * bB z ^ x✝ * Real.exp (-(↑g * ‖z.1‖ + ↑h * ‖z.2‖) / 2)) -/ ring
@[simp] lemma ev_Mb : A.Mb.ev g h z = bB z * A.ev g h z := by simp only [ev, sum_Mb, mul_sum]; /-> ⊢ (A.sum fun n p j k => mono g h n p j (k + 1) z) = A.sum fun n p j k => bB z * mono g h n p j k z -/ exact A.sum_congr fun _ _ _ _ => by unfold mono; /-> ⊢ sS z ^ x✝³ * Lg (sS z) ^ x✝² * aA z ^ x✝¹ * bB z ^ (x✝ + 1) * Real.exp (-(↑g * ‖z.1‖ + ↑h * ‖z.2‖) / 2) = bB z * (sS z ^ x✝³ * Lg (sS z) ^ x✝² * aA z ^ x✝¹ * bB z ^ x✝ * Real.exp (-(↑g * ‖z.1‖ + ↑h * ‖z.2‖) / 2)) -/ ring

lemma hi {f : ℕ → ℕ → ℕ → ℕ → Pr → ℝ} {w : Arr} (h : ∀ n p j k, A.C n p j k ≠ 0 → HI volume (f n p j k) (w n p j k)) :
    HI volume (fun z => A.sum fun n p j k => f n p j k z) (A.sum w) := by
  unfold sum box
  --> ⊢ HI volume (fun z => ∑ p ∈ range 2, ∑ n ∈ range (R p + A.x), ∑ k ∈ range (d + A.y), ∑ j ∈ range (d + A.y - k), (fun n p j k => A.C n p j k * (fun n p j k => f n p j k z) n p j k) n p j k) (∑ p ∈ range 2, ∑ n ∈ range (R p + A.x), ∑ k ∈ range (d + A.y), ∑ j ∈ range (d + A.y - k), (fun n p j k => A.C n p j k * w n p j k) n p j k)
  refine HI.sum _ fun p _ => HI.sum _ fun n _ => HI.sum _ fun k _ => HI.sum _ fun j _ => ?_
  --> p : ℕ;  x✝³ : p ∈ range 2;  n : ℕ;  x✝² : n ∈ range (R p + A.x);  k : ℕ;  x✝¹ : k ∈ range (d + A.y)
  --> j : ℕ;  x✝ : j ∈ range (d + A.y - k)  ⊢ HI volume (fun z => …) (… n p j k)
  by_cases c : A.C n p j k = 0
  --> c : A.C n p j k = 0
  · simpa only [c, zero_mul] using HI.zero
  --> c : ¬A.C n p j k = 0
  · exact (h n p j k c).smul _
end FA

lemma gen_s : ∀ᶠ z in gen Pr, sS z ≠ 0 := gen_pr.mono fun z ⟨_, _, _⟩ => by unfold sS; /-> ⊢ ‖z.1‖ + ‖z.2‖ ≠ 0 -/ positivity
lemma mono22 (n p j k : ℕ) : mono 2 2 n p j k = fun z => sS z ^ n * Lg (sS z) ^ p * aA z ^ j * bB z ^ k * Real.exp (-1 * sS z) := by
  ext z; unfold mono; congr 2; unfold sS; push_cast; /-> z : Space × Space  ⊢ -(2 * ‖z.1‖ + 2 * ‖z.2‖) / 2 = -1 * (‖z.1‖ + ‖z.2‖) -/ ring

lemma N2_mono {n p j k : ℕ} (h : p < n ∨ p + j + k = 0) : N2.mem (mono 2 2 n p j k) := by
  have r1 : (L2c 0).mem fun z : Pr => ‖z.1‖ := L2c_norm p1 p1_sur
  have r2 : (L2c 0).mem fun z : Pr => ‖z.2‖ := L2c_norm p2 p2_sur
  have r3 : (L2c 0).mem fun z : Pr => ‖z.1 - z.2‖ := by simpa using L2c_norm _ p3_sur
  have s : (L2c 0).mem sS := Cls.add _ r1 r2
  have s0 (z) : 0 ≤ sS z := by unfold sS; /-> ⊢ 0 ≤ ‖z.1‖ + ‖z.2‖ -/ positivity
  rw [mono22]
  --> ⊢ N2.mem fun z => sS z ^ n * Lg (sS z) ^ p * aA z ^ j * bB z ^ k * Real.exp (-1 * sS z)
  refine L2c_tmul ?_ (L2c_mono (L2c_exp s s0 one_pos) fun z => by simp [Prod.norm_def, sS])
  --> ⊢ (L2c 0).mem fun z => sS z ^ n * Lg (sS z) ^ p * aA z ^ j * bB z ^ k
  rcases h with h | h; swap
  --> h : p + j + k = 0
  · obtain ⟨rfl, rfl, rfl⟩ : p = 0 ∧ j = 0 ∧ k = 0 := by omega
    --> ⊢ (L2c 0).mem fun z => sS z ^ n * Lg (sS z) ^ 0 * aA z ^ 0 * bB z ^ 0
    simpa using K2_pow one_O s n
  --> h : p < n
  let S : Pr × ℝ → ℝ := fun p => sS p.1
  have hσ : S⁻¹ =O[FW Pr] Prod.snd := IsBigO.of_bound' ((FW_L p1 p1_sur).mono fun p h => by
    --> h✝ : p✝ < n;  p : Pr × ℝ;  h : p1 p.1 ≠ 0 ∧ ‖p1 p.1‖⁻¹ ≤ p.2  ⊢ ‖S⁻¹ p‖ ≤ ‖p.2‖
    change ‖(sS p.1)⁻¹‖ ≤ _
    --> ⊢ ‖(sS p.1)⁻¹‖ ≤ ‖p.2‖
    rw [Real.norm_of_nonneg (inv_nonneg.2 (s0 _))]
    --> ⊢ (sS p.1)⁻¹ ≤ ‖p.2‖
    exact ((inv_anti₀ (norm_pos_iff.2 h.1) (by simp [sS])).trans h.2).trans (le_abs_self _))
  have W {w w' : Pr × ℝ → ℝ} (h : ∀ p, S p ≠ 0 → w p = w' p) : w =O[FW Pr] w' := EventuallyEq.isBigO ((FW_gen gen_s).mono h)
  have m0 {f g : Pr → ℝ} {w w' u} (a : (K0 0 w).mem f) (b : (K0 0 w').mem g) (o : (w * w') =O[FW Pr] u) : (K0 0 u).mem fun z => f z * g z := K0_mono (K0_mul a b) (by simp) o
  have m1 {f g : Pr → ℝ} {w w' u} (a : (K1 0 w).mem f) (b : (K1 0 w').mem g) (o : (w * w') =O[FW Pr] u) : (K1 0 u).mem fun z => f z * g z := K1_mono (K1_mul a b) (by simp) o
  have m2 {f g : Pr → ℝ} {w w' u} (a : (K2 0 S⁻¹ w).mem f) (b : (K2 0 S⁻¹ w').mem g) (o : (w * w') =O[FW Pr] u) : (K2 0 S⁻¹ u).mem fun z => f z * g z := K2_mono (K2_mul hσ a b) (by simp) o
  have up {f : Pr → ℝ} (a : (L2c 0).mem f) (b : ∀ z, |f z| ≤ sS z) : (K2 0 S⁻¹ S).mem f :=
    ⟨K0_of' a.1.1 1 (.of_forall fun p => by rw [one_mul]; exact (b _).trans (le_abs_self _)), fun v => K1_mono (L2c_D a v) (by simp) (W fun p h => by simp [h])⟩
  have di (v : Pr) := (((s.1.1.hd v).inv gen_s).cast (g' := fun z => -1 * D v sS z * ((sS z)⁻¹ * (sS z)⁻¹)) fun z => by ring).eq
  --> di : ∀ (v : Pr), ∀ᶠ (x : Pr) in gen Pr, D v (fun x => (sS x)⁻¹) x = -1 * D v sS x * ((sS x)⁻¹ * (sS x)⁻¹)
  have i0 : (K0 0 S⁻¹).mem fun z => (sS z)⁻¹ := K0_of' ((s.1.1.and gen_s).mono fun _ h => h.1.inv h.2) 1 (by simp [S])
  have i1 : (K1 0 S⁻¹).mem fun z => (sS z)⁻¹ := ⟨i0, fun v => Cls.congr _ (K0_tmul (Cls.smul _ _ (L2c_D s v).1) (m0 i0 i0 ((isBigO_refl _ _).mul hσ))) (di v)⟩
  have i2 : (K2 0 S⁻¹ S⁻¹).mem fun z => (sS z)⁻¹ := ⟨i0, fun v => Cls.congr _ (K1_tmul (Cls.smul _ _ (L2c_D s v)) (m1 i1 i1 (isBigO_refl _ _))) (di v)⟩
  have a : (K2 0 S⁻¹ 1).mem aA := m2 (up r3 fun z => by rw [abs_norm]; exact norm_sub_le _ _) i2 (W fun p h => by simp [h])
  have b : (K2 0 S⁻¹ 1).mem bB := m2 (up (Cls.sub _ r1 r2) fun z => (abs_norm_sub_norm_le _ _).trans (norm_sub_le _ _)) i2 (W fun p h => by simp [h])
  have dl (v : Pr) := (((s.1.1.hd v).mul ((s.1.1.hd v).comp (F := Lg) (gen_s.mono fun z h => (Real.hasDerivAt_log h).add_const _))).congr
    (g' := fun z => D v sS z * ((sS z * Lg (sS z) + sS z) * (sS z)⁻¹)) (gen_s.mono fun z h => by field_simp)).eq
  --> dl : ∀ (v : Pr), ∀ᶠ (x : Pr) in gen Pr, D v (fun x => sS x * Lg (sS x)) x = D v sS x * ((sS x * Lg (sS x) + sS x) * (sS x)⁻¹)
  have l0 : (K0 0 1).mem fun z => sS z * Lg (sS z) := by
    have : (K0 0 1).mem fun z => sS z * Real.log (sS z) / (1 + sS z ^ 2) :=
      K0_of' ((s.1.1.and gen_s).mono fun _ h => (h.1.mul (h.1.log h.2)).div (contDiffAt_const.add (h.1.pow 2)) (by positivity)) 1 ((FW_gen gen_s).mono fun p h => by
        --> h✝ : p✝ < n;  p : (Space × Space) × ℝ;  h : sS p.1 ≠ 0
        --> ⊢ |sS p.1 * Real.log (sS p.1) / (1 + sS p.1 ^ 2)| ≤ 1 * |1 p|
        have t := (s0 p.1).lt_of_ne' h
        --> t : 0 < sS p.1
        have a := mul_le_mul_of_nonneg_left (Real.log_le_sub_one_of_pos t) t.le
        --> a : sS p.1 * Real.log (sS p.1) ≤ sS p.1 * (sS p.1 - 1)
        have b := mul_le_mul_of_nonneg_left (Real.one_sub_inv_le_log_of_pos t) t.le
        --> b : sS p.1 * (1 - (sS p.1)⁻¹) ≤ sS p.1 * Real.log (sS p.1)
        rw [mul_sub, mul_inv_cancel₀ h] at b
        --> b : sS p.1 * 1 - 1 ≤ sS p.1 * Real.log (sS p.1)
        rw [abs_div, abs_of_pos (a := 1 + _) (by positivity), div_le_iff₀ (by positivity), abs_le]; simp only [Pi.one_apply, abs_one]
        --> ⊢ -(1 * 1 * (1 + sS p.1 ^ 2)) ≤ sS p.1 * Real.log (sS p.1) ∧ sS p.1 * Real.log (sS p.1) ≤ 1 * 1 * (1 + sS p.1 ^ 2)
        constructor <;> nlinarith)
    exact Cls.cast _ (Cls.add _ (K0_tmul this (Cls.add _ (K2_const 1) (K2_pow one_O s 2)).1) (Cls.smul _ Real.eulerMascheroniConstant s.1)) fun z => by unfold Lg; /-> z : Space × Space  ⊢ sS z * (Real.log (sS z) + Real.eulerMascheroniConstant) = sS z * Real.log (sS z) / (1 + sS z ^ 2) * (1 + sS z ^ 2) + Real.eulerMascheroniConstant * sS z -/ field_simp
  have l1 : (K1 0 1).mem fun z => sS z * Lg (sS z) := ⟨l0, fun v => Cls.congr _ (K0_tmul (L2c_D s v).1 (m0 (Cls.add _ l0 s.1) i0 ((isBigO_refl _ _).mul hσ))) (dl v)⟩
  have l2 : (K2 0 S⁻¹ 1).mem fun z => sS z * Lg (sS z) := ⟨l0, fun v => Cls.congr _ (K1_tmul (L2c_D s v) (m1 (Cls.add _ l1 (L2c_K1 s)) i1 (isBigO_refl _ _))) (dl v)⟩
  have o : ((1 : Pr × ℝ → ℝ) * 1) =O[FW Pr] (1 : Pr × ℝ → ℝ) := W (by simp)
  have t := m2 (u := S) (up s fun z => (abs_of_nonneg (s0 z)).le) (m2 (m2 (K2_pow hσ l2 p) (K2_pow hσ a j) o) (K2_pow hσ b k) o) (W (by simp))
  --> t : (K2 0 S⁻¹ S).mem fun z => sS z * ((sS z * Lg (sS z)) ^ p * aA z ^ j * bB z ^ k)
  obtain ⟨m, rfl⟩ := Nat.exists_eq_add_of_lt h
  --> m : ℕ;  h : p < p + m + 1
  --> ⊢ (L2c 0).mem fun z => sS z ^ (p + m + 1) * Lg (sS z) ^ p * aA z ^ j * bB z ^ k
  exact Cls.cast _ (L2c_tmul (K2_pow one_O s m) (L2c_mk (K0_tmul s.1 (m2 (m2 (K2_pow hσ l2 p) (K2_pow hσ a j) o) (K2_pow hσ b k) o).1)
    fun v => K1_mono (t.2 v) (by simp) (W fun p h => by simp [h]))) fun z => by ring

variable {R : ℕ → ℕ} {d : ℕ} (hR : R 1 ≤ R 0)

lemma FA.hd (A : FA R d) {v : Pr} {f1 f2 f3 : Pr → ℝ} (d1 : HD v (fun z => ‖z.1‖) f1) (d2 : HD v (fun z => ‖z.2‖) f2) (d3 : HD v (fun z => ‖z.1 - z.2‖) f3) :
    HD v (A.ev 2 2) fun z => (sS z)⁻¹ * ((f1 z + f2 z) * (A.La hR).ev 2 2 z + f3 z * A.Da.ev 2 2 z + (f1 z - f2 z) * A.Db.ev 2 2 z) := by
  unfold FA.ev
  --> ⊢ HD v (fun z => A.sum fun n p j k => mono 2 2 n p j k z) fun z => (sS z)⁻¹ * ((((f1 z + f2 z) * (A.La hR).sum fun n p j k => mono 2 2 n p j k z) + f3 z * A.Da.sum fun n p j k => mono 2 2 n p j k z) + (f1 z - f2 z) * A.Db.sum fun n p j k => mono 2 2 n p j k z)
  simp only [FA.La, FA.sum_sub, FA.sum_add, FA.sum_mul, FA.sum_Dl, FA.sum_Ms, FA.sum_Da, FA.sum_Db, FA.mul_sum, FA.add_sum, FA.sub_sum]
  --> ⊢ HD v … fun z => A.sum fun n p j k => (sS z)⁻¹ * ((f1 z + f2 z) * ((↑n - ↑(j + k)) * mono 2 2 n p j k z + ↑p * mono 2 2 n (p - 1) j k z - mono 2 2 (n + 1) p j k z) + f3 z * (↑j * mono 2 2 n p (j - 1) k z) + (f1 z - f2 z) * (↑k * mono 2 2 n p j (k - 1) z))
  unfold FA.sum box
  --> ⊢ HD v (fun z => ∑ p ∈ range 2, ∑ n ∈ range (R p + A.x), ∑ k ∈ range (d + A.y), ∑ j ∈ range (d + A.y - k), (fun n p j k => A.C n p j k * (fun n p j k => mono 2 2 n p j k z) n p j k) n p j k) fun z => ∑ p ∈ range 2, ∑ n ∈ range (R p + A.x), ∑ k ∈ range (d + A.y), ∑ j ∈ range (d + A.y - k), (fun n p j k => A.C n p j k * (fun n p j k => …) n p j k) n p j k
  refine HD.sum _ fun p _ => HD.sum _ fun n _ => HD.sum _ fun k _ => HD.sum _ fun j _ => HD.smul ?_ _
  --> p : ℕ;  x✝³ : p ∈ range 2;  n : ℕ;  x✝² : n ∈ range (R p + A.x);  k : ℕ;  x✝¹ : k ∈ range (d + A.y)
  --> j : ℕ;  x✝ : j ∈ range (d + A.y - k)  ⊢ HD v (fun z => …) fun z => …
  have s : HD v sS _ := d1.add d2
  --> s : HD v sS fun x => f1 x + f2 x
  have a : HD v aA fun z => (f3 z - aA z * (f1 z + f2 z)) * (sS z)⁻¹ := (d3.mul (s.inv gen_s)).cast fun z => by unfold aA; /-> z : Pr  ⊢ f3 z * (sS z)⁻¹ + ‖z.1 - z.2‖ * (-1 * ((sS z)⁻¹ * (sS z)⁻¹ * (f1 z + f2 z))) = (f3 z - ‖z.1 - z.2‖ * (sS z)⁻¹ * (f1 z + f2 z)) * (sS z)⁻¹ -/ ring
  have b : HD v bB fun z => (f1 z - f2 z - bB z * (f1 z + f2 z)) * (sS z)⁻¹ := ((d1.sub d2).mul (s.inv gen_s)).cast fun z => by unfold bB; /-> z : Pr  ⊢ (f1 z - f2 z) * (sS z)⁻¹ + (‖z.1‖ - ‖z.2‖) * (-1 * ((sS z)⁻¹ * (sS z)⁻¹ * (f1 z + f2 z))) = (f1 z - f2 z - (‖z.1‖ - ‖z.2‖) * (sS z)⁻¹ * (f1 z + f2 z)) * (sS z)⁻¹ -/ ring
  simp only [mono22]
  refine (((((s.pow n).mul ((s.comp (F := Lg) (gen_s.mono fun z h => (Real.hasDerivAt_log h).add_const _)).pow p)).mul (a.pow j)).mul (b.pow k)).mul (s.smul (-1)).exp).congr (gen_s.mono fun z h => ?_)
  --> z : Space × Space;  h : sS z ≠ 0  ⊢ (long)
  rcases n with _ | n <;> rcases j with _ | j <;> rcases k with _ | k <;> push_cast [Nat.add_sub_cancel] <;> field_simp <;> ring

def Ps (w : ℕ) (z : Pr) : Space := if w = 0 then z.1 else z.2
def dv (w : ℕ) (k : Fin 3) : Pr := if w = 0 then (ee k, 0) else (0, ee k)
/-- The derivatives by `r₁` or `r₂`, and by `r₁₂`, divided by those distances. -/
def Fw (A : FA R d) (w : ℕ) (z : Pr) : ℝ := ((A.La hR).ev 2 2 z + (-1) ^ w * A.Db.ev 2 2 z) / (sS z * ‖Ps w z‖)
def Fu (A : FA R d) (z : Pr) : ℝ := A.Da.ev 2 2 z / (sS z * ‖z.1 - z.2‖)
def Lw (A : FA R d) (w : ℕ) (z : Pr) : ℝ :=
  ((((A.La hR).sub A).La hR).ev 2 2 z + 2 * (-1) ^ w * (A.La hR).Db.ev 2 2 z + A.Db.Db.ev 2 2 z + A.Da.Da.ev 2 2 z
    + (‖Ps w z‖ ^ 2 + ‖z.1 - z.2‖ ^ 2 - ‖Ps (1 - w) z‖ ^ 2) / (‖Ps w z‖ * ‖z.1 - z.2‖) * ((A.La hR).Da.ev 2 2 z + (-1) ^ w * A.Db.Da.ev 2 2 z)) / sS z ^ 2
  + 2 * Fw hR A w z + 2 * Fu A z

lemma FA.ev_ext {A B : FA R d} (e : ∀ n p j k, A.C n p j k = B.C n p j k) (g h : ℕ) (z : Pr) : A.ev g h z = B.ev g h z :=
  (A.hasSum _).unique ((B.hasSum _).congr_fun fun i => by rw [e])

lemma FA.laplace (A : FA R d) {w : ℕ} (hw : w < 2) : ∃ g1 g2 : Fin 3 → Pr → ℝ, (∀ k, HD (dv w k) (A.ev 2 2) (g1 k)) ∧ (∀ k, HD (dv w k) (g1 k) (g2 k)) ∧
    (∀ k z, g1 k z = Ps w z k * (Fw hR A w z + Fu A z) - Ps (1 - w) z k * Fu A z) ∧ ∀ᶠ z in gen Pr, ∑ k, g2 k z = Lw hR A w z := by
  have key (L : Pr →L[ℝ] Space) (hL : Surjective L) (c : ℝ) (h : ∀ k, L (dv w k) = c • ee k) (k : Fin 3) :
      HD (dv w k) (fun z => ‖L z‖) (fun z => c * (L z k * ‖L z‖⁻¹)) ∧ HD (dv w k) (fun z => c * (L z k * ‖L z‖⁻¹)) fun z => c ^ 2 * (1 - (L z k * ‖L z‖⁻¹) ^ 2) * ‖L z‖⁻¹ := by
    have a := HD.norm (dv w k) L hL
    --> a : HD (dv w k) (fun x => ‖L x‖) fun x => inner ℝ (L (dv w k)) (L x) * ‖L x‖⁻¹
    have b := (HD.unit L hL (dv w k) (ee k)).smul c
    --> b : HD (dv w k) (fun x => c * (inner ℝ (ee k) (L x) * ‖L x‖⁻¹)) fun x => c * ((inner ℝ (ee k) (L (dv w k)) - inner ℝ (ee k) (L x) * ‖L x‖⁻¹ * (inner ℝ (L (dv w k)) (L x) * ‖L x‖⁻¹)) * ‖L x‖⁻¹)
    simp only [h, real_inner_smul_left, real_inner_smul_right, inner_ee, ee_apply, if_true] at a b
    --> a : HD (dv w k) (fun x => ‖L x‖) fun x => c * (L x).ofLp k * ‖L x‖⁻¹
    --> b : HD (dv w k) (fun x => c * ((L x).ofLp k * ‖L x‖⁻¹)) fun x => c * ((c * 1 - (L x).ofLp k * ‖L x‖⁻¹ * (c * (L x).ofLp k * ‖L x‖⁻¹)) * ‖L x‖⁻¹)
    exact ⟨a.cast fun _ => by ring, b.cast fun _ => by ring⟩
  have k1 := key p1 p1_sur (1 - w) fun k => by interval_cases w <;> simp [dv]
  --> k1 : ∀ (k : Fin 3), (HD (dv w k) (fun z => ‖p1 z‖) fun z => (1 - ↑w) * ((p1 z).ofLp k * ‖p1 z‖⁻¹)) ∧ HD (dv w k) (fun z => (1 - ↑w) * ((p1 z).ofLp k * ‖p1 z‖⁻¹)) fun z => (1 - ↑w) ^ 2 * (1 - ((p1 z).ofLp k * ‖p1 z‖⁻¹) ^ 2) * ‖p1 z‖⁻¹
  have k2 := key p2 p2_sur w fun k => by interval_cases w <;> simp [dv]
  --> k2 : ∀ (k : Fin 3), (HD (dv w k) (fun z => ‖p2 z‖) fun z => ↑w * ((p2 z).ofLp k * ‖p2 z‖⁻¹)) ∧ HD (dv w k) (fun z => ↑w * ((p2 z).ofLp k * ‖p2 z‖⁻¹)) fun z => ↑w ^ 2 * (1 - ((p2 z).ofLp k * ‖p2 z‖⁻¹) ^ 2) * ‖p2 z‖⁻¹
  have k3 := key _ p3_sur ((-1) ^ w) fun k => by interval_cases w <;> simp [dv]
  --> k3 : ∀ (k : Fin 3), (HD (dv w k) (fun z => ‖(p1 - p2) z‖) fun z => (-1) ^ w * (((p1 - p2) z).ofLp k * ‖(p1 - p2) z‖⁻¹)) ∧ HD (dv w k) (fun z => (-1) ^ w * (((p1 - p2) z).ofLp k * ‖(p1 - p2) z‖⁻¹)) fun z => ((-1) ^ w) ^ 2 * (1 - (((p1 - p2) z).ofLp k * ‖(p1 - p2) z‖⁻¹) ^ 2) * ‖(p1 - p2) z‖⁻¹
  simp only [sub_apply, p1_apply, p2_apply] at k1 k2 k3
  --> k1 : ∀ (k : Fin 3), (HD (dv w k) (fun z => ‖z.1‖) fun z => (1 - ↑w) * (z.1.ofLp k * ‖z.1‖⁻¹)) ∧ HD (dv w k) (fun z => (1 - ↑w) * (z.1.ofLp k * ‖z.1‖⁻¹)) fun z => (1 - ↑w) ^ 2 * (1 - (z.1.ofLp k * ‖z.1‖⁻¹) ^ 2) * ‖z.1‖⁻¹
  --> k2 : ∀ (k : Fin 3), (HD (dv w k) (fun z => ‖z.2‖) fun z => ↑w * (z.2.ofLp k * ‖z.2‖⁻¹)) ∧ HD (dv w k) (fun z => ↑w * (z.2.ofLp k * ‖z.2‖⁻¹)) fun z => ↑w ^ 2 * (1 - (z.2.ofLp k * ‖z.2‖⁻¹) ^ 2) * ‖z.2‖⁻¹
  --> k3 : ∀ (k : Fin 3), (HD (dv w k) (fun z => ‖z.1 - z.2‖) fun z => (-1) ^ w * ((z.1 - z.2).ofLp k * ‖z.1 - z.2‖⁻¹)) ∧ HD (dv w k) (fun z => (-1) ^ w * ((z.1 - z.2).ofLp k * ‖z.1 - z.2‖⁻¹)) fun z => ((-1) ^ w) ^ 2 * (1 - ((z.1 - z.2).ofLp k * ‖z.1 - z.2‖⁻¹) ^ 2) * ‖z.1 - z.2‖⁻¹
  have H (A : FA R d) (k : Fin 3) := A.hd hR (k1 k).1 (k2 k).1 (k3 k).1
  --> H : ∀ (A : FA R d) (k : Fin 3), HD (dv w k) (A.ev 2 2) fun z => (sS z)⁻¹ * (((1 - ↑w) * (z.1.ofLp k * ‖z.1‖⁻¹) + ↑w * (z.2.ofLp k * ‖z.2‖⁻¹)) * (A.La hR).ev 2 2 z + (-1) ^ w * ((z.1 - z.2).ofLp k * ‖z.1 - z.2‖⁻¹) * A.Da.ev 2 2 z + ((1 - ↑w) * (z.1.ofLp k * ‖z.1‖⁻¹) - ↑w * (z.2.ofLp k * ‖z.2‖⁻¹)) * A.Db.ev 2 2 z)
  refine ⟨_, _, H A, fun k => (HD.inv (f := sS) ((k1 k).1.add (k2 k).1) gen_s).mul (((((k1 k).2.add (k2 k).2).mul (H _ k)).add ((k3 k).2.mul (H _ k))).add (((k1 k).2.sub (k2 k).2).mul (H _ k))),
    fun k z => by interval_cases w <;> simp [Fw, Fu, Ps] <;> ring, gen_pr.mono fun z ⟨n1, n2, n3⟩ => ?_⟩
  --> z : Pr;  x✝ : ‖z.1‖ ≠ 0 ∧ ‖z.2‖ ≠ 0 ∧ ‖z.1 - z.2‖ ≠ 0;  n1 : ‖z.1‖ ≠ 0;  n2 : ‖z.2‖ ≠ 0
  --> n3 : ‖z.1 - z.2‖ ≠ 0  ⊢ (long)
  have c1 := FA.ev_ext (A := A.Da.La hR) (B := (A.La hR).Da.add A.Da) (fun n p j k => by simp only [FA.La, FA.Da, FA.add, FA.sub, FA.mul, FA.Dl, FA.Ms]; push_cast; split_ifs <;> ring) 2 2 z
  --> c1 : (A.Da.La hR).ev 2 2 z = ((A.La hR).Da.add A.Da).ev 2 2 z  ⊢ (long)
  have c2 := FA.ev_ext (A := A.Db.La hR) (B := (A.La hR).Db.add A.Db) (fun n p j k => by simp only [FA.La, FA.Db, FA.add, FA.sub, FA.mul, FA.Dl, FA.Ms]; push_cast; split_ifs <;> ring) 2 2 z
  --> c2 : (A.Db.La hR).ev 2 2 z = ((A.La hR).Db.add A.Db).ev 2 2 z  ⊢ (long)
  have c3 := FA.ev_ext (A := A.Da.Db) (B := A.Db.Da) (fun n p j k => mul_left_comm ..) 2 2 z
  --> c3 : A.Da.Db.ev 2 2 z = A.Db.Da.ev 2 2 z  ⊢ (long)
  have c4 (B : FA R d) := FA.ev_ext (A := (B.sub A).La hR) (B := (B.La hR).sub (A.La hR)) (fun n p j k => by simp only [FA.La, FA.add, FA.sub, FA.mul, FA.Dl, FA.Ms]; split_ifs <;> ring) 2 2 z
  --> c4 : ∀ (B : FA R d), ((B.sub A).La hR).ev 2 2 z = ((B.La hR).sub (A.La hR)).ev 2 2 z  ⊢ (long)
  have geo (x y : Space) (σ P Q T U : ℝ) (hx : ‖x‖ ≠ 0) (hu : ‖x - y‖ ≠ 0) :
      ∑ k, (P * (x k * ‖x‖⁻¹) ^ 2 + 2 * Q * (x k * ‖x‖⁻¹) * ((x - y) k * ‖x - y‖⁻¹) + T * ((x - y) k * ‖x - y‖⁻¹) ^ 2 + U)
        = P + Q * (‖x‖ ^ 2 + ‖x - y‖ ^ 2 - ‖y‖ ^ 2) * ‖x‖⁻¹ * ‖x - y‖⁻¹ + T + 3 * U := by
    have a : ‖x‖ ^ 2 * ‖x‖⁻¹ ^ 2 = 1 := by field_simp
    have b : ‖x - y‖ ^ 2 * ‖x - y‖⁻¹ ^ 2 = 1 := by field_simp
    simp only [norm_sq3, Fin.sum_univ_three, PiLp.sub_apply] at a b ⊢
    --> a : (x.ofLp 0 ^ 2 + x.ofLp 1 ^ 2 + x.ofLp 2 ^ 2) * ‖x‖⁻¹ ^ 2 = 1
    --> b : ((x.ofLp 0 - y.ofLp 0) ^ 2 + (x.ofLp 1 - y.ofLp 1) ^ 2 + (x.ofLp 2 - y.ofLp 2) ^ 2) * ‖x - y‖⁻¹ ^ 2 = 1
    --> ⊢ (long)
    linear_combination P * a + T * b
  refine Eq.trans (Finset.sum_congr rfl fun k _ => ?_) ((geo (Ps w z) (Ps (1 - w) z) 0
    (((((A.La hR).sub A).La hR).ev 2 2 z + 2 * (-1) ^ w * (A.La hR).Db.ev 2 2 z + A.Db.Db.ev 2 2 z) / sS z ^ 2 - Fw hR A w z)
    (((A.La hR).Da.ev 2 2 z + (-1) ^ w * A.Db.Da.ev 2 2 z) / sS z ^ 2) (A.Da.Da.ev 2 2 z / sS z ^ 2 - Fu A z) (Fw hR A w z + Fu A z)
    (by interval_cases w <;> assumption) (by interval_cases w; exacts [n3, norm_sub_rev z.1 z.2 ▸ n3])).trans ?_)
  --> k : Fin 3;  x✝ : k ∈ Finset.univ  ⊢ (long)
  · simp only [c1, c2, c3, c4, FA.ev_add, FA.ev_sub, Fw, Fu]
    interval_cases w <;> simp only [Ps, Nat.reduceSub, one_ne_zero, if_true, if_false, PiLp.sub_apply, norm_sub_rev z.2] <;> push_cast <;> ring
  --> ⊢ ((((A.La hR).sub A).La hR).ev 2 2 z + 2 * (-1) ^ w * (A.La hR).Db.ev 2 2 z + A.Db.Db.ev 2 2 z) / sS z ^ 2 - Fw hR A w z + ((A.La hR).Da.ev 2 2 z + (-1) ^ w * A.Db.Da.ev 2 2 z) / sS z ^ 2 * (‖Ps w z‖ ^ 2 + ‖Ps w z - Ps (1 - w) z‖ ^ 2 - ‖Ps (1 - w) z‖ ^ 2) * ‖Ps w z‖⁻¹ * ‖Ps w z - Ps (1 - w) z‖⁻¹ + (A.Da.Da.ev 2 2 z / sS z ^ 2 - Fu A z) + 3 * (Fw hR A w z + Fu A z) = Lw hR A w z
  · unfold Lw
    --> ⊢ … = ((((A.La hR).sub A).La hR).ev 2 2 z + 2 * (-1) ^ w * (A.La hR).Db.ev 2 2 z + A.Db.Db.ev 2 2 z + A.Da.Da.ev 2 2 z + (‖Ps w z‖ ^ 2 + ‖z.1 - z.2‖ ^ 2 - ‖Ps (1 - w) z‖ ^ 2) / (‖Ps w z‖ * ‖z.1 - z.2‖) * ((A.La hR).Da.ev 2 2 z + (-1) ^ w * A.Db.Da.ev 2 2 z)) / sS z ^ 2 + 2 * Fw hR A w z + 2 * Fu A z
    interval_cases w <;> simp only [Ps, Nat.reduceSub, one_ne_zero, if_true, if_false, norm_sub_rev z.2] <;> ring

def den (z : Pr) : ℝ := sS z ^ 2 * aA z * (1 - bB z ^ 2)
lemma den_eq {z : Pr} (h : sS z ≠ 0) : den z = 4 * ‖z.1‖ * ‖z.2‖ * ‖z.1 - z.2‖ / sS z := by unfold den aA bB; field_simp; unfold sS; /-> ⊢ ‖z.1 - z.2‖ * ((‖z.1‖ + ‖z.2‖) ^ 2 - (‖z.1‖ - ‖z.2‖) ^ 2) = ‖z.1 - z.2‖ * ‖z.1‖ * ‖z.2‖ * 4 -/ ring
lemma gen_den : ∀ᶠ z in gen Pr, den z ≠ 0 := by
  filter_upwards [gen_pr, gen_s] with z ⟨a, b, c⟩ s; rw [den_eq s]; /-> z : Pr;  a : ‖z.1‖ ≠ 0;  b : ‖z.2‖ ≠ 0;  c : ‖z.1 - z.2‖ ≠ 0;  s : sS z ≠ 0  ⊢ 4 * ‖z.1‖ * ‖z.2‖ * ‖z.1 - z.2‖ / sS z ≠ 0 -/ positivity

def hOp (ε ls2 ld : ℝ) (f g3 g4 : FA R d) : FA R d :=
  let l := f.La hR
  let w2 := ((((l.sub f).La hR).add f.Db.Db).add f.Da.Da).add ((f.smul ε).add g4).Ms.Ms
  let w3 := (g3.sub (f.smul ls2)).Da.sub w2.Ma
  let y := f.Db.Da.Mb
  let w5 := ((((l.sub f.Db.Mb).smul ls2).add ((f.Db.sub l.Mb).smul ld)).add (f.Ms.smul 2)).add (l.Da.sub y).Ma
  (w3.sub w3.Mb.Mb).sub (((y.sub l.Da.Mb.Mb).add w5.Ma).smul 2)

lemma FA.ev_Da (A B : FA R d) (c : ℝ) (z : Pr) : (A.sub B).Da.ev 2 2 z = A.Da.ev 2 2 z - B.Da.ev 2 2 z ∧
    (A.add B).Da.ev 2 2 z = A.Da.ev 2 2 z + B.Da.ev 2 2 z ∧ (A.smul c).Da.ev 2 2 z = c * A.Da.ev 2 2 z := by
  simp only [FA.ev, FA.sum_Da, FA.sum_sub, FA.sum_add, FA.smul, FA.sum_mul, FA.mul_sum, and_self]

lemma ev_hOp : ∀ᶠ z in gen Pr, ∀ (ε ls2 ld : ℝ) (f g3 g4 : FA R d), (hOp hR ε ls2 ld f g3 g4).ev 2 2 z = den z *
    (-(1 / 2) * (Lw hR f 0 z + Lw hR f 1 z) - (‖z.1‖⁻¹ + ‖z.2‖⁻¹ + ε) * f.ev 2 2 z - (ls2 - 2 + ld) / 2 * Fw hR f 0 z - (ls2 - 2 - ld) / 2 * Fw hR f 1 z
      - (ls2 - 2) * Fu f z + Fu g3 z - g4.ev 2 2 z) := by
  filter_upwards [gen_pr, gen_s] with z ⟨a, b, c⟩ s ε ls2 ld f g3 g4
  --> z : Pr;  a : ‖z.1‖ ≠ 0;  b : ‖z.2‖ ≠ 0;  c : ‖z.1 - z.2‖ ≠ 0;  s : sS z ≠ 0;  ε ls2 ld : ℝ
  --> f g3 g4 : FA R d
  simp only [hOp, FA.ev_add, FA.ev_sub, FA.ev_smul, FA.ev_Ms, FA.ev_Ma, FA.ev_Mb, (FA.ev_Da _ _ 0 z).1, (FA.ev_Da _ f _ z).2.2, den_eq s, Lw, Fw, Fu, aA, bB,
    Ps, Nat.reduceSub, one_ne_zero, if_true, if_false]
  field_simp; unfold sS; ring

def el (a : ℕ) : ℝ := (ty a / 2 : ℕ)

lemma AA_term (A : FA R d) (a b a' b' : Orb) {u v : ℕ} (hu : u < 2) (hv : v < 2) : ∀ᶠ z in gen Pr,
    AA a' b' (fun z => X a (Ps u z) * X b (Ps v z) * A.ev 2 2 z) z =
      X a (Ps u z) * X b (Ps v z) * (-(1 / 2) * (Lw hR A 0 z + Lw hR A 1 z) - (‖z.1‖⁻¹ + ‖z.2‖⁻¹ + (en a' + en b')) * A.ev 2 2 z)
      - (el a * X a (Ps u z) * (Fw hR A u z + Fu A z) - el a * X a (Ps (1 - u) z) * Fu A z) * X b (Ps v z)
      - (el b * X b (Ps v z) * (Fw hR A v z + Fu A z) - el b * X b (Ps (1 - v) z) * Fu A z) * X a (Ps u z) - (if u = v then dp a b else 0) * A.ev 2 2 z := by
  have dX (a : Orb) {u w : ℕ} (hu : u < 2) (hw : w < 2) (k : Fin 3) : HD (dv w k) (fun z => X a (Ps u z)) fun _ => if u = w then along a k else 0 := by
    have e (x : Space) (t : ℝ) : X a (x + t • ee k) = X a x + t * along a k := by fin_cases a <;> fin_cases k <;> simp [X_eq, along, ee_apply]
    refine ⟨.of_forall fun z => ((hasDerivAt_mul_const _).const_add (X a (Ps u z))).congr_of_eventuallyEq (.of_forall fun t => ?_)⟩
    --> z : Pr;  t : ℝ
    --> ⊢ (fun t => X a (Ps u (z + t • dv w k))) t = (fun x => X a (Ps u z) + x * if u = w then ↑(along ↑a ↑k) else 0) t
    interval_cases u <;> interval_cases w <;> simp [Ps, dv, e]
  --> dX : ∀ (a : Orb) {u w : ℕ}, u < 2 → w < 2 → ∀ (k : Fin 3), HD (dv w k) (fun z => X a (Ps u z)) fun x => if u = w then ↑(along ↑a ↑k) else 0
  have one {w : ℕ} (hw : w < 2) : ∀ᶠ z in gen Pr, ∑ k, D (dv w k) (D (dv w k) fun z => X a (Ps u z) * X b (Ps v z) * A.ev 2 2 z) z =
      X a (Ps u z) * X b (Ps v z) * Lw hR A w z
      + (if u = w then 2 * (el a * X a (Ps w z) * (Fw hR A w z + Fu A z) - el a * X a (Ps (1 - w) z) * Fu A z) * X b (Ps v z) else 0)
      + (if v = w then 2 * (el b * X b (Ps w z) * (Fw hR A w z + Fu A z) - el b * X b (Ps (1 - w) z) * Fu A z) * X a (Ps u z) + if u = w then 2 * dp a b * A.ev 2 2 z else 0 else 0) := by
    obtain ⟨g1, g2, d1, d2, e1, e2⟩ := A.laplace hR hw
    --> g1 g2 : Fin 3 → Pr → ℝ;  d1 : ∀ (k : Fin 3), HD (dv w k) (A.ev 2 2) (g1 k)
    --> d2 : ∀ (k : Fin 3), HD (dv w k) (g1 k) (g2 k)
    --> e1 : ∀ (k : Fin 3) (z : Pr), g1 k z = (Ps w z).ofLp k * (Fw hR A w z + Fu A z) - (Ps (1 - w) z).ofLp k * Fu A z
    --> e2 : ∀ᶠ (z : Pr) in gen Pr, ∑ k, g2 k z = Lw hR A w z
    have T (k) := (dX a hu hw k).mul (dX b hv hw k)
    --> T : ∀ (k : Fin 3), HD (dv w k) (fun x => X a (Ps u x) * X b (Ps v x)) fun x => (if u = w then ↑(along ↑a ↑k) else 0) * X b (Ps v x) + X a (Ps u x) * if v = w then ↑(along ↑b ↑k) else 0
    filter_upwards [e2, eventually_all.2 fun k => ((T k).mul (d1 k)).eq2 (((((HD.const _ _).mul (dX b hv hw k)).add ((dX a hu hw k).mul (HD.const _ _))).mul (d1 k)).add ((T k).mul (d2 k)))] with z e2 e3
    --> z : Pr;  e2 : ∑ k, g2 k z = Lw hR A w z
    have eu (a : Orb) (x : Space) : el a * X a x = ∑ k : Fin 3, along a k * x k := by fin_cases a <;> simp [el, ty, X_eq, along, Fin.sum_univ_three, -Finset.sum_ite_eq']
    have ed : dp a b = ∑ k : Fin 3, (along a k : ℝ) * along b k := by rw [Fin.sum_univ_three]; clear * -; /-> ⊢ dp ↑a ↑b = ↑(along ↑a ↑0) * ↑(along ↑b ↑0) + ↑(along ↑a ↑1) * ↑(along ↑b ↑1) + ↑(along ↑a ↑2) * ↑(along ↑b ↑2) -/ fin_cases a <;> fin_cases b <;> simp [dp, along]
    simp only [e3, ← e2, e1, eu, ed]; simp only [Fin.sum_univ_three]
    split_ifs <;> ring
  filter_upwards [one two_pos, one one_lt_two] with z p q
  --> z : Pr
  simp only [dv, one_ne_zero, if_true, if_false] at p q
  rw [AA, hx, hy, p, q]
  interval_cases u <;> interval_cases v <;> simp only [Nat.reduceSub, one_ne_zero, zero_ne_one, if_true, if_false] <;> ring

lemma AA_lin (a b : Orb) : Lin (AA a b) :=
  ⟨fun h k => by filter_upwards [hx_lin.add h k, hy_lin.add h k] with z p q; simp only [AA, p, q]; ring, fun c f z => by simp only [AA, hx_lin.smul, hy_lin.smul]; /-> ⊢ c * hx f z + c * hy f z - (en ↑a + en ↑b) * (c * f z) = c * (hx f z + hy f z - (en ↑a + en ↑b) * f z) -/ ring⟩

def kp (a : Orb) (c : ℕ) : Orb := if c = 4 then 0 else a
/-- A pair function from its five tensor components. -/
def Comp (a b : Orb) (F : ℕ → Pr → ℝ) (z : Pr) : ℝ := ∑ c ∈ range 5, cf a b c * (X (kp a c) (Ps (c / 2 % 2) z) * X (kp b c) (Ps (1 - c % 2) z) * F c z)

lemma T_X (a : Orb) (w : ℕ) : (L2c 0).mem fun z => X a (Ps w z) := by
  unfold Ps; split_ifs
  --> h✝ : w = 0  ⊢ (L2c 0).mem fun z => X a z.1
  exacts [L2c_comp p1 p1_sur (T_mon _ _ _), L2c_comp p2 p2_sur (T_mon _ _ _)]
lemma FA.n2 (A : FA R d) (h : ∀ n p j k, A.C n p j k ≠ 0 → p < n ∨ p + j + k = 0) : N2.mem (A.ev 2 2) := by
  unfold FA.ev FA.sum box
  --> ⊢ N2.mem fun z => ∑ p ∈ range 2, ∑ n ∈ range (R p + A.x), ∑ k ∈ range (d + A.y), ∑ j ∈ range (d + A.y - k), (fun n p j k => A.C n p j k * (fun n p j k => mono 2 2 n p j k z) n p j k) n p j k
  refine Cls.sum _ _ fun p _ => Cls.sum _ _ fun n _ => Cls.sum _ _ fun k _ => Cls.sum _ _ fun j _ => ?_
  --> p : ℕ;  x✝³ : p ∈ range 2;  n : ℕ;  x✝² : n ∈ range (R p + A.x);  k : ℕ;  x✝¹ : k ∈ range (d + A.y)
  --> j : ℕ;  x✝ : j ∈ range (d + A.y - k)
  --> ⊢ N2.mem fun z => (fun n p j k => A.C n p j k * (fun n p j k => mono 2 2 n p j k z) n p j k) n p j k
  by_cases c : A.C n p j k = 0
  --> c : A.C n p j k = 0
  · simpa [c] using Cls.zero _
  --> c : ¬A.C n p j k = 0
  · exact Cls.smul _ _ (N2_mono (h _ _ _ _ c))

end Ne2
end
/-! Averages of tensors of rank at most four over rotations. -/
noncomputable section
namespace Ne2
open MeasureTheory Filter Topology Function
open Finset (range)
open Numerics (ty dp cf kept weight same dotCoef dotPair av lsum)

def Inv (F : Pr → ℝ) : Prop := ∀ (T : Space ≃ₗᵢ[ℝ] Space) (z : Pr), F (T z.1, T z.2) = F z
def dot (x y : Space) : ℝ := ∑ k, x k * y k

lemma Inv.rot {F : Pr → ℝ} (h : Inv F) (w x y z : ℕ) (M : Fin 3 → Fin 3 → ℝ) (o : ∀ v : Fin 3 → ℝ, ∑ i, (∑ j, M i j * v j) ^ 2 = ∑ i, v i ^ 2)
    (P : (Fin 3 → ℝ) → (Fin 3 → ℝ) → (Fin 3 → ℝ) → (Fin 3 → ℝ) → ℝ) :
    ∫ q, P (fun i => ∑ j, M i j * Ps w q j) (fun i => ∑ j, M i j * Ps x q j) (fun i => ∑ j, M i j * Ps y q j) (fun i => ∑ j, M i j * Ps z q j) * F q
      = ∫ q, P (Ps w q) (Ps x q) (Ps y q) (Ps z q) * F q := by
  let T : Space ≃ₗᵢ[ℝ] Space := LinearIsometry.toLinearIsometryEquiv ⟨Matrix.toEuclideanLin (Matrix.of M), fun v => by
    --> v : Space  ⊢ ‖(Matrix.toEuclideanLin (Matrix.of M)) v‖ = ‖v‖
    simp only [EuclideanSpace.norm_eq, Real.norm_eq_abs, sq_abs]; exact congrArg _ (o v)⟩ rfl
  refine Eq.trans (integral_congr_ae (.of_forall fun q => ?_))
    ((T.measurePreserving.prod T.measurePreserving).integral_comp (T.toHomeomorph.prodCongr T.toHomeomorph).measurableEmbedding _)
  --> q : Pr
  --> ⊢ (fun q => …) q = P (Ps w (Prod.map (⇑T) (⇑T) q)).ofLp (Ps x (Prod.map (⇑T) (⇑T) q)).ofLp (Ps y (Prod.map (⇑T) (⇑T) q)).ofLp (Ps z (Prod.map (⇑T) (⇑T) q)).ofLp * F (Prod.map (⇑T) (⇑T) q)
  have (w : ℕ) : (Ps w (T q.1, T q.2) : Fin 3 → ℝ) = fun i => ∑ j, M i j * Ps w q j := by unfold Ps; /-> ⊢ (if w = 0 then (T q.1, T q.2).1 else (T q.1, T q.2).2).ofLp = fun i => ∑ j, M i j * (if w = 0 then q.1 else q.2).ofLp j -/ split_ifs <;> rfl
  simp only [Prod.map, h T, this]

lemma Inv.perm {F : Pr → ℝ} (h : Inv F) (w x y z : ℕ) (π : Equiv.Perm (Fin 3)) (s : Fin 3 → ℕ)
    (P : (Fin 3 → ℝ) → (Fin 3 → ℝ) → (Fin 3 → ℝ) → (Fin 3 → ℝ) → ℝ) :
    ∫ q, P (fun i => (-1) ^ s i * Ps w q (π i)) (fun i => (-1) ^ s i * Ps x q (π i)) (fun i => (-1) ^ s i * Ps y q (π i)) (fun i => (-1) ^ s i * Ps z q (π i)) * F q
      = ∫ q, P (Ps w q) (Ps x q) (Ps y q) (Ps z q) * F q := by
  simpa using h.rot w x y z (fun i j => if j = π i then (-1) ^ s i else 0) (fun v => by
    --> v : Fin 3 → ℝ  ⊢ ∑ i, (∑ j, (if j = π i then (-1) ^ s i else 0) * v j) ^ 2 = ∑ i, v i ^ 2
    simpa [mul_pow, pow_right_comm _ _ 2] using Equiv.sum_comp π fun i => v i ^ 2) P

lemma Inv.rank2 {F : Pr → ℝ} (h : Inv F) (w x : ℕ) (I : ∀ i j, Integrable fun q => Ps w q i * Ps x q j * F q) (i j : Fin 3) :
    ∫ q, Ps w q i * Ps x q j * F q = if i = j then (∫ q, dot (Ps w q) (Ps x q) * F q) / 3 else 0 := by
  split_ifs with e
  --> e : i = j
  --> ⊢ ∫ (q : Pr), (Ps w q).ofLp i * (Ps x q).ofLp j * F q = (∫ (q : Pr), dot (Ps w q) (Ps x q) * F q) / 3
  · subst e
    --> ⊢ ∫ (q : Pr), (Ps w q).ofLp i * (Ps x q).ofLp i * F q = (∫ (q : Pr), dot (Ps w q) (Ps x q) * F q) / 3
    have p (k : Fin 3) := h.perm w x 0 0 (Equiv.swap i k) 0 fun a b _ _ => a i * b i
    --> p : ∀ (k : Fin 3), ∫ (q : Pr), (fun i_1 => (-1) ^ 0 i_1 * (Ps w q).ofLp ((Equiv.swap i k) i_1)) i * (fun i_1 => (-1) ^ 0 i_1 * (Ps x q).ofLp ((Equiv.swap i k) i_1)) i * F q = ∫ (q : Pr), (Ps w q).ofLp i * (Ps x q).ofLp i * F q
    simp only [Pi.zero_apply, pow_zero, one_mul, Equiv.swap_apply_left] at p
    --> p : ∀ (k : Fin 3), ∫ (q : Pr), (Ps w q).ofLp k * (Ps x q).ofLp k * F q = …
    simp only [dot, Finset.sum_mul]
    --> ⊢ … = (∫ (q : Pr), ∑ i, (Ps w q).ofLp i * (Ps x q).ofLp i * F q) / 3
    rw [integral_finsetSum _ fun k _ => I k k, Finset.sum_congr rfl fun k _ => p k]; /-> ⊢ … = (∑ k, ∫ (q : Pr), …) / 3 -/ simp
  --> e : ¬i = j  ⊢ ∫ (q : Pr), (Ps w q).ofLp i * (Ps x q).ofLp j * F q = 0
  · have p := h.perm w x 0 0 1 (fun k => if i = k then 1 else 0) fun a b _ _ => a i * b j
    --> p : ∫ (q : Pr), (fun i_1 => ((-1) ^ if i = i_1 then 1 else 0) * (Ps w q).ofLp (1 i_1)) i * (fun i_1 => ((-1) ^ if i = i_1 then 1 else 0) * (Ps x q).ofLp (1 i_1)) j * F q = ∫ (q : Pr), (Ps w q).ofLp i * (Ps x q).ofLp j * F q
    simp [e, integral_neg] at p; /-> p : -∫ (a : Pr), (Ps w a).ofLp i * (Ps x a).ofLp j * F a = ∫ (q : Pr), (Ps w q).ofLp i * (Ps x q).ofLp j * F q -/ linarith

lemma Inv.rank4 {F : Pr → ℝ} (h : Inv F) (w x y z : ℕ) (I : ∀ i j k l, Integrable fun q => Ps w q i * Ps x q j * Ps y q k * Ps z q l * F q) :
    ∃ A B C : ℝ, ∀ i j k l, HI volume (fun q => Ps w q i * Ps x q j * Ps y q k * Ps z q l * F q)
      ((if i = j ∧ k = l then A else 0) + (if i = k ∧ j = l then B else 0) + if i = l ∧ j = k then C else 0) := by
  obtain ⟨t, ht⟩ : ∃ t : Fin 3 → Fin 3 → Fin 3 → Fin 3 → ℝ, ∀ i j k l, HI volume (fun q => Ps w q i * Ps x q j * Ps y q k * Ps z q l * F q) (t i j k l) :=
    ⟨_, fun i j k l => HI.of (I i j k l)⟩
  have sp (π : Equiv.Perm (Fin 3)) (s : Fin 3 → ℕ) (i j k l : Fin 3) : (-1) ^ (s i + s j + s k + s l) * t (π i) (π j) (π k) (π l) = t i j k l :=
    ((((ht _ _ _ _).smul _).cast fun q => by ring).2).symm.trans ((h.perm w x y z π s fun a b c d => a i * b j * c k * d l).trans (ht i j k l).2)
  have p (π : Equiv.Perm (Fin 3)) (i j k l : Fin 3) : t (π i) (π j) (π k) (π l) = t i j k l := by simpa using sp π 0 i j k l
  obtain ⟨A, B, C, E, cl⟩ : ∃ A B C E : ℝ, ∀ i j k l, t i j k l = if i = j ∧ j = k ∧ k = l then E else
      (if i = j ∧ k = l then A else 0) + (if i = k ∧ j = l then B else 0) + if i = l ∧ j = k then C else 0 := by
    refine ⟨t 0 0 1 1, t 0 1 0 1, t 0 1 1 0, t 0 0 0 0, fun i j k l => ?_⟩
    --> i j k l : Fin 3
    --> ⊢ t i j k l = if i = j ∧ j = k ∧ k = l then t 0 0 0 0 else ((if i = j ∧ k = l then t 0 0 1 1 else 0) + if i = k ∧ j = l then t 0 1 0 1 else 0) + if i = l ∧ j = k then t 0 1 1 0 else 0
    have ex : ∀ i j : Fin 3, ∃ π : Equiv.Perm (Fin 3), π 0 = i ∧ (j = i ∨ π 1 = j) := by decide
    rcases (by decide : ∀ i j k l : Fin 3, (i = j ∧ k = l ∨ i = k ∧ j = l ∨ i = l ∧ j = k) ∨ ¬(i = j ∧ k = l ∨ i = k ∧ j = l ∨ i = l ∧ j = k) ∧
      ∃ m, Odd ((if i = m then 1 else 0) + (if j = m then 1 else 0) + (if k = m then 1 else 0) + (if l = m then 1 else 0))) i j k l with (⟨rfl, rfl⟩ | ⟨rfl, rfl⟩ | ⟨rfl, rfl⟩) | ⟨n, m, o⟩
    --> ⊢ t i i k k = if i = i ∧ i = k ∧ k = k then t 0 0 0 0 else ((if i = i ∧ k = k then t 0 0 1 1 else 0) + if i = k ∧ i = k then t 0 1 0 1 else 0) + if i = k ∧ i = k then t 0 1 1 0 else 0
    · obtain ⟨π, rfl, rfl | rfl⟩ := ex i k <;> simp [p]
    --> ⊢ t i j i j = if i = j ∧ j = i ∧ i = j then t 0 0 0 0 else ((if i = j ∧ i = j then t 0 0 1 1 else 0) + if i = i ∧ j = j then t 0 1 0 1 else 0) + if i = j ∧ j = i then t 0 1 1 0 else 0
    · obtain ⟨π, rfl, rfl | rfl⟩ := ex i j <;> simp [p]
    --> ⊢ t i j j i = if i = j ∧ j = j ∧ j = i then t 0 0 0 0 else ((if i = j ∧ j = i then t 0 0 1 1 else 0) + if i = j ∧ j = i then t 0 1 0 1 else 0) + if i = i ∧ j = j then t 0 1 1 0 else 0
    · obtain ⟨π, rfl, rfl | rfl⟩ := ex i j <;> simp [p]
    --> n : ¬(i = j ∧ k = l ∨ i = k ∧ j = l ∨ i = l ∧ j = k);  m : Fin 3
    --> o : Odd ((((if i = m then 1 else 0) + if j = m then 1 else 0) + if k = m then 1 else 0) + if l = m then 1 else 0)
    have := sp 1 (fun k => if k = m then 1 else 0) i j k l
    --> this : (-1) ^ ((((if i = m then 1 else 0) + if j = m then 1 else 0) + if k = m then 1 else 0) + if l = m then 1 else 0) * t (1 i) (1 j) (1 k) (1 l) = t i j k l
    rw [o.neg_one_pow] at this
    --> this : -1 * t (1 i) (1 j) (1 k) (1 l) = t i j k l
    rw [if_neg (by omega), if_neg (by omega), if_neg (by omega), if_neg (by omega)]
    --> ⊢ t i j k l = 0 + 0 + 0
    simp only [Equiv.Perm.one_apply] at this; /-> this : -1 * t i j k l = t i j k l -/ linarith
  let M : Fin 3 → Fin 3 → ℝ := ![![3 / 5, 4 / 5, 0], ![-4 / 5, 3 / 5, 0], ![0, 0, 1]]
  have r := (((HI.univ fun i => HI.univ fun j => HI.univ fun k => HI.univ fun l => (ht i j k l).smul (M 0 i * M 0 j * M 0 k * M 0 l)).cast fun q => by
    --> q : Pr
    --> ⊢ (fun i => ∑ j, M i j * (Ps w q).ofLp j) 0 * (fun i => ∑ j, M i j * (Ps x q).ofLp j) 0 * (fun i => ∑ j, M i j * (Ps y q).ofLp j) 0 * (fun i => ∑ j, M i j * (Ps z q).ofLp j) 0 * F q = ∑ i, ∑ i_1, ∑ i_2, ∑ i_3, M 0 i * M 0 i_1 * M 0 i_2 * M 0 i_3 * ((Ps w q).ofLp i * (Ps x q).ofLp i_1 * (Ps y q).ofLp i_2 * (Ps z q).ofLp i_3 * F q)
    simp only [Fin.sum_univ_three]; ring).2).symm.trans ((h.rot w x y z M (fun v => by simp [M, Fin.sum_univ_three]; ring) fun a b c d => a 0 * b 0 * c 0 * d 0).trans (ht 0 0 0 0).2)
  --> r : ∑ i, ∑ i_1, ∑ i_2, ∑ i_3, M 0 i * M 0 i_1 * M 0 i_2 * M 0 i_3 * t i i_1 i_2 i_3 = t 0 0 0 0
  simp only [Fin.sum_univ_three] at r
  simp [M, cl] at r
  --> r : 3 / 5 * (3 / 5) * (3 / 5) * (3 / 5) * E + 3 / 5 * (3 / 5) * (4 / 5) * (4 / 5) * A + (3 / 5 * (4 / 5) * (3 / 5) * (4 / 5) * B + 3 / 5 * (4 / 5) * (4 / 5) * (3 / 5) * C) + (4 / 5 * (3 / 5) * (3 / 5) * (4 / 5) * C + 4 / 5 * (3 / 5) * (4 / 5) * (3 / 5) * B + (4 / 5 * (4 / 5) * (3 / 5) * (3 / 5) * A + 4 / 5 * (4 / 5) * (4 / 5) * (4 / 5) * E)) = E
  refine ⟨A, B, C, fun i j k l => (ht i j k l).val ?_⟩
  --> i j k l : Fin 3  ⊢ … = t i j k l
  rw [cl]; by_cases c : i = j ∧ j = k ∧ k = l
  --> c : i = j ∧ j = k ∧ k = l
  --> ⊢ … = if i = j ∧ j = k ∧ k = l then E else ((if i = j ∧ k = l then A else 0) + if i = k ∧ j = l then B else 0) + if i = l ∧ j = k then C else 0
  · simp [c]; /-> ⊢ A + B + C = E -/ linarith
  --> c : ¬(i = j ∧ j = k ∧ k = l)
  --> ⊢ … = if i = j ∧ j = k ∧ k = l then E else ((if i = j ∧ k = l then A else 0) + if i = k ∧ j = l then B else 0) + if i = l ∧ j = k then C else 0
  · rw [if_neg c]

lemma X_le (a : Orb) (w : ℕ) (z : Pr) : |X a (Ps w z)| ≤ sS z ^ (ty a / 2) := by
  have (k : Fin 3) : |Ps w z k| ≤ sS z := (PiLp.norm_apply_le (Ps w z) k).trans (by unfold Ps sS; /-> k : Fin 3  ⊢ ‖if w = 0 then z.1 else z.2‖ ≤ ‖z.1‖ + ‖z.2‖ -/ split_ifs <;> simp)
  fin_cases a <;> simp [X_eq, ty, this]

def pe (i : Fin 3) : Orb := ⟨i + 2, by omega⟩

lemma dot_poly (l m : ℕ) (hl : l < 2) (hm : m < 2) {w x y z : ℕ} (hw : w < 2) (hx : x < 2) (hy : y < 2) (hz : z < 2) {q : Pr} (s : sS q ≠ 0) :
    dot (Ps w q) (Ps x q) ^ l * dot (Ps y q) (Ps z q) ^ m = sS q ^ (2 * l + 2 * m) * ∑ j ∈ range 3, ∑ k ∈ range 5, dotPair l (w + x) m (y + z) j k * (aA q ^ (2 * j) * bB q ^ k) := by
  have one {l w x : ℕ} (hl : l < 2) (hw : w < 2) (hx : x < 2) : dot (Ps w q) (Ps x q) ^ l = sS q ^ (2 * l) * ∑ j ∈ range 2, ∑ k ∈ range 3, dotCoef l (w + x) j k * (aA q ^ (2 * j) * bB q ^ k) := by
    have d (x y : Space) : dot x y = (‖x‖ ^ 2 + ‖y‖ ^ 2 - ‖x - y‖ ^ 2) / 2 := by simp only [dot, norm_sq3, Fin.sum_univ_three, PiLp.sub_apply]; /-> ⊢ x.ofLp 0 * y.ofLp 0 + x.ofLp 1 * y.ofLp 1 + x.ofLp 2 * y.ofLp 2 = (x.ofLp 0 ^ 2 + x.ofLp 1 ^ 2 + x.ofLp 2 ^ 2 + (y.ofLp 0 ^ 2 + y.ofLp 1 ^ 2 + y.ofLp 2 ^ 2) - ((x.ofLp 0 - y.ofLp 0) ^ 2 + (x.ofLp 1 - y.ofLp 1) ^ 2 + (x.ofLp 2 - y.ofLp 2) ^ 2)) / 2 -/ ring
    simp only [Finset.sum_range_succ, Finset.sum_range_zero]
    --> ⊢ dot (Ps w q) (Ps x q) ^ l = sS q ^ (2 * l) * (0 + (0 + dotCoef l (w + x) 0 0 * (aA q ^ (2 * 0) * bB q ^ 0) + dotCoef l (w + x) 0 1 * (aA q ^ (2 * 0) * bB q ^ 1) + dotCoef l (w + x) 0 2 * (aA q ^ (2 * 0) * bB q ^ 2)) + (0 + dotCoef l (w + x) 1 0 * (aA q ^ (2 * 1) * bB q ^ 0) + dotCoef l (w + x) 1 1 * (aA q ^ (2 * 1) * bB q ^ 1) + dotCoef l (w + x) 1 2 * (aA q ^ (2 * 1) * bB q ^ 2)))
    interval_cases l; /-> hl : 0 < 2  ⊢ dot (Ps w q) (Ps x q) ^ 0 = sS q ^ (2 * 0) * (0 + (0 + dotCoef 0 (w + x) 0 0 * (aA q ^ (2 * 0) * bB q ^ 0) + dotCoef 0 (w + x) 0 1 * (aA q ^ (2 * 0) * bB q ^ 1) + dotCoef 0 (w + x) 0 2 * (aA q ^ (2 * 0) * bB q ^ 2)) + (0 + dotCoef 0 (w + x) 1 0 * (aA q ^ (2 * 1) * bB q ^ 0) + dotCoef 0 (w + x) 1 1 * (aA q ^ (2 * 1) * bB q ^ 1) + dotCoef 0 (w + x) 1 2 * (aA q ^ (2 * 1) * bB q ^ 2))) -/ · simp [dotCoef]
    --> hl : 1 < 2
    --> ⊢ dot (Ps w q) (Ps x q) ^ 1 = sS q ^ (2 * 1) * (0 + (0 + dotCoef 1 (w + x) 0 0 * (aA q ^ (2 * 0) * bB q ^ 0) + dotCoef 1 (w + x) 0 1 * (aA q ^ (2 * 0) * bB q ^ 1) + dotCoef 1 (w + x) 0 2 * (aA q ^ (2 * 0) * bB q ^ 2)) + (0 + dotCoef 1 (w + x) 1 0 * (aA q ^ (2 * 1) * bB q ^ 0) + dotCoef 1 (w + x) 1 1 * (aA q ^ (2 * 1) * bB q ^ 1) + dotCoef 1 (w + x) 1 2 * (aA q ^ (2 * 1) * bB q ^ 2)))
    interval_cases w <;> interval_cases x <;> simp [dotCoef, d, Ps, aA, bB, norm_sub_rev q.2 q.1] <;> field_simp <;> unfold sS <;> ring
  have z1 (l z k : ℕ) : dotCoef l z 2 k = 0 ∧ dotCoef l z k 3 = 0 ∧ dotCoef l z k 4 = 0 := by simp [dotCoef]
  rw [one hl hw hx, one hm hy hz]
  --> ⊢ (sS q ^ (2 * l) * ∑ j ∈ range 2, ∑ k ∈ range 3, dotCoef l (w + x) j k * (aA q ^ (2 * j) * bB q ^ k)) * (sS q ^ (2 * m) * ∑ j ∈ range 2, ∑ k ∈ range 3, dotCoef m (y + z) j k * (aA q ^ (2 * j) * bB q ^ k)) = …
  simp only [Finset.sum_range_succ, Finset.sum_range_zero]
  simp only [dotPair, Finset.sum_range_succ, Finset.sum_range_zero, Nat.reduceSub, z1, zero_mul, mul_zero, add_zero, zero_add]; ring

theorem Inv.average {F : Pr → ℝ} (h : Inv F) (a b c d : Orb) {w x y z : ℕ} (hw : w < 2) (hx : x < 2) (hy : y < 2) (hz : z < 2) {K : ℕ → ℕ → ℝ}
    (hK : ∀ j k, HI volume (fun q => sS q ^ (ty a / 2 + ty b / 2 + ty c / 2 + ty d / 2) * (aA q ^ (2 * j) * bB q ^ k) * F q) (K j k)) :
    HI volume (fun q => X a (Ps w q) * X b (Ps x q) * X c (Ps y q) * X d (Ps z q) * F q) (1 / 30 * ∑ j ∈ range 3, ∑ k ∈ range 5, Numerics.average a b c d w x y z j k * K j k) := by
  have I (a' b' c' d' : Orb) (e : ty a / 2 + ty b / 2 + ty c / 2 + ty d / 2 = ty a' / 2 + ty b' / 2 + ty c' / 2 + ty d' / 2) :
      Integrable fun q => X a' (Ps w q) * X b' (Ps x q) * X c' (Ps y q) * X d' (Ps z q) * F q := by
    have m : AEStronglyMeasurable F := ((hK 0 0).1.1.mul (Measurable.aestronglyMeasurable (f := fun q => (sS q ^ (ty a / 2 + ty b / 2 + ty c / 2 + ty d / 2))⁻¹) (by unfold sS; fun_prop))).congr
      ((gen_ae gen_s).mono fun q s => by simp; /-> q : Space × Space;  s : sS q ≠ 0  ⊢ sS q ^ (ty ↑a / 2 + ty ↑b / 2 + ty ↑c / 2 + ty ↑d / 2) * F q * (sS q ^ (ty ↑a / 2 + ty ↑b / 2 + ty ↑c / 2 + ty ↑d / 2))⁻¹ = F q -/ field_simp)
    refine (hK 0 0).1.mono (((((T_X _ _).1.1.meas.mul (T_X _ _).1.1.meas).mul (T_X _ _).1.1.meas).mul (T_X _ _).1.1.meas).mul m) (.of_forall fun q => ?_)
    --> q : Space × Space
    --> ⊢ ‖…‖ ≤ ‖sS q ^ (ty ↑a / 2 + ty ↑b / 2 + ty ↑c / 2 + ty ↑d / 2) * (aA q ^ (2 * 0) * bB q ^ 0) * F q‖
    have s : 0 ≤ sS q := by unfold sS; /-> ⊢ 0 ≤ ‖q.1‖ + ‖q.2‖ -/ positivity
    rw [e]; simp only [norm_mul, pow_add, mul_zero, pow_zero, mul_one, Real.norm_eq_abs, abs_pow, abs_of_nonneg s]
    --> ⊢ |X a' (Ps w q)| * |X b' (Ps x q)| * |X c' (Ps y q)| * |X d' (Ps z q)| * |F q| ≤ sS q ^ (ty ↑a' / 2) * sS q ^ (ty ↑b' / 2) * sS q ^ (ty ↑c' / 2) * sS q ^ (ty ↑d' / 2) * |F q|
    gcongr <;> exact X_le ..
  have lt (a : ℕ) : ty a / 2 < 2 := by unfold ty; /-> ⊢ min a 2 / 2 < 2 -/ omega
  have part (a b c d : Orb) {w x y z L : ℕ} (hw : w < 2) (hx : x < 2) (hy : y < 2) (hz : z < 2) (hK : ∀ j k, HI volume (fun q => sS q ^ L * (aA q ^ (2 * j) * bB q ^ k) * F q) (K j k))
      (e : L = ty a / 2 + ty b / 2 + ty c / 2 + ty d / 2) :
      weight a b c d * ∑ j ∈ range 3, ∑ k ∈ range 5, dotPair (ty a / 2) (w + x) (ty c / 2) (y + z) j k * K j k =
        weight a b c d * ∫ q, dot (Ps w q) (Ps x q) ^ (ty a / 2) * dot (Ps y q) (Ps z q) ^ (ty c / 2) * F q := by
    by_cases c' : L = 2 * (ty a / 2) + 2 * (ty c / 2)
    --> c' : L = 2 * (ty ↑a / 2) + 2 * (ty ↑c / 2)
    · refine congrArg _ ((HI.sum _ fun j _ => HI.sum _ fun k _ => (hK j k).smul _).congr ((gen_ae gen_s).mono fun q s => ?_)).2.symm
      --> q : Space × Space;  s : sS q ≠ 0
      --> ⊢ … = ∑ i ∈ range 3, ∑ i_1 ∈ range 5, dotPair (ty ↑a / 2) (w + x) (ty ↑c / 2) (y + z) i i_1 * (sS q ^ L * (aA q ^ (2 * i) * bB q ^ i_1) * F q)
      simp only [dot_poly _ _ (lt a) (lt c) hw hx hy hz s, Finset.mul_sum, Finset.sum_mul, c']; congr! 2; ring
    --> c' : ¬L = 2 * (ty ↑a / 2) + 2 * (ty ↑c / 2)
    · have : weight a b c d = 0 := by unfold ty at e c'; rw [weight, if_neg (by omega)]; unfold same; /-> e : L = min (↑a) 2 / 2 + min (↑b) 2 / 2 + min (↑c) 2 / 2 + min (↑d) 2 / 2;  c' : ¬L = 2 * (min (↑a) 2 / 2) + 2 * (min (↑c) 2 / 2)  ⊢ 10 * ((if ↑a = ↑b ∨ ↑a < 2 ∧ ↑b < 2 then 1 else 0) * if ↑c = ↑d ∨ ↑c < 2 ∧ ↑d < 2 then 1 else 0) = 0 -/ split_ifs <;> first | omega | simp
      simp [this]
  refine ⟨I a b c d rfl, ?_⟩
  --> ⊢ ∫ (x_1 : Pr), X a (Ps w x_1) * X b (Ps x x_1) * X c (Ps y x_1) * X d (Ps z x_1) * F x_1 = 1 / 30 * …
  conv_rhs => simp only [Numerics.average, add_mul, Finset.sum_add_distrib, mul_assoc, ← Finset.mul_sum]
  --> ⊢ … = 1 / 30 * (weight ↑a ↑b ↑c ↑d * ∑ i ∈ range 3, ∑ i_1 ∈ range 5, dotPair (ty ↑a / 2) (w + x) (ty ↑c / 2) (y + z) i i_1 * K i i_1 + weight ↑a ↑c ↑b ↑d * ∑ i ∈ range 3, ∑ i_1 ∈ range 5, dotPair (ty ↑a / 2) (w + y) (ty ↑b / 2) (x + z) i i_1 * K i i_1 + weight ↑a ↑d ↑b ↑c * ∑ i ∈ range 3, ∑ i_1 ∈ range 5, dotPair (ty ↑a / 2) (w + z) (ty ↑b / 2) (x + y) i i_1 * K i i_1)
  rw [part a b c d hw hx hy hz hK rfl, part a c b d hw hy hx hz hK (by ring), part a d b c hw hz hx hy hK (by ring)]
  --> ⊢ … = 1 / 30 * (((weight ↑a ↑b ↑c ↑d * ∫ (q : Pr), dot (Ps w q) (Ps x q) ^ (ty ↑a / 2) * dot (Ps y q) (Ps z q) ^ (ty ↑c / 2) * F q) + weight ↑a ↑c ↑b ↑d * ∫ (q : Pr), dot (Ps w q) (Ps y q) ^ (ty ↑a / 2) * dot (Ps x q) (Ps z q) ^ (ty ↑b / 2) * F q) + weight ↑a ↑d ↑b ↑c * ∫ (q : Pr), dot (Ps w q) (Ps z q) ^ (ty ↑a / 2) * dot (Ps x q) (Ps y q) ^ (ty ↑b / 2) * F q)
  have cs (a : Orb) : (a.val < 2 ∧ ¬ 2 ≤ a.val ∧ ty a / 2 = 0 ∧ (∀ x, X a x = 1) ∧ ∀ i, a.val ≠ (pe i).val ∧ (pe i).val ≠ a.val) ∨ ∃ i, a = pe i := by
    by_cases l : a.val < 2
    --> l : ↑a < 2
    · exact .inl ⟨l, by omega, by unfold ty; omega, by fin_cases a <;> simp [X_eq] at l ⊢, fun i => by simp only [pe]; /-> i : Fin 3  ⊢ ↑a ≠ ↑i + 2 ∧ ↑i + 2 ≠ ↑a -/ omega⟩
    --> l : ¬↑a < 2
    · exact .inr ⟨⟨a - 2, by omega⟩, Fin.ext (by simp only [pe]; /-> ⊢ ↑a = ↑a - 2 + 2 -/ omega)⟩
  have P (i : Fin 3) : ¬ (pe i).val < 2 ∧ 2 ≤ (pe i).val ∧ ty (pe i) / 2 = 1 ∧ (∀ x, X (pe i) x = x i) ∧ ∀ j, (pe i).val = (pe j).val ↔ i = j :=
    ⟨by simp [pe], by simp [pe], by simp [pe, ty], by fin_cases i <;> simp [X_eq, pe], by simp [pe, Fin.val_inj]⟩
  have odd := h.perm w x y z 1 1
  --> odd : ∀ (P : (Fin 3 → ℝ) → (Fin 3 → ℝ) → (Fin 3 → ℝ) → (Fin 3 → ℝ) → ℝ), ∫ (q : Pr), (P (fun i => (-1) ^ 1 i * (Ps w q).ofLp (1 i)) (fun i => (-1) ^ 1 i * (Ps x q).ofLp (1 i)) (fun i => (-1) ^ 1 i * (Ps y q).ofLp (1 i)) fun i => (-1) ^ 1 i * (Ps z q).ofLp (1 i)) * F q = ∫ (q : Pr), P (Ps w q).ofLp (Ps x q).ofLp (Ps y q).ofLp (Ps z q).ofLp * F q
  have J (i j k l : Fin 3) := I (if a.val < 2 then a else pe i) (if b.val < 2 then b else pe j) (if c.val < 2 then c else pe k) (if d.val < 2 then d else pe l) (by
    --> i j k l : Fin 3
    --> ⊢ ty ↑a / 2 + ty ↑b / 2 + ty ↑c / 2 + ty ↑d / 2 = ty ↑(if ↑a < 2 then a else pe i) / 2 + ty ↑(if ↑b < 2 then b else pe j) / 2 + ty ↑(if ↑c < 2 then c else pe k) / 2 + ty ↑(if ↑d < 2 then d else pe l) / 2
    have (a : Orb) (i : Fin 3) : ty (if a.val < 2 then a else pe i : Orb) = ty a := by split_ifs; rfl; simp only [ty, pe]; /-> h✝ : ¬↑a < 2  ⊢ min (↑i + 2) 2 = min (↑a) 2 -/ omega
    simp only [this])
  --> J : ∀ (i j k l : Fin 3), Integrable (fun q => X (if ↑a < 2 then a else pe i) (Ps w q) * X (if ↑b < 2 then b else pe j) (Ps x q) * X (if ↑c < 2 then c else pe k) (Ps y q) * X (if ↑d < 2 then d else pe l) (Ps z q) * F q) volume
  simp only [Pi.one_apply, pow_one, neg_one_mul, Equiv.Perm.one_apply] at odd
  --> odd : ∀ (P : …), ∫ (q : Pr), (P (fun i => -(Ps w q).ofLp i) (fun i => -(Ps x q).ofLp i) (fun i => -(Ps y q).ofLp i) fun i => -(Ps z q).ofLp i) * F q = …
  clear I hK part
  rcases cs a with ha | ⟨i, ha⟩ <;> rcases cs b with hb | ⟨j, hb⟩ <;> rcases cs c with hc | ⟨k, hc⟩ <;> rcases cs d with hd | ⟨l, hd⟩ <;>
    simp only [weight, same, ha, hb, hc, hd, P, if_true, if_false, and_true, true_and, and_false, false_and, or_true, or_false, one_mul, mul_one, mul_zero, zero_mul, add_zero, zero_add, pow_zero, pow_one, forall_const] at J ⊢
  --> ha : ↑a < 2 ∧ ¬2 ≤ ↑a ∧ ty ↑a / 2 = 0 ∧ (∀ (x : Space), X a x = 1) ∧ ∀ (i : Fin 3), ↑a ≠ ↑(pe i) ∧ ↑(pe i) ≠ ↑a
  --> hb : ↑b < 2 ∧ ¬2 ≤ ↑b ∧ ty ↑b / 2 = 0 ∧ (∀ (x : Space), X b x = 1) ∧ ∀ (i : Fin 3), ↑b ≠ ↑(pe i) ∧ ↑(pe i) ≠ ↑b
  --> hc : ↑c < 2 ∧ ¬2 ≤ ↑c ∧ ty ↑c / 2 = 0 ∧ (∀ (x : Space), X c x = 1) ∧ ∀ (i : Fin 3), ↑c ≠ ↑(pe i) ∧ ↑(pe i) ≠ ↑c
  --> hd : ↑d < 2 ∧ ¬2 ≤ ↑d ∧ ty ↑d / 2 = 0 ∧ (∀ (x : Space), X d x = 1) ∧ ∀ (i : Fin 3), ↑d ≠ ↑(pe i) ∧ ↑(pe i) ≠ ↑d
  --> J : Integrable (fun q => F q) volume
  --> ⊢ ∫ (x : Pr), F x = 1 / 30 * (((10 * ∫ (x : Pr), F x) + 10 * ∫ (x : Pr), F x) + 10 * ∫ (x : Pr), F x)
  case inl.inl.inl.inl => ring
  case inr.inr.inr.inr =>
    --> i : Fin 3;  ha : a = pe i;  j : Fin 3;  hb : b = pe j;  k : Fin 3;  hc : c = pe k;  l : Fin 3
    --> hd : d = pe l
    --> J : ∀ (i j k l : Fin 3), Integrable (fun q => (Ps w q).ofLp i * (Ps x q).ofLp j * (Ps y q).ofLp k * (Ps z q).ofLp l * F q) volume
    --> ⊢ (long)
    obtain ⟨A, B, C, t⟩ := h.rank4 w x y z J
    --> A B C : ℝ
    --> t : ∀ (i j k l : Fin 3), HI volume (fun q => (Ps w q).ofLp i * (Ps x q).ofLp j * (Ps y q).ofLp k * (Ps z q).ofLp l * F q) (((if i = j ∧ k = l then A else 0) + if i = k ∧ j = l then B else 0) + if i = l ∧ j = k then C else 0)
    --> ⊢ (long)
    rw [(t i j k l).2, show ∫ q, dot (Ps w q) (Ps x q) * dot (Ps y q) (Ps z q) * F q = _ from ((HI.univ fun i => HI.univ fun j => t i i j j).cast fun q => by simp only [dot, Fin.sum_univ_three]; ring).2,
      show ∫ q, dot (Ps w q) (Ps y q) * dot (Ps x q) (Ps z q) * F q = _ from ((HI.univ fun i => HI.univ fun j => t i j i j).cast fun q => by simp only [dot, Fin.sum_univ_three]; ring).2,
      show ∫ q, dot (Ps w q) (Ps z q) * dot (Ps x q) (Ps y q) * F q = _ from ((HI.univ fun i => HI.univ fun j => t i j j i).cast fun q => by simp only [dot, Fin.sum_univ_three]; ring).2]
    have e (i j k l : Fin 3) (A : ℝ) : (if i = j ∧ k = l then A else 0) = (if i = j then 1 else 0) * (if k = l then 1 else 0) * A := by clear * -; grind
    simp only [Fin.sum_univ_three, e, and_self, Fin.reduceEq, if_true, if_false, eq_comm (a := k) (b := j), eq_comm (a := l) (b := j), eq_comm (a := l) (b := k)]; ring
  --> ha : ↑a < 2 ∧ ¬2 ≤ ↑a ∧ ty ↑a / 2 = 0 ∧ (∀ (x : Space), X a x = 1) ∧ ∀ (i : Fin 3), ↑a ≠ ↑(pe i) ∧ ↑(pe i) ≠ ↑a
  --> hb : ↑b < 2 ∧ ¬2 ≤ ↑b ∧ ty ↑b / 2 = 0 ∧ (∀ (x : Space), X b x = 1) ∧ ∀ (i : Fin 3), ↑b ≠ ↑(pe i) ∧ ↑(pe i) ≠ ↑b
  --> hc : ↑c < 2 ∧ ¬2 ≤ ↑c ∧ ty ↑c / 2 = 0 ∧ (∀ (x : Space), X c x = 1) ∧ ∀ (i : Fin 3), ↑c ≠ ↑(pe i) ∧ ↑(pe i) ≠ ↑c
  --> l : Fin 3;  hd : d = pe l;  J : ∀ (l : Fin 3), Integrable (fun q => (Ps z q).ofLp l * F q) volume
  --> ⊢ ∫ (x : Pr), (Ps z x).ofLp l * F x = 0
  all_goals first
    | (rw [h.rank2 _ _ J]; split_ifs <;> ring)
    | (have o := odd fun p q r s => X a (WithLp.toLp 2 p) * X b (WithLp.toLp 2 q) * X c (WithLp.toLp 2 r) * X d (WithLp.toLp 2 s)
       simp only [ha, hb, hc, hd, P, one_mul, mul_one, neg_mul, mul_neg, neg_neg, integral_neg] at o; linarith only [o])

lemma ty_kp (a b : Orb) (c : ℕ) : ty (kp a c) / 2 + ty (kp b c) / 2 = lsum (ty a) (ty b) c := by unfold kp lsum; /-> ⊢ ty ↑(if c = 4 then 0 else a) / 2 + ty ↑(if c = 4 then 0 else b) / 2 = if c = 4 then 0 else ty ↑a / 2 + ty ↑b / 2 -/ split_ifs <;> rfl

theorem hi_comp (a b c d : Orb) {F G : ℕ → Pr → ℝ} (w : ℕ) (iF : ∀ u, Inv (F u)) (iG : ∀ u, Inv (G u)) {K : ℕ → ℕ → ℕ → ℕ → ℝ}
    (hK : ∀ u v j k, HI volume (fun z => sS z ^ (w + lsum (ty a) (ty b) u + lsum (ty c) (ty d) v) * (aA z ^ (2 * j) * bB z ^ k) * (F u z * G v z) / jac z) (Real.pi ^ 2 * K u v j k)) :
    HI volume (fun z => sS z ^ w / jac z * (Comp a b F z * Comp c d G z)) (Real.pi ^ 2 / 30 *
      ∑ u ∈ range 5, ∑ v ∈ range 5, ∑ j ∈ range 3, ∑ k ∈ range 5, if av a b c d u v j k = 0 then 0 else av a b c d u v j k * K u v j k) := by
  have one (u v : ℕ) := (Inv.average (F := fun z => sS z ^ w / jac z * (F u z * G v z))
    (fun T z => by simp only [iF u T, iG v T, jac, sS, aA, bB, ← map_sub, T.norm_map]) (kp a u) (kp b u) (kp c v) (kp d v)
    (w := u / 2 % 2) (x := 1 - u % 2) (y := v / 2 % 2) (z := 1 - v % 2) (by omega) (by omega) (by omega) (by omega)
    fun j k => (hK u v j k).cast fun z => by rw [← ty_kp, ← ty_kp]; ring).smul (cf a b u * cf c d v)
  refine (HI.sum (range 5) fun u _ => HI.sum (range 5) fun v _ => one u v).to (fun z => ?_) ?_
  --> z : Pr
  --> ⊢ … = ∑ i ∈ range 5, ∑ i_1 ∈ range 5, cf (↑a) (↑b) i * cf (↑c) (↑d) i_1 * (X (kp a i) (Ps (i / 2 % 2) z) * X (kp b i) (Ps (1 - i % 2) z) * X (kp c i_1) (Ps (i_1 / 2 % 2) z) * X (kp d i_1) (Ps (1 - i_1 % 2) z) * (sS z ^ w / jac z * (F i z * G i_1 z)))
  · rw [Comp, Comp, Finset.sum_mul_sum]; simp only [Finset.mul_sum]; congr! 2; /-> a✝¹ : x✝¹ ∈ range 5;  a✝ : x✝ ∈ range 5  ⊢ (long) -/ ring
  --> ⊢ … = ∑ i ∈ range 5, ∑ i_1 ∈ range 5, cf (↑a) (↑b) i * cf (↑c) (↑d) i_1 * (1 / 30 * ∑ j ∈ range 3, ∑ k ∈ range 5, Numerics.average (↑(kp a i)) (↑(kp b i)) (↑(kp c i_1)) (↑(kp d i_1)) (i / 2 % 2) (1 - i % 2) (i_1 / 2 % 2) (1 - i_1 % 2) j k * (Real.pi ^ 2 * K i i_1 j k))
  · have e (a : Orb) (c : ℕ) : (kp a c).val = kept a c := by unfold kp kept; /-> ⊢ ↑(if c = 4 then 0 else a) = if c = 4 then 0 else ↑a -/ split_ifs <;> rfl
    have z (x y : ℝ) : (if x = 0 then 0 else x * y) = x * y := by simp +contextual
    simp only [z]; simp only [Finset.mul_sum, e, av]; congr! 4; /-> a✝³ : x✝³ ∈ range 5;  a✝² : x✝² ∈ range 5;  a✝¹ : x✝¹ ∈ range 3;  a✝ : x✝ ∈ range 5  ⊢ (long) -/ ring

end Ne2
end
/-! The potentials of products of orbitals, and their approximation by polynomials. -/
noncomputable section
namespace Ne2
open MeasureTheory Filter Topology Function
open Finset (range)
open Numerics (ty ex nc rc dp density tail1 tail2 tails order pCoef qCoef fac potentialResidual)

def NP (f : Space → ℝ) (y : Space) : ℝ := ∫ x, ‖x - y‖⁻¹ * f x

lemma gen_space {P : Space → Prop} (h : ∀ᶠ x in gen Space, P x) {x : Space} (hx : x ≠ 0) : P x := by
  obtain ⟨S, h⟩ := FW_elim (FW_gen h)
  --> S : Finset (Sur Space);  h : ∀ (x : Space), (∀ L ∈ S, ↑L x ≠ 0) → P (x, WS S x).1
  exact h x fun L _ => (map_ne_zero_iff _ (LinearMap.injective_iff_surjective (f := L.1.toLinearMap) |>.2 L.2)).2 hx

lemma NP_deriv {f : Space → ℝ} (h : N2.mem f) (k : Fin 3) (y : Space) : D (ee k) (NP f) y = NP (D (ee k) f) y := by
  have sh (f : Space → ℝ) (y : Space) : NP f y = ∫ x, ‖x‖⁻¹ * f (x + y) := by rw [NP, ← integral_add_right_eq_self _ y]; /-> ⊢ ∫ (x : Space), ‖x + y - y‖⁻¹ * f (x + y) ∂volume = ∫ (x : Space), ‖x‖⁻¹ * f (x + y) -/ simp
  have off : ∀ᵐ x : Space, ∀ t : ℝ, x + y + t • ee k ≠ 0 := by
    have : ∀ᵐ x : Space, x ∉ Submodule.span ℝ {ee k} := measure_eq_zero_iff_ae_notMem.1 (Measure.addHaar_submodule _ _ fun e => by
      --> e : ℝ ∙ ee k = ⊤  ⊢ False
      have := finrank_span_singleton (K := ℝ) (v := ee k) (by simp [ee]); rw [e] at this; /-> this : Module.finrank ℝ ↥⊤ = 1 -/ simp at this)
    exact ((measurePreserving_add_right volume y).quasiMeasurePreserving.ae this).mono fun x h t e =>
      h (Submodule.mem_span_singleton.2 ⟨-t, by rw [eq_neg_of_add_eq_zero_left e, neg_smul]⟩)
  have dom {f : Space → ℝ} (h : N0.mem f) : ∃ B : Space → ℝ, Integrable B ∧ ∀ᵐ x, ∀ t ∈ Metric.ball (0 : ℝ) 1, ‖‖x‖⁻¹ * f (x + (y + t • ee k))‖ ≤ B x := by
    obtain ⟨c, h1, (hc : 0 < c)⟩ := (h.2.and self_mem_nhdsWithin).exists
    --> c : ℝ;  h1 : ∀ ε > 0, (fun p => f p.1) =O[FW Space] fun p => Real.exp (ε * ‖p.1‖ - c * ‖p.1‖) * 1 p
    --> hc : 0 < c
    obtain ⟨C, C0, hC⟩ := (h1 (c / 2) (by positivity)).exists_pos
    --> C : ℝ;  C0 : C > 0
    --> hC : Asymptotics.IsBigOWith C (FW Space) (fun p => f p.1) fun p => Real.exp (c / 2 * ‖p.1‖ - c * ‖p.1‖) * 1 p
    refine ⟨_, ((hi_radial (f := fun r => r⁻¹ * Real.exp (-(c / 2) * r)) ((hi_gamma 1 (half_pos hc)).congr (ae_pos fun r hr => by field_simp))).smul (C * Real.exp (c / 2 * (‖y‖ + 1)))).1,
      off.mono fun x hx t ht => ?_⟩
    --> x : Space;  hx : ∀ (t : ℝ), x + y + t • ee k ≠ 0;  t : ℝ;  ht : t ∈ Metric.ball 0 1
    --> ⊢ ‖‖x‖⁻¹ * f (x + (y + t • ee k))‖ ≤ C * Real.exp (c / 2 * (‖y‖ + 1)) * (‖x‖⁻¹ * Real.exp (-(c / 2) * ‖x‖))
    have b := gen_space (P := fun x => ‖f x‖ ≤ C * ‖Real.exp (c / 2 * ‖x‖ - c * ‖x‖) * 1‖) hC.bound (hx t)
    --> b : ‖f (x + y + t • ee k)‖ ≤ C * ‖Real.exp (c / 2 * ‖x + y + t • ee k‖ - c * ‖x + y + t • ee k‖) * 1‖
    have n : ‖x‖ ≤ ‖x + y + t • ee k‖ + (‖y‖ + 1) := by
      rw [add_assoc]; refine (norm_le_add_norm_add x (y + t • ee k)).trans (add_le_add le_rfl ((norm_add_le _ _).trans ?_))
      --> ⊢ ‖y‖ + ‖t • ee k‖ ≤ ‖y‖ + 1
      simp [norm_smul, ee] at ht ⊢; /-> ht : |t| < 1  ⊢ |t| ≤ 1 -/ exact ht.le
    rw [norm_mul, norm_inv, norm_norm, mul_left_comm, mul_assoc, ← Real.exp_add, ← add_assoc]; gcongr
    --> ⊢ ‖f (x + y + t • ee k)‖ ≤ C * Real.exp (c / 2 * (‖y‖ + 1) + -(c / 2) * ‖x‖)
    refine b.trans ?_; rw [mul_one, Real.norm_of_nonneg (Real.exp_nonneg _)]; gcongr; /-> ⊢ c / 2 * ‖x + y + t • ee k‖ - c * ‖x + y + t • ee k‖ ≤ c / 2 * (‖y‖ + 1) + -(c / 2) * ‖x‖ -/ nlinarith
  have m {f : Space → ℝ} (h : N0.mem f) (y : Space) : AEStronglyMeasurable fun x => ‖x‖⁻¹ * f (x + y) :=
    T_inv.1.meas.mul (h.1.meas.comp_measurePreserving (measurePreserving_add_right volume y))
  obtain ⟨B, i, b⟩ := dom h.1
  --> B : Space → ℝ;  i : Integrable B volume
  --> b : ∀ᵐ (x : Space), ∀ t ∈ Metric.ball 0 1, ‖‖x‖⁻¹ * f (x + (y + t • ee k))‖ ≤ B x
  obtain ⟨B', i', b'⟩ := dom (L2c_D h (ee k)).1
  --> B' : Space → ℝ;  i' : Integrable B' volume
  --> b' : ∀ᵐ (x : Space), ∀ t ∈ Metric.ball 0 1, ‖‖x‖⁻¹ * D (ee k) f (x + (y + t • ee k))‖ ≤ B' x
  have := (hasDerivAt_integral_of_dominated_loc_of_deriv_le (F := fun (t : ℝ) x => ‖x‖⁻¹ * f (x + (y + t • ee k))) (Metric.ball_mem_nhds 0 one_pos) (.of_forall fun t => m h.1 _)
    (i.mono' (m h.1 _) (b.mono fun x h => h 0 (by simp))) (m (L2c_D h (ee k)).1 _) b' i' (off.mono fun x hx t _ => HasDerivAt.const_mul _ (by
      --> x : Space;  hx : ∀ (t : ℝ), x + y + t • ee k ≠ 0;  t : ℝ;  x✝ : t ∈ Metric.ball 0 1
      --> ⊢ HasDerivAt (fun x_1 => f (x + (y + x_1 • ee k))) (D (ee k) f (x + (y + t • ee k))) t
      have := (gen_space (h.1.1.hd (ee k)).ev (hx t)).comp_of_eq t ((hasDerivAt_id' t).sub_const t) (by simp)
      --> this : HasDerivAt ((fun t_1 => f (x + y + t • ee k + t_1 • ee k)) ∘ fun x => x - t) (D (ee k) f (x + y + t • ee k) * 1) t
      simpa [comp_def, sub_smul, add_assoc] using this))).2.deriv
  --> this : deriv (fun n => ∫ (a : Space), ‖a‖⁻¹ * f (a + (y + n • ee k)) ∂volume) 0 = ∫ (a : Space), ‖a‖⁻¹ * D (ee k) f (a + (y + 0 • ee k)) ∂volume
  rw [D]; /-> ⊢ deriv (fun t => NP f (y + t • ee k)) 0 = NP (D (ee k) f) y -/ simpa only [sh, zero_smul, add_zero] using this

def Av (k : ℕ) (I : ℝ → ℝ) (r : ℝ) : ℝ := (∫ t in 0..r, t ^ k * I t) / r ^ (k + 1)

lemma Av_deriv (k : ℕ) {I J : ℝ → ℝ} (c : Continuous I) (d : ∀ r, HasDerivAt J (-r * I r) r) {r : ℝ} (hr : r ≠ 0) : HasDerivAt (Av k J) (-r * Av (k + 2) I r) r := by
  have cJ : Continuous J := continuous_iff_continuousAt.2 fun r => (d r).continuousAt
  have e := intervalIntegral.integral_eq_sub_of_hasDerivAt (a := 0) (b := r) (f' := fun t => (k + 1) * (t ^ k * J t) - t ^ (k + 2) * I t)
    (fun t _ => ((hasDerivAt_pow (k + 1) t).fun_mul (d t)).congr_deriv (by simp; ring)) (Continuous.intervalIntegrable (by fun_prop) _ _)
  --> e : ∫ (y : ℝ) in 0..r, (↑k + 1) * (y ^ k * J y) - y ^ (k + 2) * I y = r ^ (k + 1) * J r - 0 ^ (k + 1) * J 0
  rw [intervalIntegral.integral_sub (Continuous.intervalIntegrable (by fun_prop) _ _) (Continuous.intervalIntegrable (by fun_prop) _ _), intervalIntegral.integral_const_mul, sub_eq_iff_comm] at e
  --> e : ((↑k + 1) * ∫ (x : ℝ) in 0..r, x ^ k * J x) - (r ^ (k + 1) * J r - 0 ^ (k + 1) * J 0) = ∫ (x : ℝ) in 0..r, x ^ (k + 2) * I x
  refine (((by fun_prop : Continuous fun t => t ^ k * J t).integral_hasStrictDerivAt 0 r).hasDerivAt.fun_div (hasDerivAt_pow (k + 1) r) (by positivity)).congr_deriv ?_
  --> ⊢ (r ^ k * J r * r ^ (k + 1) - (∫ (x : ℝ) in 0..r, x ^ k * J x) * (↑(k + 1) * r ^ (k + 1 - 1))) / (r ^ (k + 1)) ^ 2 = -r * Av (k + 2) I r
  rw [Av, ← e]; simp; field_simp; /-> ⊢ r ^ k * (J r * r ^ (k + 1) - (∫ (x : ℝ) in 0..r, x ^ k * J x) * (↑k + 1)) * r ^ (k + 2 + 1) = -((r ^ (k + 1)) ^ 2 * r * ((∫ (x : ℝ) in 0..r, x ^ k * J x) * (↑k + 1) - J r * r ^ (k + 1))) -/ ring

def EP (n : ℕ) (c : ℕ → ℝ) (β r : ℝ) : ℝ := ∑ i ∈ range n, c i * (r ^ i * Real.exp (-β * r))
@[fun_prop] lemma EP_cont (n : ℕ) (c : ℕ → ℝ) (β : ℝ) : Continuous (EP n c β) := by unfold EP; /-> ⊢ Continuous fun r => ∑ i ∈ range n, c i * (r ^ i * Real.exp (-β * r)) -/ fun_prop
lemma N2_EP (n : ℕ) (c : ℕ → ℝ) {β : ℝ} (h : 0 < β) : N2.mem fun x : Space => EP n c β ‖x‖ :=
  Cls.sum _ _ fun i _ => Cls.smul _ _ (L2c_tmul (K2_pow one_O T_norm i) (N2_exp h))
lemma EP_add (n : ℕ) (c d : ℕ → ℝ) (β r : ℝ) : EP n (fun i => c i + d i) β r = EP n c β r + EP n d β r := by simp only [EP, add_mul, Finset.sum_add_distrib]
lemma EP_sub (n : ℕ) (c d : ℕ → ℝ) (β r : ℝ) : EP n (fun i => c i - d i) β r = EP n c β r - EP n d β r := by simp only [EP, sub_mul, Finset.sum_sub_distrib]
lemma EP_smul (n : ℕ) (c : ℕ → ℝ) (a β r : ℝ) : EP n (fun i => a * c i) β r = a * EP n c β r := by simp only [EP, mul_assoc, Finset.mul_sum]
lemma EP_shift (n : ℕ) (c : ℕ → ℝ) (β r : ℝ) : EP (n + 1) (fun i => if i = 0 then 0 else c (i - 1)) β r = r * EP n c β r := by
  rw [EP, Finset.sum_range_succ', EP, Finset.mul_sum]; simp; congr! 1; /-> a✝ : x✝ ∈ range n  ⊢ c x✝ * (r ^ (x✝ + 1) * Real.exp (-(β * r))) = r * (c x✝ * (r ^ x✝ * Real.exp (-(β * r)))) -/ ring
lemma EP_cut {n : ℕ} {c : ℕ → ℝ} (h : c n = 0) (β r : ℝ) : EP (n + 1) c β r = EP n c β r := by simp [EP, Finset.sum_range_succ, h]
lemma EP_deriv (n : ℕ) (c : ℕ → ℝ) (β r : ℝ) : HasDerivAt (EP n c β) (∑ i ∈ range n, c i * ((i * r ^ (i - 1) - β * r ^ i) * Real.exp (-β * r))) r :=
  HasDerivAt.fun_sum fun i _ => (((hasDerivAt_pow i r).fun_mul ((hasDerivAt_id' r).const_mul (-β)).exp).const_mul _).congr_deriv (by ring)
lemma hi_EP (n m : ℕ) (c d : ℕ → ℝ) {β γ κ : ℝ} (k : ℕ) (hk : k ≠ 0) (e : β + γ + κ = k / 32) :
    HI pos (fun r => EP n c β r * EP m d γ r * Real.exp (-κ * r)) (∑ i ∈ range n, c i * ∑ j ∈ range m, d j * fac (i + j) k) := by
  simp only [fac, if_neg hk]
  --> ⊢ HI pos … (∑ x ∈ range n, c x * ∑ x_1 ∈ range m, d x_1 * (↑(x + x_1).factorial / (↑k / 32) ^ (x + x_1 + 1)))
  refine (HI.sum _ fun i _ => (HI.sum _ fun j _ => (hi_gamma (i + j) (by positivity)).smul _).smul _).cast fun r => ?_
  --> r : ℝ
  --> ⊢ … = ∑ i ∈ range n, c i * ∑ i_1 ∈ range m, d i_1 * (r ^ (i + i_1) * Real.exp (-(↑k / 32) * r))
  rw [EP, EP, Finset.sum_mul_sum]; simp only [Finset.sum_mul, Finset.mul_sum, ← e, neg_add, add_mul, Real.exp_add]; congr! 2; /-> a✝¹ : x✝¹ ∈ range n;  a✝ : x✝ ∈ range m  ⊢ c x✝¹ * (r ^ x✝¹ * Real.exp (-β * r)) * (d x✝ * (r ^ x✝ * Real.exp (-γ * r))) * Real.exp (-κ * r) = c x✝¹ * (d x✝ * (r ^ (x✝¹ + x✝) * (Real.exp (-β * r) * Real.exp (-γ * r) * Real.exp (-κ * r)))) -/ ring

def tl (te ta q : ℕ) : ℝ → ℝ := EP 5 (tails te ta q) ((ex te + ex ta : ℕ) / 2)

lemma NP_φφ (e a : Orb) : ∀ᶠ y in gen Space, NP (fun x => φ e x * φ a x) y = X e y * X a y * Av (order (ty e) (ty a) 0) (tl (ty e) (ty a) 0) ‖y‖
    + dp e a * (Av (order (ty e) (ty a) 1) (tl (ty e) (ty a) 1) ‖y‖ - Av (order (ty e) (ty a) 2) (tl (ty e) (ty a) 2) ‖y‖) := by
  let Ch (I J : ℝ → ℝ) : Prop := (∃ n c β, 0 < β ∧ I = EP n c β) ∧ (∃ n c β, 0 < β ∧ J = EP n c β) ∧ ∀ r, HasDerivAt J (-r * I r) r
  have nr (k : Fin 3) : HD (ee k) (fun x : Space => ‖x‖) fun x => x k * ‖x‖⁻¹ := by simpa using HD.norm (ee k) (.id ℝ Space) Function.surjective_id
  have rd {I J : ℝ → ℝ} (d : ∀ {r}, r ≠ 0 → HasDerivAt J (-r * I r) r) (k : Fin 3) : HD (ee k) (fun x : Space => J ‖x‖) fun x => -(x k * I ‖x‖) :=
    ((nr k).comp (gen_ne.mono fun x h => d h)).congr (gen_ne.mono fun x h => by field_simp)
  have l0 {I J} (h : Ch I J) {y : Space} (hy : ‖y‖ ≠ 0) : HI volume (fun x => ‖x - y‖⁻¹ * I ‖x‖) (4 * Real.pi * Av 0 J ‖y‖) := by
    obtain ⟨⟨n, c, β, hβ, eI⟩, ⟨m, c', γ, hγ, eJ⟩, d⟩ := h
    --> n : ℕ;  c : ℕ → ℝ;  β : ℝ;  hβ : 0 < β;  eI : I = EP n c β;  d : ∀ (r : ℝ), HasDerivAt J (-r * I r) r
    --> m : ℕ;  c' : ℕ → ℝ;  γ : ℝ;  hγ : 0 < γ;  eJ : J = EP m c' γ
    have cI : Continuous I := eI ▸ EP_cont ..
    have cJ : Continuous J := eJ ▸ EP_cont ..
    have R0 : 0 < ‖y‖ := by positivity
    refine hi_newton R0 cI.measurable ?_
    --> ⊢ HI pos (fun r => 4 * Real.pi * r * min r ‖y‖ / ‖y‖ * I r) (4 * Real.pi * Av 0 J ‖y‖)
    generalize ‖y‖ = R at *
    --> R : ℝ;  hy : R ≠ 0;  R0 : 0 < R
    --> ⊢ HI pos (fun r => 4 * Real.pi * r * min r R / R * I r) (4 * Real.pi * Av 0 J R)
    have i1 : IntegrableOn (fun r => -r * I r) (Set.Ioi R) := IntegrableOn.mono_set ((HI.sum (range n) fun i _ => (hi_gamma (i + 1) hβ).smul (-c i)).cast fun r => by
      --> r : ℝ  ⊢ -r * I r = ∑ i ∈ range n, -c i * (r ^ (i + 1) * Real.exp (-β * r))
      rw [eI, EP, Finset.mul_sum]; congr! 1; ring).1 (Set.Ioi_subset_Ioi R0.le)
    have v1 := integral_Ioi_of_hasDerivAt_of_tendsto' (fun r _ => d r) i1 (tendsto_zero_of_hasDerivAt_of_integrableOn_Ioi (fun r _ => d r) i1
      (IntegrableOn.mono_set (eJ ▸ (HI.sum (range m) fun i _ => (hi_gamma i hγ).smul (c' i)).1) (Set.Ioi_subset_Ioi R0.le)))
    --> v1 : ∫ (x : ℝ) in Set.Ioi R, -x * I x = 0 - J R
    have v2 := intervalIntegral.integral_eq_sub_of_hasDerivAt (a := 0) (b := R) (fun t _ => (hasDerivAt_id' t).fun_mul (d t)) (Continuous.intervalIntegrable (by fun_prop) _ _)
    --> v2 : ∫ (y : ℝ) in 0..R, 1 * J y + y * (-y * I y) = R * J R - 0 * J 0
    have ind {s : Set ℝ} (ms : MeasurableSet s) (sub : s ⊆ Set.Ioi 0) {f : ℝ → ℝ} (i : IntegrableOn f s) : HI pos (s.indicator f) (∫ r in s, f r) :=
      ⟨(i.integrable_indicator ms).restrict, by rw [setIntegral_indicator ms, Set.inter_eq_right.2 sub]⟩
    refine ((((ind (s := Set.Ioc 0 R) measurableSet_Ioc Set.Ioc_subset_Ioi_self cJ.integrableOn_Ioc).sub (ind (s := Set.Ioc 0 R) measurableSet_Ioc Set.Ioc_subset_Ioi_self
      (f := fun t => 1 * J t + t * (-t * I t)) (Continuous.integrableOn_Ioc (by fun_prop)))).sub ((ind measurableSet_Ioi (Set.Ioi_subset_Ioi R0.le) i1).smul R)).smul (4 * Real.pi / R)).congr
        (ae_pos fun r hr => ?_) |>.val ?_
    --> r : ℝ;  hr : 0 < r
    --> ⊢ 4 * Real.pi * r * min r R / R * I r = 4 * Real.pi / R * ((Set.Ioc 0 R).indicator J r - (Set.Ioc 0 R).indicator (fun t => 1 * J t + t * (-t * I t)) r - R * (Set.Ioi R).indicator (fun r => -r * I r) r)
    · rcases le_or_gt r R with l | l
      --> l : r ≤ R
      · simp [hr, l]; /-> ⊢ 4 * Real.pi * r * r / R * I r = 4 * Real.pi / R * (r * (r * I r)) -/ ring
      --> l : R < r
      · simp [hr, l, l.le]; /-> ⊢ 4 * Real.pi * r * R / R * I r = 4 * Real.pi / R * (R * (r * I r)) -/ ring
    --> ⊢ 4 * Real.pi * Av 0 J R = 4 * Real.pi / R * (((∫ (r : ℝ) in Set.Ioc 0 R, J r) - ∫ (r : ℝ) in Set.Ioc 0 R, 1 * J r + r * (-r * I r)) - R * ∫ (r : ℝ) in Set.Ioi R, -r * I r)
    · rw [← intervalIntegral.integral_of_le R0.le, ← intervalIntegral.integral_of_le R0.le, v1, v2]; simp [Av]; /-> ⊢ 4 * Real.pi * ((∫ (t : ℝ) in 0..R, J t) / R) = 4 * Real.pi / R * ∫ (t : ℝ) in 0..R, J t -/ ring
  have co {I J} (h : Ch I J) : Continuous I := by obtain ⟨⟨n, c, β, -, rfl⟩, -⟩ := h; /-> n : ℕ;  c : ℕ → ℝ;  β : ℝ  ⊢ Continuous (EP n c β) -/ fun_prop
  have n2 {I J} (h : Ch I J) : N2.mem fun x : Space => I ‖x‖ := by obtain ⟨⟨n, c, β, h, rfl⟩, -⟩ := h; /-> n : ℕ;  c : ℕ → ℝ;  β : ℝ;  h : 0 < β  ⊢ N2.mem fun x => EP n c β ‖x‖ -/ exact N2_EP _ _ h
  have npc {f g : Space → ℝ} (h : ∀ᶠ x in gen Space, f x = g x) (y : Space) : NP f y = NP g y := ip_congr (gen_ae h)
  have l1 {I J K} (h : Ch I J) (h' : Ch J K) (i : Fin 3) : ∀ᶠ y in gen Space, NP (fun x => x i * I ‖x‖) y = 4 * Real.pi * (y i * Av 2 J ‖y‖) := by
    filter_upwards [D_congr (f := NP fun x => J ‖x‖) (gen_ne.mono fun y hy => (l0 h' hy).2) (ee i), ((rd (Av_deriv 0 (co h') h'.2.2) i).smul (4 * Real.pi)).eq] with y p q
    --> y : Space;  p : D (ee i) (NP fun x => J ‖x‖) y = D (ee i) (fun y => 4 * Real.pi * Av 0 K ‖y‖) y
    --> q : D (ee i) (fun x => 4 * Real.pi * Av 0 K ‖x‖) y = 4 * Real.pi * -(y.ofLp i * Av (0 + 2) J ‖y‖)
    rw [q, NP_deriv (n2 h'), npc (rd (fun _ => h.2.2 _) i).eq] at p
    --> p : NP (fun x => -(x.ofLp i * I ‖x‖)) y = 4 * Real.pi * -(y.ofLp i * Av (0 + 2) J ‖y‖)
    simpa [NP, integral_neg] using p
  have l2 {I J K L} (h : Ch I J) (h' : Ch J K) (h'' : Ch K L) (i j : Fin 3) : ∀ᶠ y in gen Space, NP (fun x => x i * x j * I ‖x‖) y =
      4 * Real.pi * (y i * y j * Av 4 J ‖y‖ + ee i j * (Av 0 K ‖y‖ - Av 2 K ‖y‖)) := by
    have c : HD (ee i) (fun x : Space => x j) fun _ => ee i j := HD.lin (ee i) (EuclideanSpace.proj j)
    --> c : HD (ee i) (fun x => x.ofLp j) fun x => (ee i).ofLp j
    filter_upwards [D_congr (l1 h' h'' j) (ee i), ((c.mul (rd (Av_deriv 2 (co h') h'.2.2) i)).smul (4 * Real.pi)).eq, gen_ne] with y p q hy
    --> y : Space
    --> p : D (ee i) (NP fun x => x.ofLp j * J ‖x‖) y = D (ee i) (fun x => 4 * Real.pi * (x.ofLp j * Av 2 K ‖x‖)) y
    --> q : D (ee i) (fun x => 4 * Real.pi * (x.ofLp j * Av 2 K ‖x‖)) y = 4 * Real.pi * ((ee i).ofLp j * Av 2 K ‖y‖ + y.ofLp j * -(y.ofLp i * Av (2 + 2) J ‖y‖))
    --> hy : ‖y‖ ≠ 0
    rw [q, NP_deriv (L2c_tmul (T_coord j) (n2 h')), npc (c.mul (rd (fun _ => h.2.2 _) i)).eq] at p
    --> p : NP (fun x => (ee i).ofLp j * J ‖x‖ + x.ofLp j * -(x.ofLp i * I ‖x‖)) y = 4 * Real.pi * ((ee i).ofLp j * Av 2 K ‖y‖ + y.ofLp j * -(y.ofLp i * Av (2 + 2) J ‖y‖))
    have int : Integrable fun x => ‖x - y‖⁻¹ * (x i * x j * I ‖x‖) := by
      obtain ⟨n, c, β, hβ, eI⟩ := h.1
      --> n : ℕ;  c : ℕ → ℝ;  β : ℝ;  hβ : 0 < β;  eI : I = EP n c β
      have cI := co h
      --> cI : Continuous I
      refine (hi_newton (y := y) (by positivity) (f := fun r => r * r * I r) (by fun_prop) (HI.of (Integrable.mono ((HI.sum (range n) fun i _ => (hi_gamma (i + 3) hβ).smul (4 * Real.pi * c i)).cast
        (g := fun r => 4 * Real.pi * r * ‖y‖ / ‖y‖ * (r * r * I r)) fun r => by simp only [eI, EP, Finset.mul_sum]; congr! 1; field_simp; ring).1 (Continuous.aestronglyMeasurable (by fun_prop))
        (ae_pos fun r hr => ?_)))).1.mono (Measurable.aestronglyMeasurable (by fun_prop)) (.of_forall fun x => ?_) <;> simp only [norm_mul, norm_div, norm_norm] <;> gcongr
      --> r : ℝ;  hr : 0 < r  ⊢ ‖min r ‖y‖‖ ≤ ‖y‖
      exacts [by rw [Real.norm_of_nonneg (by positivity)]; simp, PiLp.norm_apply_le _ _, PiLp.norm_apply_le _ _]
    rw [show NP _ y = _ from ((((l0 h' hy).smul (ee i j)).sub (HI.of int)).cast fun x => by ring).2] at p
    --> p : (ee i).ofLp j * (4 * Real.pi * Av 0 K ‖y‖) - ∫ (x : Space), ‖x - y‖⁻¹ * (x.ofLp i * x.ofLp j * I ‖x‖) = …
    unfold NP; /-> ⊢ ∫ (x : Space), ‖x - y‖⁻¹ * … x = … -/ linarith
  obtain ⟨β, eβ⟩ : ∃ β : ℝ, ((ex (ty e) + ex (ty a) : ℕ) : ℝ) / 2 = β := ⟨_, rfl⟩
  have hβ : 0 < β := by rw [← eβ]; push_cast; /-> ⊢ 0 < (↑(ex (ty ↑e)) + ↑(ex (ty ↑a))) / 2 -/ linarith [ex_pos (ty e), ex_pos (ty a)]
  have ch {n m c d} (h : ∀ r, ∑ i ∈ range m, d i * ((i * r ^ (i - 1) - β * r ^ i) * Real.exp (-β * r)) = -r * EP n c β r) : Ch (EP n c β) (EP m d β) :=
    ⟨⟨_, _, _, hβ, rfl⟩, ⟨_, _, _, hβ, rfl⟩, fun r => h r ▸ EP_deriv ..⟩
  have z3 : density (ty e) (ty a) 3 = 0 := by simp [density]
  have z4 : tail1 (ty e) (ty a) 4 = 0 := by simp [tail1, Finset.sum_range_succ, z3]
  have c0 : Ch (EP 3 (density (ty e) (ty a)) β) (EP 5 (tail1 (ty e) (ty a)) β) := ch fun r => by
    --> r : ℝ
    --> ⊢ ∑ i ∈ range 5, tail1 (ty ↑e) (ty ↑a) i * ((↑i * r ^ (i - 1) - β * r ^ i) * Real.exp (-β * r)) = -r * EP 3 (density (ty ↑e) (ty ↑a)) β r
    simp only [EP, tail1, eβ, Finset.sum_range_succ, Finset.sum_range_zero, z3]; norm_num [Nat.factorial]; field_simp; /-> ⊢ 2 * (β * (density (ty ↑e) (ty ↑a) 0 * β + density (ty ↑e) (ty ↑a) 1 * 2) + density (ty ↑e) (ty ↑a) 2 * 6) * (-1 + (1 - β * r)) + β * r * (β * density (ty ↑e) (ty ↑a) 1 * 2 + density (ty ↑e) (ty ↑a) 2 * 6) * (2 - β * r) + β ^ 2 * 2 * density (ty ↑e) (ty ↑a) 2 * r ^ 2 * (3 - β * r) = -(β ^ 3 * 2 * r * (density (ty ↑e) (ty ↑a) 0 + density (ty ↑e) (ty ↑a) 1 * r + density (ty ↑e) (ty ↑a) 2 * r ^ 2)) -/ ring
  have c1 : Ch (EP 5 (tail1 (ty e) (ty a)) β) (EP 5 (tail2 (ty e) (ty a)) β) := ch fun r => by
    --> r : ℝ
    --> ⊢ ∑ i ∈ range 5, tail2 (ty ↑e) (ty ↑a) i * ((↑i * r ^ (i - 1) - β * r ^ i) * Real.exp (-β * r)) = -r * EP 5 (tail1 (ty ↑e) (ty ↑a)) β r
    simp only [EP, tail2, eβ, Finset.sum_range_succ, Finset.sum_range_zero, z4]; norm_num [Nat.factorial]; field_simp; ring
  have c2 : Ch (EP 5 (tail2 (ty e) (ty a)) β) (EP 6 (fun i => ∑ j ∈ range 5, if i ≤ j + 1 then tail2 (ty e) (ty a) j * (j + 1).factorial / i.factorial / β ^ (j + 2 - i) else 0) β) := ch fun r => by
    --> r : ℝ
    --> ⊢ ∑ i ∈ range 6, (∑ j ∈ range 5, if i ≤ j + 1 then tail2 (ty ↑e) (ty ↑a) j * ↑(j + 1).factorial / ↑i.factorial / β ^ (j + 2 - i) else 0) * ((↑i * r ^ (i - 1) - β * r ^ i) * Real.exp (-β * r)) = -r * EP 5 (tail2 (ty ↑e) (ty ↑a)) β r
    simp only [EP, Finset.sum_range_succ, Finset.sum_range_zero]; norm_num [Nat.factorial]; field_simp; ring
  have d (x : Space) : φ e x * φ a x = X e x * X a x * EP 3 (density (ty e) (ty a)) β ‖x‖ := by
    simp [φ, Rad, EP, density, Finset.sum_range_succ, ← eβ, add_div, add_mul, Real.exp_add]; ring
  have t (k q : ℕ) (r : ℝ) : Av k (tl (ty e) (ty a) q) r = 4 * Real.pi * Av k (EP 5 (if q = 0 then tail1 (ty e) (ty a) else tail2 (ty e) (ty a)) β) r := by
    unfold tl tails; simp only [Av, EP_smul, eβ, mul_left_comm _ (4 * Real.pi), intervalIntegral.integral_const_mul, mul_div_assoc]; /-> ⊢ 4 * Real.pi * ((∫ (x : ℝ) in 0..r, x ^ k * EP 5 (fun i => if q = 0 then tail1 (ty ↑e) (ty ↑a) i else tail2 (ty ↑e) (ty ↑a) i) β x) / r ^ (k + 1)) = 4 * Real.pi * ((∫ (t : ℝ) in 0..r, t ^ k * EP 5 … β t) / r ^ (k + 1)) -/ split_ifs <;> rfl
  have cs (a : Orb) : (¬ 2 ≤ a.val ∧ ty a / 2 = 0 ∧ ∀ x, X a x = 1) ∨ ∃ i : Fin 3, ty a / 2 = 1 ∧ (∀ x, X a x = x i) ∧ a.val = i + 2 := by
    fin_cases a <;> simp [X_eq, ty, Fin.exists_fin_succ]
  filter_upwards [gen_ne, eventually_all.2 (l1 c0 c1), eventually_all.2 fun i => eventually_all.2 (l2 c0 c1 c2 i)] with y hy p1 p2
  --> y : Space;  hy : ‖y‖ ≠ 0
  --> p1 : ∀ (i : Fin 3), NP (fun x => x.ofLp i * EP 3 (density (ty ↑e) (ty ↑a)) β ‖x‖) y = 4 * Real.pi * (y.ofLp i * Av 2 (EP 5 (tail1 (ty ↑e) (ty ↑a)) β) ‖y‖)
  --> p2 : ∀ (i i_1 : Fin 3), NP (fun x => x.ofLp i * x.ofLp i_1 * EP 3 (density (ty ↑e) (ty ↑a)) β ‖x‖) y = 4 * Real.pi * (y.ofLp i * y.ofLp i_1 * Av 4 (EP 5 (tail1 (ty ↑e) (ty ↑a)) β) ‖y‖ + (ee i).ofLp i_1 * (Av 0 (EP 5 (tail2 (ty ↑e) (ty ↑a)) β) ‖y‖ - Av 2 (EP 5 (tail2 (ty ↑e) (ty ↑a)) β) ‖y‖))
  have p0 : NP _ y = _ := (l0 c0 hy).2
  --> p0 : NP (fun x => EP 3 (density (ty ↑e) (ty ↑a)) β ‖x‖) y = 4 * Real.pi * Av 0 (EP 5 (tail1 (ty ↑e) (ty ↑a)) β) ‖y‖
  simp only [d, t, order, one_ne_zero, OfNat.ofNat_ne_zero, if_true, if_false]
  --> ⊢ NP (fun x => X e x * X a x * EP 3 (density (ty ↑e) (ty ↑a)) β ‖x‖) y = X e y * X a y * (4 * Real.pi * Av (2 * (ty ↑e / 2 + ty ↑a / 2)) (EP 5 (tail1 (ty ↑e) (ty ↑a)) β) ‖y‖) + dp ↑e ↑a * (4 * Real.pi * Av (2 * (1 - 1)) (EP 5 (tail2 (ty ↑e) (ty ↑a)) β) ‖y‖ - 4 * Real.pi * Av (2 * (2 - 1)) (EP 5 (tail2 (ty ↑e) (ty ↑a)) β) ‖y‖)
  rcases cs e with ⟨e3, e1, e2⟩ | ⟨i, e1, e2, e3⟩ <;> rcases cs a with ⟨a3, a1, a2⟩ | ⟨j, a1, a2, a3⟩ <;> simp only [e1, e2, a1, a2, one_mul, mul_one, p0, p1, p2]
  --> e3 : ¬2 ≤ ↑e;  e1 : ty ↑e / 2 = 0;  e2 : ∀ (x : Space), X e x = 1;  a3 : ¬2 ≤ ↑a;  a1 : ty ↑a / 2 = 0
  --> a2 : ∀ (x : Space), X a x = 1
  --> ⊢ 4 * Real.pi * Av 0 (EP 5 (tail1 (ty ↑e) (ty ↑a)) β) ‖y‖ = 4 * Real.pi * Av (2 * (0 + 0)) (EP 5 (tail1 (ty ↑e) (ty ↑a)) β) ‖y‖ + …
  iterate 3 rw [dp, if_neg (by omega)]; ring_nf
  --> i : Fin 3;  e1 : ty ↑e / 2 = 1;  e2 : ∀ (x : Space), X e x = x.ofLp i;  e3 : ↑e = ↑i + 2;  j : Fin 3
  --> a1 : ty ↑a / 2 = 1;  a2 : ∀ (x : Space), X a x = x.ofLp j;  a3 : ↑a = ↑j + 2
  --> ⊢ 4 * Real.pi * (y.ofLp i * y.ofLp j * Av 4 (EP 5 (tail1 (ty ↑e) (ty ↑a)) β) ‖y‖ + (ee i).ofLp j * (Av 0 (EP 5 (tail2 (ty ↑e) (ty ↑a)) β) ‖y‖ - Av 2 (EP 5 (tail2 (ty ↑e) (ty ↑a)) β) ‖y‖)) = y.ofLp i * y.ofLp j * (4 * Real.pi * Av (2 * (1 + 1)) (EP 5 (tail1 (ty ↑e) (ty ↑a)) β) ‖y‖) + …
  rw [show dp e a = ee i j by rw [dp, ee_apply]; exact if_congr (by omega) rfl rfl]; /-> ⊢ … = … + (ee i).ofLp j * … -/ ring_nf

lemma Av_close (te ta tb q : ℕ) (h : q = 0 ∨ te = 2 ∧ ta = 2) {r : ℝ} (hr : 0 < r) :
    r * (Av (order te ta q) (tl te ta q) r - EP Numerics.NY (pCoef te ta tb q) (3 / 2 - ex tb / 2) r) ^ 2 * Real.exp (-(ex tb - 1 / 32) * r) ≤ potentialResidual te ta tb q := by
  have x1 : 1 ≤ ex tb := by unfold ex; /-> ⊢ 1 ≤ if tb = 0 then 2 else 1 -/ split_ifs <;> simp
  set k := order te ta q
  --> ⊢ r * (Av k (tl te ta q) r - …) ^ 2 * Real.exp (-(↑(ex tb) - 1 / 32) * r) ≤ potentialResidual te ta tb q
  set P := EP Numerics.NY (pCoef te ta tb q) (3 / 2 - ex tb / 2)
  --> ⊢ r * (Av k (tl te ta q) r - P r) ^ 2 * Real.exp (-(↑(ex tb) - 1 / 32) * r) ≤ potentialResidual te ta tb q
  let e (t : ℝ) := tl te ta q t - EP (Numerics.NY + 1) (qCoef te ta tb q) (3 / 2 - ex tb / 2) t
  have ce : Continuous e := by unfold e tl; /-> ⊢ Continuous fun t => EP 5 (tails te ta q) (↑(ex te + ex ta) / 2) t - EP (Numerics.NY + 1) (qCoef te ta tb q) (3 / 2 - ↑(ex tb) / 2) t -/ fun_prop
  have I : HI pos (fun t => e t ^ 2 * Real.exp (-(ex tb - 1 / 32) * t)) (potentialResidual te ta tb q) := by
    rw [potentialResidual, if_pos h]
    --> ⊢ HI pos … (∑ i ∈ range 5, tails te ta q i * ∑ j ∈ range 5, tails te ta q j * fac (i + j) (32 * (ex te + ex ta + ex tb) - 1) - 2 * ∑ i ∈ range 5, tails te ta q i * ∑ j ∈ range (Numerics.NY + 1), qCoef te ta tb q j * fac (i + j) (16 * (ex te + ex ta + ex tb) + 47) + ∑ i ∈ range (Numerics.NY + 1), qCoef te ta tb q i * ∑ j ∈ range (Numerics.NY + 1), qCoef te ta tb q j * fac (i + j) 95)
    exact (((hi_EP _ _ _ _ (β := (ex te + ex ta : ℕ) / 2) (γ := (ex te + ex ta : ℕ) / 2) (κ := ex tb - 1 / 32) _ (by omega) (by rw [Nat.cast_sub (by omega)]; push_cast; ring)).sub
      ((hi_EP _ _ _ _ (β := (ex te + ex ta : ℕ) / 2) (γ := 3 / 2 - ex tb / 2) (κ := ex tb - 1 / 32) _ (by omega) (by push_cast; ring)).smul 2)).add
      (hi_EP _ _ _ _ (β := 3 / 2 - ex tb / 2) (γ := 3 / 2 - ex tb / 2) (κ := ex tb - 1 / 32) _ (by omega) (by push_cast; ring))).cast fun t => by simp only [e, tl]; /-> t : ℝ  ⊢ (long) -/ ring
  have ftc : ∫ t in 0..r, t ^ k * e t = r ^ (k + 1) * (Av k (tl te ta q) r - P r) := by
    simp only [e, mul_sub]
    --> ⊢ ∫ (t : ℝ) in 0..r, t ^ k * tl te ta q t - t ^ k * EP (Numerics.NY + 1) (qCoef te ta tb q) (3 / 2 - ↑(ex tb) / 2) t = r ^ (k + 1) * Av k (tl te ta q) r - r ^ (k + 1) * P r
    rw [intervalIntegral.integral_sub (Continuous.intervalIntegrable (by unfold tl; fun_prop) _ _) (Continuous.intervalIntegrable (by fun_prop) _ _), Av, mul_div_cancel₀ _ (by positivity)]
    --> ⊢ (∫ (x : ℝ) in 0..r, x ^ k * tl te ta q x) - ∫ (x : ℝ) in 0..r, x ^ k * EP (Numerics.NY + 1) (qCoef te ta tb q) (3 / 2 - ↑(ex tb) / 2) x = (∫ (t : ℝ) in 0..r, t ^ k * tl te ta q t) - r ^ (k + 1) * P r
    congr 1
    --> ⊢ … = r ^ (k + 1) * P r
    refine (intervalIntegral.integral_eq_sub_of_hasDerivAt (fun t _ => ((hasDerivAt_pow (k + 1) t).fun_mul (EP_deriv Numerics.NY (pCoef te ta tb q) (3 / 2 - ex tb / 2) t)).congr_deriv ?_)
      (Continuous.intervalIntegrable (by fun_prop) _ _)).trans (by simp [P])
    --> t : ℝ;  x✝ : t ∈ Set.uIcc 0 r
    --> ⊢ ↑(k + 1) * t ^ (k + 1 - 1) * EP Numerics.NY (pCoef te ta tb q) (3 / 2 - ↑(ex tb) / 2) t + t ^ (k + 1) * ∑ i ∈ range Numerics.NY, pCoef te ta tb q i * ((↑i * t ^ (i - 1) - (3 / 2 - ↑(ex tb) / 2) * t ^ i) * Real.exp (-(3 / 2 - ↑(ex tb) / 2) * t)) = t ^ k * EP (Numerics.NY + 1) (qCoef te ta tb q) (3 / 2 - ↑(ex tb) / 2) t
    unfold qCoef
    --> ⊢ … = t ^ k * EP (Numerics.NY + 1) (fun i => (↑i + ↑(order te ta q) + 1) * pCoef te ta tb q i - (3 / 2 - ↑(ex tb) / 2) * if i = 0 then 0 else pCoef te ta tb q (i - 1)) (3 / 2 - ↑(ex tb) / 2) t
    rw [EP_sub, EP_smul, EP_shift, EP_cut (by simp [pCoef])]
    --> ⊢ … = t ^ k * (EP Numerics.NY (fun i => …) (3 / 2 - ↑(ex tb) / 2) t - (3 / 2 - ↑(ex tb) / 2) * (t * EP Numerics.NY (pCoef te ta tb q) (3 / 2 - ↑(ex tb) / 2) t))
    simp only [EP, Finset.mul_sum, ← Finset.sum_add_distrib, ← Finset.sum_sub_distrib]
    --> ⊢ ∑ x ∈ range Numerics.NY, (↑(k + 1) * t ^ (k + 1 - 1) * (pCoef te ta tb q x * (t ^ x * …)) + t ^ (k + 1) * (pCoef te ta tb q x * ((↑x * t ^ (x - 1) - (3 / 2 - ↑(ex tb) / 2) * t ^ x) * Real.exp (-(3 / 2 - ↑(ex tb) / 2) * t)))) = ∑ i ∈ range Numerics.NY, t ^ k * (… * (t ^ i * Real.exp (-(3 / 2 - ↑(ex tb) / 2) * t)) - (3 / 2 - ↑(ex tb) / 2) * (t * (pCoef te ta tb q i * (t ^ i * Real.exp (-(3 / 2 - ↑(ex tb) / 2) * t)))))
    refine Finset.sum_congr rfl fun i _ => ?_
    --> i : ℕ;  x✝ : i ∈ range Numerics.NY
    --> ⊢ ↑(k + 1) * t ^ (k + 1 - 1) * … + t ^ (k + 1) * (pCoef te ta tb q i * ((↑i * t ^ (i - 1) - (3 / 2 - ↑(ex tb) / 2) * t ^ i) * Real.exp (-(3 / 2 - ↑(ex tb) / 2) * t))) = t ^ k * ((↑i + ↑(order te ta q) + 1) * pCoef te ta tb q i * (t ^ i * Real.exp (-(3 / 2 - ↑(ex tb) / 2) * t)) - (3 / 2 - ↑(ex tb) / 2) * (t * (pCoef te ta tb q i * (t ^ i * Real.exp (-(3 / 2 - ↑(ex tb) / 2) * t)))))
    rcases i with _ | i <;> push_cast [Nat.add_sub_cancel] <;> ring
  generalize Av k (tl te ta q) r - P r = D at *
  --> D : ℝ;  ftc : ∫ (t : ℝ) in 0..r, t ^ k * e t = r ^ (k + 1) * D
  --> ⊢ r * D ^ 2 * Real.exp (-(↑(ex tb) - 1 / 32) * r) ≤ potentialResidual te ta tb q
  set E := Real.exp (-(ex tb - 1 / 32) * r)
  --> ⊢ r * D ^ 2 * E ≤ potentialResidual te ta tb q
  calc _ = ∫ t in 0..r, (2 * D / r ^ k * (t ^ k * e t) - D ^ 2) * E := by
        rw [intervalIntegral.integral_mul_const, intervalIntegral.integral_sub (Continuous.intervalIntegrable (by fun_prop) _ _) (by simp), intervalIntegral.integral_const_mul, ftc]
        --> ⊢ r * D ^ 2 * E = (2 * D / r ^ k * (r ^ (k + 1) * D) - ∫ (x : ℝ) in 0..r, D ^ 2) * E
        simp only [intervalIntegral.integral_const, smul_eq_mul]; field_simp; /-> ⊢ r * D ^ 2 * E * r ^ k = D ^ 2 * E * (2 * r ^ (k + 1) - r ^ k * (r - 0)) -/ ring
    _ ≤ ∫ t in 0..r, e t ^ 2 * Real.exp (-(ex tb - 1 / 32) * t) := by
        refine intervalIntegral.integral_mono_on hr.le (Continuous.intervalIntegrable (by fun_prop) _ _) (Continuous.intervalIntegrable (by fun_prop) _ _) fun t ⟨t0, t1⟩ => ?_
        --> t : ℝ;  x✝ : t ∈ Set.Icc 0 r;  t0 : 0 ≤ t;  t1 : t ≤ r
        --> ⊢ (2 * D / r ^ k * (t ^ k * e t) - D ^ 2) * E ≤ e t ^ 2 * Real.exp (-(↑(ex tb) - 1 / 32) * t)
        have x : (1 : ℝ) ≤ ex tb := by exact_mod_cast x1
        have s : (t ^ k / r ^ k) ^ 2 ≤ 1 := pow_le_one₀ (by positivity) ((div_le_one (by positivity)).2 (by gcongr))
        exact mul_le_mul (by linear_combination sq_nonneg (D - t ^ k / r ^ k * e t) + e t ^ 2 * s) (Real.exp_le_exp.2 (by nlinarith)) (by positivity) (by positivity)
    _ ≤ _ := by
        rw [← I.2, intervalIntegral.integral_of_le hr.le]
        --> ⊢ ∫ (x : ℝ) in Set.Ioc 0 r, e x ^ 2 * Real.exp (-(↑(ex tb) - 1 / 32) * x) ∂volume ≤ ∫ (x : ℝ), e x ^ 2 * Real.exp (-(↑(ex tb) - 1 / 32) * x) ∂pos
        exact setIntegral_mono_set I.1 (.of_forall fun t => by simp only [Pi.zero_apply]; positivity) (.of_forall Set.Ioc_subset_Ioi_self)

def Ua (e a b : Orb) (y : Space) : ℝ := X e y * X a y * EP Numerics.NY (pCoef (ty e) (ty a) (ty b) 0) (3 / 2 - ex (ty b) / 2) ‖y‖
  + dp e a * (EP Numerics.NY (pCoef (ty e) (ty a) (ty b) 1) (3 / 2 - ex (ty b) / 2) ‖y‖ - EP Numerics.NY (pCoef (ty e) (ty a) (ty b) 2) (3 / 2 - ex (ty b) / 2) ‖y‖)

theorem source_close {δ : ℝ} (h : ∀ te < 3, ∀ ta < 3, ∀ tb < 3, ∀ q < 3, potentialResidual te ta tb q ≤ δ) (e a b : Orb) :
    ∃ B c, HI volume B c ∧ c ≤ 10 ^ 24 * δ ∧ ∀ᵐ y, (‖y‖ + ‖y‖ ^ 2) * (pr e (vφ a b) y - Ua e a b y * φ b y) ^ 2 ≤ B y := by
  have d0 : 0 ≤ δ := by simpa [potentialResidual] using h 0 (by simp) 0 (by simp) 0 (by simp) 1 (by simp)
  have lt (a : ℕ) : ty a < 3 := by unfold ty; /-> ⊢ min a 2 < 3 -/ omega
  have p : (0 : ℝ) < 1 / 32 := by norm_num
  refine ⟨_, _, (hi_radial (f := fun r => (1 + r ^ 7) * Real.exp (-(1 / 32) * r)) (((hi_gamma 2 p).add (hi_gamma 9 p)).cast fun r => by ring)).smul (9 * 64 * δ / Real.pi), ?_, ?_⟩
  --> ⊢ 9 * 64 * δ / Real.pi * (4 * Real.pi * (↑(Nat.factorial 2) / (1 / 32) ^ (2 + 1) + ↑(Nat.factorial 9) / (1 / 32) ^ (9 + 1))) ≤ 10 ^ 24 * δ
  · norm_num [Nat.factorial]; field_simp; /-> ⊢ 576 * δ * 4 * 408566558195051462656 ≤ δ * 1000000000000000000000000 -/ nlinarith
  --> ⊢ ∀ᵐ (y : Space), … ≤ 9 * 64 * δ / Real.pi * ((1 + ‖y‖ ^ 7) * Real.exp (-(1 / 32) * ‖y‖))
  filter_upwards [gen_ae (NP_φφ e a), gen_ae gen_ne] with y n hy
  --> y : Space
  --> n : NP (fun x => φ e x * φ a x) y = X e y * X a y * Av (order (ty ↑e) (ty ↑a) 0) (tl (ty ↑e) (ty ↑a) 0) ‖y‖ + dp ↑e ↑a * (Av (order (ty ↑e) (ty ↑a) 1) (tl (ty ↑e) (ty ↑a) 1) ‖y‖ - Av (order (ty ↑e) (ty ↑a) 2) (tl (ty ↑e) (ty ↑a) 2) ‖y‖)
  --> hy : ‖y‖ ≠ 0
  have r0 : 0 < ‖y‖ := by positivity
  obtain ⟨D, eD⟩ : ∃ D : ℕ → ℝ, ∀ q, Av (order (ty e) (ty a) q) (tl (ty e) (ty a) q) ‖y‖ - EP Numerics.NY (pCoef (ty e) (ty a) (ty b) q) (3 / 2 - ex (ty b) / 2) ‖y‖ = D q := ⟨_, fun _ => rfl⟩
  have e1 : pr e (vφ a b) y - Ua e a b y * φ b y = (X e y * X a y * D 0 + dp e a * D 1 - dp e a * D 2) * φ b y := by
    rw [show pr e (vφ a b) y = NP (fun x => φ e x * φ a x) y * φ b y by rw [NP, pr, ← integral_mul_const]; congr 1; ext x; simp only [vφ, φφ]; ring, n, Ua]
    simp only [← eD]; ring
  have cl (q : ℕ) (l : q < 3) (c) := (eD q ▸ Av_close (ty e) (ty a) (ty b) q c r0).trans (h _ (lt _) _ (lt _) _ (lt _) q l)
  --> cl : ∀ q < 3, q = 0 ∨ ty ↑e = 2 ∧ ty ↑a = 2 → ‖y‖ * D q ^ 2 * Real.exp (-(↑(ex (ty ↑b)) - 1 / 32) * ‖y‖) ≤ δ
  have f := φ_le b y
  --> f : φ b y ^ 2 * Real.pi ≤ (1 + ‖y‖ / 2) ^ 2 * Real.exp (-(↑(ex (ty ↑b)) / 2) * ‖y‖) ^ 2
  rw [← le_div_iff₀ Real.pi_pos, show Real.exp _ ^ 2 = Real.exp (-(ex (ty b) - 1 / 32) * ‖y‖) * Real.exp (-(1 / 32) * ‖y‖) by rw [pow_two, ← Real.exp_add, ← Real.exp_add]; ring_nf] at f
  --> f : φ b y ^ 2 ≤ (1 + ‖y‖ / 2) ^ 2 * (Real.exp (-(↑(ex (ty ↑b)) - 1 / 32) * ‖y‖) * Real.exp (-(1 / 32) * ‖y‖)) / Real.pi
  have x (a : Orb) : X a y ^ 2 ≤ (1 + ‖y‖) ^ 2 := by
    have := norm_sq3 y
    --> this : ‖y‖ ^ 2 = y.ofLp 0 ^ 2 + y.ofLp 1 ^ 2 + y.ofLp 2 ^ 2
    fin_cases a <;> norm_num [X_eq, -one_le_sq_iff_one_le_abs] <;> nlinarith only [this, r0, sq_nonneg (y 0), sq_nonneg (y 1), sq_nonneg (y 2)]
  have E0 := Real.exp_pos (-(ex (ty b) - 1 / 32) * ‖y‖)
  --> E0 : 0 < Real.exp (-(↑(ex (ty ↑b)) - 1 / 32) * ‖y‖)
  generalize Real.exp (-(ex (ty b) - 1 / 32) * ‖y‖) = E at *
  --> E : ℝ;  cl : ∀ q < 3, q = 0 ∨ ty ↑e = 2 ∧ ty ↑a = 2 → ‖y‖ * D q ^ 2 * E ≤ δ
  --> f : φ b y ^ 2 ≤ (1 + ‖y‖ / 2) ^ 2 * (E * Real.exp (-(1 / 32) * ‖y‖)) / Real.pi;  E0 : 0 < E
  have b0 := mul_le_mul (mul_le_mul (x e) (x a) (by positivity) (by positivity)) (cl 0 (by simp) (.inl rfl)) (by positivity) (by positivity)
  --> b0 : X e y ^ 2 * X a y ^ 2 * (‖y‖ * D 0 ^ 2 * E) ≤ (1 + ‖y‖) ^ 2 * (1 + ‖y‖) ^ 2 * δ
  have b1 (q : ℕ) (l : q < 3) : ‖y‖ * (dp e a * D q) ^ 2 * E ≤ (1 + ‖y‖) ^ 4 * δ := by
    refine le_trans ?_ (le_mul_of_one_le_left d0 (one_le_pow₀ (by simp)))
    --> ⊢ ‖y‖ * (dp ↑e ↑a * D q) ^ 2 * E ≤ δ
    unfold dp; split_ifs
    --> h✝ : ↑e = ↑a ∧ 2 ≤ ↑e  ⊢ ‖y‖ * (1 * D q) ^ 2 * E ≤ δ
    · rw [one_mul]; /-> ⊢ ‖y‖ * D q ^ 2 * E ≤ δ -/ exact cl q l (by unfold ty; /-> ⊢ q = 0 ∨ min (↑e) 2 = 2 ∧ min (↑a) 2 = 2 -/ omega)
    --> h✝ : ¬(↑e = ↑a ∧ 2 ≤ ↑e)  ⊢ ‖y‖ * (0 * D q) ^ 2 * E ≤ δ
    · simpa
  have b2 : ‖y‖ * (X e y * X a y * D 0 + dp e a * D 1 - dp e a * D 2) ^ 2 * E ≤ 9 * (1 + ‖y‖) ^ 4 * δ := by
    linear_combination 3 * (b0 + b1 1 (by simp) + b1 2 (by simp)) + ‖y‖ * E * (sq_nonneg (X e y * X a y * D 0 - dp e a * D 1) + sq_nonneg (X e y * X a y * D 0 + dp e a * D 2) + sq_nonneg (dp e a * D 1 + dp e a * D 2))
  rw [e1, mul_pow]
  --> ⊢ (‖y‖ + ‖y‖ ^ 2) * ((X e y * X a y * D 0 + dp ↑e ↑a * D 1 - dp ↑e ↑a * D 2) ^ 2 * φ b y ^ 2) ≤ …
  generalize X e y * X a y * D 0 + dp e a * D 1 - dp e a * D 2 = S at *
  --> S : ℝ;  e1 : pr e (vφ a b) y - Ua e a b y * φ b y = S * φ b y
  --> b2 : ‖y‖ * S ^ 2 * E ≤ 9 * (1 + ‖y‖) ^ 4 * δ
  --> ⊢ (‖y‖ + ‖y‖ ^ 2) * (S ^ 2 * φ b y ^ 2) ≤ 9 * 64 * δ / Real.pi * ((1 + ‖y‖ ^ 7) * Real.exp (-(1 / 32) * ‖y‖))
  calc _ ≤ (‖y‖ + ‖y‖ ^ 2) * (S ^ 2 * ((1 + ‖y‖) ^ 2 * (E * Real.exp (-(1 / 32) * ‖y‖)) / Real.pi)) := by gcongr; refine f.trans ?_; gcongr; /-> ⊢ ‖y‖ / 2 ≤ ‖y‖ -/ linarith
    _ ≤ _ := by linear_combination (1 + ‖y‖) ^ 3 * Real.exp (-(1 / 32) * ‖y‖) / Real.pi * b2 + 9 * δ * Real.exp (-(1 / 32) * ‖y‖) / Real.pi * add_pow_le zero_le_one r0.le 7

end Ne2
end
/-! What the one-electron part of numerics.py computes. -/
noncomputable section
namespace Ne2
open MeasureTheory Filter Topology Function Numerics
open Finset (range)

def Mo (e a b : Orb) (m : ℕ) : Space → ℝ := mon (expo e a b m 0) (expo e a b m 1) (expo e a b m 2)
def Fn (kind : ℕ) (e a b : Orb) (x : Space) : ℝ :=
  ∑ m ∈ range 4, dl e a b m * (Mo e a b m x * EP (oneLen kind) (oneCoef kind (ty e) (ty a) (ty b) m) ((oneExp kind (ty b) + 1) / 2) ‖x‖)

lemma expo_sum (e a b : Orb) (m : ℕ) : degree (ty e) (ty a) (ty b) m = expo e a b m 0 + expo e a b m 1 + expo e a b m 2 := by
  have (a : Orb) : ty a / 2 = along a 0 + along a 1 + along a 2 := by fin_cases a <;> rfl
  simp only [degree, expo, this]; split_ifs <;> ring
lemma mon_EP (i j k n : ℕ) (c : ℕ → ℝ) (β : ℝ) (x : Space) : mon i j k x * EP n c β ‖x‖ = ∑ l ∈ range n, c l * slater i j k l β x := by
  simp only [EP, slater, Finset.mul_sum, mul_left_comm]
lemma N2_monEP (i j k n : ℕ) (c : ℕ → ℝ) {β : ℝ} (h : 0 < β) : N2.mem fun x => mon i j k x * EP n c β ‖x‖ := L2c_tmul (T_mon _ _ _) (N2_EP _ _ h)
lemma N2_Fn (kind : ℕ) (e a b : Orb) : N2.mem (Fn kind e a b) := Cls.sum _ _ fun _ _ => Cls.smul _ _ (N2_monEP _ _ _ _ _ (by positivity))

lemma hi_one (w k1 : ℕ) (e a b : Orb) (k2 : ℕ) (f c d : Orb) :
    HI volume (fun x => ‖x‖⁻¹ * ‖x‖ ^ w * (Fn k1 e a b x * Fn k2 f c d x)) (onePair (w + 1) k1 e a b k2 f c d) := by
  have z (x y : ℝ) : (if x = 0 then 0 else x * y) = x * y := by simp +contextual
  simp only [onePair, z, Fn, Finset.sum_mul_sum]
  simp only [Finset.mul_sum (range 4)]
  refine HI.sum _ fun m _ => HI.sum _ fun n _ => ?_
  --> m : ℕ;  x✝¹ : m ∈ range 4;  n : ℕ;  x✝ : n ∈ range 4  ⊢ (long)
  refine (HI.sum (range (oneLen k1)) fun i _ => HI.sum (range (oneLen k2)) fun j _ =>
    (hi_slater (expo e a b m 0 + expo f c d n 0) (expo e a b m 1 + expo f c d n 1) (expo e a b m 2 + expo f c d n 2) (w + i + j)
      (c := (oneExp k1 (ty b) + 1) / 2 + (oneExp k2 (ty d) + 1) / 2) (by positivity)).smul
      (dl e a b m * dl f c d n * oneCoef k1 (ty e) (ty a) (ty b) m i * oneCoef k2 (ty f) (ty c) (ty d) n j)).to (fun x => ?_) ?_
  --> x : Space  ⊢ (long)
  · rw [Mo, Mo, mon_EP, mon_EP, mul_mul_mul_comm (dl e a b m), Finset.sum_mul_sum]
    simp only [Finset.mul_sum, slater, mon, neg_add, add_mul, Real.exp_add]; congr! 2; /-> a✝¹ : x✝¹ ∈ range (oneLen k1);  a✝ : x✝ ∈ range (oneLen k2)  ⊢ (long) -/ ring
  · have memo : ∀ k e a b m g n, oneMomentGet k e a b m g n = oneMomentRaw k e a b m g n := by
      intros; unfold oneMomentGet oneMomentTab; /-> ⊢ (if oneMomentUse k✝ e✝ a✝ b✝ m✝ g✝ n✝ = 1 then if oneMomentUse k✝ e✝ a✝ b✝ m✝ g✝ n✝ = 1 then oneMomentRaw k✝ e✝ a✝ b✝ m✝ g✝ n✝ else 0 else oneMomentRaw k✝ e✝ a✝ b✝ m✝ g✝ n✝) = oneMomentRaw k✝ e✝ a✝ b✝ m✝ g✝ n✝ -/ exact ite_eq_right_iff.2 fun h => if_pos h
    simp only [memo, oneMomentRaw, Finset.mul_sum]
    refine Finset.sum_congr rfl fun i _ => Finset.sum_congr rfl fun j _ => ?_
    --> i : ℕ;  x✝¹ : i ∈ range (oneLen k1);  j : ℕ;  x✝ : j ∈ range (oneLen k2)  ⊢ (long)
    rw [fac, if_neg (by omega)]
    simp only [sphere, sph, expo_sum, Finset.prod_range_succ, Finset.prod_range_zero]; push_cast; ring_nf

lemma Fn_φ (d : Orb) : Fn 0 0 0 d = φ d := by
  have : ((ex (ty d) - 1 : ℕ) : ℝ) + 1 = ex (ty d) := by unfold ex; /-> ⊢ ↑((if ty ↑d = 0 then 2 else 1) - 1) + 1 = ↑(if ty ↑d = 0 then 2 else 1) -/ split_ifs <;> norm_num
  have z (i : ℕ) : along 0 i = 0 := by simp [along]
  ext x; simp [Fn, Finset.sum_range_succ, dl, Mo, expo, z, EP, oneLen, oneCoef, oneExp, this, φ, X, Rad, dp]; left; /-> x : Space  ⊢ nc (ty ↑d) * Real.exp (-(↑(ex (ty ↑d)) / 2 * ‖x‖)) + nc (ty ↑d) * rc (ty ↑d) * (‖x‖ * Real.exp (-(↑(ex (ty ↑d)) / 2 * ‖x‖))) = nc (ty ↑d) * (1 + rc (ty ↑d) * ‖x‖) * Real.exp (-(↑(ex (ty ↑d)) / 2 * ‖x‖)) -/ ring

lemma ip_Fn (d : Orb) (k : ℕ) (e a b : Orb) : ip (φ d) (Fn k e a b) = onePair 2 0 0 0 d k e a b :=
  ((hi_one 1 0 0 0 d k e a b).congr ((gen_ae gen_ne).mono fun x h => by rw [Fn_φ]; field_simp)).2

lemma Mo_eq (e a b : Orb) (x : Space) : Mo e a b 0 x = X e x * X a x * X b x ∧ Mo e a b 1 x = X b x ∧ Mo e a b 2 x = X a x ∧ Mo e a b 3 x = X e x :=
  ⟨by simp only [Mo, X, mon, expo, if_true]; ring, rfl, rfl, rfl⟩

def hlap (i j k : ℕ) (x : Space) : ℝ := (i * (i - 1 : ℕ) * mon (i - 2) j k x + j * (j - 1 : ℕ) * mon i (j - 2) k x + k * (k - 1 : ℕ) * mon i j (k - 2) x) / 2
lemma lp_Mo (e a b : Orb) (x : Space) : hlap (expo e a b 0 0) (expo e a b 0 1) (expo e a b 0 2) x = dp e a * X b x + dp e b * X a x + dp a b * X e x := by
  obtain ⟨e, _⟩ := e; obtain ⟨a, _⟩ := a; obtain ⟨b, _⟩ := b
  --> e : ℕ;  isLt✝² : e < 5;  a : ℕ;  isLt✝¹ : a < 5;  b : ℕ;  isLt✝ : b < 5
  --> ⊢ hlap (expo (↑⟨e, isLt✝²⟩) (↑⟨a, isLt✝¹⟩) (↑⟨b, isLt✝⟩) 0 0) (expo (↑⟨e, isLt✝²⟩) (↑⟨a, isLt✝¹⟩) (↑⟨b, isLt✝⟩) 0 1) (expo (↑⟨e, isLt✝²⟩) (↑⟨a, isLt✝¹⟩) (↑⟨b, isLt✝⟩) 0 2) x = dp ↑⟨e, isLt✝²⟩ ↑⟨a, isLt✝¹⟩ * X ⟨b, isLt✝⟩ x + dp ↑⟨e, isLt✝²⟩ ↑⟨b, isLt✝⟩ * X ⟨a, isLt✝¹⟩ x + dp ↑⟨a, isLt✝¹⟩ ↑⟨b, isLt✝⟩ * X ⟨e, isLt✝²⟩ x
  simp only [hlap, expo, if_true, X, along, dp, Nat.reduceAdd]
  interval_cases e <;> interval_cases a <;> interval_cases b <;>
    simp only [Nat.reduceEqDiff, Nat.reduceLeDiff, ↓reduceIte, Nat.reduceAdd, Nat.reduceSub, and_true, and_false] <;> ring

lemma Ay_Fn (e a b : Orb) : ∀ᶠ x in gen Space, Ay e a b (Fn 1 e a b) x = ‖x‖⁻¹ * Fn 2 e a b x := by
  have one (i j k : ℕ) (c : ℕ → ℝ) (z : c (NY + 2) = 0) : ∀ᶠ x in gen Space, h1 (fun x => mon i j k x * EP (NY + 2) c (3 / 2) ‖x‖) x =
      ‖x‖⁻¹ * mon i j k x * EP (NY + 2) (fun n => (3 / 2 * (n + (i + j + k : ℕ)) + 1 / 2) * c n - (n + 1) * (n / 2 + (i + j + k : ℕ) + 1) * c (n + 1)) (3 / 2) ‖x‖
        - (9 / 8 * mon i j k x + hlap i j k x) * EP (NY + 2) c (3 / 2) ‖x‖ := by
    filter_upwards [h1_lin.comb (range (NY + 2)) c (fun n _ => (N2_slater i j k n (by norm_num : (0 : ℝ) < 3 / 2)).1.1) fun n _ => h1_slater i j k n (3 / 2), gen_ne] with x h hx
    --> x : Space
    --> h : h1 (fun x => ∑ i_1 ∈ range (NY + 2), c i_1 * slater i j k i_1 (3 / 2) x) x = ∑ i_1 ∈ range (NY + 2), c i_1 * ((mon i j k x * (-(3 / 2) ^ 2 / 2 + (3 / 2 * (↑i_1 + ↑i + ↑j + ↑k + 1) - 1) / ‖x‖ - ↑i_1 * (↑i_1 + 1 + 2 * (↑i + ↑j + ↑k)) / 2 / ‖x‖ ^ 2) - (↑i * ↑(i - 1) * mon (i - 2) j k x + ↑j * ↑(j - 1) * mon i (j - 2) k x + ↑k * ↑(k - 1) * mon i j (k - 2) x) / 2) * (‖x‖ ^ i_1 * Real.exp (-(3 / 2) * ‖x‖)))
    --> hx : ‖x‖ ≠ 0
    have t := Finset.sum_range_sub (fun n : ℕ => ‖x‖⁻¹ ^ 2 * mon i j k x * (n * (n + 1 + 2 * (i + j + k)) / 2) * c n * (‖x‖ ^ n * Real.exp (-(3 / 2) * ‖x‖))) (NY + 2)
    simp only [z, Nat.cast_zero, zero_mul, mul_zero, zero_div, sub_zero] at t
    --> t : ∑ i_1 ∈ range (NY + 2), (‖x‖⁻¹ ^ 2 * mon i j k x * (↑(i_1 + 1) * (↑(i_1 + 1) + 1 + 2 * (↑i + ↑j + ↑k)) / 2) * c (i_1 + 1) * (‖x‖ ^ (i_1 + 1) * Real.exp (-(3 / 2) * ‖x‖)) - ‖x‖⁻¹ ^ 2 * mon i j k x * (↑i_1 * (↑i_1 + 1 + 2 * (↑i + ↑j + ↑k)) / 2) * c i_1 * (‖x‖ ^ i_1 * Real.exp (-(3 / 2) * ‖x‖))) = 0
    simp only [mon_EP, h]
    --> ⊢ ∑ i_1 ∈ range (NY + 2), c i_1 * ((mon i j k x * (-(3 / 2) ^ 2 / 2 + (3 / 2 * (↑i_1 + ↑i + ↑j + ↑k + 1) - 1) / ‖x‖ - ↑i_1 * (↑i_1 + 1 + 2 * (↑i + ↑j + ↑k)) / 2 / ‖x‖ ^ 2) - (↑i * ↑(i - 1) * mon (i - 2) j k x + ↑j * ↑(j - 1) * mon i (j - 2) k x + ↑k * ↑(k - 1) * mon i j (k - 2) x) / 2) * (‖x‖ ^ i_1 * Real.exp (-(3 / 2) * ‖x‖))) = …
    rw [← sub_eq_zero, ← t]
    --> ⊢ … - (… - …) = ∑ i_1 ∈ range (NY + 2), (‖x‖⁻¹ ^ 2 * mon i j k x * (↑(i_1 + 1) * (↑(i_1 + 1) + 1 + 2 * (↑i + ↑j + ↑k)) / 2) * c (i_1 + 1) * (‖x‖ ^ (i_1 + 1) * Real.exp (-(3 / 2) * ‖x‖)) - ‖x‖⁻¹ ^ 2 * mon i j k x * (↑i_1 * (↑i_1 + 1 + 2 * (↑i + ↑j + ↑k)) / 2) * c i_1 * (‖x‖ ^ i_1 * Real.exp (-(3 / 2) * ‖x‖)))
    simp only [EP, Finset.mul_sum, ← Finset.sum_sub_distrib, hlap]
    refine Finset.sum_congr rfl fun n _ => ?_
    --> n : ℕ;  x✝ : n ∈ range (NY + 2)  ⊢ (long)
    push_cast; field_simp; ring
  have l0 := lp_Mo e a b
  --> l0 : ∀ (x : Space), hlap (expo (↑e) (↑a) (↑b) 0 0) (expo (↑e) (↑a) (↑b) 0 1) (expo (↑e) (↑a) (↑b) 0 2) x = dp ↑e ↑a * X b x + dp ↑e ↑b * X a x + dp ↑a ↑b * X e x
  have l1 (m : ℕ) (h : m ≠ 0) (x : Space) : hlap (expo e a b m 0) (expo e a b m 1) (expo e a b m 2) x = 0 := by
    have (i : ℕ) : expo e a b m i - 1 = 0 := by unfold expo along; rw [if_neg h]; /-> ⊢ (if m = 1 then if ↑b = i + 2 then 1 else 0 else if m = 2 then if ↑a = i + 2 then 1 else 0 else if ↑e = i + 2 then 1 else 0) - 1 = 0 -/ split_ifs <;> rfl
    simp [hlap, this]
  have x1 (k : ℕ) (h : k ≠ 0 ∧ k ≠ 4) : ((oneExp k (ty b) : ℝ) + 1) / 2 = 3 / 2 ∧ oneLen k = NY + 2 := by norm_num [oneExp, oneLen, h]
  filter_upwards [h1_lin.comb (range 4) (dl e a b) (fun m _ => (N2_monEP _ _ _ _ _ (by norm_num : (0 : ℝ) < 3 / 2)).1.1) fun m _ =>
    one (expo e a b m 0) (expo e a b m 1) (expo e a b m 2) (yCoef (ty e) (ty a) (ty b) m) (by simp [yCoef]), gen_ne] with x h hx
  --> x : Space;  hx : ‖x‖ ≠ 0
  have c (m : ℕ) : EP (NY + 2) (oneCoef 2 (ty e) (ty a) (ty b) m) (3 / 2) ‖x‖ = _ := (EP_sub ..).trans (congrArg₂ (· - ·) (EP_sub ..) rfl)
  have cut (m : ℕ) := (EP_cut (n := NY + 1) (c := yCoef (ty e) (ty a) (ty b) m) (by simp [yCoef]) (3 / 2) ‖x‖).symm
  --> cut : ∀ (m : ℕ), EP (NY + 1) (yCoef (ty ↑e) (ty ↑a) (ty ↑b) m) (3 / 2) ‖x‖ = EP (NY + 1 + 1) (yCoef (ty ↑e) (ty ↑a) (ty ↑b) m) (3 / 2) ‖x‖
  simp only [EP_smul, EP_shift, cut, show ∀ a, en (ty a) = en a by simp [en, ty]] at c
  unfold Ay Fn
  simp only [x1 1 (by simp), x1 2 (by simp), c, expo_sum, show oneCoef 1 = yCoef from rfl]
  simp only [← Mo.eq_1] at h
  rw [h]
  obtain ⟨W, hW⟩ : ∃ W : ℕ → (ℕ → ℝ) → ℝ, ∀ (l : ℕ) (c : ℕ → ℝ), EP (NY + 2) (fun n => (3 / 2 * (n + l) + 1 / 2) * c n - (n + 1) * (n / 2 + l + 1) * c (n + 1)) (3 / 2) ‖x‖ = W l c := ⟨_, fun _ _ => rfl⟩
  simp only [hW]
  simp (disch := decide) only [Finset.sum_range_succ, Finset.sum_range_zero, l0, l1, ← Mo.eq_1, Mo_eq, dl, if_true, if_neg]
  field_simp; ring

lemma Fn_G (e a b : Orb) (x : Space) : Fn 4 e a b x = (if e = 0 then 1 / nc 0 else 0) *
    (X a x * X b x * EP (NY + 2) (gCoef (ty a) (ty b) 0) 1 ‖x‖ + dp a b * EP (NY + 2) (gCoef (ty a) (ty b) 1) 1 ‖x‖) := by
  have t : ty e = 0 ↔ e = 0 := by fin_cases e <;> simp [ty]
  have z (n : ℕ) (β r : ℝ) : EP n (fun _ => 0) β r = 0 := by simp [EP]
  --> z : ∀ (n : ℕ) (β r : ℝ), EP n (fun x => 0) β r = 0
  rw [Fn, show oneCoef 4 = augerCoef from rfl]; unfold augerCoef
  --> ⊢ ∑ m ∈ range 4, dl (↑e) (↑a) (↑b) m * (Mo e a b m x * EP (oneLen 4) (fun i => (if ty ↑e = 0 then 1 / nc 0 else 0) * if m = 0 then gCoef (ty ↑a) (ty ↑b) 0 i else if m = 3 then gCoef (ty ↑a) (ty ↑b) 1 i else 0) ((↑(oneExp 4 (ty ↑b)) + 1) / 2) ‖x‖) = …
  simp only [EP_smul, t]
  --> ⊢ ∑ x_1 ∈ range 4, dl (↑e) (↑a) (↑b) x_1 * (Mo e a b x_1 x * ((if e = 0 then 1 / nc 0 else 0) * EP (oneLen 4) (fun i => if x_1 = 0 then gCoef (ty ↑a) (ty ↑b) 0 i else if x_1 = 3 then gCoef (ty ↑a) (ty ↑b) 1 i else 0) ((↑(oneExp 4 (ty ↑b)) + 1) / 2) ‖x‖)) = …
  split_ifs with h; swap; /-> h : ¬e = 0  ⊢ ∑ x_1 ∈ range 4, dl (↑e) (↑a) (↑b) x_1 * (Mo e a b x_1 x * (0 * …)) = 0 * … -/ · simp
  --> h : e = 0
  --> ⊢ ∑ x_1 ∈ range 4, dl (↑e) (↑a) (↑b) x_1 * (Mo e a b x_1 x * (1 / nc 0 * …)) = 1 / nc 0 * …
  simp [Finset.sum_range_succ, z, dl, Mo_eq, oneLen, oneExp, h, X_eq 0]; /-> ⊢ X a x * X b x * ((nc 0)⁻¹ * EP (NY + 2) (fun i => gCoef (ty ↑a) (ty ↑b) 0 i) 1 ‖x‖) + dp ↑a ↑b * ((nc 0)⁻¹ * EP (NY + 2) (fun i => gCoef (ty ↑a) (ty ↑b) 1 i) 1 ‖x‖) = (nc 0)⁻¹ * … -/ ring

lemma Fn_res (e a b : Orb) (x : Space) : Fn 3 e a b x = Fn 2 e a b x + ‖x‖ * (Ua e a b x * φ b x) := by
  have x1 (k : ℕ) (h : k ≠ 0 ∧ k ≠ 4) : ((oneExp k (ty b) : ℝ) + 1) / 2 = 3 / 2 ∧ oneLen k = NY + 2 := by norm_num [oneExp, oneLen, h]
  have c (m : ℕ) : EP (NY + 2) (oneCoef 3 (ty e) (ty a) (ty b) m) (3 / 2) ‖x‖ = EP (NY + 2) (oneCoef 2 (ty e) (ty a) (ty b) m) (3 / 2) ‖x‖
      + ‖x‖ * (nc (ty b) * (1 + rc (ty b) * ‖x‖) * EP NY (uCoef (ty e) (ty a) (ty b) m) (3 / 2) ‖x‖) := by
    refine (EP_add ..).trans (congrArg _ ?_)
    --> ⊢ EP (NY + 2) (fun i => if i = 0 then 0 else sourceCoef (ty ↑e) (ty ↑a) (ty ↑b) m (i - 1)) (3 / 2) ‖x‖ = …
    rw [EP_shift]
    --> ⊢ ‖x‖ * EP (NY + 1) (sourceCoef (ty ↑e) (ty ↑a) (ty ↑b) m) (3 / 2) ‖x‖ = …
    unfold sourceCoef
    --> ⊢ ‖x‖ * EP (NY + 1) (fun i => nc (ty ↑b) * (uCoef (ty ↑e) (ty ↑a) (ty ↑b) m i + rc (ty ↑b) * if i = 0 then 0 else uCoef (ty ↑e) (ty ↑a) (ty ↑b) m (i - 1))) (3 / 2) ‖x‖ = …
    rw [EP_smul, EP_add, EP_smul, EP_shift, EP_cut (n := NY) (c := uCoef _ _ _ _) (by simp [uCoef, pCoef])]; /-> ⊢ ‖x‖ * (nc (ty ↑b) * (… + rc (ty ↑b) * (‖x‖ * EP NY (uCoef (ty ↑e) (ty ↑a) (ty ↑b) m) (3 / 2) ‖x‖))) = ‖x‖ * (nc (ty ↑b) * (1 + rc (ty ↑b) * ‖x‖) * EP NY (uCoef (ty ↑e) (ty ↑a) (ty ↑b) m) (3 / 2) ‖x‖) -/ ring
  have s (c : ℕ → ℝ) : EP NY c (3 / 2) ‖x‖ = EP NY c (3 / 2 - ex (ty b) / 2) ‖x‖ * Real.exp (-(ex (ty b) / 2) * ‖x‖) := by
    simp only [EP, Finset.sum_mul, mul_assoc, ← Real.exp_add]; congr! 4; /-> x✝ : ℕ;  a✝ : x✝ ∈ range NY  ⊢ -(3 / 2) * ‖x‖ = -(3 / 2 - ↑(ex (ty ↑b)) / 2) * ‖x‖ + -(↑(ex (ty ↑b)) / 2) * ‖x‖ -/ ring
  have z (n : ℕ) (β r : ℝ) : EP n (fun _ => 0) β r = 0 := by simp [EP]
  --> z : ∀ (n : ℕ) (β r : ℝ), EP n (fun x => 0) β r = 0
  simp only [Fn, x1 2 (by simp), x1 3 (by simp), c, s]
  unfold uCoef
  simp (disch := decide) only [Finset.sum_range_succ, Finset.sum_range_zero, Mo_eq, dl, if_true, if_neg, EP_sub, z, Ua, φ, Rad]; ring

theorem one_small (sh : ∀ a b c d : Orb, shell a b c d = onShell a b c d)
    (h : ∀ te < 3, ∀ ta < 3, ∀ tb < 3, ∀ q < 3, potentialResidual te ta tb q ≤ potentialError) (e a b : Orb) :
    Small (fun x => Ay e a b (Fn 1 e a b) x + pr e (src (Fn 4 0) a b) x) (oneResidual e a b) := by
  obtain ⟨B, c, I, hc, le⟩ := source_close h e a b
  --> B : Space → ℝ;  c : ℝ;  I : HI volume B c;  hc : c ≤ 10 ^ 24 * potentialError
  --> le : ∀ᵐ (y : Space), (‖y‖ + ‖y‖ ^ 2) * (pr e (vφ a b) y - Ua e a b y * φ b y) ^ 2 ≤ B y
  have sG (a b : Orb) := N2_sq (N2_Fn 4 0 a b)
  --> sG : ∀ (a b : Orb), Sq (Fn 4 0 a b)
  have P (w : ℕ) : HI volume (fun x => ‖x‖ ^ (w + 1) * (‖x‖⁻¹ * Fn 3 e a b x - Fn 4 e a b x - ∑ d : Orb, orbitalPart e a b d * φ d x) ^ 2) (onePart (w + 1) e a b) := by
    simp only [onePart, Finset.sum_range]
    --> ⊢ HI volume … (onePair (w + 1) 3 (↑e) (↑a) (↑b) 3 ↑e ↑a ↑b - 2 * onePair (w + 1 + 1) 4 (↑e) (↑a) (↑b) 3 ↑e ↑a ↑b + onePair (w + 1 + 2) 4 (↑e) (↑a) (↑b) 4 ↑e ↑a ↑b - 2 * ∑ i, orbitalPart ↑e ↑a ↑b ↑i * (onePair (w + 1 + 1) 0 0 0 (↑i) 3 ↑e ↑a ↑b - onePair (w + 1 + 2) 0 0 0 (↑i) 4 ↑e ↑a ↑b) + ∑ i, ∑ i_1, orbitalPart ↑e ↑a ↑b ↑i * orbitalPart ↑e ↑a ↑b ↑i_1 * onePair (w + 1 + 2) 0 0 0 (↑i) 0 0 0 ↑i_1)
    refine (((((hi_one w 3 e a b 3 e a b).sub ((hi_one (w + 1) 4 e a b 3 e a b).smul 2)).add (hi_one (w + 2) 4 e a b 4 e a b)).sub
      ((HI.univ fun d => ((hi_one (w + 1) 0 0 0 d 3 e a b).sub (hi_one (w + 2) 0 0 0 d 4 e a b)).smul _).smul 2)).add
      (HI.univ fun c => HI.univ fun d => (hi_one (w + 2) 0 0 0 c 0 0 0 d).smul _)).congr ((gen_ae gen_ne).mono fun x hx => ?_)
    --> x : Space;  hx : ‖x‖ ≠ 0
    --> ⊢ … = ‖x‖⁻¹ * ‖x‖ ^ w * (Fn 3 e a b x * Fn 3 e a b x) - 2 * (‖x‖⁻¹ * ‖x‖ ^ (w + 1) * (Fn 4 e a b x * Fn 3 e a b x)) + ‖x‖⁻¹ * ‖x‖ ^ (w + 2) * (Fn 4 e a b x * Fn 4 e a b x) - 2 * ∑ i, orbitalPart ↑e ↑a ↑b ↑i * (‖x‖⁻¹ * ‖x‖ ^ (w + 1) * (Fn 0 0 0 i x * Fn 3 e a b x) - ‖x‖⁻¹ * ‖x‖ ^ (w + 2) * (Fn 0 0 0 i x * Fn 4 e a b x)) + ∑ i, ∑ i_1, … * (‖x‖⁻¹ * ‖x‖ ^ (w + 2) * (Fn 0 0 0 i x * Fn 0 0 0 i_1 x))
    simp only [Fn_φ, Fin.sum_univ_five]; field_simp; ring
  have J := ((((P 0).smul 16).add (P 1)).smul 2).add (I.smul 32)
  --> J : HI volume (fun x => 2 * (16 * (‖x‖ ^ (0 + 1) * (‖x‖⁻¹ * Fn 3 e a b x - Fn 4 e a b x - ∑ d, orbitalPart ↑e ↑a ↑b ↑d * φ d x) ^ 2) + ‖x‖ ^ (1 + 1) * (‖x‖⁻¹ * Fn 3 e a b x - Fn 4 e a b x - ∑ d, orbitalPart ↑e ↑a ↑b ↑d * φ d x) ^ 2) + 32 * B x) (2 * (16 * onePart (0 + 1) ↑e ↑a ↑b + onePart (1 + 1) ↑e ↑a ↑b) + 32 * c)
  have le' : ∀ᵐ x, (16 * ‖x‖ + ‖x‖ ^ 2) * (Ay e a b (Fn 1 e a b) x + pr e (src (Fn 4 0) a b) x) ^ 2 ≤ 2 * (16 * (‖x‖ ^ (0 + 1) * (‖x‖⁻¹ * Fn 3 e a b x - Fn 4 e a b x - ∑ d : Orb, orbitalPart e a b d * φ d x) ^ 2)
      + ‖x‖ ^ (1 + 1) * (‖x‖⁻¹ * Fn 3 e a b x - Fn 4 e a b x - ∑ d : Orb, orbitalPart e a b d * φ d x) ^ 2) + 32 * B x := by
    filter_upwards [le, gen_ae (Ay_Fn e a b), gen_ae gen_ne, pr_hi (sq_vφ a b) e] with x le ay hx i
    --> x : Space;  le : (‖x‖ + ‖x‖ ^ 2) * (pr e (vφ a b) x - Ua e a b x * φ b x) ^ 2 ≤ B x
    --> ay : Ay e a b (Fn 1 e a b) x = ‖x‖⁻¹ * Fn 2 e a b x;  hx : ‖x‖ ≠ 0
    --> i : HI volume (fun x_1 => φ e x_1 * vφ a b (x_1, x)) (pr e (vφ a b) x)
    have s : pr e (src (Fn 4 0) a b) x = pr e (vφ a b) x - ∑ d : Orb, orbitalPart e a b d * φ d x - Fn 4 e a b x := by
      refine (((i.sub (HI.univ fun p : Orb × Orb => ((sq_φ e).hi (sq_φ p.1)).smul (shell a b p.1 p.2 * φ p.2 x))).sub
        ((((sq_φ e).hi (sq_φ 0)).smul (Fn 4 0 a b x)).add (((sq_φ e).hi (sG b a)).smul (φ 0 x)))).to (fun y => ?_) ?_).2
      --> y : Space
      --> ⊢ φ e y * src (Fn 4 0) a b (y, x) = φ e y * vφ a b (y, x) - ∑ i, shell a b i.1 i.2 * φ i.2 x * (φ e y * φ i.1 y) - (Fn 4 0 a b x * (φ e y * φ 0 y) + φ 0 x * (φ e y * Fn 4 0 b a y))
      · simp only [src, φφ, Fintype.sum_prod_type, Fin.sum_univ_five]; ring
      --> ⊢ … = pr e (vφ a b) x - ∑ i, shell a b i.1 i.2 * φ i.2 x * ip (φ e) (φ i.1) - (Fn 4 0 a b x * ip (φ e) (φ 0) + φ 0 x * ip (φ e) (Fn 4 0 b a))
      · simp only [Fintype.sum_prod_type_right, φ_orth, ip_Fn, sh, Fn_G, orbitalPart, overlapG]
        simp [add_mul, Finset.sum_add_distrib]; split_ifs <;> ring
    rw [ay, s, Fn_res, mul_add ‖x‖⁻¹, inv_mul_cancel_left₀ hx]
    --> ⊢ (16 * ‖x‖ + ‖x‖ ^ 2) * (‖x‖⁻¹ * Fn 2 e a b x + (pr e (vφ a b) x - … - Fn 4 e a b x)) ^ 2 ≤ 2 * (16 * (‖x‖ ^ (0 + 1) * (‖x‖⁻¹ * Fn 2 e a b x + Ua e a b x * φ b x - Fn 4 e a b x - …) ^ 2) + ‖x‖ ^ (1 + 1) * (‖x‖⁻¹ * Fn 2 e a b x + Ua e a b x * φ b x - Fn 4 e a b x - ∑ d, orbitalPart ↑e ↑a ↑b ↑d * φ d x) ^ 2) + 32 * B x
    linear_combination 32 * le + 30 * sq_nonneg (‖x‖ * (pr e (vφ a b) x - Ua e a b x * φ b x)) + (16 * ‖x‖ + ‖x‖ ^ 2) * sq_nonneg (‖x‖⁻¹ * Fn 2 e a b x + 2 * Ua e a b x * φ b x - Fn 4 e a b x - ∑ d : Orb, orbitalPart e a b d * φ d x - pr e (vφ a b) x)
  have K := HI.of (J.1.mono' (f := fun x => (16 * ‖x‖ + ‖x‖ ^ 2) * (Ay e a b (Fn 1 e a b) x + pr e (src (Fn 4 0) a b) x) ^ 2)
    ((Continuous.aestronglyMeasurable (by fun_prop)).mul (((sq_Ay e a b (N2_Fn 1 e a b)).add ((sq_src sG a b).pr e)).1.1.pow 2)) (le'.mono fun y h => by rwa [Real.norm_of_nonneg (by positivity)]))
  --> K : HI volume (fun x => (16 * ‖x‖ + ‖x‖ ^ 2) * (Ay e a b (Fn 1 e a b) x + pr e (src (Fn 4 0) a b) x) ^ 2) (∫ (x : Space), (16 * ‖x‖ + ‖x‖ ^ 2) * (Ay e a b (Fn 1 e a b) x + pr e (src (Fn 4 0) a b) x) ^ 2)
  exact ⟨_, (K.le J le').trans (by unfold oneResidual; linarith), K⟩

end Ne2
end
/-! What the two-electron part of numerics.py computes. -/
noncomputable section
namespace Ne2
open MeasureTheory Filter Topology Function Numerics
open Finset (range)

macro "memo " a:ident b:ident : tactic => `(tactic| (intros; unfold $a $b; refine ite_eq_right_iff.2 fun h => ?_; simp only [h, if_true]))
lemma h2Get_eq : ∀ a b c n p j k, h2Get a b c n p j k = h2Raw a b c n p j k := by memo h2Get h2Tab
lemma h2Mul_eq : ∀ a b c n p j k x, h2Mul a b c n p j k x = h2Raw a b c n p j k * x := by memo h2Mul h2Tab
lemma g2Get_eq : ∀ a b c n p j k, g2Get a b c n p j k = g2Raw a b c n p j k := by memo g2Get g2Tab
lemma g2Mul_eq : ∀ a b c n p j k x, g2Mul a b c n p j k x = g2Raw a b c n p j k * x := by memo g2Mul g2Tab
lemma hS1_eq : ∀ a b c n p j k x, hS1Div a b c n p j k x = hS1Raw a b c n p j k / x := by memo hS1Div hS1Tab
lemma hS2_eq : ∀ a b c n p j k x, hS2Div a b c n p j k x = hS2Raw a b c n p j k / x := by memo hS2Div hS2Tab
lemma hS3_eq : ∀ a b c n p j k x, hS3Mul a b c n p j k x = hS3Raw a b c n p j k * x := by memo hS3Mul hS3Tab
lemma gS1_eq : ∀ a b c n p j k x, gS1Div a b c n p j k x = gS1Raw a b c n p j k / x := by memo gS1Div gS1Tab
lemma gS2_eq (a b c n p d k : ℕ) (x : ℝ) : gS2Div a b c n p d k x = (∑ j ∈ range (ND + 3 - k), if j = 1 then gS1Div a b c n p j k (j + k + d + 2 : ℕ) else 0) / x := by
  simp only [gS2Div, Finset.sum_ite_eq', Finset.mem_range]
lemma gS3_eq : ∀ a b c n p j k x, gS3Mul a b c n p j k x = gS3Raw a b c n p j k * x := by memo gS3Mul gS3Tab
lemma flat_eq : ∀ t a b c n p i z d x, flatMul t a b c n p i z d x = flatRaw t a b c n p i z d * x := by memo flatMul flatTab
lemma bb_eq : ∀ s t w a b u c d v j k, bbGet s t w a b u c d v j k = bbRaw s t w a b u c d v j k := by memo bbGet bbTab
lemma gg_eq : ∀ s t w a b u c d v j k, ggGet s t w a b u c d v j k = ggRaw s t w a b u c d v j k := by memo ggGet ggTab
lemma bs_eq : ∀ s t w a b u c d v j k, bsGet s t w a b u c d v j k = bsRaw s t w a b u c d v j k := by memo bsGet bsTab
lemma ss_eq : ∀ s t w a b u c d v j k, ssGet s t w a b u c d v j k = ssRaw s t w a b u c d v j k := by memo ssGet ssTab

structure Sizes : Prop where
  r : NR 1 ≤ NR 0
  g : NG ≤ NR0
  d : NG ≤ ND
  y : NG ≤ NY

variable (H : Sizes)
def FU (a b c : ℕ) : FA NR ND := ⟨fU a b c, 0, 0, fun n p j k h => by have := (ite_ne_right_iff.1 h).1; /-> this : p < 2 ∧ n < NR p ∧ j + k < ND ∧ (p < n ∨ p + j + k = 0) ∧ cenc a b c < 17  ⊢ p < 2 ∧ n < NR p + 0 ∧ j + k < ND + 0 -/ omega⟩
def G3 (a b c : ℕ) : FA NR ND := ⟨g3 a b c, 0, 0, fun n p j k h => by_contra fun z => h (by
  --> ⊢ g3 a b c n p j k = 0
  simp [g3, show ∀ c, fU a b c n p j k = 0 from fun c => by_contra fun h => z ((FU a b c).sup n p j k h)])⟩
def G4 (a b c : ℕ) : FA NR ND := ⟨g4 a b c, 0, 0, fun n p j k h => by_contra fun z => h (by
  simp [g4, show ∀ c, fU a b c n p j k = 0 from fun c => by_contra fun h => z ((FU a b c).sup n p j k h)])⟩
def HA (a b c : ℕ) : FA NR ND := hOp H.r (pairEn a b) (lsum a b c + 2 : ℕ) (ldiff a b c) (FU a b c) (G3 a b c) (G4 a b c)
def FG (a b c : ℕ) : FA NR ND := ⟨fG a b c, 0, 0, fun n p j k h => by
  --> ⊢ p < 2 ∧ n < NR p + 0 ∧ j + k < ND + 0
  obtain ⟨rfl, rfl, _, _⟩ := (ite_ne_right_iff.1 h).1; have := H.g; have := H.d; simp only [NR, if_true]; /-> h : fG a b c n 0 0 k ≠ 0;  left✝ : n < NG;  right✝ : k < NG;  this✝ : NG ≤ NR0;  this : NG ≤ ND  ⊢ 0 < 2 ∧ n < NR0 + 0 ∧ 0 + k < ND + 0 -/ omega⟩
def HG (a b c : ℕ) : FA NR ND := ((FG H a b c).sub (FG H a b c).Mb.Mb).Ms.Ma.Ms
def H2 (a b c : ℕ) : FA NR ND := (HA H a b c).sub ((HG H a b c).smul 2)
def Big (kind : ℕ) (w : ℝ) (a b c : ℕ) : FA NR ND := if kind = 0 then FU a b c else (H2 H a b c).add ((HG H a b c).smul w)
def Un (a b c : ℕ) : FA (fun _ => 1) 1 := ⟨unit a b c, 0, 0, fun n p j k h => by have := (ite_ne_right_iff.1 h).1; /-> this : n = 0 ∧ p = 0 ∧ j = 0 ∧ k = 0  ⊢ p < 2 ∧ n < 1 + 0 ∧ j + k < 1 + 0 -/ omega⟩
def S0 (a b c : ℕ) : FA (fun _ => 1) 1 :=
  let r := (Un a b c).add (((Un a b c).add (Un a b c).Mb).Ms.smul (rc a / 2))
  r.add ((r.sub r.Mb).Ms.smul (rc b / 2))
def S2 (a b c : ℕ) : FA (fun _ => 1) 1 := ((S0 a b c).sub (S0 a b c).Mb.Mb).Ms
def Sml (kind a b c : ℕ) : FA (fun _ => 1) 1 := if kind = 0 then S0 a b c else if kind = 1 then (S2 a b c).Ma.Ms else S2 a b c

lemma HG_C (a b c : ℕ) : (HG H a b c).C = g2Raw a b c := rfl
lemma H2_C (a b c : ℕ) : (H2 H a b c).C = h2Raw a b c := rfl
lemma g2_zero (a b c n k : ℕ) {p j : ℕ} (h : ¬(p = 0 ∧ j = 1)) : g2Raw a b c n p j k = 0 := by
  by_cases z : j = 0
  --> z : j = 0
  · simp [g2Raw, hG, z]
  --> z : ¬j = 0
  · simp [g2Raw, hG, hG0, show ∀ n k, fG a b c n p (j - 1) k = 0 from fun n k => if_neg (by omega)]
lemma Big_C (kind : ℕ) (w : ℝ) (a b c : ℕ) : (Big H kind w a b c).C = big kind w a b c := by
  ext n p j k; unfold Big big; simp only [h2Get_eq, g2Mul_eq]
  --> n p j k : ℕ
  --> ⊢ (if kind = 0 then FU a b c else (H2 H a b c).add ((HG H a b c).smul w)).C n p j k = if kind = 0 then fU a b c n p j k else if p = 0 ∧ j = 1 then h2Raw a b c n p j k + g2Raw a b c n p j k * w else h2Raw a b c n p j k
  split_ifs with _ h; /-> _ : kind = 0  ⊢ (FU a b c).C n p j k = fU a b c n p j k -/ rfl
  --> _ : ¬kind = 0;  h : p = 0 ∧ j = 1
  --> ⊢ ((H2 H a b c).add ((HG H a b c).smul w)).C n p j k = h2Raw a b c n p j k + g2Raw a b c n p j k * w
  · simp only [FA.add, FA.smul, FA.mul, HG_C, H2_C, mul_comm]
  --> _ : ¬kind = 0;  h : ¬(p = 0 ∧ j = 1)
  --> ⊢ ((H2 H a b c).add ((HG H a b c).smul w)).C n p j k = h2Raw a b c n p j k
  · simp only [FA.add, FA.smul, FA.mul, HG_C, H2_C, g2_zero _ _ _ _ _ h, mul_zero, add_zero]
lemma margins (a b c : ℕ) : (H2 H a b c).x = 2 ∧ (H2 H a b c).y = 3 ∧ (HG H a b c).x = 2 ∧ (HG H a b c).y = 3 := by
  have e (A B : FA NR ND) (t : ℝ) : (A.Ms.x = A.x + 1 ∧ A.Ma.x = A.x ∧ A.Mb.x = A.x ∧ A.Da.x = A.x ∧ A.Db.x = A.x ∧ (A.smul t).x = A.x ∧ (A.add B).x = max A.x B.x ∧ (A.sub B).x = max A.x B.x ∧ (A.La H.r).x = A.x + 1) ∧
      A.Ms.y = A.y ∧ A.Ma.y = A.y + 1 ∧ A.Mb.y = A.y + 1 ∧ A.Da.y = A.y ∧ A.Db.y = A.y ∧ (A.smul t).y = A.y ∧ (A.add B).y = max A.y B.y ∧ (A.sub B).y = max A.y B.y ∧ (A.La H.r).y = A.y := by
    simp [FA.Ms, FA.Ma, FA.Mb, FA.Da, FA.Db, FA.smul, FA.mul, FA.add, FA.sub, FA.La, FA.Dl]
  simp only [H2, HA, HG, hOp, fun A => e A A 0, fun A t => (e A A t).1.2.2.2.2.2.1, fun A t => (e A A t).2.2.2.2.2.2.1, fun A B => (e A B 0).1.2.2.2.2.2.2, fun A B => (e A B 0).2.2.2.2.2.2.2]
  simp [FU, G3, G4, FG]
lemma Big_sum (kind : ℕ) (w : ℝ) (a b c : ℕ) (v : Arr) : (Big H kind w a b c).sum v = box NR ND 2 3 fun n p j k => big kind w a b c n p j k * v n p j k := by
  rw [← Big_C H]; /-> ⊢ (Big H kind w a b c).sum v = box NR ND 2 3 fun n p j k => (Big H kind w a b c).C n p j k * v n p j k -/ apply FA.sum_box <;> unfold Big <;> split_ifs <;> simp [FA.add, FA.smul, FA.mul, margins, FU]
lemma Sml_p (kind a b c n j k : ℕ) {p : ℕ} (h : p ≠ 0) : (Sml kind a b c).C n p j k = 0 := by
  have (n j k : ℕ) : (S0 a b c).C n p j k = 0 := by simp [S0, FA.add, FA.sub, FA.smul, FA.mul, FA.Ms, FA.Mb, Un, unit, h]
  unfold Sml; /-> ⊢ (if kind = 0 then S0 a b c else if kind = 1 then (S2 a b c).Ma.Ms else S2 a b c).C n p j k = 0 -/ split_ifs <;> simp [S2, FA.sub, FA.Ms, FA.Ma, FA.Mb, this]
lemma skip_zero (x y : ℝ) : (if x = 0 then 0 else x * y) = x * y := by simp +contextual
lemma Sml_sum (kind a b c : ℕ) (v : Arr) : (Sml kind a b c).sum v = ∑ n ∈ range 5, ∑ k ∈ range 6, ∑ j ∈ range (6 - k), small kind a b c n j k * v n 0 j k := by
  have (n j k : ℕ) : (Sml kind a b c).C n 0 j k = small kind a b c n j k := by unfold Sml small; /-> ⊢ (if kind = 0 then S0 a b c else if kind = 1 then (S2 a b c).Ma.Ms else S2 a b c).C n 0 j k = if kind = 0 then sm0 a b c n 0 j k else if kind = 1 then sm1 a b c n 0 j k else sm2 a b c n 0 j k -/ split_ifs <;> rfl
  rw [FA.sum_box _ _ (x := 4) (y := 5), box, Finset.sum_range_succ _ 1, Finset.sum_range_one]
  --> ⊢ ∑ n ∈ range (1 + 4), ∑ k ∈ range (1 + 5), ∑ j ∈ range (1 + 5 - k), (Sml kind a b c).C n 0 j k * v n 0 j k + ∑ n ∈ range (1 + 4), ∑ k ∈ range (1 + 5), ∑ j ∈ range (1 + 5 - k), (Sml kind a b c).C n 1 j k * v n 1 j k = …
  · simp [Sml_p, this]
  --> ⊢ (Sml kind a b c).x ≤ 4
  all_goals unfold Sml; split_ifs <;> exact Nat.le_of_ble_eq_true rfl

lemma mono_mul (g h n p j k g' h' n' p' j' k' : ℕ) (z : Pr) :
    mono (g + g') (h + h') (n + n') (p + p') (j + j') (k + k') z = mono g h n p j k z * mono g' h' n' p' j' k' z := by
  unfold mono; rw [mul_mul_mul_comm _ (Real.exp _), ← Real.exp_add]; push_cast; /-> ⊢ sS z ^ (n + n') * Lg (sS z) ^ (p + p') * aA z ^ (j + j') * bB z ^ (k + k') * Real.exp (-((↑g + ↑g') * ‖z.1‖ + (↑h + ↑h') * ‖z.2‖) / 2) = sS z ^ n * Lg (sS z) ^ p * aA z ^ j * bB z ^ k * (sS z ^ n' * Lg (sS z) ^ p' * aA z ^ j' * bB z ^ k') * Real.exp (-(↑g * ‖z.1‖ + ↑h * ‖z.2‖) / 2 + -(↑g' * ‖z.1‖ + ↑h' * ‖z.2‖) / 2) -/ congr 1 <;> ring_nf

lemma hi_inner {R : ℕ → ℕ} {d : ℕ} (A : FA R d) (g h g' h' n p j k : ℕ) {μ : Arr}
    (I : ∀ m q i l, A.C m q i l ≠ 0 → HI volume (fun z => mono (g + g') (h + h') (m + n) (q + p) (i + j) (l + k) z / jac z) (Real.pi ^ 2 * μ m q i l)) :
    HI volume (fun z => A.ev g h z * mono g' h' n p j k z / jac z) (Real.pi ^ 2 * A.sum μ) :=
  (A.hi I).to (fun z => by rw [mul_div_assoc, mul_comm, FA.ev, FA.mul_sum]; exact A.sum_congr fun _ _ _ _ => by rw [mono_mul]; ring) (A.mul_sum ..)
lemma hi_outer {R : ℕ → ℕ} {d : ℕ} (A : FA R d) (g h w dj dk : ℕ) {F : Pr → ℝ} {μ : Arr}
    (I : ∀ n p j k, A.C n p j k ≠ 0 → HI volume (fun z => F z * mono g h (n + w) p (j + dj) (k + dk) z / jac z) (Real.pi ^ 2 * μ n p j k)) :
    HI volume (fun z => sS z ^ w * (aA z ^ dj * bB z ^ dk) * (F z * A.ev g h z) / jac z) (Real.pi ^ 2 * A.sum μ) :=
  (A.hi I).to (fun z => by rw [← mul_assoc _ (F z), mul_div_right_comm, FA.ev, FA.mul_sum]; exact A.sum_congr fun _ _ _ _ => by unfold mono; ring) (A.mul_sum ..)

lemma hi_gram (A : FA NR ND) (hx : A.x ≤ 2) (hy : A.y ≤ 3) (n j k : ℕ) {p : ℕ} (hp : p < 2) : HI volume (fun z => A.ev 2 2 z * mono 2 2 n p j k z / jac z)
    (Real.pi ^ 2 * (2 * ∑ i ∈ range ((ND + 4 - k % 2) / 2), (∑ l ∈ range (ND + 3 - (2 * i + k % 2)), (∑ q ∈ range 2, ∑ m ∈ range (NR q + 2),
      A.C m q l (2 * i + k % 2) * radial (m + n) (q + p)) / (l + (2 * i + k % 2) + (j + k) + 2 : ℕ)) / (2 * i + k % 2 + k + 1 : ℕ))) := by
  refine (hi_inner A 2 2 2 2 n p j k fun m q i l h => hi_mono4 (m + n) (p := q + p) (by have := A.sup _ _ _ _ h; omega) (i + j) (l + k)).val (congrArg _ ?_)
  --> ⊢ 2 * … = A.sum fun m q i l => (1 + (-1) ^ (l + k)) * radial (m + n) (q + p) / (↑(i + j) + ↑(l + k) + 2) / (↑(l + k) + 1)
  have par (f : ℕ → ℝ) (N : ℕ) : 2 * ∑ i ∈ range ((N + 1 - k % 2) / 2), f (2 * i + k % 2) = ∑ l ∈ range N, (1 + (-1) ^ (l + k)) * f l := by
    induction N with
    --> ⊢ 2 * ∑ i ∈ range ((0 + 1 - k % 2) / 2), f (2 * i + k % 2) = ∑ l ∈ range 0, (1 + (-1) ^ (l + k)) * f l
    | zero => rw [show (0 + 1 - k % 2) / 2 = 0 by omega]; /-> ⊢ 2 * ∑ i ∈ range 0, f (2 * i + k % 2) = ∑ l ∈ range 0, (1 + (-1) ^ (l + k)) * f l -/ simp
    | succ N ih =>
      --> ih : 2 * ∑ i ∈ range ((N + 1 - k % 2) / 2), f (2 * i + k % 2) = ∑ l ∈ range N, (1 + (-1) ^ (l + k)) * f l
      --> ⊢ 2 * ∑ i ∈ range ((N + 1 + 1 - k % 2) / 2), f (2 * i + k % 2) = ∑ l ∈ range (N + 1), (1 + (-1) ^ (l + k)) * f l
      rw [Finset.sum_range_succ _ N, ← ih, neg_one_pow_eq_pow_mod_two]
      --> ⊢ … = 2 * ∑ i ∈ range ((N + 1 - k % 2) / 2), f (2 * i + k % 2) + (1 + (-1) ^ ((N + k) % 2)) * f N
      rcases Nat.mod_two_eq_zero_or_one (N + k) with e | e
      --> e : (N + k) % 2 = 0
      · rw [e, show (N + 1 + 1 - k % 2) / 2 = (N + 1 - k % 2) / 2 + 1 by omega, Finset.sum_range_succ, show 2 * ((N + 1 - k % 2) / 2) + k % 2 = N by omega]; /-> ⊢ 2 * (∑ x ∈ range ((N + 1 - k % 2) / 2), f (2 * x + k % 2) + f N) = … + (1 + (-1) ^ 0) * f N -/ ring
      --> e : (N + k) % 2 = 1
      · rw [e, show (N + 1 + 1 - k % 2) / 2 = (N + 1 - k % 2) / 2 by omega]; /-> ⊢ … = 2 * ∑ i ∈ range ((N + 1 - k % 2) / 2), f (2 * i + k % 2) + (1 + (-1) ^ 1) * f N -/ ring
  refine (par (fun i => (∑ l ∈ range (ND + 3 - i), (∑ q ∈ range 2, ∑ m ∈ range (NR q + 2), A.C m q l i * radial (m + n) (q + p)) / (l + i + (j + k) + 2 : ℕ)) / (i + k + 1 : ℕ)) (ND + 3)).trans ?_
  --> ⊢ ∑ l ∈ range (ND + 3), (1 + (-1) ^ (l + k)) * ((∑ l_1 ∈ range (ND + 3 - l), (∑ q ∈ range 2, ∑ m ∈ range (NR q + 2), A.C m q l_1 l * radial (m + n) (q + p)) / ↑(l_1 + l + (j + k) + 2)) / ↑(l + k + 1)) = …
  rw [A.sum_box _ hx hy, box]
  --> ⊢ … = ∑ p_1 ∈ range 2, ∑ n_1 ∈ range (NR p_1 + 2), ∑ k_1 ∈ range (ND + 3), ∑ j_1 ∈ range (ND + 3 - k_1), A.C n_1 p_1 j_1 k_1 * ((1 + (-1) ^ (k_1 + k)) * radial (n_1 + n) (p_1 + p) / (↑(j_1 + j) + ↑(k_1 + k) + 2) / (↑(k_1 + k) + 1))
  simp only [Finset.sum_sigma' (range 2), Finset.sum_div, Finset.mul_sum]
  rw [Finset.sum_comm (t := range (ND + 3))]
  refine Finset.sum_congr rfl fun _ _ => Finset.sum_comm.trans (Finset.sum_congr rfl fun _ _ => Finset.sum_congr rfl fun _ _ => ?_)
  --> x✝⁴ : x✝⁵ ∈ range (ND + 3);  x✝³ : (_ : ℕ) × ℕ;  x✝² : x✝³ ∈ (range 2).sigma fun a => range (NR a + 2)
  --> x✝ : x✝¹ ∈ range (ND + 3 - x✝⁵)
  --> ⊢ (1 + (-1) ^ (x✝⁵ + k)) * (A.C x✝³.snd x✝³.fst x✝¹ x✝⁵ * radial (x✝³.snd + n) (x✝³.fst + p) / ↑(x✝¹ + x✝⁵ + (j + k) + 2) / ↑(x✝⁵ + k + 1)) = A.C x✝³.snd x✝³.fst x✝¹ x✝⁵ * ((1 + (-1) ^ (x✝⁵ + k)) * radial (x✝³.snd + n) (x✝³.fst + p) / (↑(x✝¹ + j) + ↑(x✝⁵ + k) + 2) / (↑(x✝⁵ + k) + 1))
  push_cast; /-> ⊢ (1 + (-1) ^ (x✝⁵ + k)) * (… / (↑x✝¹ + ↑x✝⁵ + (↑j + ↑k) + 2) / (↑x✝⁵ + ↑k + 1)) = A.C x✝³.snd x✝³.fst x✝¹ x✝⁵ * (… / (↑x✝¹ + ↑j + (↑x✝⁵ + ↑k) + 2) / (↑x✝⁵ + ↑k + 1)) -/ ring

lemma hi_big (kind a b c : ℕ) (g h m i k : ℕ) :
    HI volume (fun z => (Big H kind 1 a b c).ev 2 2 z * mono g h m 0 i k z / jac z) (Real.pi ^ 2 * bigMoment kind a b c (2 + g) (2 + h) m i k) := by
  refine (hi_inner _ 2 2 g h m 0 i k fun n p j l z => hi_mono (g := 2 + g) (h := 2 + h) (by omega) (by omega) (n + m) (FA.sup _ _ _ _ _ z).1 (j + i) (l + k)).val (congrArg _ ?_)
  --> ⊢ … = (Big H kind 1 a b c).sum fun n p j l => (half (2 + g) (2 + h) (n + m) p (l + k) - half (2 + g) (2 + h) (n + m) p (l + k + (j + i) + 1) + (-1) ^ (l + k) * (half (2 + h) (2 + g) (n + m) p (l + k) - half (2 + h) (2 + g) (n + m) p (l + k + (j + i) + 1))) / (↑(j + i) + 1)
  have key (n p z : ℕ) (f : ℕ → ℝ) : ∑ d ∈ range (ND + 4 + i), flatRaw kind a b c n p i z d * f d =
      ∑ l ∈ range (ND + 3), ∑ j ∈ range (ND + 3 - l), big kind 1 a b c n p j l * (-1) ^ (z * l) / (j + i + 1) * (f l - f (l + j + i + 1)) := by
    simp only [flatRaw, sign, ← neg_one_pow_eq_pow_mod_two, sub_mul, mul_sub, Finset.sum_sub_distrib, Finset.sum_mul, Finset.mul_sum]
    congr 1
    --> ⊢ ∑ x ∈ range (ND + 4 + i), ∑ i_1 ∈ range (ND + 3 - x), (-1) ^ (z * x) * (big kind 1 a b c n p i_1 x / ↑(i_1 + i + 1)) * f x = ∑ x ∈ range (ND + 3), ∑ x_1 ∈ range (ND + 3 - x), big kind 1 a b c n p x_1 x * (-1) ^ (z * x) / (↑x_1 + ↑i + 1) * f x
    · refine (Finset.sum_subset_zero_on_sdiff (Finset.range_mono (by omega)) (fun d hd => ?_) fun d _ => Finset.sum_congr rfl fun j _ => by push_cast; ring).symm
      --> d : ℕ;  hd : d ∈ range (ND + 4 + i) \ range (ND + 3)
      --> ⊢ ∑ i_1 ∈ range (ND + 3 - d), (-1) ^ (z * d) * (big kind 1 a b c n p i_1 d / ↑(i_1 + i + 1)) * f d = 0
      rw [show ND + 3 - d = 0 by simp at hd; omega]; /-> ⊢ ∑ i_1 ∈ range 0, (-1) ^ (z * d) * (big kind 1 a b c n p i_1 d / ↑(i_1 + i + 1)) * f d = 0 -/ rfl
    --> ⊢ ∑ x ∈ range (ND + 4 + i), ∑ i_1 ∈ range (x - i), big kind 1 a b c n p (x - i - 1 - i_1) i_1 / ((-1) ^ (z * i_1) * ↑(x - i_1)) * f x = ∑ x ∈ range (ND + 3), ∑ x_1 ∈ range (ND + 3 - x), big kind 1 a b c n p x_1 x * (-1) ^ (z * x) / (↑x_1 + ↑i + 1) * f (x + x_1 + i + 1)
    · rw [Finset.sum_sigma', Finset.sum_sigma']
      --> ⊢ ∑ x ∈ (range (ND + 4 + i)).sigma fun x => range (x - i), big kind 1 a b c n p (x.fst - i - 1 - x.snd) x.snd / ((-1) ^ (z * x.snd) * ↑(x.fst - x.snd)) * f x.fst = ∑ x ∈ (range (ND + 3)).sigma fun x => range (ND + 3 - x), big kind 1 a b c n p x.snd x.fst * (-1) ^ (z * x.fst) / (↑x.snd + ↑i + 1) * f (x.fst + x.snd + i + 1)
      refine (Finset.sum_nbij' (fun x => ⟨x.1 + x.2 + i + 1, x.1⟩) (fun x => ⟨x.2, x.1 - i - 1 - x.2⟩) ?_ ?_ ?_ ?_ fun ⟨l, j⟩ _ => ?_).symm
      --> ⊢ ∀ a ∈ …, ⟨a.fst + a.snd + i + 1, a.fst⟩ ∈ (range (ND + 4 + i)).sigma fun x => range (x - i)
      iterate 4 rintro ⟨x, y⟩; simp; omega
      --> x✝¹ : (_ : ℕ) × ℕ;  l j : ℕ;  x✝ : ⟨l, j⟩ ∈ (range (ND + 3)).sigma fun x => range (ND + 3 - x)
      --> ⊢ (long)
      simp only [show l + j + i + 1 - i - 1 - l = j by omega, show l + j + i + 1 - l = j + i + 1 by omega, div_eq_mul_inv, mul_inv, ← inv_pow, inv_neg_one]; push_cast; /-> ⊢ big kind 1 a b c n p j l * (-1) ^ (z * l) * (↑j + ↑i + 1)⁻¹ * f (l + j + i + 1) = big kind 1 a b c n p j l * ((-1) ^ (z * l) * (↑j + ↑i + 1)⁻¹) * f (l + j + i + 1) -/ ring
  simp only [bigMoment, flat_eq, key, Big_sum, box]
  simp only [Finset.mul_sum, ← Finset.sum_add_distrib]
  repeat refine Finset.sum_congr rfl fun _ _ => ?_
  --> x✝⁶ : x✝⁷ ∈ range 2;  x✝⁴ : x✝⁵ ∈ range (NR x✝⁷ + 2);  x✝² : x✝³ ∈ range (ND + 3)
  --> x✝ : x✝¹ ∈ range (ND + 3 - x✝³)  ⊢ (long)
  push_cast; ring_nf

lemma hi_small (kind a b c g h m i l : ℕ) :
    HI volume (fun z => (Sml kind a b c).ev (ex a) (ex b) z * mono (ex g) (ex h) m 0 i l z / jac z) (Real.pi ^ 2 * smallMoment kind a b c (ex a + ex g) (ex b + ex h) m i l) := by
  have x (a b : ℕ) : 2 ≤ ex a + ex b := by unfold ex; /-> ⊢ 2 ≤ (if a = 0 then 2 else 1) + if b = 0 then 2 else 1 -/ split_ifs <;> simp
  refine (hi_inner _ _ _ _ _ m 0 i l fun n p j k z => hi_mono (x a g) (x b h) (n + m) (FA.sup _ _ _ _ _ z).1 (j + i) (k + l)).val (congrArg _ ?_)
  --> ⊢ … = (Sml kind a b c).sum fun n p j k => (half (ex a + ex g) (ex b + ex h) (n + m) p (k + l) - half (ex a + ex g) (ex b + ex h) (n + m) p (k + l + (j + i) + 1) + (-1) ^ (k + l) * (half (ex b + ex h) (ex a + ex g) (n + m) p (k + l) - half (ex b + ex h) (ex a + ex g) (n + m) p (k + l + (j + i) + 1))) / (↑(j + i) + 1)
  simp only [smallMoment, skip_zero, Sml_sum, Numerics.moment]

lemma FA.inv {R : ℕ → ℕ} {d : ℕ} (A : FA R d) (g h : ℕ) : Inv (A.ev g h) := fun T z => by simp only [FA.ev, mono, sS, aA, bB, ← map_sub, T.norm_map]

def CB (F : ℕ → ℕ → ℕ → FA NR ND) (a b : Orb) : Pr → ℝ := Comp a b fun c => (F (ty a) (ty b) c).ev 2 2
def CS (kind : ℕ) (a b : Orb) : Pr → ℝ := Comp a b fun c => (Sml kind (ty a) (ty b) c).ev (ex (ty a)) (ex (ty b))

lemma hi_bb (kind w : ℕ) (a b c d : Orb) : HI volume (fun z => sS z ^ w / jac z * (CB (Big H kind 2) a b z * CB (H2 H) c d z)) (bbPair kind 0 w a b c d) := by
  refine hi_comp a b c d w (fun _ => FA.inv _ _ _) (fun _ => FA.inv _ _ _) fun u v j k => ?_
  --> u v j k : ℕ
  --> ⊢ HI volume (fun z => sS z ^ (w + lsum (ty ↑a) (ty ↑b) u + lsum (ty ↑c) (ty ↑d) v) * (aA z ^ (2 * j) * bB z ^ k) * ((Big H kind 2 (ty ↑a) (ty ↑b) u).ev 2 2 z * (H2 H (ty ↑c) (ty ↑d) v).ev 2 2 z) / jac z) (Real.pi ^ 2 * bbGet kind 0 w (ty ↑a) (ty ↑b) u (ty ↑c) (ty ↑d) v j k)
  refine (hi_outer (Big H kind 2 (ty a) (ty b) u) 2 2 (w + lsum (ty a) (ty b) u + lsum (ty c) (ty d) v) (2 * j) k fun n p j k z =>
    hi_gram (H2 H (ty c) (ty d) v) (margins H ..).1.le (margins H ..).2.1.le _ _ _ (FA.sup _ _ _ _ _ z).1).to (fun z => by ring) (congrArg _ ?_)
  simp only [bb_eq, bbRaw, hS3_eq, hS3Raw, hS2_eq, hS2Raw, hS1_eq, hS1Raw, h2Mul_eq, H2_C, Big_sum, box, mul_comm (big ..)]

lemma hi_gg (w : ℕ) (a b c d : Orb) : HI volume (fun z => sS z ^ w / jac z * (CB (HG H) a b z * CB (HG H) c d z)) (ggPair 0 0 w a b c d) := by
  refine hi_comp a b c d w (fun _ => FA.inv _ _ _) (fun _ => FA.inv _ _ _) fun u v j k => ?_
  --> u v j k : ℕ
  --> ⊢ HI volume (fun z => sS z ^ (w + lsum (ty ↑a) (ty ↑b) u + lsum (ty ↑c) (ty ↑d) v) * (aA z ^ (2 * j) * bB z ^ k) * ((HG H (ty ↑a) (ty ↑b) u).ev 2 2 z * (HG H (ty ↑c) (ty ↑d) v).ev 2 2 z) / jac z) (Real.pi ^ 2 * ggGet 0 0 w (ty ↑a) (ty ↑b) u (ty ↑c) (ty ↑d) v j k)
  refine (hi_outer (HG H (ty a) (ty b) u) 2 2 (w + lsum (ty a) (ty b) u + lsum (ty c) (ty d) v) (2 * j) k fun n p j k z =>
    hi_gram (HG H (ty c) (ty d) v) le_rfl le_rfl _ _ _ (FA.sup _ _ _ _ _ z).1).to (fun z => by ring) (congrArg _ ?_)
  have z1 (a b c n p j k : ℕ) (x : ℝ) : (if p = 0 ∧ j = 1 then g2Raw a b c n p j k * x else 0) = g2Raw a b c n p j k * x := ite_eq_left_iff.2 fun h => by simp [g2_zero _ _ _ _ _ h]
  have z2 (a b c n p j k : ℕ) (x : ℝ) : (if j = 1 then gS1Raw a b c n p j k / x else 0) = gS1Raw a b c n p j k / x := ite_eq_left_iff.2 fun h => by simp [gS1Raw, h]
  rw [FA.sum_box _ _ (x := 2) (y := 3) le_rfl le_rfl]
  simp only [gg_eq, ggRaw, gS3_eq, gS3Raw, gS2_eq, gS1_eq, z2, g2Get_eq, mul_comm _ (g2Raw ..), z1]
  simp only [gS1Raw, g2Mul_eq, z1, HG_C, box]

lemma hi_bs (k1 k2 w : ℕ) (a b c d : Orb) : HI volume (fun z => sS z ^ w / jac z * (CB (Big H k1 1) a b z * CS k2 c d z)) (bsPair k1 k2 w a b c d) := by
  refine hi_comp a b c d w (fun _ => FA.inv _ _ _) (fun _ => FA.inv _ _ _) fun u v j k => ?_
  --> u v j k : ℕ
  --> ⊢ HI volume (fun z => sS z ^ (w + lsum (ty ↑a) (ty ↑b) u + lsum (ty ↑c) (ty ↑d) v) * (aA z ^ (2 * j) * bB z ^ k) * ((Big H k1 1 (ty ↑a) (ty ↑b) u).ev 2 2 z * (Sml k2 (ty ↑c) (ty ↑d) v).ev (ex (ty ↑c)) (ex (ty ↑d)) z) / jac z) (Real.pi ^ 2 * bsGet k1 k2 w (ty ↑a) (ty ↑b) u (ty ↑c) (ty ↑d) v j k)
  refine (hi_outer _ _ _ _ _ _ (μ := fun n _ i l => bigMoment k1 (ty a) (ty b) u (2 + ex (ty c)) (2 + ex (ty d)) (n + (w + lsum (ty a) (ty b) u + lsum (ty c) (ty d) v)) (i + 2 * j) (l + k))
    fun n p j k z => ?_).val (by simp only [bs_eq, bsRaw, skip_zero, Sml_sum])
  --> n p : ℕ;  z : (Sml k2 (ty ↑c) (ty ↑d) v).C n p j k ≠ 0
  --> ⊢ HI volume (fun z => … * mono (ex (ty ↑c)) (ex (ty ↑d)) (n + (w + lsum (ty ↑a) (ty ↑b) u + lsum (ty ↑c) (ty ↑d) v)) p (j + 2 * j✝) (k + k✝) z / jac z) (Real.pi ^ 2 * bigMoment k1 (ty ↑a) (ty ↑b) u (2 + ex (ty ↑c)) (2 + ex (ty ↑d)) (n + (w + lsum (ty ↑a) (ty ↑b) u + lsum (ty ↑c) (ty ↑d) v)) (j + 2 * j✝) (k + k✝))
  obtain rfl : p = 0 := by_contra fun h => z (Sml_p _ _ _ _ _ _ _ h)
  --> ⊢ HI volume (fun z => … * mono (ex (ty ↑c)) (ex (ty ↑d)) … 0 (j + 2 * j✝) (k + k✝) z / jac z) …
  exact hi_big H ..

lemma hi_ss (k1 k2 w : ℕ) (a b c d : Orb) : HI volume (fun z => sS z ^ w / jac z * (CS k1 a b z * CS k2 c d z)) (ssPair k1 k2 w a b c d) := by
  refine hi_comp a b c d w (fun _ => FA.inv _ _ _) (fun _ => FA.inv _ _ _) fun u v j k => ?_
  --> u v j k : ℕ
  --> ⊢ HI volume (fun z => sS z ^ (w + lsum (ty ↑a) (ty ↑b) u + lsum (ty ↑c) (ty ↑d) v) * (aA z ^ (2 * j) * bB z ^ k) * ((Sml k1 (ty ↑a) (ty ↑b) u).ev (ex (ty ↑a)) (ex (ty ↑b)) z * (Sml k2 (ty ↑c) (ty ↑d) v).ev (ex (ty ↑c)) (ex (ty ↑d)) z) / jac z) (Real.pi ^ 2 * ssGet k1 k2 w (ty ↑a) (ty ↑b) u (ty ↑c) (ty ↑d) v j k)
  refine (hi_outer _ _ _ _ _ _ (μ := fun n _ i l => smallMoment k1 (ty a) (ty b) u (ex (ty a) + ex (ty c)) (ex (ty b) + ex (ty d)) (n + (w + lsum (ty a) (ty b) u + lsum (ty c) (ty d) v)) (i + 2 * j) (l + k))
    fun n p j k z => ?_).val (by simp only [ss_eq, ssRaw, skip_zero, Sml_sum])
  --> n p : ℕ;  z : (Sml k2 (ty ↑c) (ty ↑d) v).C n p j k ≠ 0
  --> ⊢ HI volume (fun z => … * mono (ex (ty ↑c)) (ex (ty ↑d)) (n + (w + lsum (ty ↑a) (ty ↑b) u + lsum (ty ↑c) (ty ↑d) v)) p (j + 2 * j✝) (k + k✝) z / jac z) (Real.pi ^ 2 * smallMoment k1 (ty ↑a) (ty ↑b) u (ex (ty ↑a) + ex (ty ↑c)) (ex (ty ↑b) + ex (ty ↑d)) (n + (w + lsum (ty ↑a) (ty ↑b) u + lsum (ty ↑c) (ty ↑d) v)) (j + 2 * j✝) (k + k✝))
  obtain rfl : p = 0 := by_contra fun h => z (Sml_p _ _ _ _ _ _ _ h)
  --> ⊢ HI volume (fun z => … * mono (ex (ty ↑c)) (ex (ty ↑d)) … 0 (j + 2 * j✝) (k + k✝) z / jac z) …
  exact hi_small ..

lemma N2_FU (a b c : ℕ) : N2.mem ((FU a b c).ev 2 2) := FA.n2 (FU a b c) fun n p j k (h : fU a b c n p j k ≠ 0) => (ite_ne_right_iff.1 h).1.2.2.2.1
lemma N2_u (a b : Orb) : N2.mem (CB FU a b) := by
  unfold CB Comp
  --> ⊢ N2.mem fun z => ∑ c ∈ range 5, cf (↑a) (↑b) c * (X (kp a c) (Ps (c / 2 % 2) z) * X (kp b c) (Ps (1 - c % 2) z) * (fun c => (FU (ty ↑a) (ty ↑b) c).ev 2 2) c z)
  exact Cls.sum _ _ fun _ _ => Cls.smul _ _ (L2c_tmul (L2c_tmul (T_X _ _) (T_X _ _)) (N2_FU _ _ _))

lemma orb_cases (a : Orb) : (ty a / 2 = 0 ∧ (∀ x, X a x = 1) ∧ ∀ b, dp a b = 0 ∧ dp b a = 0) ∨ ty a / 2 = 1 := by
  fin_cases a <;> simp [X_eq, ty, dp]
lemma X_zero (x : Space) : X 0 x = 1 := by simp [X_eq]

lemma AA_u (a b : Orb) : ∀ᶠ z in gen Pr, CB (HA H) a b z = den z * AA a b (CB FU a b) z := by
  filter_upwards [ev_hOp (d := ND) H.r, (AA_lin a b).comb (range 5) (cf a b) (fun c _ => ((T_X _ _).1.1.mul (T_X _ _).1.1).mul (N2_FU _ _ _).1.1)
    fun c _ => AA_term H.r (FU (ty a) (ty b) c) (kp a c) (kp b c) a b (u := c / 2 % 2) (v := 1 - c % 2) (by omega) (by omega)] with z p q
  --> z : Pr
  --> p : ∀ (ε ls2 ld : ℝ) (f g3 g4 : FA NR ND), (hOp ⋯ ε ls2 ld f g3 g4).ev 2 2 z = den z * (-(1 / 2) * (Lw ⋯ f 0 z + Lw ⋯ f 1 z) - (‖z.1‖⁻¹ + ‖z.2‖⁻¹ + ε) * f.ev 2 2 z - (ls2 - 2 + ld) / 2 * Fw ⋯ f 0 z - (ls2 - 2 - ld) / 2 * Fw ⋯ f 1 z - (ls2 - 2) * Fu f z + Fu g3 z - g4.ev 2 2 z)
  have e3 (a b c : ℕ) : Fu (G3 a b c) z = (if c = 4 then 0 else 1) * ((a / 2 : ℕ) * Fu (FU a b ((c + 2) % 4)) z + (b / 2 : ℕ) * Fu (FU a b ((5 - c) % 4)) z) := by
    rw [Fu, FA.ev_ext (B := (((FU a b ((c + 2) % 4)).Da.smul (a / 2 : ℕ)).add ((FU a b ((5 - c) % 4)).Da.smul (b / 2 : ℕ))).smul (if c = 4 then 0 else 1))]
    --> ⊢ ((((FU a b ((c + 2) % 4)).Da.smul ↑(a / 2)).add ((FU a b ((5 - c) % 4)).Da.smul ↑(b / 2))).smul (if c = 4 then 0 else 1)).ev 2 2 z / (sS z * ‖z.1 - z.2‖) = …
    · simp only [FA.ev_add, FA.ev_smul, Fu]; /-> ⊢ (if c = 4 then 0 else 1) * (↑(a / 2) * (FU a b ((c + 2) % 4)).Da.ev 2 2 z + ↑(b / 2) * (FU a b ((5 - c) % 4)).Da.ev 2 2 z) / (sS z * ‖z.1 - z.2‖) = (if c = 4 then 0 else 1) * (↑(a / 2) * ((FU a b ((c + 2) % 4)).Da.ev 2 2 z / (sS z * ‖z.1 - z.2‖)) + ↑(b / 2) * ((FU a b ((5 - c) % 4)).Da.ev 2 2 z / (sS z * ‖z.1 - z.2‖))) -/ ring
    --> ⊢ ∀ (n p j k : ℕ), (G3 a b c).Da.C n p j k = ((((FU a b ((c + 2) % 4)).Da.smul ↑(a / 2)).add ((FU a b ((5 - c) % 4)).Da.smul ↑(b / 2))).smul (if c = 4 then 0 else 1)).C n p j k
    · intro n p j k; simp only [G3, FA.Da, FA.smul, FA.mul, FA.add, FU, g3]; /-> n p j k : ℕ  ⊢ (↑(j + 1) * if c = 4 then 0 else ↑(a / 2) * fU a b ((c + 2) % 4) n p (j + 1) k + ↑(b / 2) * fU a b ((5 - c) % 4) n p (j + 1) k) = (if c = 4 then 0 else 1) * (↑(a / 2) * (↑(j + 1) * fU a b ((c + 2) % 4) n p (j + 1) k) + ↑(b / 2) * (↑(j + 1) * fU a b ((5 - c) % 4) n p (j + 1) k)) -/ split_ifs <;> ring
  have e4 (a b c : ℕ) := FA.ev_ext (A := G4 a b c) (B := ((FU a b 1).add (FU a b 2)).smul (if c = 4 then 1 else 0)) (by simp [G4, FA.smul, FA.mul, FA.add, FU, g4]) 2 2 z
  --> e4 : ∀ (a b c : ℕ), (G4 a b c).ev 2 2 z = (((FU a b 1).add (FU a b 2)).smul (if c = 4 then 1 else 0)).ev 2 2 z
  have t (a : ℕ) : en (ty a) = en a := by simp [en, ty]
  rw [show AA a b (CB FU a b) z = _ from q]
  simp only [CB, Comp, HA, p, e3, e4, FA.ev_add, FA.ev_smul, pairEn, t]
  simp only [Finset.sum_range_succ, Finset.sum_range_zero]
  clear * -
  rcases orb_cases a with ha | ha <;> rcases orb_cases b with hb | hb <;> simp only [cf, lsum, ldiff, ha, hb] <;> norm_num [kp, ha, hb, X_zero, el, show ty 0 = 0 from rfl, -mul_eq_mul_left_iff] <;> ring

lemma CS_eq (a b : Orb) : ∀ᶠ z in gen Pr, nn a b * CS 0 a b z = φφ a b z ∧ nn a b * CS 1 a b z = den z * φφ a b z ∧ nn a b * CS 2 a b z = den z * vφ a b z := by
  filter_upwards [gen_s, gen_pr] with z s ⟨_, _, _⟩
  --> z : Pr;  s : sS z ≠ 0;  left✝¹ : ‖z.1‖ ≠ 0;  left✝ : ‖z.2‖ ≠ 0;  right✝ : ‖z.1 - z.2‖ ≠ 0
  have u (a b c g h : ℕ) : (Un a b c).ev g h z = (if c = 0 then 1 else 0) * (Real.exp (-(g / 2) * ‖z.1‖) * Real.exp (-(h / 2) * ‖z.2‖)) := by
    simp [FA.ev, FA.sum, box, Un, unit, mono, ← Real.exp_add]; /-> ⊢ (if c = 0 then Real.exp ((-(↑h * ‖z.2‖) + -(↑g * ‖z.1‖)) / 2) else 0) = if c = 0 then Real.exp (-(↑g / 2 * ‖z.1‖) + -(↑h / 2 * ‖z.2‖)) else 0 -/ ring_nf
  simp only [CS, Comp, Finset.sum_range_succ, Finset.sum_range_zero]
  simp [Sml, S2, S0, u, cf, kp, Ps, vφ, φφ, φ, Rad, nn, den]
  refine ⟨?_, ?_, ?_⟩ <;> simp only [aA, bB] <;> field_simp <;> unfold sS <;> ring

lemma cou_eq (a b c d : Orb) : cou a b c d = coulomb a b c d := by
  refine (((hi_ss 0 2 3 a b c d).smul _).congr (gen_ae ?_)).2
  --> ⊢ ∀ᶠ (x : Space × Space) in gen (Space × Space), φφ a b x * vφ c d x = nn ↑a ↑b * nn ↑c ↑d * (sS x ^ 3 / jac x * (CS 0 a b x * CS 2 c d x))
  filter_upwards [CS_eq a b, CS_eq c d, gen_s, gen_den] with z p q s t
  --> z : Space × Space
  --> p : nn ↑a ↑b * CS 0 a b z = φφ a b z ∧ nn ↑a ↑b * CS 1 a b z = den z * φφ a b z ∧ nn ↑a ↑b * CS 2 a b z = den z * vφ a b z
  --> q : nn ↑c ↑d * CS 0 c d z = φφ c d z ∧ nn ↑c ↑d * CS 1 c d z = den z * φφ c d z ∧ nn ↑c ↑d * CS 2 c d z = den z * vφ c d z
  --> s : sS z ≠ 0;  t : den z ≠ 0
  --> ⊢ φφ a b z * vφ c d z = nn ↑a ↑b * nn ↑c ↑d * (sS z ^ 3 / jac z * (CS 0 a b z * CS 2 c d z))
  rw [← p.1, eq_div_of_mul_eq t ((mul_comm _ _).trans q.2.2.symm), show jac z = sS z ^ 3 * den z by unfold jac den; ring]; /-> ⊢ nn ↑a ↑b * CS 0 a b z * (nn ↑c ↑d * CS 2 c d z / den z) = nn ↑a ↑b * nn ↑c ↑d * (sS z ^ 3 / (sS z ^ 3 * den z) * (CS 0 a b z * CS 2 c d z)) -/ field_simp
lemma shell_eq (a b c d : Orb) : shell a b c d = onShell a b c d := by rw [shell, cou_eq]; /-> ⊢ (if core ↑a + core ↑b = core ↑c + core ↑d then coulomb ↑c ↑d ↑a ↑b else 0) = onShell ↑a ↑b ↑c ↑d -/ rfl

end Ne2
end
/-! Antisymmetric coefficients, in the basis of determinants. -/
noncomputable section
namespace Ne2
open Function Numerics
open Finset (range)

section
variable {N : ℕ}
def so (a : Fin N → Orb) (i : Fin N) : ℕ := (a i).val + if i.val < (N + 1) / 2 then 0 else 5
def Vd (a : Fin N → Orb) : ℝ := ∏ i, ∏ j, if i < j then (so a j : ℝ) - so a i else 1
def occ (a : Fin N → Orb) : ℕ := ∑ i, 2 ^ so a i

lemma so_eq {a b : Fin N → Orb} {i j : Fin N} : so a i = so b j ↔ a i = b j ∧ Same i j := by unfold so Same; /-> ⊢ ((↑(a i) + if ↑i < (N + 1) / 2 then 0 else 5) = ↑(b j) + if ↑j < (N + 1) / 2 then 0 else 5) ↔ a i = b j ∧ (↑i < (N + 1) / 2 ↔ ↑j < (N + 1) / 2) -/ grind
lemma so_swap {i j : Fin N} (s : Same i j) (a : Fin N → Orb) (k : Fin N) : so (a ∘ Equiv.swap i j) k = so a (Equiv.swap i j k) :=
  so_eq.2 ⟨rfl, by unfold Same at *; rw [Equiv.swap_apply_def]; /-> s : ↑i < (N + 1) / 2 ↔ ↑j < (N + 1) / 2  ⊢ ↑k < (N + 1) / 2 ↔ ↑(if k = i then j else if k = j then i else k) < (N + 1) / 2 -/ grind⟩
lemma Vd_det (a : Fin N → Orb) : Vd a = (Matrix.vandermonde fun i => (so a i : ℝ)).det := by
  simp only [Vd, Matrix.det_vandermonde, ← Finset.prod_filter, Finset.filter_lt_eq_Ioi]
lemma Vd_ne {a : Fin N → Orb} : Vd a ≠ 0 ↔ Injective (so a) := by rw [Vd_det, Matrix.det_vandermonde_ne_zero_iff]; /-> ⊢ (Injective fun i => ↑(so a i)) ↔ Injective (so a) -/ simp [Injective]
lemma Vd_anti : Anti (Vd (N := N)) := fun i j ne s a => by
  --> ⊢ Vd (a ∘ ⇑(Equiv.swap i j)) = -Vd a
  simp only [Vd_det, so_swap s]
  --> ⊢ (Matrix.vandermonde fun i_1 => ↑(so a ((Equiv.swap i j) i_1))).det = -(Matrix.vandermonde fun i => ↑(so a i)).det
  exact (Matrix.det_permute (Equiv.swap i j) (Matrix.vandermonde fun i => (so a i : ℝ))).trans (by simp [ne])
lemma occ_swap {i j : Fin N} (s : Same i j) (a : Fin N → Orb) : occ (a ∘ Equiv.swap i j) = occ a := by
  simp only [occ, so_swap s]; /-> ⊢ ∑ x, 2 ^ so a ((Equiv.swap i j) x) = ∑ i, 2 ^ so a i -/ exact Equiv.sum_comp _ fun k => 2 ^ so a k

lemma Anti.ratio {C : Ten N} (h : Anti C) {a b : Fin N → Orb} (ha : Vd a ≠ 0) (hb : Vd b ≠ 0) (e : occ a = occ b) : C a / Vd a = C b / Vd b := by
  induction hn : (Finset.univ.filter fun i => a i ≠ b i).card using Nat.strong_induction_on generalizing a with | _ n ih => ?_
  --> n : ℕ
  --> ih : ∀ m < n, ∀ {a : Fin N → Orb}, Vd a ≠ 0 → occ a = occ b → {i | a i ≠ b i}.card = m → C a / Vd a = C b / Vd b
  --> hn : {i | a i ≠ b i}.card = n
  by_cases z : a = b; /-> z : a = b -/ · rw [z]
  --> z : ¬a = b
  obtain ⟨i, hi⟩ := Function.ne_iff.1 z
  --> i : Fin N;  hi : a i ≠ b i
  have im : Finset.univ.image (so a) = Finset.univ.image (so b) := Finset.geomSum_injective le_rfl (by
    --> ⊢ (fun s => ∑ i ∈ s, 2 ^ i) (Finset.image (so a) Finset.univ) = (fun s => ∑ i ∈ s, 2 ^ i) (Finset.image (so b) Finset.univ)
    simpa only [Finset.sum_image (Vd_ne.1 ha).injOn, Finset.sum_image (Vd_ne.1 hb).injOn, occ] using e)
  obtain ⟨j, -, hj⟩ := Finset.mem_image.1 (im ▸ Finset.mem_image_of_mem (so b) (Finset.mem_univ i))
  --> j : Fin N;  hj : so a j = so b i
  obtain ⟨p, s⟩ := so_eq.1 hj
  --> p : a j = b i;  s : Same j i
  have ne : j ≠ i := by grind
  have q : a j ≠ b j := fun q => ne (Vd_ne.1 hb (so_eq.2 ⟨q ▸ p, s⟩))
  rw [← ih _ ?_ (a := a ∘ Equiv.swap j i) (by simpa [Vd_anti j i ne s]) (by rwa [occ_swap s]) rfl, h j i ne s, Vd_anti j i ne s, neg_div_neg_eq]
  --> ⊢ {i_1 | (a ∘ ⇑(Equiv.swap j i)) i_1 ≠ b i_1}.card < n
  rw [← hn]
  --> ⊢ {i_1 | (a ∘ ⇑(Equiv.swap j i)) i_1 ≠ b i_1}.card < {i | a i ≠ b i}.card
  refine Finset.card_lt_card ((Finset.ssubset_iff_of_subset fun k => ?_).2 ⟨i, by simpa, by simpa⟩)
  --> k : Fin N  ⊢ k ∈ {i_1 | (a ∘ ⇑(Equiv.swap j i)) i_1 ≠ b i_1} → k ∈ {i | a i ≠ b i}
  simp only [Finset.mem_filter, comp_apply, Equiv.swap_apply_def]; clear ih; /-> ⊢ k ∈ {i_1 | a (if i_1 = j then i else if i_1 = i then j else i_1) ≠ b i_1} → k ∈ Finset.univ ∧ a k ≠ b k -/ grind

lemma Anti.zero {C : Ten N} (h : Anti C) {a : Fin N → Orb} (ha : Vd a = 0) : C a = 0 := by
  obtain ⟨i, j, e, ne⟩ := not_injective_iff.1 (mt Vd_ne.2 (not_not.2 ha))
  --> i j : Fin N;  e : so a i = so a j;  ne : i ≠ j
  have := h i j ne (so_eq.1 e).2 a
  --> this : C (a ∘ ⇑(Equiv.swap i j)) = -C a
  rw [show a ∘ Equiv.swap i j = a from funext (Equiv.apply_swap_eq_self (so_eq.1 e).1)] at this
  --> this : C a = -C a
  linarith

lemma Off_perm (π : Equiv.Perm (Fin N)) (a b : Fin N → Orb) (S : Finset (Fin N)) : Off (a ∘ π) (b ∘ π) S ↔ Off a b (S.image π) := by
  unfold Off; rw [← π.forall_congr_right (q := fun h => h ∉ S.image π → a h = b h)]; /-> ⊢ (∀ h ∉ S, (a ∘ ⇑π) h = (b ∘ ⇑π) h) ↔ ∀ (a_1 : Fin N), π a_1 ∉ Finset.image (⇑π) S → a (π a_1) = b (π a_1) -/ simp

def ker (kind : ℕ) (a b : Fin N → Orb) : ℝ :=
  if kind = 0 then (if a = b then 1 else 0) else if kind = 1 then M2 (fun a b c d => coulomb a b c d) a b else if kind = 2 then M2 (fun a b c d => twoBody a b c d) a b else
  if kind = 3 then M3 (fun e a b f c d => threeBody e a b f c d) a b else if kind = 5 then M3 (fun _ _ _ _ _ _ => 1) a b else M4 (fun a b c d => overlapU a b c d) (fun a b c d => overlapZ a b c d) a b

lemma ker_perm (kind : ℕ) (π : Equiv.Perm (Fin N)) (a b : Fin N → Orb) : ker kind (a ∘ π) (b ∘ π) = ker kind a b := by
  refine if_congr Iff.rfl (if_congr π.surjective.injective_comp_right.eq_iff rfl rfl) (if_congr Iff.rfl (congrArg (· / 2) ?_) (if_congr Iff.rfl (congrArg (· / 2) ?_)
    (if_congr Iff.rfl ?_ (if_congr Iff.rfl ?_ (congrArg (· / 4) ?_)))))
  --> ⊢ (∑ i, ∑ j, if i ≠ j ∧ Off (a ∘ ⇑π) (b ∘ ⇑π) {i, j} then (fun a b c d => coulomb ↑a ↑b ↑c ↑d) ((a ∘ ⇑π) i) ((a ∘ ⇑π) j) ((b ∘ ⇑π) i) ((b ∘ ⇑π) j) else 0) = ∑ i, ∑ j, if i ≠ j ∧ Off a b {i, j} then (fun a b c d => coulomb ↑a ↑b ↑c ↑d) (a i) (a j) (b i) (b j) else 0
  all_goals
    repeat refine Fintype.sum_equiv π _ _ fun _ => ?_
    exact if_congr (by simp [Off_perm]) rfl rfl
end

def dg (m : ℕ) (i : Fin NE) : Orb := ⟨digit m i, Nat.mod_lt _ (by norm_num)⟩
lemma dg_enc (a : Fin NE → Orb) : dg (finFunctionFinEquiv a) = a := finFunctionFinEquiv.symm_apply_apply a
lemma sum_dg (p : Ten NE) : ∑ m ∈ range (5 ^ NE), p (dg m) = ∑ a, p a := by
  rw [Finset.sum_range, ← finFunctionFinEquiv.sum_comp]; /-> ⊢ ∑ i, p (dg ↑(finFunctionFinEquiv i)) = ∑ a, p a -/ simp only [dg_enc]
lemma occ_dg (m : ℕ) : occupied m = occ (dg m) := Finset.sum_range _
lemma cor_dg (m : ℕ) : cores m = cor (dg m) := Finset.sum_range _
lemma Vd_dg (m : ℕ) : vandermonde m = Vd (dg m) := by simp only [vandermonde, Finset.prod_range]; /-> ⊢ (∏ i, ∏ i_1, if ↑i < ↑i_1 then ↑(spinOrbital m ↑i_1) - ↑(spinOrbital m ↑i) else 1) = Vd (dg m) -/ rfl

lemma kernel_eq (kind m n : ℕ) : kernel kind m n = ker kind (dg m) (dg n) := by
  simp only [kernel, Finset.sum_range]
  refine if_congr Iff.rfl ?_ (if_congr Iff.rfl (congrArg (· / 2) ?_) (if_congr Iff.rfl (congrArg (· / 2) ?_) (if_congr Iff.rfl ?_ (if_congr Iff.rfl ?_ (congrArg (· / 4) ?_)))))
  --> ⊢ (if (∑ i, if digit m ↑i = digit n ↑i then 0 else 1) = 0 then 1 else 0) = if dg m = dg n then 1 else 0
  all_goals
    repeat refine Finset.sum_congr rfl fun _ _ => ?_
    refine if_congr ?_ rfl rfl
    simp only [Finset.sum_eq_zero_iff, Off, funext_iff, dg, Fin.mk.injEq, Fin.val_inj, ne_eq]; grind

def ofC (c : ℕ → ℝ) (a : Fin NE → Orb) : ℝ := ∑ i ∈ range dets, c i * if detOf (occ a) = i ∧ cor a = 2 then Vd a else 0

lemma ofC_gr (c : ℕ → ℝ) : Gr (ofC c) :=
  ⟨fun i j ne s a => by simp only [ofC, occ_swap s, cor_perm, Vd_anti i j ne s, ← Finset.sum_neg_distrib]; congr! 1; split_ifs <;> simp, fun a h => by simp [ofC, h]⟩

theorem dets_spec (h1 : ∀ m < 5 ^ NE, cores m ≠ 2 ∨ repeats m ≠ 0 ∨ detOf (occupied m) < dets ∧ occupied (detRep (detOf (occupied m))) = occupied m)
    (h2 : ∀ i < dets, vandermonde (detRep i) ≠ 0) :
    (∀ C : Ten NE, Gr C → ∀ a, C a ≠ 0 → detOf (occ a) < dets ∧ (∑ b, if detOf (occ b) < dets then ker 5 a b else 0) = triples (detOf (occ a))) ∧
    (∀ C, Gr C → ∃ c, C = ofC c) ∧ ∀ c kind, QF (ofC c) (ker kind) = ∑ i ∈ range dets, ∑ j ∈ range dets, c i * matrix kind i j * c j := by
  have ok (a : Fin NE → Orb) (c : cor a = 2) (v : Vd a ≠ 0) : detOf (occ a) < dets ∧ occ (dg (detRep (detOf (occ a)))) = occ a := by
    have := h1 _ (finFunctionFinEquiv a).2
    --> this : cores ↑(finFunctionFinEquiv a) ≠ 2 ∨ repeats ↑(finFunctionFinEquiv a) ≠ 0 ∨ detOf (occupied ↑(finFunctionFinEquiv a)) < dets ∧ occupied (detRep (detOf (occupied ↑(finFunctionFinEquiv a)))) = occupied ↑(finFunctionFinEquiv a)
    simp only [occ_dg, cor_dg, dg_enc] at this
    --> this : cor a ≠ 2 ∨ … ∨ detOf (occ a) < dets ∧ occ (dg (detRep (detOf (occ a)))) = occ a
    refine (this.resolve_left (not_not.2 c)).resolve_left (not_not.2 (Finset.sum_eq_zero fun i hi => Finset.sum_eq_zero fun j hj => if_neg fun e => ?_))
    --> i : ℕ;  hi : i ∈ range NE;  j : ℕ;  hj : j ∈ range i
    --> e : (fun i => spinOrbital (↑(finFunctionFinEquiv a)) i) i = (fun i => spinOrbital (↑(finFunctionFinEquiv a)) i) j
    --> ⊢ False
    rw [Finset.mem_range] at hi hj
    --> hi : i < NE;  hj : j < i
    rw [← dg_enc a] at v
    --> v : Vd (dg ↑(finFunctionFinEquiv a)) ≠ 0
    exact hj.ne' (congrArg Fin.val (@Vd_ne.1 v ⟨i, hi⟩ ⟨j, hj.trans hi⟩ e))
  have key {C : Ten NE} (h : Anti C) (a : Fin NE → Orb) (c : cor a = 2) : C a = C (dg (detRep (detOf (occ a)))) / Vd (dg (detRep (detOf (occ a)))) * Vd a := by
    by_cases v : Vd a = 0
    --> v : Vd a = 0
    · rw [v, h.zero v, mul_zero]
    --> v : ¬Vd a = 0
    · rw [← h.ratio v (Vd_dg _ ▸ h2 _ (ok a c v).1) (ok a c v).2.symm, div_mul_cancel₀ _ v]
  refine ⟨fun C g a z => ?_, fun C g => ⟨fun i => C (dg (detRep i)) / Vd (dg (detRep i)), funext fun a => ?_⟩, fun c kind => ?_⟩
  --> C : Ten NE;  g : Gr C;  a : Fin NE → Orb;  z : C a ≠ 0
  --> ⊢ detOf (occ a) < dets ∧ (∑ b, if detOf (occ b) < dets then ker 5 a b else 0) = triples (detOf (occ a))
  · have c := not_not.1 (mt (g.2 a) z)
    --> c : cor a = 2
    have v : Vd a ≠ 0 := mt g.1.zero z
    have := key (C := fun a => (∑ b, if detOf (occ b) < dets then ker 5 a b else 0) * Vd a) (fun i j ne s a => by
      --> z : C a✝ ≠ 0;  c : cor a✝ = 2;  v : Vd a✝ ≠ 0;  i j : Fin NE;  ne : i ≠ j;  s : Same i j
      --> ⊢ (fun a => … * Vd a) (a ∘ ⇑(Equiv.swap i j)) = -(fun a => (∑ b, if detOf (occ b) < dets then ker 5 a b else 0) * Vd a) a
      simp only; rw [← sum_perm (Equiv.swap i j)]; simp [ker_perm, occ_swap s, Vd_anti i j ne s]) a c
    --> this : (∑ b, if detOf (occ b) < dets then ker 5 a b else 0) * Vd a = (∑ b, if detOf (occ b) < dets then ker 5 (dg (detRep (detOf (occ a)))) b else 0) * Vd (dg (detRep (detOf (occ a)))) / Vd (dg (detRep (detOf (occ a)))) * Vd a
    rw [mul_div_cancel_right₀ _ (Vd_dg _ ▸ h2 _ (ok a c v).1)] at this
    --> this : (∑ b, if detOf (occ b) < dets then ker 5 a b else 0) * Vd a = (∑ b, if detOf (occ b) < dets then ker 5 (dg (detRep (detOf (occ a)))) b else 0) * Vd a
    exact ⟨(ok a c v).1, (mul_right_cancel₀ v this).trans (by simp only [triples, occ_dg, kernel_eq, ← sum_dg])⟩
  --> C : Ten NE;  g : Gr C;  a : Fin NE → Orb
  --> ⊢ C a = ofC (fun i => C (dg (detRep i)) / Vd (dg (detRep i))) a
  · by_cases c : cor a = 2; swap; /-> c : ¬cor a = 2 -/ · simp [ofC, c, g.2 a c]
    --> c : cor a = 2
    by_cases v : Vd a = 0; /-> v : Vd a = 0 -/ · simp [ofC, v, g.1.zero v]
    --> v : ¬Vd a = 0
    simpa [ofC, c, (ok a c v).1] using key g.1 a c
  --> c : ℕ → ℝ;  kind : ℕ
  · have an : Anti fun a => ∑ b, ofC c b * ker kind a b := fun i j ne s a => by
      --> i j : Fin NE;  ne : i ≠ j;  s : Same i j;  a : Fin NE → Orb
      --> ⊢ (fun a => ∑ b, ofC c b * ker kind a b) (a ∘ ⇑(Equiv.swap i j)) = -(fun a => ∑ b, ofC c b * ker kind a b) a
      simp only; rw [← sum_perm (Equiv.swap i j)]; /-> ⊢ ∑ a_1, ofC c (a_1 ∘ ⇑(Equiv.swap i j)) * ker kind (a ∘ ⇑(Equiv.swap i j)) (a_1 ∘ ⇑(Equiv.swap i j)) = -∑ b, ofC c b * ker kind a b -/ simp [ker_perm, (ofC_gr c).1 i j ne s]
    have ex (p : Ten NE) : ∑ a, ofC c a * p a = ∑ i ∈ range dets, c i * ∑ a, if detOf (occ a) = i ∧ cor a = 2 then p a * Vd a else 0 := by
      simp only [ofC, Finset.sum_mul, Finset.mul_sum]; rw [Finset.sum_comm]; congr! 2; /-> a✝¹ : x✝¹ ∈ range dets;  x✝ : Fin NE → Orb;  a✝ : x✝ ∈ Finset.univ  ⊢ (c x✝¹ * if detOf (occ x✝) = x✝¹ ∧ cor x✝ = 2 then Vd x✝ else 0) * p x✝ = c x✝¹ * if detOf (occ x✝) = x✝¹ ∧ cor x✝ = 2 then p x✝ * Vd x✝ else 0 -/ split_ifs <;> ring
    rw [QF, ex]
    --> ⊢ (∑ i ∈ range dets, c i * ∑ a, if detOf (occ a) = i ∧ cor a = 2 then (∑ b, ofC c b * ker kind a b) * Vd a else 0) = …
    refine Finset.sum_congr rfl fun i _ => ?_
    --> i : ℕ;  x✝ : i ∈ range dets
    --> ⊢ (c i * ∑ a, if detOf (occ a) = i ∧ cor a = 2 then (∑ b, ofC c b * ker kind a b) * Vd a else 0) = ∑ j ∈ range dets, c i * matrix kind i j * c j
    rw [Finset.sum_congr (s₁ := Finset.univ) rfl (g := fun a => (if detOf (occ a) = i ∧ cor a = 2 then Vd a ^ 2 else 0) * ((∑ b, ofC c b * ker kind (dg (detRep i)) b) / Vd (dg (detRep i))))
      fun a _ => by split_ifs with h; swap; simp; rw [key an a h.2, h.1]; ring, ← Finset.sum_mul, ex, Finset.sum_div, Finset.mul_sum, Finset.mul_sum]
    --> ⊢ ∑ i_1 ∈ range dets, c i * ((∑ i_2, if detOf (occ i_2) = i ∧ cor i_2 = 2 then Vd i_2 ^ 2 else 0) * ((c i_1 * ∑ a, if detOf (occ a) = i_1 ∧ cor a = 2 then ker kind (dg (detRep i)) a * Vd a else 0) / Vd (dg (detRep i)))) = …
    refine Finset.sum_congr rfl fun j _ => ?_
    --> j : ℕ;  x✝ : j ∈ range dets
    --> ⊢ c i * ((∑ i_1, if detOf (occ i_1) = i ∧ cor i_1 = 2 then Vd i_1 ^ 2 else 0) * ((c j * ∑ a, if detOf (occ a) = j ∧ cor a = 2 then ker kind (dg (detRep i)) a * Vd a else 0) / Vd (dg (detRep i)))) = c i * matrix kind i j * c j
    simp only [matrix, occ_dg, cor_dg, Vd_dg, kernel_eq, ← sum_dg]; ring

end Ne2
end
/-! The certificate, and the theorem. -/
noncomputable section
namespace Ne2
open MeasureTheory Filter Function Numerics
open Finset (range)

variable (H : Sizes)

lemma dp_comm (a b : ℕ) : dp a b = dp b a := if_congr (by omega) rfl rfl

lemma FG_eq (a b : Orb) {z : Pr} (s : sS z ≠ 0) : CB (HG H) a b z = den z * (φ 0 z.1 * Fn 4 0 a b z.2 + Fn 4 0 b a z.1 * φ 0 z.2) := by
  have e (a b c : ℕ) : (FG H a b c).ev 2 2 z = EP (NY + 2) (gPart a b c) 1 ‖z.1‖ * Real.exp (-‖z.2‖) + EP (NY + 2) (gPart b a (other c)) 1 ‖z.2‖ * Real.exp (-‖z.1‖) := by
    have cut {m : ℕ} (l : NG ≤ m) (f : ℕ → ℝ) (h : ∀ i, ¬ i < NG → f i = 0) : ∑ i ∈ range m, f i = ∑ i ∈ range NG, f i :=
      (Finset.sum_subset (Finset.range_mono l) fun i _ hi => h i (by simpa using hi)).symm
    have y := H.y; have d := H.d
    --> y : NG ≤ NY;  d : NG ≤ ND
    rw [EP, EP, cut (m := NY + 2) (by omega) _ fun i h => by simp [gPart, gCoef, h], cut (m := NY + 2) (by omega) _ fun i h => by simp [gPart, gCoef, h],
      FA.ev, FA.sum, box, Finset.sum_eq_single 0 (fun p _ h => by simp [FG, fG, h]) (by simp), cut (m := NR 0 + _) H.g _ fun i h => by simp [FG, fG, h],
      Finset.sum_mul, Finset.sum_mul, ← Finset.sum_add_distrib]
    --> ⊢ ∑ i ∈ range NG, ∑ k ∈ range (ND + (FG H a b c).y), ∑ j ∈ range (ND + (FG H a b c).y - k), (FG H a b c).C i 0 j k * mono 2 2 i 0 j k z = ∑ x ∈ range NG, (gPart a b c x * (‖z.1‖ ^ x * Real.exp (-1 * ‖z.1‖)) * Real.exp (-‖z.2‖) + gPart b a (other c) x * (‖z.2‖ ^ x * Real.exp (-1 * ‖z.2‖)) * Real.exp (-‖z.1‖))
    refine Finset.sum_congr rfl fun n hn => ?_
    --> n : ℕ;  hn : n ∈ range NG
    --> ⊢ ∑ k ∈ range (ND + (FG H a b c).y), ∑ j ∈ range (ND + (FG H a b c).y - k), (FG H a b c).C n 0 j k * mono 2 2 n 0 j k z = gPart a b c n * (‖z.1‖ ^ n * Real.exp (-1 * ‖z.1‖)) * Real.exp (-‖z.2‖) + gPart b a (other c) n * (‖z.2‖ ^ n * Real.exp (-1 * ‖z.2‖)) * Real.exp (-‖z.1‖)
    rw [Finset.mem_range] at hn
    --> hn : n < NG
    have bin (t : ℝ) : (t + 1) ^ n = ∑ k ∈ range NG, t ^ k * n.choose k := by
      simp only [add_pow, one_pow, mul_one]
      --> ⊢ ∑ x ∈ range (n + 1), t ^ x * ↑(n.choose x) = ∑ k ∈ range NG, t ^ k * ↑(n.choose k)
      exact Finset.sum_subset (Finset.range_mono hn) fun i _ hi => by simp [Nat.choose_eq_zero_of_lt (by simpa using hi : n < i)]
    rw [cut (m := ND + _) H.d _ fun i h => by simp [FG, fG, h], show ‖z.1‖ ^ n = (sS z / 2) ^ n * (bB z + 1) ^ n by rw [← mul_pow]; congr 1; unfold bB; field_simp; unfold sS; /-> ⊢ ‖z.1‖ * 2 = ‖z.1‖ - ‖z.2‖ + (‖z.1‖ + ‖z.2‖) -/ ring,
      show ‖z.2‖ ^ n = (sS z / 2) ^ n * (-bB z + 1) ^ n by rw [← mul_pow]; congr 1; unfold bB; field_simp; unfold sS; ring, bin, bin]
    --> ⊢ ∑ i ∈ range NG, ∑ j ∈ range (ND + (FG H a b c).y - i), (FG H a b c).C n 0 j i * mono 2 2 n 0 j i z = gPart a b c n * (((sS z / 2) ^ n * ∑ k ∈ range NG, bB z ^ k * ↑(n.choose k)) * Real.exp (-1 * ‖z.1‖)) * Real.exp (-‖z.2‖) + gPart b a (other c) n * (((sS z / 2) ^ n * ∑ k ∈ range NG, (-bB z) ^ k * ↑(n.choose k)) * Real.exp (-1 * ‖z.2‖)) * Real.exp (-‖z.1‖)
    simp only [Finset.mul_sum, Finset.sum_mul, ← Finset.sum_add_distrib]
    --> ⊢ … = ∑ x ∈ range NG, (gPart a b c n * ((sS z / 2) ^ n * (bB z ^ x * ↑(n.choose x)) * Real.exp (-1 * ‖z.1‖)) * Real.exp (-‖z.2‖) + gPart b a (other c) n * ((sS z / 2) ^ n * ((-bB z) ^ x * ↑(n.choose x)) * Real.exp (-1 * ‖z.2‖)) * Real.exp (-‖z.1‖))
    refine Finset.sum_congr rfl fun k hk => ?_
    --> k : ℕ;  hk : k ∈ range NG
    --> ⊢ ∑ j ∈ range (ND + (FG H a b c).y - k), (FG H a b c).C n 0 j k * mono 2 2 n 0 j k z = gPart a b c n * ((sS z / 2) ^ n * (bB z ^ k * ↑(n.choose k)) * Real.exp (-1 * ‖z.1‖)) * Real.exp (-‖z.2‖) + gPart b a (other c) n * ((sS z / 2) ^ n * ((-bB z) ^ k * ↑(n.choose k)) * Real.exp (-1 * ‖z.2‖)) * Real.exp (-‖z.1‖)
    rw [Finset.mem_range] at hk
    --> hk : k < NG
    rw [Finset.sum_eq_single 0 (fun p _ h => by simp [FG, fG, h]) fun h => (h (Finset.mem_range.2 (by omega))).elim, mono22]
    --> ⊢ (FG H a b c).C n 0 0 k * (fun z => sS z ^ n * Lg (sS z) ^ 0 * aA z ^ 0 * bB z ^ k * Real.exp (-1 * sS z)) z = …
    simp only [FG, fG, hn, hk, and_self, if_true, gTable, neg_one_mul, show Real.exp (-sS z) = Real.exp (-‖z.1‖) * Real.exp (-‖z.2‖) by rw [sS, neg_add, Real.exp_add], div_pow]; /-> ⊢ (gPart a b c n + (-1) ^ k * gPart b a (other c) n) * ↑(n.choose k) / 2 ^ n * (… * (Real.exp (-‖z.1‖) * Real.exp (-‖z.2‖))) = gPart a b c n * (sS z ^ n / 2 ^ n * (bB z ^ k * ↑(n.choose k)) * Real.exp (-‖z.1‖)) * Real.exp (-‖z.2‖) + gPart b a (other c) n * (sS z ^ n / 2 ^ n * ((-bB z) ^ k * ↑(n.choose k)) * Real.exp (-‖z.2‖)) * Real.exp (-‖z.1‖) -/ ring
  have zz (n : ℕ) (β r : ℝ) : EP n (fun _ => 0) β r = 0 := by simp [EP]
  --> zz : ∀ (n : ℕ) (β r : ℝ), EP n (fun x => 0) β r = 0
  have n0 : nc 0 ≠ 0 := by simp [nc]; positivity
  have f0 (x : Space) : φ 0 x = nc 0 * Real.exp (-‖x‖) := by simp [φ, X_zero, Rad, ty, rc, ex]
  simp only [CB, Comp, HG, FA.ev_Ms, FA.ev_Ma, FA.ev_Mb, FA.ev_sub, e, Fn_G, f0, dp_comm b, den]
  unfold gPart
  simp only [Finset.sum_range_succ, Finset.sum_range_zero]
  rcases orb_cases a with ha | ha <;> rcases orb_cases b with hb | hb <;> simp only [cf, ha, hb] <;> norm_num [kp, ha, hb, X_zero, other, zz, Ps] <;> field_simp <;> ring

lemma u_sym (h : ∀ ta < 3, ∀ tb < 3, ∀ c < 5, fslot tb ta (other c) = fslot ta tb c ∧ fsign tb ta (other c) 0 = fsign ta tb c 0 ∧
    fsign tb ta (other c) 1 = -fsign ta tb c 1 ∧ cenc tb ta (other c) / 17 = cenc ta tb c / 17) : SymF (CB FU) := fun a b x y => by
  --> ⊢ CB FU a b (x, y) = CB FU b a (y, x)
  have lt (a : ℕ) : ty a < 3 := by unfold ty; omega
  have e (c : ℕ) (hc : c < 5) : (FU (ty a) (ty b) c).ev 2 2 (x, y) = (FU (ty b) (ty a) (other c)).ev 2 2 (y, x) := by
    obtain ⟨h1, h2, h3, h4⟩ := h _ (lt a) _ (lt b) c hc
    --> h1 : fslot (ty ↑b) (ty ↑a) (other c) = fslot (ty ↑a) (ty ↑b) c
    --> h2 : fsign (ty ↑b) (ty ↑a) (other c) 0 = fsign (ty ↑a) (ty ↑b) c 0
    --> h3 : fsign (ty ↑b) (ty ↑a) (other c) 1 = -fsign (ty ↑a) (ty ↑b) c 1
    --> h4 : cenc (ty ↑b) (ty ↑a) (other c) / 17 = cenc (ty ↑a) (ty ↑b) c / 17
    rw [FA.ev, FA.ev, FA.sum_box _ _ (x := 0) (y := 0) le_rfl le_rfl, FA.sum_box _ _ (x := 0) (y := 0) le_rfl le_rfl]
    --> ⊢ (box NR ND 0 0 fun n p j k => (FU (ty ↑a) (ty ↑b) c).C n p j k * mono 2 2 n p j k (x, y)) = box NR ND 0 0 fun n p j k => (FU (ty ↑b) (ty ↑a) (other c)).C n p j k * mono 2 2 n p j k (y, x)
    refine congrArg (box NR ND 0 0) ?_
    --> ⊢ (fun n p j k => …) = …
    funext n p j k
    --> n p j k : ℕ
    --> ⊢ (FU (ty ↑a) (ty ↑b) c).C n p j k * mono 2 2 n p j k (x, y) = (FU (ty ↑b) (ty ↑a) (other c)).C n p j k * mono 2 2 n p j k (y, x)
    have s : sS (y, x) = sS (x, y) := add_comm _ _
    simp only [FU, fU, mono22, h1, show cenc (ty b) (ty a) (other c) < 17 ↔ cenc (ty a) (ty b) c < 17 by omega, s, show aA (y, x) = aA (x, y) by simp only [aA, s, norm_sub_rev y],
      show bB (y, x) = -1 * bB (x, y) by simp only [bB, s]; ring, mul_pow]
    rw [neg_one_pow_eq_pow_mod_two]
    rcases Nat.mod_two_eq_zero_or_one k with m | m <;> simp only [m, h2, h3] <;> split_ifs <;> ring
  simp (disch := decide) only [CB, Comp, Finset.sum_range_succ, Finset.sum_range_zero, e]
  clear * -
  rcases orb_cases a with ha | ha <;> rcases orb_cases b with hb | hb <;> simp only [cf, ha, hb] <;> norm_num [kp, ha, hb, X_zero, other, Ps, dp_comm b] <;> ring

def sA (a : Orb) (q : Fin 26) : Orb := ⟨smallA a q, by unfold smallA; /-> ⊢ (if ↑q = 25 then ↑a else ↑q / 5) < 5 -/ split_ifs <;> omega⟩
def sB (b : Orb) (q : Fin 26) : Orb := ⟨smallB b q, by unfold smallB; /-> ⊢ (if ↑q = 25 then ↑b else ↑q % 5) < 5 -/ split_ifs <;> omega⟩
def Ss (a b : Orb) (z : Pr) : ℝ := ∑ q : Fin 26, smallCoef a b q * CS (smallKind q) (sA a q) (sB b q) z

lemma hi_source (kind w : ℕ) (a b c d : Orb) : HI volume (fun z => sS z ^ w / jac z * (CB (Big H kind 1) a b z * Ss c d z)) (withSource kind w a b c d) := by
  simp only [withSource, skip_zero, Finset.sum_range, Ss, Finset.mul_sum]
  --> ⊢ HI volume (fun z => ∑ i, sS z ^ w / jac z * (CB (Big H kind 1) a b z * (smallCoef ↑c ↑d ↑i * CS (smallKind ↑i) (sA c i) (sB d i) z))) (∑ i, smallCoef ↑c ↑d ↑i * bsPair kind (smallKind ↑i) w (↑a) (↑b) (smallA ↑c ↑i) (smallB ↑d ↑i))
  exact HI.univ fun q => ((hi_bs H kind (smallKind q) w a b (sA c q) (sB d q)).smul _).cast fun z => by ring

lemma src_eq (a b : Orb) : ∀ᶠ z in gen Pr, src (Fn 4 0) a b z = (Ss a b z - CB (HG H) a b z) / den z := by
  filter_upwards [eventually_all.2 fun a => eventually_all.2 (CS_eq a), gen_s, gen_den] with z h s t
  --> z : Pr
  --> h : ∀ (i i_1 : Orb), nn ↑i ↑i_1 * CS 0 i i_1 z = φφ i i_1 z ∧ nn ↑i ↑i_1 * CS 1 i i_1 z = den z * φφ i i_1 z ∧ nn ↑i ↑i_1 * CS 2 i i_1 z = den z * vφ i i_1 z
  --> s : sS z ≠ 0;  t : den z ≠ 0
  have : Ss a b z = ∑ p : Orb × Orb, -(den z * (shell a b p.1 p.2 * φφ p.1 p.2 z)) + den z * vφ a b z := by
    rw [Ss, Fin.sum_univ_castSucc, ← (h a b).2.2]
    --> ⊢ ∑ i, smallCoef ↑a ↑b ↑i.castSucc * CS (smallKind ↑i.castSucc) (sA a i.castSucc) (sB b i.castSucc) z + smallCoef ↑a ↑b ↑(Fin.last 25) * CS (smallKind ↑(Fin.last 25)) (sA a (Fin.last 25)) (sB b (Fin.last 25)) z = … + nn ↑a ↑b * CS 2 a b z
    refine congrArg₂ (· + ·) (Fintype.sum_equiv (finProdFinEquiv (m := 5) (n := 5)).symm _ _ fun q => ?_) rfl
    --> q : Fin (5 * 5)
    --> ⊢ smallCoef ↑a ↑b ↑q.castSucc * CS (smallKind ↑q.castSucc) (sA a q.castSucc) (sB b q.castSucc) z = -(den z * (shell a b (finProdFinEquiv.symm q).1 (finProdFinEquiv.symm q).2 * φφ (finProdFinEquiv.symm q).1 (finProdFinEquiv.symm q).2 z))
    have n : q.val ≠ 25 := by omega
    rw [mul_left_comm, ← (h _ _).2.1, shell_eq, ← mul_assoc, ← neg_mul]
    --> ⊢ … = -(onShell ↑a ↑b ↑(finProdFinEquiv.symm q).1 ↑(finProdFinEquiv.symm q).2 * nn ↑(finProdFinEquiv.symm q).1 ↑(finProdFinEquiv.symm q).2) * CS 1 (finProdFinEquiv.symm q).1 (finProdFinEquiv.symm q).2 z
    simp only [smallCoef, smallKind, sA, sB, smallA, smallB, Fin.val_castSucc, if_neg n]; /-> ⊢ -(onShell (↑a) (↑b) (↑q / 5) (↑q % 5) * nn (↑q / 5) (↑q % 5)) * CS 1 ⟨↑q / 5, ⋯⟩ ⟨↑q % 5, ⋯⟩ z = … -/ rfl
  rw [this, FG_eq H a b s, Finset.sum_neg_distrib, ← Finset.mul_sum, src]; field_simp; /-> ⊢ vφ a b z - ∑ x, shell a b x.1 x.2 * φφ x.1 x.2 z - (φ 0 z.1 * Fn 4 0 a b z.2 + Fn 4 0 b a z.1 * φ 0 z.2) = -∑ x, shell a b x.1 x.2 * φφ x.1 x.2 z + vφ a b z - (φ 0 z.1 * Fn 4 0 a b z.2 + Fn 4 0 b a z.1 * φ 0 z.2) -/ ring

lemma CB_H2 (a b : Orb) (z : Pr) : CB (H2 H) a b z = CB (HA H) a b z - 2 * CB (HG H) a b z := by
  simp only [CB, Comp, H2, FA.ev_sub, FA.ev_smul, Finset.sum_range_succ, Finset.sum_range_zero]; ring
lemma CB_Big (w : ℝ) (a b : Orb) (z : Pr) : CB (Big H 1 w) a b z = CB (H2 H) a b z + w * CB (HG H) a b z := by
  simp only [CB, Comp, Big, one_ne_zero, if_false, FA.ev_add, FA.ev_smul, Finset.sum_range_succ, Finset.sum_range_zero]; ring

include H in
lemma cert (sy : SymF (CB FU)) (h : ∀ a < 5, ∀ b < 5, pairResidual a b ≤ pairError) : Cert (CB FU) (Fn 4 0) pairError := by
  refine ⟨N2_u, sy, fun a b => N2_sq (N2_Fn ..), ?_, fun a b => ?_⟩
  --> ⊢ ∀ (a b : Orb), a = 0 ∨ b = 0 → ∀ (y : Space), Fn 4 0 a b y = 0
  · rintro a b (rfl | rfl) y <;> simp [Fn_G, EP, gCoef, ty]
  --> a b : Orb  ⊢ ∃ c ≤ pairError, HI volume (fun z => wt z * res (CB FU) (Fn 4 0) a b z ^ 2) c
  wlog l : a.val ≤ b.val generalizing a b
  --> this : ∀ (a b : Orb), ↑a ≤ ↑b → ∃ c ≤ pairError, HI volume (fun z => wt z * res (CB FU) (Fn 4 0) a b z ^ 2) c
  --> l : ¬↑a ≤ ↑b
  · obtain ⟨c, p, q⟩ := this b a (by omega)
    --> c : ℝ;  p : c ≤ pairError;  q : HI volume (fun z => wt z * res (CB FU) (Fn 4 0) b a z ^ 2) c
    refine ⟨c, p, HI.cast ⟨q.1.swap, (integral_prod_swap _).trans q.2⟩ fun ⟨x, y⟩ => ?_⟩
    --> x✝ : Pr;  x y : Space
    --> ⊢ wt (x, y) * res (CB FU) (Fn 4 0) a b (x, y) ^ 2 = ((fun z => wt z * res (CB FU) (Fn 4 0) b a z ^ 2) ∘ Prod.swap) (x, y)
    simp only [comp_apply, Prod.swap, res_sym sy a b, wt, norm_sub_rev y]; /-> ⊢ 4 * ‖x‖ * ‖y‖ * ‖x - y‖ * (90 + (‖x‖ + ‖y‖) ^ 2) / (‖x‖ + ‖y‖) ^ 2 * res (CB FU) (Fn 4 0) b a (y, x) ^ 2 = 4 * ‖y‖ * ‖x‖ * ‖x - y‖ * (90 + (‖y‖ + ‖x‖) ^ 2) / (‖y‖ + ‖x‖) ^ 2 * res (CB FU) (Fn 4 0) b a (y, x) ^ 2 -/ ring
  --> l : ↑a ≤ ↑b
  refine ⟨_, h a a.2 b b.2, ?_⟩
  --> ⊢ HI volume (fun z => wt z * res (CB FU) (Fn 4 0) a b z ^ 2) (pairResidual ↑a ↑b)
  have S (w : ℕ) := (HI.univ fun q : Fin 26 => HI.univ fun r : Fin 26 => (hi_ss (smallKind q) (smallKind r) w (sA a q) (sB b q) (sA a r) (sB b r)).smul (smallCoef a b q * smallCoef a b r)).cast
    (g := fun z => sS z ^ w / jac z * (Ss a b z * Ss a b z)) fun z => by rw [Ss, Finset.sum_mul_sum]; simp only [Finset.mul_sum]; congr! 2; /-> w : ℕ;  z : Space × Space;  x✝¹ : Fin 26;  a✝¹ : x✝¹ ∈ Finset.univ;  x✝ : Fin 26;  a✝ : x✝ ∈ Finset.univ  ⊢ sS z ^ w / jac z * (smallCoef ↑a ↑b ↑x✝¹ * CS (smallKind ↑x✝¹) (sA a x✝¹) (sB b x✝¹) z * (smallCoef ↑a ↑b ↑x✝ * CS (smallKind ↑x✝) (sA a x✝) (sB b x✝) z)) = smallCoef ↑a ↑b ↑x✝¹ * smallCoef ↑a ↑b ↑x✝ * (sS z ^ w / jac z * (CS (smallKind ↑x✝¹) (sA a x✝¹) (sB b x✝¹) z * CS (smallKind ↑x✝) (sA a x✝) (sB b x✝) z)) -/ ring
  --> S : ∀ (w : ℕ), HI volume (fun z => sS z ^ w / jac z * (Ss a b z * Ss a b z)) (∑ i, ∑ i_1, smallCoef ↑a ↑b ↑i * smallCoef ↑a ↑b ↑i_1 * ssPair (smallKind ↑i) (smallKind ↑i_1) w ↑(sA a i) ↑(sB b i) ↑(sA a i_1) ↑(sB b i_1))
  have P (w : ℕ) := ((((hi_bb H 1 w a b a b).add (hi_gg H w a b a b)).add ((hi_source H 1 w a b a b).smul 2)).add (S w)).val (b := normPart w a b) (by simp only [normPart, Finset.sum_range, sA, sB])
  --> P : ∀ (w : ℕ), HI volume (fun x => sS x ^ w / jac x * (CB (Big H 1 2) a b x * CB (H2 H) a b x) + sS x ^ w / jac x * (CB (HG H) a b x * CB (HG H) a b x) + 2 * (sS x ^ w / jac x * (CB (Big H 1 1) a b x * Ss a b x)) + sS x ^ w / jac x * (Ss a b x * Ss a b x)) (normPart w ↑a ↑b)
  rw [pairResidual, if_pos l]
  --> ⊢ HI volume (fun z => wt z * res (CB FU) (Fn 4 0) a b z ^ 2) (90 * normPart 2 ↑a ↑b + normPart 4 ↑a ↑b)
  refine (((P 2).smul 90).add (P 4)).congr (gen_ae ?_)
  filter_upwards [src_eq H a b, AA_u H a b, gen_s, gen_den] with z p q s t
  --> z : Space × Space;  p : src (Fn 4 0) a b z = (Ss a b z - CB (HG H) a b z) / den z
  --> q : CB (HA H) a b z = den z * AA a b (CB FU a b) z;  s : sS z ≠ 0;  t : den z ≠ 0  ⊢ (long)
  simp only [res, CB_Big, CB_H2, p, q, show jac z = sS z ^ 3 * den z by unfold jac den; ring, show wt z = den z * (90 + sS z ^ 2) / sS z by rw [den_eq s, wt, ← sS]; /-> ⊢ 4 * ‖z.1‖ * ‖z.2‖ * ‖z.1 - z.2‖ * (90 + sS z ^ 2) / sS z ^ 2 = 4 * ‖z.1‖ * ‖z.2‖ * ‖z.1 - z.2‖ / sS z * (90 + sS z ^ 2) / sS z -/ ring]
  field_simp; /-> ⊢ (den z * AA a b (CB FU a b) z + (Ss a b z - CB (HG H) a b z)) ^ 2 = (den z * AA a b (CB FU a b) z - CB (HG H) a b z * 2) * (den z * AA a b (CB FU a b) z - CB (HG H) a b z * 2 + CB (HG H) a b z * 2) + CB (HG H) a b z ^ 2 + Ss a b z * 2 * (den z * AA a b (CB FU a b) z - CB (HG H) a b z * 2 + CB (HG H) a b z) + Ss a b z ^ 2 -/ ring

include H in
lemma two_eq (a b c d : Orb) (sy : SymF (CB FU)) (sh : core a + core b = core c + core d) : ip (CB FU a b) (hyl (CB FU) (Fn 4 0) c d) = twoBody a b c d := by
  have e (c d : Orb) : ∀ᶠ z in gen Pr, CB (H2 H) c d z = den z * (AA c d (CB FU c d) z - 2 * (φ 0 z.1 * Fn 4 0 c d z.2 + Fn 4 0 d c z.1 * φ 0 z.2)) := by
    filter_upwards [AA_u H c d, gen_s] with z q s; rw [CB_H2, q, FG_eq H c d s]; /-> z : Pr;  q : CB (HA H) c d z = den z * AA c d (CB FU c d) z;  s : sS z ≠ 0  ⊢ den z * AA c d (CB FU c d) z - 2 * (den z * …) = den z * (AA c d (CB FU c d) z - 2 * (φ 0 z.1 * Fn 4 0 c d z.2 + Fn 4 0 d c z.1 * φ 0 z.2)) -/ ring
  have j (z : Pr) : jac z = sS z ^ 3 * den z := by unfold jac den; /-> ⊢ sS z ^ 5 * aA z * (1 - bB z ^ 2) = sS z ^ 3 * (sS z ^ 2 * aA z * (1 - bB z ^ 2)) -/ ring
  have B (w : ℝ) : Big H 0 w = FU := rfl
  have v (a b c d : Orb) : ip (CB FU a b) (fun z => AA c d (CB FU c d) z - 2 * (φ 0 z.1 * Fn 4 0 c d z.2 + Fn 4 0 d c z.1 * φ 0 z.2)) = bbPair 0 0 3 a b c d :=
    ((hi_bb H 0 3 a b c d).congr (gen_ae (by filter_upwards [e c d, gen_s, gen_den] with z q s t; rw [q, j, B]; field_simp))).2
  have sw : bbPair 0 0 3 b a d c = bbPair 0 0 3 a b c d := by
    rw [← v, ← v]; /-> ⊢ (ip (CB FU b a) fun z => AA d c (CB FU d c) z - 2 * (φ 0 z.1 * Fn 4 0 d c z.2 + Fn 4 0 c d z.1 * φ 0 z.2)) = ip (CB FU a b) fun z => AA c d (CB FU c d) z - 2 * (φ 0 z.1 * Fn 4 0 c d z.2 + Fn 4 0 d c z.1 * φ 0 z.2) -/ exact ip_swap (sy b a) fun x y => by have := AA_sym sy d c x y; simp only at this ⊢; rw [this]; /-> x y : Space;  this : AA d c (CB FU d c) (x, y) = AA c d (CB FU c d) (y, x)  ⊢ AA c d (CB FU c d) (y, x) - 2 * (φ 0 x * Fn 4 0 d c y + Fn 4 0 c d x * φ 0 y) = AA c d (CB FU c d) (y, x) - 2 * (φ 0 y * Fn 4 0 c d x + Fn 4 0 d c y * φ 0 x) -/ ring
  rw [twoBody, if_pos sh, sw, ite_self]
  --> ⊢ ip (CB FU a b) (hyl (CB FU) (Fn 4 0) c d) = bbPair 0 0 3 ↑a ↑b ↑c ↑d + 2 * withSource 0 3 ↑a ↑b ↑c ↑d
  refine (((hi_bb H 0 3 a b c d).add ((hi_source H 0 3 a b c d).smul 2)).congr (gen_ae ?_)).2
  --> ⊢ ∀ᶠ (x : Space × Space) in gen (Space × Space), CB FU a b x * hyl (CB FU) (Fn 4 0) c d x = sS x ^ 3 / jac x * (CB (Big H 0 2) a b x * CB (H2 H) c d x) + 2 * (sS x ^ 3 / jac x * (CB (Big H 0 1) a b x * Ss c d x))
  filter_upwards [src_eq H c d, AA_u H c d, gen_s, gen_den] with z p q s t
  --> z : Space × Space;  p : src (Fn 4 0) c d z = (Ss c d z - CB (HG H) c d z) / den z
  --> q : CB (HA H) c d z = den z * AA c d (CB FU c d) z;  s : sS z ≠ 0;  t : den z ≠ 0
  --> ⊢ CB FU a b z * hyl (CB FU) (Fn 4 0) c d z = sS z ^ 3 / jac z * (CB (Big H 0 2) a b z * CB (H2 H) c d z) + 2 * (sS z ^ 3 / jac z * (CB (Big H 0 1) a b z * Ss c d z))
  simp only [hyl, res, CB_H2, p, q, j, B]; field_simp; /-> ⊢ CB FU a b z * (AA c d (CB FU c d) z * den z + (Ss c d z - CB (HG H) c d z) + (Ss c d z - CB (HG H) c d z)) = CB FU a b z * (AA c d (CB FU c d) z * den z - CB (HG H) c d z * 2 + Ss c d z * 2) -/ ring

theorem bounds (F : Facts) {b c : ℝ} (hb : b < lower) (hl : lower < 0) (hc : upper < c) : Claim b ∧ ¬Claim c := by
  obtain ⟨⟨s1, s2, s3, s4⟩, sy, ⟨d0, pe⟩, po, ch, d1, d2, tc, tr, lo, up, -⟩ := F
  --> s1 : NR1 ≤ NR0;  s2 : NG ≤ NR0;  s3 : NG ≤ ND;  s4 : NG ≤ NY
  --> sy : ∀ ta < 3, ∀ tb < 3, ∀ c < 5, fslot tb ta (other c) = fslot ta tb c ∧ fsign tb ta (other c) 0 = fsign ta tb c 0 ∧ fsign tb ta (other c) 1 = -fsign ta tb c 1 ∧ cenc tb ta (other c) / 17 = cenc ta tb c / 17
  --> d0 : 0 < pairError;  pe : ∀ a < 5, ∀ b < 5, pairResidual a b ≤ pairError
  --> po : ∀ te < 3, ∀ ta < 3, ∀ tb < 3, ∀ q < 3, potentialResidual te ta tb q ≤ potentialError
  --> ch : ∀ e < 5, ∀ a < 5, ∀ b < 5, channelError e a b ≤ threeError
  --> d1 : ∀ m < 5 ^ NE, cores m ≠ 2 ∨ repeats m ≠ 0 ∨ detOf (occupied m) < dets ∧ occupied (detRep (detOf (occupied m))) = occupied m
  --> d2 : ∀ i < dets, vandermonde (detRep i) ≠ 0;  tc : ∀ i < dets, triples i ≤ tripleCount
  --> tr : 0 < expected 0
  --> lo : psd dets fun i j => large * (matrix 1 i j - firstOrder * matrix 0 i j) + secondOrder i j - (lower + lowerError) * matrix 0 i j
  --> up : psd dets fun i j => large * (matrix 1 i j - firstOrder * matrix 0 i j) - secondOrder i j + (upper - upperError) * matrix 0 i j
  have H : Sizes := ⟨s1, s2, s3, s4⟩
  have C := cert H (u_sym sy) pe
  --> C : Cert (CB FU) (Fn 4 0) pairError
  obtain ⟨cnt, sur, qf⟩ := dets_spec d1 d2
  --> cnt : ∀ (C : Ten NE), Gr C → ∀ (a : Fin NE → Orb), C a ≠ 0 → detOf (occ a) < dets ∧ (∑ b, if detOf (occ b) < dets then ker 5 a b else 0) = triples (detOf (occ a))
  --> sur : ∀ (C : Ten NE), Gr C → ∃ c, C = ofC c
  --> qf : ∀ (c : ℕ → ℝ) (kind : ℕ), QF (ofC c) (ker kind) = ∑ i ∈ range dets, ∑ j ∈ range dets, c i * matrix kind i j * c j
  have k0 (C : Ten NE) : nrm C = QF C (ker 0) := by simp [QF, ker, nrm]
  have k1 : M2 (N := NE) cou = ker 1 := by rw [show cou = fun a b c d : Orb => coulomb a b c d by ext; exact cou_eq ..]; /-> ⊢ (M2 fun a b c d => coulomb ↑a ↑b ↑c ↑d) = ker 1 -/ rfl
  have near (T : Ten NE) (g : Gr T) : |JJ (CB FU) (Fn 4 0) T - (QF T (ker 2) + QF T (ker 3) + QF T (ker 4))| ≤ upperError * nrm T := by
    have e2 : QF T (M2 fun a b c d => ip (CB FU a b) (hyl (CB FU) (Fn 4 0) c d)) = QF T (ker 2) :=
      g.congr fun a ha => g.congr fun b hb => congrArg (· / 2) (Finset.sum_congr rfl fun i _ => Finset.sum_congr rfl fun j _ => ite_congr rfl (fun h =>
        two_eq H _ _ _ _ C.sym (by have := cor_off h.2; simp only [Finset.sum_pair h.1] at this; omega)) fun _ => rfl)
    have ou (a b c d : Orb) : ip (φφ c d) (CB FU a b) = overlapU a b c d := (((hi_bs H 0 1 3 a b c d).smul _).congr (gen_ae (by
      --> hb : b✝ < lower;  hc : upper < c✝;  a b c d : Orb
      --> ⊢ ∀ᶠ (x : Space × Space) in gen (Space × Space), φφ c d x * CB FU a b x = nn ↑c ↑d * (sS x ^ 3 / jac x * (CB (Big H 0 1) a b x * CS 1 c d x))
      filter_upwards [CS_eq c d, gen_s, gen_den] with z q s t
      --> z : Space × Space
      --> q : nn ↑c ↑d * CS 0 c d z = φφ c d z ∧ nn ↑c ↑d * CS 1 c d z = den z * φφ c d z ∧ nn ↑c ↑d * CS 2 c d z = den z * vφ c d z
      --> s : sS z ≠ 0;  t : den z ≠ 0
      --> ⊢ φφ c d z * CB FU a b z = nn ↑c ↑d * (sS z ^ 3 / jac z * (CB (Big H 0 1) a b z * CS 1 c d z))
      rw [eq_div_of_mul_eq t ((mul_comm _ _).trans q.2.1.symm), show jac z = sS z ^ 3 * den z by unfold jac den; ring, show Big H 0 1 = FU from rfl]; field_simp))).2
    have oz (a b c d : Orb) : ip (φφ c d) (hyl (CB FU) (Fn 4 0) a b) = overlapZ a b c d := by
      simp only [C.four, ip_src C.sq, ou, cou_eq, shell_eq, ip_Fn, overlapZ, overlapG, Fin.val_eq_zero_iff, Fin.val_zero]
    rw [JJ, ip_Ext_Ext (sq_TL fun a b => N2_sq (C.n2 a b)) (sq_TL C.shyl)]
    --> ⊢ |(QF T fun a b => ip (TL (CB FU) a) (TL (hyl (CB FU) (Fn 4 0)) b)) - …| ≤ upperError * nrm T
    simp only [ip_TL_TL (fun a b => N2_sq (C.n2 a b)) C.shyl C.sym fun a b x y => congrArg₂ (· + ·) (res_sym C.sym a b x y) (src_sym a b x y), QF_add, e2, ou, oz]
    --> ⊢ |QF T (ker 2) + QF T (M3 fun e a b h c d => ip (pr e (CB FU a b)) (pr h (hyl (CB FU) (Fn 4 0) c d))) + QF T (M4 (fun a b c d => overlapU ↑a ↑b ↑c ↑d) fun a b c d => overlapZ ↑a ↑b ↑c ↑d) - …| ≤ upperError * nrm T
    rw [show ker (N := NE) 4 = M4 (fun a b c d => overlapU a b c d) fun a b c d => overlapZ a b c d from rfl, add_sub_add_right_eq_sub, add_sub_add_left_eq_sub]
    --> ⊢ |… - QF T (ker 3)| ≤ upperError * nrm T
    refine g.three (t := fun e a b f c d => threeBody e a b f c d) (ε := threeError) (K := tripleCount) (fun a => detOf (occ a) < dets)
      (fun a z => ⟨(cnt T g a z).1, (cnt T g a z).2.trans_le (tc _ (cnt T g a z).1)⟩) fun e a b f c d sh => ?_
    --> hb : b✝ < lower;  hc : upper < c✝;  e a b f c d : Orb
    --> sh : core ↑a + core ↑b + core ↑f = core ↑c + core ↑d + core ↑e
    --> ⊢ |ip (pr e (CB FU a b)) (pr f (hyl (CB FU) (Fn 4 0) c d)) + ip (pr f (CB FU c d)) (pr e (hyl (CB FU) (Fn 4 0) a b)) - 2 * threeBody ↑e ↑a ↑b ↑f ↑c ↑d| ≤ 2 * threeError
    have t : ip (Fn 1 e a b) (Ay f c d (Fn 1 f c d)) = _ := ((hi_one 0 1 e a b 2 f c d).congr ((gen_ae (Ay_Fn f c d)).mono fun x h => by rw [h]; ring)).2
    --> t : ip (Fn 1 e a b) (Ay f c d (Fn 1 f c d)) = onePair (0 + 1) 1 (↑e) (↑a) (↑b) 2 ↑f ↑c ↑d
    rw [threeBody, if_pos sh, ← t]
    --> ⊢ |… - 2 * -ip (Fn 1 e a b) (Ay f c d (Fn 1 f c d))| ≤ 2 * threeError
    refine C.three (N2_Fn 1) d0 (one_small shell_eq po) (fun e a b => le_trans (le_of_eq ?_) (ch e e.2 a a.2 b b.2)) e a b f c d sh
    --> hb : b✝¹ < lower;  sh : core ↑a✝ + core ↑b✝ + core ↑f = core ↑c + core ↑d + core ↑e✝
    --> t : ip (Fn 1 e✝ a✝ b✝) (Ay f c d (Fn 1 f c d)) = onePair (0 + 1) 1 (↑e✝) (↑a✝) (↑b✝) 2 ↑f ↑c ↑d
    --> ⊢ ((18 * (pairError + oneResidual ↑e ↑a ↑b) + ∑ c, (ip (φφ e c) (CB FU a b) - ip (φ c) (Fn 1 e a b)) ^ 2 + (if core ↑a + core ↑b < core ↑e then 1 else pairError) * ip (Fn 1 e a b) fun x => ‖x‖⁻¹ * Fn 1 e a b x) + oneResidual ↑e ↑a ↑b / if core ↑a + core ↑b < core ↑e then 1 else pairError) = channelError ↑e ↑a ↑b
    have t : ip (Fn 1 e a b) (fun x => ‖x‖⁻¹ * Fn 1 e a b x) = _ := ((hi_one 0 1 e a b 1 e a b).cast fun x => by ring).2
    --> t : (ip (Fn 1 e a b) fun x => ‖x‖⁻¹ * Fn 1 e a b x) = onePair (0 + 1) 1 (↑e) (↑a) (↑b) 1 ↑e ↑a ↑b
    simp only [t, ou, ip_Fn, channelError, mismatch, scale, Finset.sum_range]
  have large0 : 0 ≤ large := by unfold large; /-> ⊢ 0 ≤ 10 ^ 107 -/ positivity
  refine C.claim (K := fun T : Ten NE => QF T (ker 2) + QF T (ker 3) + QF T (ker 4)) (e1 := firstOrder) hb hl hc large0 near ⟨ofC trial, ofC_gr _, ?_⟩ (fun T g => ?_) fun T g => ?_
  --> ⊢ 0 < nrm (ofC trial) ∧ QF (ofC trial) (M2 cou) = firstOrder * nrm (ofC trial)
  · change 0 < nrm (N := NE) _ ∧ QF (N := NE) _ (M2 (N := NE) cou) = _ * nrm (N := NE) _
    rw [k0, k1, qf, qf]; /-> ⊢ 0 < ∑ i ∈ range dets, ∑ j ∈ range dets, trial i * matrix 0 i j * trial j ∧ ∑ i ∈ range dets, ∑ j ∈ range dets, trial i * matrix 1 i j * trial j = firstOrder * ∑ i ∈ range dets, ∑ j ∈ range dets, trial i * matrix 0 i j * trial j -/ exact ⟨tr, (div_mul_cancel₀ _ tr.ne').symm⟩
  --> T : Ten electrons;  g : Gr T
  --> ⊢ 0 ≤ large * (QF T (M2 cou) - firstOrder * nrm T) + (QF T (ker 2) + QF T (ker 3) + QF T (ker 4)) - (lower + (upperError + 56 * ↑electrons ^ 3 * pairError)) * nrm T
  · obtain ⟨x, rfl⟩ := sur T g
    --> x : ℕ → ℝ;  g : Gr (ofC x)
    --> ⊢ 0 ≤ large * (QF (ofC x) (M2 cou) - firstOrder * nrm (ofC x)) + (QF (ofC x) (ker 2) + QF (ofC x) (ker 3) + QF (ofC x) (ker 4)) - … * nrm (ofC x)
    change 0 ≤ large * (QF (ofC x) (M2 (N := NE) cou) - firstOrder * nrm (ofC x)) + _ - (lower + lowerError) * nrm (ofC x)
    --> ⊢ 0 ≤ … - (lower + lowerError) * nrm (ofC x)
    refine (lo x).trans (le_of_eq ?_)
    --> ⊢ ∑ i ∈ range dets, ∑ j ∈ range dets, x i * (fun i j => large * (matrix 1 i j - firstOrder * matrix 0 i j) + secondOrder i j - (lower + lowerError) * matrix 0 i j) i j * x j = …
    simp only [k0, k1, qf, secondOrder, Finset.mul_sum, ← Finset.sum_add_distrib, ← Finset.sum_sub_distrib]
    exact Finset.sum_congr rfl fun _ _ => Finset.sum_congr rfl fun _ _ => by ring
  --> T : Ten electrons;  g : Gr T
  --> ⊢ 0 ≤ large * (QF T (M2 cou) - firstOrder * nrm T) - (QF T (ker 2) + QF T (ker 3) + QF T (ker 4)) + (upper - upperError) * nrm T
  · obtain ⟨x, rfl⟩ := sur T g
    --> x : ℕ → ℝ;  g : Gr (ofC x)
    --> ⊢ 0 ≤ large * (QF (ofC x) (M2 cou) - firstOrder * nrm (ofC x)) - (QF (ofC x) (ker 2) + QF (ofC x) (ker 3) + QF (ofC x) (ker 4)) + (upper - upperError) * nrm (ofC x)
    change 0 ≤ large * (QF (ofC x) (M2 (N := NE) cou) - firstOrder * nrm (ofC x)) - _ + (upper - upperError) * nrm (ofC x)
    refine (up x).trans (le_of_eq ?_)
    --> ⊢ ∑ i ∈ range dets, ∑ j ∈ range dets, x i * (fun i j => large * (matrix 1 i j - firstOrder * matrix 0 i j) - secondOrder i j + (upper - upperError) * matrix 0 i j) i j * x j = …
    simp only [k0, k1, qf, secondOrder, Finset.mul_sum, ← Finset.sum_add_distrib, ← Finset.sum_sub_distrib]
    exact Finset.sum_congr rfl fun _ _ => Finset.sum_congr rfl fun _ _ => by ring

end Ne2
end

theorem main : Facts → Claim (-15.908159209980207952999861741729597378790646442524622312531779054893557070797362775510681288675729821) ∧ ¬Claim (-15.908159209980207952999861741729597378790646442524622312531779054893557070797362775510681288675725635) := fun F =>
  Ne2.bounds F (by norm_num [Numerics.lower]) (by norm_num [Numerics.lower]) (by norm_num [Numerics.upper])
```
